# Two isomers of CHN: bounds proved in Lean

## Problem

I want rigorous lower and upper bounds on the ground-state energy of CHN at a geometry A minus that at a geometry B, in hartree. A is hydrogen isocyanide (HNC). B is hydrogen cyanide (HCN). The Hamiltonian is the nonrelativistic Coulomb one, with fixed point nuclei, and each energy includes their repulsion. The Lean file below gives their positions in bohr. Each energy is the infimum over states of every spin.

## Result

The exact value is between -1.108167 and 1.1104893.

## The claim in Lean 4

```lean
import Mathlib

open MeasureTheory

abbrev Space := EuclideanSpace ℝ (Fin 3)

/-- `N` quantum particles: their masses, their potential energy, and a condition on their wave function. -/
structure Particles (N : ℕ) where
  mass : Fin N → ℝ
  potential : (Fin N → Space) → ℝ
  Allowed : ((Fin N → Space) → ℝ) → Prop

def Particles.IsState {N : ℕ} (S : Particles N) (ψ : (Fin N → Space) → ℝ) : Prop :=
  ContDiff ℝ (⊤ : ℕ∞) ψ ∧ HasCompactSupport ψ ∧ S.Allowed ψ ∧ ∫ x, ψ x ^ 2 = 1

noncomputable def kinetic {N : ℕ} (mass : Fin N → ℝ) (ψ : (Fin N → Space) → ℝ)
    (x : Fin N → Space) : ℝ :=
  ∑ i, ∑ k, fderiv ℝ ψ x (Pi.single i (EuclideanSpace.single k 1)) ^ 2 / (2 * mass i)

noncomputable def Particles.energy {N : ℕ} (S : Particles N) (ψ : (Fin N → Space) → ℝ) : ℝ :=
  ∫ x, (kinetic S.mass ψ x + S.potential x * ψ x ^ 2)

noncomputable def Particles.groundEnergy {N : ℕ} (S : Particles N) : ℝ :=
  sInf (S.energy '' {ψ | S.IsState ψ})

/-- The Pauli principle for electrons, of which the first `up` have spin up and the rest spin down. -/
def Pauli {N : ℕ} (up : ℕ) (ψ : (Fin N → Space) → ℝ) : Prop :=
  ∀ i j : Fin N, i ≠ j → (i.val < up ↔ j.val < up) → ∀ x, ψ (x ∘ Equiv.swap i j) = -ψ x

/-- The Coulomb energy of electrons at `x`, among nuclei given as (charge, position). -/
noncomputable def coulomb {N : ℕ} (nuclei : List (ℝ × Space)) (x : Fin N → Space) : ℝ :=
  ∑ i, ((∑ j ∈ Finset.Iio i, 1 / ‖x i - x j‖) - (nuclei.map fun n => n.1 / ‖x i - n.2‖).sum)

/-- The Coulomb repulsion of the nuclei, with each pair counted once. -/
noncomputable def nuclearRepulsion : List (ℝ × Space) → ℝ
  | [] => 0
  | n :: rest => (rest.map fun m => n.1 * m.1 / ‖n.2 - m.2‖).sum + nuclearRepulsion rest

/-- `N` electrons, `up` of them with spin up, among fixed nuclei. -/
noncomputable def molecule (N up : ℕ) (nuclei : List (ℝ × Space)) : Particles N where
  mass _ := 1
  potential x := coulomb nuclei x + nuclearRepulsion nuclei
  Allowed := Pauli up

/-- The same particles, with a further condition on their wave function. -/
def Particles.restrict {N : ℕ} (S : Particles N) (P : ((Fin N → Space) → ℝ) → Prop) : Particles N :=
  { S with Allowed := fun ψ => S.Allowed ψ ∧ P ψ }

/-- The same particles, with `V` added to their potential energy. -/
def Particles.perturb {N : ℕ} (S : Particles N) (V : (Fin N → Space) → ℝ) : Particles N :=
  { S with potential := fun x => S.potential x + V x }

/-- The energy levels, by the min-max principle. They are counted from 0, with multiplicity. -/
noncomputable def Particles.level {N : ℕ} (S : Particles N) (k : ℕ) : ℝ :=
  sInf {E | ∃ ψ : Fin (k + 1) → (Fin N → Space) → ℝ, ∀ c : Fin (k + 1) → ℝ, ∑ a, c a ^ 2 = 1 →
    S.IsState (∑ a, c a • ψ a) ∧ S.energy (∑ a, c a • ψ a) ≤ E}

noncomputable def mean {N : ℕ} (f ψ : (Fin N → Space) → ℝ) : ℝ :=
  ∫ x, f x * ψ x ^ 2

/-- The value of `A` in the ground state, or its least value if there are several: the lower limit of
`A ψ` as the energy of `ψ` tends to the lowest. -/
noncomputable def Particles.groundValue {N : ℕ} (S : Particles N) (A : ((Fin N → Space) → ℝ) → ℝ) : ℝ :=
  sSup {a | ∃ ε > 0, ∀ ψ, S.IsState ψ → S.energy ψ ≤ S.groundEnergy + ε → a ≤ A ψ}

noncomputable def geometryA : List (ℝ × Space) :=
  [(7, !₂[0, 0, -0.812]), (6, !₂[0, 0, 1.397]), (1, !₂[0, 0, -2.692])]

noncomputable def geometryB : List (ℝ × Space) :=
  [(6, !₂[0, 0, -0.946]), (7, !₂[0, 0, 1.233]), (1, !₂[0, 0, -2.959])]

noncomputable def quantity : ℝ :=
  (molecule 14 7 geometryA).groundEnergy
    - (molecule 14 7 geometryB).groundEnergy

def Claim (bound : ℝ) : Prop :=
  bound ≤ quantity
```

## Numerical facts

These assertions were checked in ball arithmetic. The proof assumes them, as the proposition `Facts` about exact real numbers, with their definitions in the namespace `Numerics`. A body of `...` stands for an array in the certificate.

```python
# Left out here: 89 repetitive lines, which define qm_gauss_derivative, qm_gauss_coefficient, qm_boys_down, qm_hermite_coulomb, qm_expansion, qm_product, qm_overlap, qm_slopes, qm_triple, qm_cell, qm_below_gaussian, qm_below_shell and more.

def mgo(n: Nat, m: Nat, u: Real, h: Real, x: Real, y: Real) -> Real:
    return x if n == 0 else mgo(n - 1, m + 1, u, h, u * x + m * h * y, x)
def mom(n: Nat, u: Real, h: Real) -> Real:
    return 1 if n == 0 else mgo(n - 1, 1, u, h, u, 1)
def gfour(a: Real, A: Real, i: Nat, b: Real, B: Real, j: Nat, c: Real, C: Real, d: Real, D: Real) -> Real:
    p = a + b + c + d
    e = B - A
    f = C - A
    g = D - A
    be = b * e
    cf = c * f
    dg = d * g
    m = be + cf + dg
    u = m / p
    h = 1 / (2 * p)
    return exp(m * u - (be * e + cf * f + dg * g)) * sqrt(pi / p) * (mom(i, u, h) if j == 0 else sum((-e) ** (j - n) * choose(j, n) * mom(i + n, u, h) for n in range(j + 1)))
def xo(c: Nat, d: Nat) -> Nat:
    return (c + d) % 2 + 2 * ((c // 2 + d // 2) % 2)

def gb(c: Real, a: Real, n: Nat, r: Real, R: Real, k: Nat) -> Real:
    return qm_cell(n, r, R, k, c if k == 0 else 0, c if k == 0 else 0) if a == 0 else qm_below_gaussian(c, abs(a), n, r, R, k)
def rgo(b: Nat, x: Real, m: Nat) -> Nat:
    return m if b == 0 else rgo(b - 1, x, m + 2 ** (b - 1) if real(m + 2 ** (b - 1)) < x else m)
def cgn(s: Real, r: Real) -> Real:
    return 1 / sqrt(s) ** 3 * exp(-(1 / s) * r ** 2)
def dlt(p: Nat, q: Nat) -> Real:
    return real(1) if p == q else real(0)
@table(9401)
def msh(i: Nat) -> Real:
    return 0 if i == 0 or i == 9400 else exp(0.04 * min(i, 275) + 0.001 * min(i - 275, 5500) + 0.002 * min(i - 5775, 1500) + 0.006 * min(i - 7275, 1700) + 0.03 * (i - 8975) - 23)
def tyn(p: Nat) -> Nat:
    return (9 if p % 2 == 0 else 0) if p < 14 else 11 if p % 2 == 0 else 20

def nS_UA() -> Nat: ...
def nG_UA() -> Nat: ...
def av_UA(i0: Nat) -> Real: ...
def qs_UA(i0: Nat, i1: Nat) -> Real: ...
def fb_UA(i0: Nat) -> Real: ...
def fc_UA(i0: Nat) -> Real: ...
def kap_UA() -> Real: ...
def nP_UA() -> Nat: ...
def nO_UA() -> Nat: ...
@table(3)
def Zn_UA(c: Nat) -> Real:
    return real(7) if c == 0 else real(6) if c == 1 else real(1)
@table(3)
def Rn_UA(c: Nat) -> Real:
    return -0.812 if c == 0 else 1.397 if c == 1 else -2.692
En_UA = Zn_UA(0) * Zn_UA(1) / abs(Rn_UA(0) - Rn_UA(1)) + Zn_UA(0) * Zn_UA(2) / abs(Rn_UA(0) - Rn_UA(2)) + Zn_UA(1) * Zn_UA(2) / abs(Rn_UA(1) - Rn_UA(2))
@table(nS_UA()+2)
def og_UA(o: Nat) -> Real:
    return 0 if o < 2 else abs(av_UA(o-2))
def ssf_UA(i0: Nat) -> Nat: ...
def ssg_UA(i0: Nat) -> Nat: ...
def ssi_UA(i0: Nat, i1: Nat) -> Nat: ...
def xn_UA() -> Nat: ...
def xm_UA() -> Nat: ...
def xad_UA(i0: Nat) -> Real: ...
def xc_UA(i0: Nat) -> Nat: ...
def xk_UA(i0: Nat) -> Nat: ...
@table(xn_UA())
def xa_UA(p: Nat) -> Real:
    return posi(xad_UA(p))
def xR_UA(p: Nat) -> Real:
    return 0
def xol_UA(o: Nat) -> Nat:
    return 3 if o == 1 else 1
@table(nS_UA()+2,xn_UA(),3)
def xoc_UA(o: Nat, p: Nat, j: Nat) -> Real:
    return 1 if o == 0 else (-(real(xk_UA(p)) * (real(xk_UA(p)) - 1)) / 2 if j == 0 else xa_UA(p) * (2 * real(xk_UA(p)) + 1) if j == 1 else -2 * xa_UA(p) ** 2) if o == 1 else 1
def xow_UA(o: Nat, p: Nat, j: Nat) -> Nat:
    return xk_UA(p) + 2 * j - 2 if o == 1 else xk_UA(p)
def xoC_UA(j: Nat) -> Real:
    return 0
def xraw_UA(o: Nat, u: Nat, p: Nat, q: Nat) -> Real:
    return sum(xoc_UA(o,p,i) * gfour(xa_UA(p),xR_UA(p),xow_UA(o,p,i),xa_UA(q),xR_UA(q),xow_UA(u,q,j),og_UA(o),xoC_UA(i),og_UA(u),xoC_UA(j)) * xoc_UA(u,q,j) for i in range(xol_UA(o)) for j in range(xol_UA(u)))
def xMr_UA(a: Nat, b: Nat, c: Nat, d: Nat) -> Real:
    return xraw_UA(c+2,d+2,a,b)
def xAf_UA(i0: Nat) -> Nat: ...
def xAg_UA(i0: Nat) -> Nat: ...
def xAi_UA(i0: Nat, i1: Nat) -> Nat: ...
def xBf_UA(i0: Nat) -> Nat: ...
def xBg_UA(i0: Nat) -> Nat: ...
def xBi_UA(i0: Nat, i1: Nat) -> Nat: ...
def xMo_UA(i0: Nat) -> Nat: ...
def xMs_UA(i0: Nat) -> Nat: ...
def xMe_UA(i0: Nat) -> Nat: ...
def xMw_UA(i0: Nat) -> Nat: ...
def xMz_UA() -> Nat: ...
def xMq_UA(i: Nat) -> Nat:
    return min(i - xMo_UA(xMw_UA(i // 32)) + xMs_UA(xMw_UA(i // 32)), xMe_UA(xMw_UA(i // 32)))
@table(xMz_UA())
def xMt_UA(i: Nat) -> Real:
    return xMr_UA(xAf_UA(xMw_UA(i // 32)),xAg_UA(xMw_UA(i // 32)),ssf_UA(xMq_UA(i)),ssg_UA(xMq_UA(i)))
def xM_UA(a: Nat, b: Nat, c: Nat, d: Nat) -> Real:
    u = xAi_UA(a,b)
    i = xMo_UA(u) + ssi_UA(c,d) - xMs_UA(u)
    P = xMw_UA(i // 32)
    Q = xMq_UA(i)
    return xMt_UA(i) if (xAf_UA(P) == a and xAg_UA(P) == b or xAf_UA(P) == b and xAg_UA(P) == a) and (ssf_UA(Q) == c and ssg_UA(Q) == d or ssf_UA(Q) == d and ssg_UA(Q) == c) else xMr_UA(a,b,c,d)
@table(2,nS_UA()+2,xn_UA(),xn_UA())
def xone_UA(o: Nat, u: Nat, p: Nat, q: Nat) -> Real:
    return xraw_UA(o,u,p,q)
def xL_UA(o: Nat, u: Nat, p: Nat, q: Nat) -> Real:
    return xone_UA(o,u,p,q) if o < 2 else xone_UA(u,o,q,p) if u < 2 else xM_UA(p,q,o-2,u-2)
@table(xm_UA(),xm_UA(),7)
def xpe_UA(p: Nat, q: Nat, t: Nat) -> Real:
    return qm_product(xa_UA(p),xR_UA(p),xk_UA(p),xa_UA(q),xR_UA(q),xk_UA(q),t)
@table(xm_UA(),xm_UA(),7)
def xpf_UA(p: Nat, q: Nat, t: Nat) -> Real:
    return (-1) ** t * xpe_UA(p,q,t)
@table(xm_UA(),xm_UA())
def xpc_UA(p: Nat, q: Nat) -> Real:
    return (xa_UA(p) * xR_UA(p) + xa_UA(q) * xR_UA(q)) / (xa_UA(p) + xa_UA(q))
def xEr_UA(a: Nat, b: Nat, c: Nat, d: Nat, g: Nat) -> Real:
    p = xa_UA(a) + xa_UA(b)
    q = xa_UA(c) + xa_UA(d)
    D = p * q + abs(fb_UA(g)) * (p + q)
    r = p * q * abs(fb_UA(g)) / D
    X = xpc_UA(a,b) - xpc_UA(c,d)
    h = -2 * r
    y = h * X
    @table(xk_UA(a)+xk_UA(b)+xk_UA(c)+xk_UA(d)+1)
    def H(t: Nat) -> Real:
        return mom(t,y,h)
    return pi / sqrt(D) * exp(-r * X ** 2) * sum(xpe_UA(a,b,u) * sum(xpf_UA(c,d,v) * H(u+v) for v in range(xk_UA(c)+xk_UA(d)+1)) for u in range(xk_UA(a)+xk_UA(b)+1))
def xEo_UA(i0: Nat) -> Nat: ...
def xEs_UA(i0: Nat) -> Nat: ...
def xEe_UA(i0: Nat) -> Nat: ...
def xEw_UA(i0: Nat) -> Nat: ...
def xEz_UA() -> Nat: ...
def xEq_UA(i: Nat) -> Nat:
    return min(i - xEo_UA(xEw_UA(i // 32)) + xEs_UA(xEw_UA(i // 32)), xEe_UA(xEw_UA(i // 32)))
@table(xEz_UA(),nG_UA())
def xEt_UA(i: Nat, g: Nat) -> Real:
    return xEr_UA(xBf_UA(xEw_UA(i // 32)),xBg_UA(xEw_UA(i // 32)),xBf_UA(xEq_UA(i)),xBg_UA(xEq_UA(i)),g)
def xE_UA(a: Nat, b: Nat, c: Nat, d: Nat, g: Nat) -> Real:
    u = max(xBi_UA(a,b),xBi_UA(c,d))
    i = xEo_UA(u) + min(xBi_UA(a,b),xBi_UA(c,d)) - xEs_UA(u)
    P = xEw_UA(i // 32)
    Q = xEq_UA(i)
    return xEt_UA(i,g) if (xBf_UA(P) == a and xBg_UA(P) == b or xBf_UA(P) == b and xBg_UA(P) == a) and (xBf_UA(Q) == c and xBg_UA(Q) == d or xBf_UA(Q) == d and xBg_UA(Q) == c) or (xBf_UA(P) == c and xBg_UA(P) == d or xBf_UA(P) == d and xBg_UA(P) == c) and (xBf_UA(Q) == a and xBg_UA(Q) == b or xBf_UA(Q) == b and xBg_UA(Q) == a) else xEr_UA(a,b,c,d,g)
def xEx_UA(a: Nat, b: Nat, c: Nat, d: Nat) -> Nat:
    u = max(xBi_UA(a,b),xBi_UA(c,d))
    return xEo_UA(u) + min(xBi_UA(a,b),xBi_UA(c,d)) - xEs_UA(u)
def xEk_UA(a: Nat, b: Nat, c: Nat, d: Nat) -> Nat:
    i = xEx_UA(a,b,c,d)
    P = xEw_UA(i // 32)
    Q = xEq_UA(i)
    return 1 if (xBf_UA(P) == a and xBg_UA(P) == b or xBf_UA(P) == b and xBg_UA(P) == a) and (xBf_UA(Q) == c and xBg_UA(Q) == d or xBf_UA(Q) == d and xBg_UA(Q) == c) or (xBf_UA(P) == c and xBg_UA(P) == d or xBf_UA(P) == d and xBg_UA(P) == c) and (xBf_UA(Q) == a and xBg_UA(Q) == b or xBf_UA(Q) == b and xBg_UA(Q) == a) else 0
def zn_UA() -> Nat: ...
def zm_UA() -> Nat: ...
def zad_UA(i0: Nat) -> Real: ...
def zc_UA(i0: Nat) -> Nat: ...
def zk_UA(i0: Nat) -> Nat: ...
@table(zn_UA())
def za_UA(p: Nat) -> Real:
    return posi(zad_UA(p))
def zR_UA(p: Nat) -> Real:
    return Rn_UA(zc_UA(p))
def zol_UA(o: Nat) -> Nat:
    return 1 if o == 0 else 3
@table(nS_UA()+2,zn_UA(),3)
def zoc_UA(o: Nat, p: Nat, j: Nat) -> Real:
    return 1 if o == 0 else (-(real(zk_UA(p)) * (real(zk_UA(p)) - 1)) / 2 if j == 0 else za_UA(p) * (2 * real(zk_UA(p)) + 1) if j == 1 else -2 * za_UA(p) ** 2) if o == 1 else qs_UA(j,o-2)
def zow_UA(o: Nat, p: Nat, j: Nat) -> Nat:
    return zk_UA(p) + 2 * j - 2 if o == 1 else zk_UA(p)
def zoC_UA(j: Nat) -> Real:
    return Rn_UA(j)
def zraw_UA(o: Nat, u: Nat, p: Nat, q: Nat) -> Real:
    return sum(zoc_UA(o,p,i) * gfour(za_UA(p),zR_UA(p),zow_UA(o,p,i),za_UA(q),zR_UA(q),zow_UA(u,q,j),og_UA(o),zoC_UA(i),og_UA(u),zoC_UA(j)) * zoc_UA(u,q,j) for i in range(zol_UA(o)) for j in range(zol_UA(u)))
def zMr_UA(a: Nat, b: Nat, c: Nat, d: Nat) -> Real:
    return zraw_UA(c+2,d+2,a,b)
def zAf_UA(i0: Nat) -> Nat: ...
def zAg_UA(i0: Nat) -> Nat: ...
def zAi_UA(i0: Nat, i1: Nat) -> Nat: ...
def zBf_UA(i0: Nat) -> Nat: ...
def zBg_UA(i0: Nat) -> Nat: ...
def zBi_UA(i0: Nat, i1: Nat) -> Nat: ...
def zMo_UA(i0: Nat) -> Nat: ...
def zMs_UA(i0: Nat) -> Nat: ...
def zMe_UA(i0: Nat) -> Nat: ...
def zMw_UA(i0: Nat) -> Nat: ...
def zMz_UA() -> Nat: ...
def zMq_UA(i: Nat) -> Nat:
    return min(i - zMo_UA(zMw_UA(i // 32)) + zMs_UA(zMw_UA(i // 32)), zMe_UA(zMw_UA(i // 32)))
@table(zMz_UA())
def zMt_UA(i: Nat) -> Real:
    return zMr_UA(zAf_UA(zMw_UA(i // 32)),zAg_UA(zMw_UA(i // 32)),ssf_UA(zMq_UA(i)),ssg_UA(zMq_UA(i)))
def zM_UA(a: Nat, b: Nat, c: Nat, d: Nat) -> Real:
    u = zAi_UA(a,b)
    i = zMo_UA(u) + ssi_UA(c,d) - zMs_UA(u)
    P = zMw_UA(i // 32)
    Q = zMq_UA(i)
    return zMt_UA(i) if (zAf_UA(P) == a and zAg_UA(P) == b or zAf_UA(P) == b and zAg_UA(P) == a) and (ssf_UA(Q) == c and ssg_UA(Q) == d or ssf_UA(Q) == d and ssg_UA(Q) == c) else zMr_UA(a,b,c,d)
@table(2,nS_UA()+2,zn_UA(),zn_UA())
def zone_UA(o: Nat, u: Nat, p: Nat, q: Nat) -> Real:
    return zraw_UA(o,u,p,q)
def zL_UA(o: Nat, u: Nat, p: Nat, q: Nat) -> Real:
    return zone_UA(o,u,p,q) if o < 2 else zone_UA(u,o,q,p) if u < 2 else zM_UA(p,q,o-2,u-2)
@table(zm_UA(),zm_UA(),7)
def zpe_UA(p: Nat, q: Nat, t: Nat) -> Real:
    return qm_product(za_UA(p),zR_UA(p),zk_UA(p),za_UA(q),zR_UA(q),zk_UA(q),t)
@table(zm_UA(),zm_UA(),7)
def zpf_UA(p: Nat, q: Nat, t: Nat) -> Real:
    return (-1) ** t * zpe_UA(p,q,t)
@table(zm_UA(),zm_UA())
def zpc_UA(p: Nat, q: Nat) -> Real:
    return (za_UA(p) * zR_UA(p) + za_UA(q) * zR_UA(q)) / (za_UA(p) + za_UA(q))
def zEr_UA(a: Nat, b: Nat, c: Nat, d: Nat, g: Nat) -> Real:
    p = za_UA(a) + za_UA(b)
    q = za_UA(c) + za_UA(d)
    D = p * q + abs(fb_UA(g)) * (p + q)
    r = p * q * abs(fb_UA(g)) / D
    X = zpc_UA(a,b) - zpc_UA(c,d)
    h = -2 * r
    y = h * X
    @table(zk_UA(a)+zk_UA(b)+zk_UA(c)+zk_UA(d)+1)
    def H(t: Nat) -> Real:
        return mom(t,y,h)
    return pi / sqrt(D) * exp(-r * X ** 2) * sum(zpe_UA(a,b,u) * sum(zpf_UA(c,d,v) * H(u+v) for v in range(zk_UA(c)+zk_UA(d)+1)) for u in range(zk_UA(a)+zk_UA(b)+1))
def zEo_UA(i0: Nat) -> Nat: ...
def zEs_UA(i0: Nat) -> Nat: ...
def zEe_UA(i0: Nat) -> Nat: ...
def zEw_UA(i0: Nat) -> Nat: ...
def zEz_UA() -> Nat: ...
def zEq_UA(i: Nat) -> Nat:
    return min(i - zEo_UA(zEw_UA(i // 32)) + zEs_UA(zEw_UA(i // 32)), zEe_UA(zEw_UA(i // 32)))
@table(zEz_UA(),nG_UA())
def zEt_UA(i: Nat, g: Nat) -> Real:
    return zEr_UA(zBf_UA(zEw_UA(i // 32)),zBg_UA(zEw_UA(i // 32)),zBf_UA(zEq_UA(i)),zBg_UA(zEq_UA(i)),g)
def zE_UA(a: Nat, b: Nat, c: Nat, d: Nat, g: Nat) -> Real:
    u = max(zBi_UA(a,b),zBi_UA(c,d))
    i = zEo_UA(u) + min(zBi_UA(a,b),zBi_UA(c,d)) - zEs_UA(u)
    P = zEw_UA(i // 32)
    Q = zEq_UA(i)
    return zEt_UA(i,g) if (zBf_UA(P) == a and zBg_UA(P) == b or zBf_UA(P) == b and zBg_UA(P) == a) and (zBf_UA(Q) == c and zBg_UA(Q) == d or zBf_UA(Q) == d and zBg_UA(Q) == c) or (zBf_UA(P) == c and zBg_UA(P) == d or zBf_UA(P) == d and zBg_UA(P) == c) and (zBf_UA(Q) == a and zBg_UA(Q) == b or zBf_UA(Q) == b and zBg_UA(Q) == a) else zEr_UA(a,b,c,d,g)
def zEx_UA(a: Nat, b: Nat, c: Nat, d: Nat) -> Nat:
    u = max(zBi_UA(a,b),zBi_UA(c,d))
    return zEo_UA(u) + min(zBi_UA(a,b),zBi_UA(c,d)) - zEs_UA(u)
def zEk_UA(a: Nat, b: Nat, c: Nat, d: Nat) -> Nat:
    i = zEx_UA(a,b,c,d)
    P = zEw_UA(i // 32)
    Q = zEq_UA(i)
    return 1 if (zBf_UA(P) == a and zBg_UA(P) == b or zBf_UA(P) == b and zBg_UA(P) == a) and (zBf_UA(Q) == c and zBg_UA(Q) == d or zBf_UA(Q) == d and zBg_UA(Q) == c) or (zBf_UA(P) == c and zBg_UA(P) == d or zBf_UA(P) == d and zBg_UA(P) == c) and (zBf_UA(Q) == a and zBg_UA(Q) == b or zBf_UA(Q) == b and zBg_UA(Q) == a) else 0

def Tm_UA(s: Nat, t: Nat, i: Nat, j: Nat, k: Nat, p: Nat, q: Nat, r: Nat) -> Real:
    return xL_UA(1 if s == 0 else 0 if s < 3 else s-1,1 if t == 0 else 0 if t < 3 else t-1,i,p) * xL_UA(1 if s == 1 else 0 if s < 3 else s-1,1 if t == 1 else 0 if t < 3 else t-1,j,q) * zL_UA(s-1,t-1,k,r)
def Sb_UA(i: Nat, j: Nat, k: Nat, p: Nat, q: Nat, r: Nat) -> Real:
    return xL_UA(0,0,i,p) * xL_UA(0,0,j,q) * zL_UA(0,0,k,r)
def Hb_UA(i: Nat, j: Nat, k: Nat, p: Nat, q: Nat, r: Nat) -> Real:
    return sum(xL_UA(1 if s == 0 else 0 if s < 3 else s-1,0,i,p) * xL_UA(1 if s == 1 else 0 if s < 3 else s-1,0,j,q) * zL_UA(s-1,0,k,r) for s in range(nS_UA()+3))
def Gb_UA(i: Nat, j: Nat, k: Nat, p: Nat, q: Nat, r: Nat) -> Real:
    return sum(Tm_UA(s,t,i,j,k,p,q,r) for s in range(nS_UA()+3) for t in range(nS_UA()+3))
def tn_UA(i0: Nat) -> Nat: ...
def tc_UA(i0: Nat, i1: Nat) -> Real: ...
def ti_UA(i0: Nat, i1: Nat) -> Nat: ...
def tj_UA(i0: Nat, i1: Nat) -> Nat: ...
def pt_UA(i0: Nat) -> Nat: ...
def pz_UA(i0: Nat) -> Nat: ...
def ocl_UA(i0: Nat) -> Nat: ...
@table(nP_UA(),nP_UA())
def Sp_UA(a: Nat, b: Nat) -> Real:
    return sum(tc_UA(pt_UA(a),i) * sum(tc_UA(pt_UA(b),j) * Sb_UA(ti_UA(pt_UA(a),i),tj_UA(pt_UA(a),i),pz_UA(a),ti_UA(pt_UA(b),j),tj_UA(pt_UA(b),j),pz_UA(b)) for j in range(tn_UA(pt_UA(b)))) for i in range(tn_UA(pt_UA(a))))
@table(nP_UA(),nP_UA())
def Hp_UA(a: Nat, b: Nat) -> Real:
    return sum(tc_UA(pt_UA(a),i) * sum(tc_UA(pt_UA(b),j) * Hb_UA(ti_UA(pt_UA(a),i),tj_UA(pt_UA(a),i),pz_UA(a),ti_UA(pt_UA(b),j),tj_UA(pt_UA(b),j),pz_UA(b)) for j in range(tn_UA(pt_UA(b)))) for i in range(tn_UA(pt_UA(a))))
def TTr_UA(a: Nat, b: Nat, c: Nat, d: Nat, g: Nat) -> Real:
    return fc_UA(g) * sum(tc_UA(d,l) * sum(tc_UA(c,k) * sum(tc_UA(b,j) * sum(tc_UA(a,i) * (xE_UA(ti_UA(a,i),ti_UA(b,j),ti_UA(c,k),ti_UA(d,l),g) * xE_UA(tj_UA(a,i),tj_UA(b,j),tj_UA(c,k),tj_UA(d,l),g)) for i in range(tn_UA(a))) for j in range(tn_UA(b))) for k in range(tn_UA(c))) for l in range(tn_UA(d)))
def tBf_UA(i0: Nat) -> Nat: ...
def tBg_UA(i0: Nat) -> Nat: ...
def tBi_UA(i0: Nat, i1: Nat) -> Nat: ...
def ppf_UA(i0: Nat) -> Nat: ...
def ppg_UA(i0: Nat) -> Nat: ...
def ppi_UA(i0: Nat, i1: Nat) -> Nat: ...
def pof_UA(i0: Nat) -> Nat: ...
def pog_UA(i0: Nat) -> Nat: ...
def poi_UA(i0: Nat, i1: Nat) -> Nat: ...
def oof_UA(i0: Nat) -> Nat: ...
def oog_UA(i0: Nat) -> Nat: ...
def ooi_UA(i0: Nat, i1: Nat) -> Nat: ...
def TTo_UA(i0: Nat) -> Nat: ...
def TTs_UA(i0: Nat) -> Nat: ...
def TTe_UA(i0: Nat) -> Nat: ...
def TTw_UA(i0: Nat) -> Nat: ...
def TTz_UA() -> Nat: ...
def TTq_UA(i: Nat) -> Nat:
    return min(i - TTo_UA(TTw_UA(i // 32)) + TTs_UA(TTw_UA(i // 32)), TTe_UA(TTw_UA(i // 32)))
@table(TTz_UA(),nG_UA())
def TTt_UA(i: Nat, g: Nat) -> Real:
    return TTr_UA(tBf_UA(TTw_UA(i // 32)),tBg_UA(TTw_UA(i // 32)),tBf_UA(TTq_UA(i)),tBg_UA(TTq_UA(i)),g)
def TT_UA(a: Nat, b: Nat, c: Nat, d: Nat, g: Nat) -> Real:
    u = max(tBi_UA(a,b),tBi_UA(c,d))
    i = TTo_UA(u) + min(tBi_UA(a,b),tBi_UA(c,d)) - TTs_UA(u)
    P = TTw_UA(i // 32)
    Q = TTq_UA(i)
    return TTt_UA(i,g) if (tBf_UA(P) == a and tBg_UA(P) == b or tBf_UA(P) == b and tBg_UA(P) == a) and (tBf_UA(Q) == c and tBg_UA(Q) == d or tBf_UA(Q) == d and tBg_UA(Q) == c) or (tBf_UA(P) == c and tBg_UA(P) == d or tBf_UA(P) == d and tBg_UA(P) == c) and (tBf_UA(Q) == a and tBg_UA(Q) == b or tBf_UA(Q) == b and tBg_UA(Q) == a) else TTr_UA(a,b,c,d,g)
def TTx_UA(a: Nat, b: Nat, c: Nat, d: Nat) -> Nat:
    u = max(tBi_UA(a,b),tBi_UA(c,d))
    return TTo_UA(u) + min(tBi_UA(a,b),tBi_UA(c,d)) - TTs_UA(u)
def TTk_UA(a: Nat, b: Nat, c: Nat, d: Nat) -> Nat:
    i = TTx_UA(a,b,c,d)
    P = TTw_UA(i // 32)
    Q = TTq_UA(i)
    return 1 if (tBf_UA(P) == a and tBg_UA(P) == b or tBf_UA(P) == b and tBg_UA(P) == a) and (tBf_UA(Q) == c and tBg_UA(Q) == d or tBf_UA(Q) == d and tBg_UA(Q) == c) or (tBf_UA(P) == c and tBg_UA(P) == d or tBf_UA(P) == d and tBg_UA(P) == c) and (tBf_UA(Q) == a and tBg_UA(Q) == b or tBf_UA(Q) == b and tBg_UA(Q) == a) else 0
def AOr_UA(a: Nat, b: Nat, c: Nat, d: Nat) -> Real:
    i = TTx_UA(pt_UA(a),pt_UA(b),pt_UA(c),pt_UA(d))
    j = zEx_UA(pz_UA(a),pz_UA(b),pz_UA(c),pz_UA(d))
    return sum(TTt_UA(i,g) * zEt_UA(j,g) for g in range(nG_UA())) if TTk_UA(pt_UA(a),pt_UA(b),pt_UA(c),pt_UA(d)) == 1 and zEk_UA(pz_UA(a),pz_UA(b),pz_UA(c),pz_UA(d)) == 1 else sum(TT_UA(pt_UA(a),pt_UA(b),pt_UA(c),pt_UA(d),g) * zE_UA(pz_UA(a),pz_UA(b),pz_UA(c),pz_UA(d),g) for g in range(nG_UA()))
def AOo_UA(i0: Nat) -> Nat: ...
def AOs_UA(i0: Nat) -> Nat: ...
def AOe_UA(i0: Nat) -> Nat: ...
def AOw_UA(i0: Nat) -> Nat: ...
def AOz_UA() -> Nat: ...
def AOq_UA(i: Nat) -> Nat:
    return min(i - AOo_UA(AOw_UA(i // 32)) + AOs_UA(AOw_UA(i // 32)), AOe_UA(AOw_UA(i // 32)))
@table(AOz_UA())
def AOt_UA(i: Nat) -> Real:
    return AOr_UA(ppf_UA(AOw_UA(i // 32)),ppg_UA(AOw_UA(i // 32)),ppf_UA(AOq_UA(i)),ppg_UA(AOq_UA(i)))
def AO_UA(a: Nat, b: Nat, c: Nat, d: Nat) -> Real:
    u = max(ppi_UA(a,b),ppi_UA(c,d))
    i = AOo_UA(u) + min(ppi_UA(a,b),ppi_UA(c,d)) - AOs_UA(u)
    P = AOw_UA(i // 32)
    Q = AOq_UA(i)
    return AOt_UA(i) if (ppf_UA(P) == a and ppg_UA(P) == b or ppf_UA(P) == b and ppg_UA(P) == a) and (ppf_UA(Q) == c and ppg_UA(Q) == d or ppf_UA(Q) == d and ppg_UA(Q) == c) or (ppf_UA(P) == c and ppg_UA(P) == d or ppf_UA(P) == d and ppg_UA(P) == c) and (ppf_UA(Q) == a and ppg_UA(Q) == b or ppf_UA(Q) == b and ppg_UA(Q) == a) else AOr_UA(a,b,c,d)
def cnp_UA(i0: Nat) -> Nat: ...
def cno_UA(i0: Nat) -> Nat: ...
def cpr_UA(i0: Nat, i1: Nat) -> Nat: ...
def opl_UA(i0: Nat) -> Nat: ...
def Cz_UA(i0: Nat, i1: Nat, i2: Nat) -> Real: ...
@table(4,cno_UA(0),cno_UA(0))
def GW_UA(c: Nat, i: Nat, j: Nat) -> Real:
    return sum(Cz_UA(c,j,p) * sum(Sp_UA(cpr_UA(c,p),cpr_UA(c,q)) * Cz_UA(c,i,q) for q in range(cnp_UA(c))) for p in range(cnp_UA(c))) - sum(GW_UA(c,k,j) * GW_UA(c,k,i) / GW_UA(c,k,k) for k in range(i)) if i <= j and j < cno_UA(c) else 1
@table(4,cno_UA(0),cnp_UA(0))
def GV_UA(c: Nat, i: Nat, p: Nat) -> Real:
    return (Cz_UA(c,i,p) - sum(GW_UA(c,k,i) / sqrt(GW_UA(c,k,k)) * GV_UA(c,k,p) for k in range(i))) / sqrt(GW_UA(c,i,i))
def ol_UA(l: Nat) -> Nat:
    return cnp_UA(ocl_UA(l))
def opr_UA(l: Nat, j: Nat) -> Nat:
    return cpr_UA(ocl_UA(l),j)
@table(nO_UA(),cnp_UA(0))
def OC_UA(l: Nat, j: Nat) -> Real:
    return GV_UA(ocl_UA(l),opl_UA(l),j)
def QAr_UA(a: Nat, b: Nat, c: Nat, d: Nat) -> Real:
    return sum(OC_UA(d,j) * AO_UA(a,b,c,opr_UA(d,j)) for j in range(ol_UA(d)))
def QAo_UA(i0: Nat) -> Nat: ...
def QAs_UA(i0: Nat) -> Nat: ...
def QAe_UA(i0: Nat) -> Nat: ...
def QAw_UA(i0: Nat) -> Nat: ...
def QAz_UA() -> Nat: ...
def QAq_UA(i: Nat) -> Nat:
    return min(i - QAo_UA(QAw_UA(i // 32)) + QAs_UA(QAw_UA(i // 32)), QAe_UA(QAw_UA(i // 32)))
@table(QAz_UA())
def QAt_UA(i: Nat) -> Real:
    return QAr_UA(ppf_UA(QAw_UA(i // 32)),ppg_UA(QAw_UA(i // 32)),pof_UA(QAq_UA(i)),pog_UA(QAq_UA(i)))
def QA_UA(a: Nat, b: Nat, c: Nat, d: Nat) -> Real:
    u = ppi_UA(a,b)
    i = QAo_UA(u) + poi_UA(c,d) - QAs_UA(u)
    P = QAw_UA(i // 32)
    Q = QAq_UA(i)
    return QAt_UA(i) if (ppf_UA(P) == a and ppg_UA(P) == b or ppf_UA(P) == b and ppg_UA(P) == a) and (pof_UA(Q) == c and pog_UA(Q) == d) else QAr_UA(a,b,c,d)
def QBr_UA(a: Nat, b: Nat, c: Nat, d: Nat) -> Real:
    return sum(OC_UA(c,j) * QA_UA(a,b,opr_UA(c,j),d) for j in range(ol_UA(c)))
def QBo_UA(i0: Nat) -> Nat: ...
def QBs_UA(i0: Nat) -> Nat: ...
def QBe_UA(i0: Nat) -> Nat: ...
def QBw_UA(i0: Nat) -> Nat: ...
def QBz_UA() -> Nat: ...
def QBq_UA(i: Nat) -> Nat:
    return min(i - QBo_UA(QBw_UA(i // 32)) + QBs_UA(QBw_UA(i // 32)), QBe_UA(QBw_UA(i // 32)))
@table(QBz_UA())
def QBt_UA(i: Nat) -> Real:
    return QBr_UA(ppf_UA(QBw_UA(i // 32)),ppg_UA(QBw_UA(i // 32)),oof_UA(QBq_UA(i)),oog_UA(QBq_UA(i)))
def QB_UA(a: Nat, b: Nat, c: Nat, d: Nat) -> Real:
    u = ppi_UA(a,b)
    i = QBo_UA(u) + ooi_UA(c,d) - QBs_UA(u)
    P = QBw_UA(i // 32)
    Q = QBq_UA(i)
    return QBt_UA(i) if (ppf_UA(P) == a and ppg_UA(P) == b or ppf_UA(P) == b and ppg_UA(P) == a) and (oof_UA(Q) == c and oog_UA(Q) == d or oof_UA(Q) == d and oog_UA(Q) == c) else QBr_UA(a,b,c,d)
def QCr_UA(a: Nat, b: Nat, c: Nat, d: Nat) -> Real:
    return sum(OC_UA(d,j) * QB_UA(c,opr_UA(d,j),a,b) for j in range(ol_UA(d)))
def QCo_UA(i0: Nat) -> Nat: ...
def QCs_UA(i0: Nat) -> Nat: ...
def QCe_UA(i0: Nat) -> Nat: ...
def QCw_UA(i0: Nat) -> Nat: ...
def QCz_UA() -> Nat: ...
def QCq_UA(i: Nat) -> Nat:
    return min(i - QCo_UA(QCw_UA(i // 32)) + QCs_UA(QCw_UA(i // 32)), QCe_UA(QCw_UA(i // 32)))
@table(QCz_UA())
def QCt_UA(i: Nat) -> Real:
    return QCr_UA(oof_UA(QCw_UA(i // 32)),oog_UA(QCw_UA(i // 32)),pof_UA(QCq_UA(i)),pog_UA(QCq_UA(i)))
def QC_UA(a: Nat, b: Nat, c: Nat, d: Nat) -> Real:
    u = ooi_UA(a,b)
    i = QCo_UA(u) + poi_UA(c,d) - QCs_UA(u)
    P = QCw_UA(i // 32)
    Q = QCq_UA(i)
    return QCt_UA(i) if (oof_UA(P) == a and oog_UA(P) == b or oof_UA(P) == b and oog_UA(P) == a) and (pof_UA(Q) == c and pog_UA(Q) == d) else QCr_UA(a,b,c,d)
def QDr_UA(a: Nat, b: Nat, c: Nat, d: Nat) -> Real:
    return sum(OC_UA(a,j) * QC_UA(c,d,opr_UA(a,j),b) for j in range(ol_UA(a)))
def QDo_UA(i0: Nat) -> Nat: ...
def QDs_UA(i0: Nat) -> Nat: ...
def QDe_UA(i0: Nat) -> Nat: ...
def QDw_UA(i0: Nat) -> Nat: ...
def QDz_UA() -> Nat: ...
def QDq_UA(i: Nat) -> Nat:
    return min(i - QDo_UA(QDw_UA(i // 32)) + QDs_UA(QDw_UA(i // 32)), QDe_UA(QDw_UA(i // 32)))
@table(QDz_UA())
def QDt_UA(i: Nat) -> Real:
    return QDr_UA(oof_UA(QDw_UA(i // 32)),oog_UA(QDw_UA(i // 32)),oof_UA(QDq_UA(i)),oog_UA(QDq_UA(i)))
def QD_UA(a: Nat, b: Nat, c: Nat, d: Nat) -> Real:
    u = max(ooi_UA(a,b),ooi_UA(c,d))
    i = QDo_UA(u) + min(ooi_UA(a,b),ooi_UA(c,d)) - QDs_UA(u)
    P = QDw_UA(i // 32)
    Q = QDq_UA(i)
    return QDt_UA(i) if (oof_UA(P) == a and oog_UA(P) == b or oof_UA(P) == b and oog_UA(P) == a) and (oof_UA(Q) == c and oog_UA(Q) == d or oof_UA(Q) == d and oog_UA(Q) == c) or (oof_UA(P) == c and oog_UA(P) == d or oof_UA(P) == d and oog_UA(P) == c) and (oof_UA(Q) == a and oog_UA(Q) == b or oof_UA(Q) == b and oog_UA(Q) == a) else QDr_UA(a,b,c,d)
assert all(ocl_UA(l) < 4 and all(xk_UA(ti_UA(pt_UA(opr_UA(l,j)),i)) % 2 + 2 * (xk_UA(tj_UA(pt_UA(opr_UA(l,j)),i)) % 2) == ocl_UA(l) for j in range(ol_UA(l)) for i in range(tn_UA(pt_UA(opr_UA(l,j))))) for l in range(nO_UA()))

def amp_UA(i0: Nat, i1: Nat, i2: Nat, i3: Nat) -> Real: ...
def eps_UA() -> Real: ...
MM_UA = 2 * nO_UA()
@table(14,14,MM_UA-14,MM_UA-14)
def tso_UA(i: Nat, j: Nat, a: Nat, b: Nat) -> Real:
    return (amp_UA(i//2,j//2,a//2,b//2) if i%2 == a%2 and j%2 == b%2 else 0) - (amp_UA(i//2,j//2,b//2,a//2) if i%2 == b%2 and j%2 == a%2 else 0)
def tau_UA(p: Nat, q: Nat, r: Nat, s: Nat) -> Real:
    return 0 if tyn(p)+tyn(q)+tyn(r)+tyn(s) != 40 else (tso_UA(q,p,r-14,s-14) if q < 14 else tso_UA(p,r,q-14,s-14) if r < 14 else tso_UA(s,p,q-14,r-14)) if p < 14 else (tso_UA(r,q,p-14,s-14) if r < 14 else tso_UA(q,s,p-14,r-14)) if q < 14 else tso_UA(s,r,p-14,q-14)
def Rtw_UA(p: Nat, q: Nat, r: Nat, s: Nat) -> Real:
    return 288 * sum(sum(tau_UA(p,q,i,j) * tau_UA(r,s,i,j) if tyn(p)+tyn(q)+tyn(i)+tyn(j) == 40 else 0 for j in range(14 if 14 <= p and 14 <= q or 14 <= i and (14 <= p or 14 <= q) else MM_UA)) for i in range(14 if 14 <= p and 14 <= q else MM_UA))
@table(MM_UA,MM_UA)
def Ron_UA(p: Nat, q: Nat) -> Real:
    return sum(Rtw_UA(p,r,q,r) for r in range(MM_UA)) / 3
Rze_UA = 1 + sum(Ron_UA(p,p) for p in range(MM_UA)) / 4
@table(MM_UA,MM_UA)
def Gnn_UA(p: Nat, q: Nat) -> Real:
    return (-Ron_UA(q,p) if q < 14 else 0) if p < 14 else 0 if q < 14 else Ron_UA(p,q)
def Den_UA(p: Nat, q: Nat) -> Real:
    return real(1) if p == q and p < 14 else real(0)
def Gmn_UA(p: Nat, r: Nat, q: Nat, s: Nat) -> Real:
    return Rze_UA * (Den_UA(p,q) * Den_UA(r,s) - Den_UA(p,s) * Den_UA(r,q)) + Den_UA(p,q) * Gnn_UA(r,s) + Den_UA(r,s) * Gnn_UA(p,q) - Den_UA(p,s) * Gnn_UA(r,q) - Den_UA(r,q) * Gnn_UA(p,s) + (((Rtw_UA(s,q,r,p) if q < 14 and s < 14 else 24 * tau_UA(q,s,r,p) if 14 <= q and 14 <= s else 0) if r < 14 else Rtw_UA(r,s,q,p) if 14 <= q and s < 14 else -Rtw_UA(r,q,s,p) if q < 14 and 14 <= s else 0) if p < 14 else (-Rtw_UA(p,s,q,r) if 14 <= q and s < 14 else Rtw_UA(p,q,s,r) if q < 14 and 14 <= s else 0) if r < 14 else 24 * tau_UA(p,r,s,q) if q < 14 and s < 14 else Rtw_UA(p,r,q,s) if 14 <= q and 14 <= s else 0)
@table(nO_UA(),nO_UA())
def hor_UA(p: Nat, q: Nat) -> Real:
    return sum(OC_UA(p,i) * sum(OC_UA(q,j) * Hp_UA(opr_UA(p,i),opr_UA(q,j)) for j in range(ol_UA(q))) for i in range(ol_UA(p)))
Etot_UA = En_UA / kap_UA() * Rze_UA + sum((hor_UA(p//2,q//2) if p%2 == q%2 else 0) * (Rze_UA * Den_UA(p,q) + Gnn_UA(p,q)) for p in range(MM_UA) for q in range(MM_UA)) + sum(QD_UA(p//2,q//2,r//2,s//2) * Gmn_UA(p,r,q,s) if (p%2 == q%2 and r%2 == s%2) and xo(ocl_UA(p//2),ocl_UA(q//2)) == xo(ocl_UA(r//2),ocl_UA(s//2)) else 0 for p in range(MM_UA) for q in range(MM_UA) for r in range(MM_UA) for s in range(MM_UA)) / 2
Bnd_UA = show(kap_UA() * Etot_UA / Rze_UA + 0.0000001)
def Pn_UA(c: Nat, r: Real, R: Real, k: Nat) -> Real:
    return qm_below_poles(0,Zn_UA(c),6,r,R,k) + sum(gb(kap_UA() * qs_UA(c,s),av_UA(s),6,r,R,k) for s in range(nS_UA()))
def Pe_UA(r: Real, R: Real, k: Nat) -> Real:
    return qm_below_poles(eps_UA(),-1,6,r,R,k) + sum(gb(kap_UA() * fc_UA(s),fb_UA(s),6,r,R,k) for s in range(nG_UA()))
assert 14 <= MM_UA and 0 < eps_UA() and 1 + 104 * eps_UA() <= kap_UA() and 0 < Rze_UA
assert all(tau_UA(p,q,r,s) == -tau_UA(q,p,r,s) and tau_UA(p,q,r,s) == -tau_UA(p,r,q,s) and tau_UA(p,q,r,s) == -tau_UA(p,q,s,r) for p in range(MM_UA) for q in range(MM_UA) for r in range(MM_UA) for s in range(MM_UA))
assert all(0 < GW_UA(c,i,i) for c in range(4) for i in range(cno_UA(c)))
assert all(opl_UA(p) < cno_UA(ocl_UA(p)) and all(p == q or ocl_UA(p) != ocl_UA(q) or opl_UA(p) != opl_UA(q) for q in range(nO_UA())) for p in range(nO_UA()))
assert all(0 <= Pn_UA(c,msh(i),msh(i+1),0) + sum(min(real(0),Pn_UA(c,msh(i),msh(i+1),k+1)) for k in range(6)) for c in range(3) for i in range(9400))
assert all(0 <= Pe_UA(msh(i),msh(i+1),0) + sum(min(real(0),Pe_UA(msh(i),msh(i+1),k+1)) for k in range(6)) for i in range(9400))

def nS_UB() -> Nat: ...
def nG_UB() -> Nat: ...
def av_UB(i0: Nat) -> Real: ...
def qs_UB(i0: Nat, i1: Nat) -> Real: ...
def fb_UB(i0: Nat) -> Real: ...
def fc_UB(i0: Nat) -> Real: ...
def kap_UB() -> Real: ...
def nP_UB() -> Nat: ...
def nO_UB() -> Nat: ...
@table(3)
def Zn_UB(c: Nat) -> Real:
    return real(6) if c == 0 else real(7) if c == 1 else real(1)
@table(3)
def Rn_UB(c: Nat) -> Real:
    return -0.946 if c == 0 else 1.233 if c == 1 else -2.959
En_UB = Zn_UB(0) * Zn_UB(1) / abs(Rn_UB(0) - Rn_UB(1)) + Zn_UB(0) * Zn_UB(2) / abs(Rn_UB(0) - Rn_UB(2)) + Zn_UB(1) * Zn_UB(2) / abs(Rn_UB(1) - Rn_UB(2))
@table(nS_UB()+2)
def og_UB(o: Nat) -> Real:
    return 0 if o < 2 else abs(av_UB(o-2))
def ssf_UB(i0: Nat) -> Nat: ...
def ssg_UB(i0: Nat) -> Nat: ...
def ssi_UB(i0: Nat, i1: Nat) -> Nat: ...
def xn_UB() -> Nat: ...
def xm_UB() -> Nat: ...
def xad_UB(i0: Nat) -> Real: ...
def xc_UB(i0: Nat) -> Nat: ...
def xk_UB(i0: Nat) -> Nat: ...
@table(xn_UB())
def xa_UB(p: Nat) -> Real:
    return posi(xad_UB(p))
def xR_UB(p: Nat) -> Real:
    return 0
def xol_UB(o: Nat) -> Nat:
    return 3 if o == 1 else 1
@table(nS_UB()+2,xn_UB(),3)
def xoc_UB(o: Nat, p: Nat, j: Nat) -> Real:
    return 1 if o == 0 else (-(real(xk_UB(p)) * (real(xk_UB(p)) - 1)) / 2 if j == 0 else xa_UB(p) * (2 * real(xk_UB(p)) + 1) if j == 1 else -2 * xa_UB(p) ** 2) if o == 1 else 1
def xow_UB(o: Nat, p: Nat, j: Nat) -> Nat:
    return xk_UB(p) + 2 * j - 2 if o == 1 else xk_UB(p)
def xoC_UB(j: Nat) -> Real:
    return 0
def xraw_UB(o: Nat, u: Nat, p: Nat, q: Nat) -> Real:
    return sum(xoc_UB(o,p,i) * gfour(xa_UB(p),xR_UB(p),xow_UB(o,p,i),xa_UB(q),xR_UB(q),xow_UB(u,q,j),og_UB(o),xoC_UB(i),og_UB(u),xoC_UB(j)) * xoc_UB(u,q,j) for i in range(xol_UB(o)) for j in range(xol_UB(u)))
def xMr_UB(a: Nat, b: Nat, c: Nat, d: Nat) -> Real:
    return xraw_UB(c+2,d+2,a,b)
def xAf_UB(i0: Nat) -> Nat: ...
def xAg_UB(i0: Nat) -> Nat: ...
def xAi_UB(i0: Nat, i1: Nat) -> Nat: ...
def xBf_UB(i0: Nat) -> Nat: ...
def xBg_UB(i0: Nat) -> Nat: ...
def xBi_UB(i0: Nat, i1: Nat) -> Nat: ...
def xMo_UB(i0: Nat) -> Nat: ...
def xMs_UB(i0: Nat) -> Nat: ...
def xMe_UB(i0: Nat) -> Nat: ...
def xMw_UB(i0: Nat) -> Nat: ...
def xMz_UB() -> Nat: ...
def xMq_UB(i: Nat) -> Nat:
    return min(i - xMo_UB(xMw_UB(i // 32)) + xMs_UB(xMw_UB(i // 32)), xMe_UB(xMw_UB(i // 32)))
@table(xMz_UB())
def xMt_UB(i: Nat) -> Real:
    return xMr_UB(xAf_UB(xMw_UB(i // 32)),xAg_UB(xMw_UB(i // 32)),ssf_UB(xMq_UB(i)),ssg_UB(xMq_UB(i)))
def xM_UB(a: Nat, b: Nat, c: Nat, d: Nat) -> Real:
    u = xAi_UB(a,b)
    i = xMo_UB(u) + ssi_UB(c,d) - xMs_UB(u)
    P = xMw_UB(i // 32)
    Q = xMq_UB(i)
    return xMt_UB(i) if (xAf_UB(P) == a and xAg_UB(P) == b or xAf_UB(P) == b and xAg_UB(P) == a) and (ssf_UB(Q) == c and ssg_UB(Q) == d or ssf_UB(Q) == d and ssg_UB(Q) == c) else xMr_UB(a,b,c,d)
@table(2,nS_UB()+2,xn_UB(),xn_UB())
def xone_UB(o: Nat, u: Nat, p: Nat, q: Nat) -> Real:
    return xraw_UB(o,u,p,q)
def xL_UB(o: Nat, u: Nat, p: Nat, q: Nat) -> Real:
    return xone_UB(o,u,p,q) if o < 2 else xone_UB(u,o,q,p) if u < 2 else xM_UB(p,q,o-2,u-2)
@table(xm_UB(),xm_UB(),7)
def xpe_UB(p: Nat, q: Nat, t: Nat) -> Real:
    return qm_product(xa_UB(p),xR_UB(p),xk_UB(p),xa_UB(q),xR_UB(q),xk_UB(q),t)
@table(xm_UB(),xm_UB(),7)
def xpf_UB(p: Nat, q: Nat, t: Nat) -> Real:
    return (-1) ** t * xpe_UB(p,q,t)
@table(xm_UB(),xm_UB())
def xpc_UB(p: Nat, q: Nat) -> Real:
    return (xa_UB(p) * xR_UB(p) + xa_UB(q) * xR_UB(q)) / (xa_UB(p) + xa_UB(q))
def xEr_UB(a: Nat, b: Nat, c: Nat, d: Nat, g: Nat) -> Real:
    p = xa_UB(a) + xa_UB(b)
    q = xa_UB(c) + xa_UB(d)
    D = p * q + abs(fb_UB(g)) * (p + q)
    r = p * q * abs(fb_UB(g)) / D
    X = xpc_UB(a,b) - xpc_UB(c,d)
    h = -2 * r
    y = h * X
    @table(xk_UB(a)+xk_UB(b)+xk_UB(c)+xk_UB(d)+1)
    def H(t: Nat) -> Real:
        return mom(t,y,h)
    return pi / sqrt(D) * exp(-r * X ** 2) * sum(xpe_UB(a,b,u) * sum(xpf_UB(c,d,v) * H(u+v) for v in range(xk_UB(c)+xk_UB(d)+1)) for u in range(xk_UB(a)+xk_UB(b)+1))
def xEo_UB(i0: Nat) -> Nat: ...
def xEs_UB(i0: Nat) -> Nat: ...
def xEe_UB(i0: Nat) -> Nat: ...
def xEw_UB(i0: Nat) -> Nat: ...
def xEz_UB() -> Nat: ...
def xEq_UB(i: Nat) -> Nat:
    return min(i - xEo_UB(xEw_UB(i // 32)) + xEs_UB(xEw_UB(i // 32)), xEe_UB(xEw_UB(i // 32)))
@table(xEz_UB(),nG_UB())
def xEt_UB(i: Nat, g: Nat) -> Real:
    return xEr_UB(xBf_UB(xEw_UB(i // 32)),xBg_UB(xEw_UB(i // 32)),xBf_UB(xEq_UB(i)),xBg_UB(xEq_UB(i)),g)
def xE_UB(a: Nat, b: Nat, c: Nat, d: Nat, g: Nat) -> Real:
    u = max(xBi_UB(a,b),xBi_UB(c,d))
    i = xEo_UB(u) + min(xBi_UB(a,b),xBi_UB(c,d)) - xEs_UB(u)
    P = xEw_UB(i // 32)
    Q = xEq_UB(i)
    return xEt_UB(i,g) if (xBf_UB(P) == a and xBg_UB(P) == b or xBf_UB(P) == b and xBg_UB(P) == a) and (xBf_UB(Q) == c and xBg_UB(Q) == d or xBf_UB(Q) == d and xBg_UB(Q) == c) or (xBf_UB(P) == c and xBg_UB(P) == d or xBf_UB(P) == d and xBg_UB(P) == c) and (xBf_UB(Q) == a and xBg_UB(Q) == b or xBf_UB(Q) == b and xBg_UB(Q) == a) else xEr_UB(a,b,c,d,g)
def xEx_UB(a: Nat, b: Nat, c: Nat, d: Nat) -> Nat:
    u = max(xBi_UB(a,b),xBi_UB(c,d))
    return xEo_UB(u) + min(xBi_UB(a,b),xBi_UB(c,d)) - xEs_UB(u)
def xEk_UB(a: Nat, b: Nat, c: Nat, d: Nat) -> Nat:
    i = xEx_UB(a,b,c,d)
    P = xEw_UB(i // 32)
    Q = xEq_UB(i)
    return 1 if (xBf_UB(P) == a and xBg_UB(P) == b or xBf_UB(P) == b and xBg_UB(P) == a) and (xBf_UB(Q) == c and xBg_UB(Q) == d or xBf_UB(Q) == d and xBg_UB(Q) == c) or (xBf_UB(P) == c and xBg_UB(P) == d or xBf_UB(P) == d and xBg_UB(P) == c) and (xBf_UB(Q) == a and xBg_UB(Q) == b or xBf_UB(Q) == b and xBg_UB(Q) == a) else 0
def zn_UB() -> Nat: ...
def zm_UB() -> Nat: ...
def zad_UB(i0: Nat) -> Real: ...
def zc_UB(i0: Nat) -> Nat: ...
def zk_UB(i0: Nat) -> Nat: ...
@table(zn_UB())
def za_UB(p: Nat) -> Real:
    return posi(zad_UB(p))
def zR_UB(p: Nat) -> Real:
    return Rn_UB(zc_UB(p))
def zol_UB(o: Nat) -> Nat:
    return 1 if o == 0 else 3
@table(nS_UB()+2,zn_UB(),3)
def zoc_UB(o: Nat, p: Nat, j: Nat) -> Real:
    return 1 if o == 0 else (-(real(zk_UB(p)) * (real(zk_UB(p)) - 1)) / 2 if j == 0 else za_UB(p) * (2 * real(zk_UB(p)) + 1) if j == 1 else -2 * za_UB(p) ** 2) if o == 1 else qs_UB(j,o-2)
def zow_UB(o: Nat, p: Nat, j: Nat) -> Nat:
    return zk_UB(p) + 2 * j - 2 if o == 1 else zk_UB(p)
def zoC_UB(j: Nat) -> Real:
    return Rn_UB(j)
def zraw_UB(o: Nat, u: Nat, p: Nat, q: Nat) -> Real:
    return sum(zoc_UB(o,p,i) * gfour(za_UB(p),zR_UB(p),zow_UB(o,p,i),za_UB(q),zR_UB(q),zow_UB(u,q,j),og_UB(o),zoC_UB(i),og_UB(u),zoC_UB(j)) * zoc_UB(u,q,j) for i in range(zol_UB(o)) for j in range(zol_UB(u)))
def zMr_UB(a: Nat, b: Nat, c: Nat, d: Nat) -> Real:
    return zraw_UB(c+2,d+2,a,b)
def zAf_UB(i0: Nat) -> Nat: ...
def zAg_UB(i0: Nat) -> Nat: ...
def zAi_UB(i0: Nat, i1: Nat) -> Nat: ...
def zBf_UB(i0: Nat) -> Nat: ...
def zBg_UB(i0: Nat) -> Nat: ...
def zBi_UB(i0: Nat, i1: Nat) -> Nat: ...
def zMo_UB(i0: Nat) -> Nat: ...
def zMs_UB(i0: Nat) -> Nat: ...
def zMe_UB(i0: Nat) -> Nat: ...
def zMw_UB(i0: Nat) -> Nat: ...
def zMz_UB() -> Nat: ...
def zMq_UB(i: Nat) -> Nat:
    return min(i - zMo_UB(zMw_UB(i // 32)) + zMs_UB(zMw_UB(i // 32)), zMe_UB(zMw_UB(i // 32)))
@table(zMz_UB())
def zMt_UB(i: Nat) -> Real:
    return zMr_UB(zAf_UB(zMw_UB(i // 32)),zAg_UB(zMw_UB(i // 32)),ssf_UB(zMq_UB(i)),ssg_UB(zMq_UB(i)))
def zM_UB(a: Nat, b: Nat, c: Nat, d: Nat) -> Real:
    u = zAi_UB(a,b)
    i = zMo_UB(u) + ssi_UB(c,d) - zMs_UB(u)
    P = zMw_UB(i // 32)
    Q = zMq_UB(i)
    return zMt_UB(i) if (zAf_UB(P) == a and zAg_UB(P) == b or zAf_UB(P) == b and zAg_UB(P) == a) and (ssf_UB(Q) == c and ssg_UB(Q) == d or ssf_UB(Q) == d and ssg_UB(Q) == c) else zMr_UB(a,b,c,d)
@table(2,nS_UB()+2,zn_UB(),zn_UB())
def zone_UB(o: Nat, u: Nat, p: Nat, q: Nat) -> Real:
    return zraw_UB(o,u,p,q)
def zL_UB(o: Nat, u: Nat, p: Nat, q: Nat) -> Real:
    return zone_UB(o,u,p,q) if o < 2 else zone_UB(u,o,q,p) if u < 2 else zM_UB(p,q,o-2,u-2)
@table(zm_UB(),zm_UB(),7)
def zpe_UB(p: Nat, q: Nat, t: Nat) -> Real:
    return qm_product(za_UB(p),zR_UB(p),zk_UB(p),za_UB(q),zR_UB(q),zk_UB(q),t)
@table(zm_UB(),zm_UB(),7)
def zpf_UB(p: Nat, q: Nat, t: Nat) -> Real:
    return (-1) ** t * zpe_UB(p,q,t)
@table(zm_UB(),zm_UB())
def zpc_UB(p: Nat, q: Nat) -> Real:
    return (za_UB(p) * zR_UB(p) + za_UB(q) * zR_UB(q)) / (za_UB(p) + za_UB(q))
def zEr_UB(a: Nat, b: Nat, c: Nat, d: Nat, g: Nat) -> Real:
    p = za_UB(a) + za_UB(b)
    q = za_UB(c) + za_UB(d)
    D = p * q + abs(fb_UB(g)) * (p + q)
    r = p * q * abs(fb_UB(g)) / D
    X = zpc_UB(a,b) - zpc_UB(c,d)
    h = -2 * r
    y = h * X
    @table(zk_UB(a)+zk_UB(b)+zk_UB(c)+zk_UB(d)+1)
    def H(t: Nat) -> Real:
        return mom(t,y,h)
    return pi / sqrt(D) * exp(-r * X ** 2) * sum(zpe_UB(a,b,u) * sum(zpf_UB(c,d,v) * H(u+v) for v in range(zk_UB(c)+zk_UB(d)+1)) for u in range(zk_UB(a)+zk_UB(b)+1))
def zEo_UB(i0: Nat) -> Nat: ...
def zEs_UB(i0: Nat) -> Nat: ...
def zEe_UB(i0: Nat) -> Nat: ...
def zEw_UB(i0: Nat) -> Nat: ...
def zEz_UB() -> Nat: ...
def zEq_UB(i: Nat) -> Nat:
    return min(i - zEo_UB(zEw_UB(i // 32)) + zEs_UB(zEw_UB(i // 32)), zEe_UB(zEw_UB(i // 32)))
@table(zEz_UB(),nG_UB())
def zEt_UB(i: Nat, g: Nat) -> Real:
    return zEr_UB(zBf_UB(zEw_UB(i // 32)),zBg_UB(zEw_UB(i // 32)),zBf_UB(zEq_UB(i)),zBg_UB(zEq_UB(i)),g)
def zE_UB(a: Nat, b: Nat, c: Nat, d: Nat, g: Nat) -> Real:
    u = max(zBi_UB(a,b),zBi_UB(c,d))
    i = zEo_UB(u) + min(zBi_UB(a,b),zBi_UB(c,d)) - zEs_UB(u)
    P = zEw_UB(i // 32)
    Q = zEq_UB(i)
    return zEt_UB(i,g) if (zBf_UB(P) == a and zBg_UB(P) == b or zBf_UB(P) == b and zBg_UB(P) == a) and (zBf_UB(Q) == c and zBg_UB(Q) == d or zBf_UB(Q) == d and zBg_UB(Q) == c) or (zBf_UB(P) == c and zBg_UB(P) == d or zBf_UB(P) == d and zBg_UB(P) == c) and (zBf_UB(Q) == a and zBg_UB(Q) == b or zBf_UB(Q) == b and zBg_UB(Q) == a) else zEr_UB(a,b,c,d,g)
def zEx_UB(a: Nat, b: Nat, c: Nat, d: Nat) -> Nat:
    u = max(zBi_UB(a,b),zBi_UB(c,d))
    return zEo_UB(u) + min(zBi_UB(a,b),zBi_UB(c,d)) - zEs_UB(u)
def zEk_UB(a: Nat, b: Nat, c: Nat, d: Nat) -> Nat:
    i = zEx_UB(a,b,c,d)
    P = zEw_UB(i // 32)
    Q = zEq_UB(i)
    return 1 if (zBf_UB(P) == a and zBg_UB(P) == b or zBf_UB(P) == b and zBg_UB(P) == a) and (zBf_UB(Q) == c and zBg_UB(Q) == d or zBf_UB(Q) == d and zBg_UB(Q) == c) or (zBf_UB(P) == c and zBg_UB(P) == d or zBf_UB(P) == d and zBg_UB(P) == c) and (zBf_UB(Q) == a and zBg_UB(Q) == b or zBf_UB(Q) == b and zBg_UB(Q) == a) else 0

def Tm_UB(s: Nat, t: Nat, i: Nat, j: Nat, k: Nat, p: Nat, q: Nat, r: Nat) -> Real:
    return xL_UB(1 if s == 0 else 0 if s < 3 else s-1,1 if t == 0 else 0 if t < 3 else t-1,i,p) * xL_UB(1 if s == 1 else 0 if s < 3 else s-1,1 if t == 1 else 0 if t < 3 else t-1,j,q) * zL_UB(s-1,t-1,k,r)
def Sb_UB(i: Nat, j: Nat, k: Nat, p: Nat, q: Nat, r: Nat) -> Real:
    return xL_UB(0,0,i,p) * xL_UB(0,0,j,q) * zL_UB(0,0,k,r)
def Hb_UB(i: Nat, j: Nat, k: Nat, p: Nat, q: Nat, r: Nat) -> Real:
    return sum(xL_UB(1 if s == 0 else 0 if s < 3 else s-1,0,i,p) * xL_UB(1 if s == 1 else 0 if s < 3 else s-1,0,j,q) * zL_UB(s-1,0,k,r) for s in range(nS_UB()+3))
def Gb_UB(i: Nat, j: Nat, k: Nat, p: Nat, q: Nat, r: Nat) -> Real:
    return sum(Tm_UB(s,t,i,j,k,p,q,r) for s in range(nS_UB()+3) for t in range(nS_UB()+3))
def tn_UB(i0: Nat) -> Nat: ...
def tc_UB(i0: Nat, i1: Nat) -> Real: ...
def ti_UB(i0: Nat, i1: Nat) -> Nat: ...
def tj_UB(i0: Nat, i1: Nat) -> Nat: ...
def pt_UB(i0: Nat) -> Nat: ...
def pz_UB(i0: Nat) -> Nat: ...
def ocl_UB(i0: Nat) -> Nat: ...
@table(nP_UB(),nP_UB())
def Sp_UB(a: Nat, b: Nat) -> Real:
    return sum(tc_UB(pt_UB(a),i) * sum(tc_UB(pt_UB(b),j) * Sb_UB(ti_UB(pt_UB(a),i),tj_UB(pt_UB(a),i),pz_UB(a),ti_UB(pt_UB(b),j),tj_UB(pt_UB(b),j),pz_UB(b)) for j in range(tn_UB(pt_UB(b)))) for i in range(tn_UB(pt_UB(a))))
@table(nP_UB(),nP_UB())
def Hp_UB(a: Nat, b: Nat) -> Real:
    return sum(tc_UB(pt_UB(a),i) * sum(tc_UB(pt_UB(b),j) * Hb_UB(ti_UB(pt_UB(a),i),tj_UB(pt_UB(a),i),pz_UB(a),ti_UB(pt_UB(b),j),tj_UB(pt_UB(b),j),pz_UB(b)) for j in range(tn_UB(pt_UB(b)))) for i in range(tn_UB(pt_UB(a))))
def TTr_UB(a: Nat, b: Nat, c: Nat, d: Nat, g: Nat) -> Real:
    return fc_UB(g) * sum(tc_UB(d,l) * sum(tc_UB(c,k) * sum(tc_UB(b,j) * sum(tc_UB(a,i) * (xE_UB(ti_UB(a,i),ti_UB(b,j),ti_UB(c,k),ti_UB(d,l),g) * xE_UB(tj_UB(a,i),tj_UB(b,j),tj_UB(c,k),tj_UB(d,l),g)) for i in range(tn_UB(a))) for j in range(tn_UB(b))) for k in range(tn_UB(c))) for l in range(tn_UB(d)))
def tBf_UB(i0: Nat) -> Nat: ...
def tBg_UB(i0: Nat) -> Nat: ...
def tBi_UB(i0: Nat, i1: Nat) -> Nat: ...
def ppf_UB(i0: Nat) -> Nat: ...
def ppg_UB(i0: Nat) -> Nat: ...
def ppi_UB(i0: Nat, i1: Nat) -> Nat: ...
def pof_UB(i0: Nat) -> Nat: ...
def pog_UB(i0: Nat) -> Nat: ...
def poi_UB(i0: Nat, i1: Nat) -> Nat: ...
def oof_UB(i0: Nat) -> Nat: ...
def oog_UB(i0: Nat) -> Nat: ...
def ooi_UB(i0: Nat, i1: Nat) -> Nat: ...
def TTo_UB(i0: Nat) -> Nat: ...
def TTs_UB(i0: Nat) -> Nat: ...
def TTe_UB(i0: Nat) -> Nat: ...
def TTw_UB(i0: Nat) -> Nat: ...
def TTz_UB() -> Nat: ...
def TTq_UB(i: Nat) -> Nat:
    return min(i - TTo_UB(TTw_UB(i // 32)) + TTs_UB(TTw_UB(i // 32)), TTe_UB(TTw_UB(i // 32)))
@table(TTz_UB(),nG_UB())
def TTt_UB(i: Nat, g: Nat) -> Real:
    return TTr_UB(tBf_UB(TTw_UB(i // 32)),tBg_UB(TTw_UB(i // 32)),tBf_UB(TTq_UB(i)),tBg_UB(TTq_UB(i)),g)
def TT_UB(a: Nat, b: Nat, c: Nat, d: Nat, g: Nat) -> Real:
    u = max(tBi_UB(a,b),tBi_UB(c,d))
    i = TTo_UB(u) + min(tBi_UB(a,b),tBi_UB(c,d)) - TTs_UB(u)
    P = TTw_UB(i // 32)
    Q = TTq_UB(i)
    return TTt_UB(i,g) if (tBf_UB(P) == a and tBg_UB(P) == b or tBf_UB(P) == b and tBg_UB(P) == a) and (tBf_UB(Q) == c and tBg_UB(Q) == d or tBf_UB(Q) == d and tBg_UB(Q) == c) or (tBf_UB(P) == c and tBg_UB(P) == d or tBf_UB(P) == d and tBg_UB(P) == c) and (tBf_UB(Q) == a and tBg_UB(Q) == b or tBf_UB(Q) == b and tBg_UB(Q) == a) else TTr_UB(a,b,c,d,g)
def TTx_UB(a: Nat, b: Nat, c: Nat, d: Nat) -> Nat:
    u = max(tBi_UB(a,b),tBi_UB(c,d))
    return TTo_UB(u) + min(tBi_UB(a,b),tBi_UB(c,d)) - TTs_UB(u)
def TTk_UB(a: Nat, b: Nat, c: Nat, d: Nat) -> Nat:
    i = TTx_UB(a,b,c,d)
    P = TTw_UB(i // 32)
    Q = TTq_UB(i)
    return 1 if (tBf_UB(P) == a and tBg_UB(P) == b or tBf_UB(P) == b and tBg_UB(P) == a) and (tBf_UB(Q) == c and tBg_UB(Q) == d or tBf_UB(Q) == d and tBg_UB(Q) == c) or (tBf_UB(P) == c and tBg_UB(P) == d or tBf_UB(P) == d and tBg_UB(P) == c) and (tBf_UB(Q) == a and tBg_UB(Q) == b or tBf_UB(Q) == b and tBg_UB(Q) == a) else 0
def AOr_UB(a: Nat, b: Nat, c: Nat, d: Nat) -> Real:
    i = TTx_UB(pt_UB(a),pt_UB(b),pt_UB(c),pt_UB(d))
    j = zEx_UB(pz_UB(a),pz_UB(b),pz_UB(c),pz_UB(d))
    return sum(TTt_UB(i,g) * zEt_UB(j,g) for g in range(nG_UB())) if TTk_UB(pt_UB(a),pt_UB(b),pt_UB(c),pt_UB(d)) == 1 and zEk_UB(pz_UB(a),pz_UB(b),pz_UB(c),pz_UB(d)) == 1 else sum(TT_UB(pt_UB(a),pt_UB(b),pt_UB(c),pt_UB(d),g) * zE_UB(pz_UB(a),pz_UB(b),pz_UB(c),pz_UB(d),g) for g in range(nG_UB()))
def AOo_UB(i0: Nat) -> Nat: ...
def AOs_UB(i0: Nat) -> Nat: ...
def AOe_UB(i0: Nat) -> Nat: ...
def AOw_UB(i0: Nat) -> Nat: ...
def AOz_UB() -> Nat: ...
def AOq_UB(i: Nat) -> Nat:
    return min(i - AOo_UB(AOw_UB(i // 32)) + AOs_UB(AOw_UB(i // 32)), AOe_UB(AOw_UB(i // 32)))
@table(AOz_UB())
def AOt_UB(i: Nat) -> Real:
    return AOr_UB(ppf_UB(AOw_UB(i // 32)),ppg_UB(AOw_UB(i // 32)),ppf_UB(AOq_UB(i)),ppg_UB(AOq_UB(i)))
def AO_UB(a: Nat, b: Nat, c: Nat, d: Nat) -> Real:
    u = max(ppi_UB(a,b),ppi_UB(c,d))
    i = AOo_UB(u) + min(ppi_UB(a,b),ppi_UB(c,d)) - AOs_UB(u)
    P = AOw_UB(i // 32)
    Q = AOq_UB(i)
    return AOt_UB(i) if (ppf_UB(P) == a and ppg_UB(P) == b or ppf_UB(P) == b and ppg_UB(P) == a) and (ppf_UB(Q) == c and ppg_UB(Q) == d or ppf_UB(Q) == d and ppg_UB(Q) == c) or (ppf_UB(P) == c and ppg_UB(P) == d or ppf_UB(P) == d and ppg_UB(P) == c) and (ppf_UB(Q) == a and ppg_UB(Q) == b or ppf_UB(Q) == b and ppg_UB(Q) == a) else AOr_UB(a,b,c,d)
def cnp_UB(i0: Nat) -> Nat: ...
def cno_UB(i0: Nat) -> Nat: ...
def cpr_UB(i0: Nat, i1: Nat) -> Nat: ...
def opl_UB(i0: Nat) -> Nat: ...
def Cz_UB(i0: Nat, i1: Nat, i2: Nat) -> Real: ...
@table(4,cno_UB(0),cno_UB(0))
def GW_UB(c: Nat, i: Nat, j: Nat) -> Real:
    return sum(Cz_UB(c,j,p) * sum(Sp_UB(cpr_UB(c,p),cpr_UB(c,q)) * Cz_UB(c,i,q) for q in range(cnp_UB(c))) for p in range(cnp_UB(c))) - sum(GW_UB(c,k,j) * GW_UB(c,k,i) / GW_UB(c,k,k) for k in range(i)) if i <= j and j < cno_UB(c) else 1
@table(4,cno_UB(0),cnp_UB(0))
def GV_UB(c: Nat, i: Nat, p: Nat) -> Real:
    return (Cz_UB(c,i,p) - sum(GW_UB(c,k,i) / sqrt(GW_UB(c,k,k)) * GV_UB(c,k,p) for k in range(i))) / sqrt(GW_UB(c,i,i))
def ol_UB(l: Nat) -> Nat:
    return cnp_UB(ocl_UB(l))
def opr_UB(l: Nat, j: Nat) -> Nat:
    return cpr_UB(ocl_UB(l),j)
@table(nO_UB(),cnp_UB(0))
def OC_UB(l: Nat, j: Nat) -> Real:
    return GV_UB(ocl_UB(l),opl_UB(l),j)
def QAr_UB(a: Nat, b: Nat, c: Nat, d: Nat) -> Real:
    return sum(OC_UB(d,j) * AO_UB(a,b,c,opr_UB(d,j)) for j in range(ol_UB(d)))
def QAo_UB(i0: Nat) -> Nat: ...
def QAs_UB(i0: Nat) -> Nat: ...
def QAe_UB(i0: Nat) -> Nat: ...
def QAw_UB(i0: Nat) -> Nat: ...
def QAz_UB() -> Nat: ...
def QAq_UB(i: Nat) -> Nat:
    return min(i - QAo_UB(QAw_UB(i // 32)) + QAs_UB(QAw_UB(i // 32)), QAe_UB(QAw_UB(i // 32)))
@table(QAz_UB())
def QAt_UB(i: Nat) -> Real:
    return QAr_UB(ppf_UB(QAw_UB(i // 32)),ppg_UB(QAw_UB(i // 32)),pof_UB(QAq_UB(i)),pog_UB(QAq_UB(i)))
def QA_UB(a: Nat, b: Nat, c: Nat, d: Nat) -> Real:
    u = ppi_UB(a,b)
    i = QAo_UB(u) + poi_UB(c,d) - QAs_UB(u)
    P = QAw_UB(i // 32)
    Q = QAq_UB(i)
    return QAt_UB(i) if (ppf_UB(P) == a and ppg_UB(P) == b or ppf_UB(P) == b and ppg_UB(P) == a) and (pof_UB(Q) == c and pog_UB(Q) == d) else QAr_UB(a,b,c,d)
def QBr_UB(a: Nat, b: Nat, c: Nat, d: Nat) -> Real:
    return sum(OC_UB(c,j) * QA_UB(a,b,opr_UB(c,j),d) for j in range(ol_UB(c)))
def QBo_UB(i0: Nat) -> Nat: ...
def QBs_UB(i0: Nat) -> Nat: ...
def QBe_UB(i0: Nat) -> Nat: ...
def QBw_UB(i0: Nat) -> Nat: ...
def QBz_UB() -> Nat: ...
def QBq_UB(i: Nat) -> Nat:
    return min(i - QBo_UB(QBw_UB(i // 32)) + QBs_UB(QBw_UB(i // 32)), QBe_UB(QBw_UB(i // 32)))
@table(QBz_UB())
def QBt_UB(i: Nat) -> Real:
    return QBr_UB(ppf_UB(QBw_UB(i // 32)),ppg_UB(QBw_UB(i // 32)),oof_UB(QBq_UB(i)),oog_UB(QBq_UB(i)))
def QB_UB(a: Nat, b: Nat, c: Nat, d: Nat) -> Real:
    u = ppi_UB(a,b)
    i = QBo_UB(u) + ooi_UB(c,d) - QBs_UB(u)
    P = QBw_UB(i // 32)
    Q = QBq_UB(i)
    return QBt_UB(i) if (ppf_UB(P) == a and ppg_UB(P) == b or ppf_UB(P) == b and ppg_UB(P) == a) and (oof_UB(Q) == c and oog_UB(Q) == d or oof_UB(Q) == d and oog_UB(Q) == c) else QBr_UB(a,b,c,d)
def QCr_UB(a: Nat, b: Nat, c: Nat, d: Nat) -> Real:
    return sum(OC_UB(d,j) * QB_UB(c,opr_UB(d,j),a,b) for j in range(ol_UB(d)))
def QCo_UB(i0: Nat) -> Nat: ...
def QCs_UB(i0: Nat) -> Nat: ...
def QCe_UB(i0: Nat) -> Nat: ...
def QCw_UB(i0: Nat) -> Nat: ...
def QCz_UB() -> Nat: ...
def QCq_UB(i: Nat) -> Nat:
    return min(i - QCo_UB(QCw_UB(i // 32)) + QCs_UB(QCw_UB(i // 32)), QCe_UB(QCw_UB(i // 32)))
@table(QCz_UB())
def QCt_UB(i: Nat) -> Real:
    return QCr_UB(oof_UB(QCw_UB(i // 32)),oog_UB(QCw_UB(i // 32)),pof_UB(QCq_UB(i)),pog_UB(QCq_UB(i)))
def QC_UB(a: Nat, b: Nat, c: Nat, d: Nat) -> Real:
    u = ooi_UB(a,b)
    i = QCo_UB(u) + poi_UB(c,d) - QCs_UB(u)
    P = QCw_UB(i // 32)
    Q = QCq_UB(i)
    return QCt_UB(i) if (oof_UB(P) == a and oog_UB(P) == b or oof_UB(P) == b and oog_UB(P) == a) and (pof_UB(Q) == c and pog_UB(Q) == d) else QCr_UB(a,b,c,d)
def QDr_UB(a: Nat, b: Nat, c: Nat, d: Nat) -> Real:
    return sum(OC_UB(a,j) * QC_UB(c,d,opr_UB(a,j),b) for j in range(ol_UB(a)))
def QDo_UB(i0: Nat) -> Nat: ...
def QDs_UB(i0: Nat) -> Nat: ...
def QDe_UB(i0: Nat) -> Nat: ...
def QDw_UB(i0: Nat) -> Nat: ...
def QDz_UB() -> Nat: ...
def QDq_UB(i: Nat) -> Nat:
    return min(i - QDo_UB(QDw_UB(i // 32)) + QDs_UB(QDw_UB(i // 32)), QDe_UB(QDw_UB(i // 32)))
@table(QDz_UB())
def QDt_UB(i: Nat) -> Real:
    return QDr_UB(oof_UB(QDw_UB(i // 32)),oog_UB(QDw_UB(i // 32)),oof_UB(QDq_UB(i)),oog_UB(QDq_UB(i)))
def QD_UB(a: Nat, b: Nat, c: Nat, d: Nat) -> Real:
    u = max(ooi_UB(a,b),ooi_UB(c,d))
    i = QDo_UB(u) + min(ooi_UB(a,b),ooi_UB(c,d)) - QDs_UB(u)
    P = QDw_UB(i // 32)
    Q = QDq_UB(i)
    return QDt_UB(i) if (oof_UB(P) == a and oog_UB(P) == b or oof_UB(P) == b and oog_UB(P) == a) and (oof_UB(Q) == c and oog_UB(Q) == d or oof_UB(Q) == d and oog_UB(Q) == c) or (oof_UB(P) == c and oog_UB(P) == d or oof_UB(P) == d and oog_UB(P) == c) and (oof_UB(Q) == a and oog_UB(Q) == b or oof_UB(Q) == b and oog_UB(Q) == a) else QDr_UB(a,b,c,d)
assert all(ocl_UB(l) < 4 and all(xk_UB(ti_UB(pt_UB(opr_UB(l,j)),i)) % 2 + 2 * (xk_UB(tj_UB(pt_UB(opr_UB(l,j)),i)) % 2) == ocl_UB(l) for j in range(ol_UB(l)) for i in range(tn_UB(pt_UB(opr_UB(l,j))))) for l in range(nO_UB()))

def amp_UB(i0: Nat, i1: Nat, i2: Nat, i3: Nat) -> Real: ...
def eps_UB() -> Real: ...
MM_UB = 2 * nO_UB()
@table(14,14,MM_UB-14,MM_UB-14)
def tso_UB(i: Nat, j: Nat, a: Nat, b: Nat) -> Real:
    return (amp_UB(i//2,j//2,a//2,b//2) if i%2 == a%2 and j%2 == b%2 else 0) - (amp_UB(i//2,j//2,b//2,a//2) if i%2 == b%2 and j%2 == a%2 else 0)
def tau_UB(p: Nat, q: Nat, r: Nat, s: Nat) -> Real:
    return 0 if tyn(p)+tyn(q)+tyn(r)+tyn(s) != 40 else (tso_UB(q,p,r-14,s-14) if q < 14 else tso_UB(p,r,q-14,s-14) if r < 14 else tso_UB(s,p,q-14,r-14)) if p < 14 else (tso_UB(r,q,p-14,s-14) if r < 14 else tso_UB(q,s,p-14,r-14)) if q < 14 else tso_UB(s,r,p-14,q-14)
def Rtw_UB(p: Nat, q: Nat, r: Nat, s: Nat) -> Real:
    return 288 * sum(sum(tau_UB(p,q,i,j) * tau_UB(r,s,i,j) if tyn(p)+tyn(q)+tyn(i)+tyn(j) == 40 else 0 for j in range(14 if 14 <= p and 14 <= q or 14 <= i and (14 <= p or 14 <= q) else MM_UB)) for i in range(14 if 14 <= p and 14 <= q else MM_UB))
@table(MM_UB,MM_UB)
def Ron_UB(p: Nat, q: Nat) -> Real:
    return sum(Rtw_UB(p,r,q,r) for r in range(MM_UB)) / 3
Rze_UB = 1 + sum(Ron_UB(p,p) for p in range(MM_UB)) / 4
@table(MM_UB,MM_UB)
def Gnn_UB(p: Nat, q: Nat) -> Real:
    return (-Ron_UB(q,p) if q < 14 else 0) if p < 14 else 0 if q < 14 else Ron_UB(p,q)
def Den_UB(p: Nat, q: Nat) -> Real:
    return real(1) if p == q and p < 14 else real(0)
def Gmn_UB(p: Nat, r: Nat, q: Nat, s: Nat) -> Real:
    return Rze_UB * (Den_UB(p,q) * Den_UB(r,s) - Den_UB(p,s) * Den_UB(r,q)) + Den_UB(p,q) * Gnn_UB(r,s) + Den_UB(r,s) * Gnn_UB(p,q) - Den_UB(p,s) * Gnn_UB(r,q) - Den_UB(r,q) * Gnn_UB(p,s) + (((Rtw_UB(s,q,r,p) if q < 14 and s < 14 else 24 * tau_UB(q,s,r,p) if 14 <= q and 14 <= s else 0) if r < 14 else Rtw_UB(r,s,q,p) if 14 <= q and s < 14 else -Rtw_UB(r,q,s,p) if q < 14 and 14 <= s else 0) if p < 14 else (-Rtw_UB(p,s,q,r) if 14 <= q and s < 14 else Rtw_UB(p,q,s,r) if q < 14 and 14 <= s else 0) if r < 14 else 24 * tau_UB(p,r,s,q) if q < 14 and s < 14 else Rtw_UB(p,r,q,s) if 14 <= q and 14 <= s else 0)
@table(nO_UB(),nO_UB())
def hor_UB(p: Nat, q: Nat) -> Real:
    return sum(OC_UB(p,i) * sum(OC_UB(q,j) * Hp_UB(opr_UB(p,i),opr_UB(q,j)) for j in range(ol_UB(q))) for i in range(ol_UB(p)))
Etot_UB = En_UB / kap_UB() * Rze_UB + sum((hor_UB(p//2,q//2) if p%2 == q%2 else 0) * (Rze_UB * Den_UB(p,q) + Gnn_UB(p,q)) for p in range(MM_UB) for q in range(MM_UB)) + sum(QD_UB(p//2,q//2,r//2,s//2) * Gmn_UB(p,r,q,s) if (p%2 == q%2 and r%2 == s%2) and xo(ocl_UB(p//2),ocl_UB(q//2)) == xo(ocl_UB(r//2),ocl_UB(s//2)) else 0 for p in range(MM_UB) for q in range(MM_UB) for r in range(MM_UB) for s in range(MM_UB)) / 2
Bnd_UB = show(kap_UB() * Etot_UB / Rze_UB + 0.0000001)
def Pn_UB(c: Nat, r: Real, R: Real, k: Nat) -> Real:
    return qm_below_poles(0,Zn_UB(c),6,r,R,k) + sum(gb(kap_UB() * qs_UB(c,s),av_UB(s),6,r,R,k) for s in range(nS_UB()))
def Pe_UB(r: Real, R: Real, k: Nat) -> Real:
    return qm_below_poles(eps_UB(),-1,6,r,R,k) + sum(gb(kap_UB() * fc_UB(s),fb_UB(s),6,r,R,k) for s in range(nG_UB()))
assert 14 <= MM_UB and 0 < eps_UB() and 1 + 104 * eps_UB() <= kap_UB() and 0 < Rze_UB
assert all(tau_UB(p,q,r,s) == -tau_UB(q,p,r,s) and tau_UB(p,q,r,s) == -tau_UB(p,r,q,s) and tau_UB(p,q,r,s) == -tau_UB(p,q,s,r) for p in range(MM_UB) for q in range(MM_UB) for r in range(MM_UB) for s in range(MM_UB))
assert all(0 < GW_UB(c,i,i) for c in range(4) for i in range(cno_UB(c)))
assert all(opl_UB(p) < cno_UB(ocl_UB(p)) and all(p == q or ocl_UB(p) != ocl_UB(q) or opl_UB(p) != opl_UB(q) for q in range(nO_UB())) for p in range(nO_UB()))
assert all(0 <= Pn_UB(c,msh(i),msh(i+1),0) + sum(min(real(0),Pn_UB(c,msh(i),msh(i+1),k+1)) for k in range(6)) for c in range(3) for i in range(9400))
assert all(0 <= Pe_UB(msh(i),msh(i+1),0) + sum(min(real(0),Pe_UB(msh(i),msh(i+1),k+1)) for k in range(6)) for i in range(9400))

def nS_LA() -> Nat: ...
def nG_LA() -> Nat: ...
def av_LA(i0: Nat) -> Real: ...
def qs_LA(i0: Nat, i1: Nat) -> Real: ...
def fb_LA(i0: Nat) -> Real: ...
def fc_LA(i0: Nat) -> Real: ...
def kap_LA() -> Real: ...
def nP_LA() -> Nat: ...
def nO_LA() -> Nat: ...
@table(3)
def Zn_LA(c: Nat) -> Real:
    return real(7) if c == 0 else real(6) if c == 1 else real(1)
@table(3)
def Rn_LA(c: Nat) -> Real:
    return -0.812 if c == 0 else 1.397 if c == 1 else -2.692
En_LA = Zn_LA(0) * Zn_LA(1) / abs(Rn_LA(0) - Rn_LA(1)) + Zn_LA(0) * Zn_LA(2) / abs(Rn_LA(0) - Rn_LA(2)) + Zn_LA(1) * Zn_LA(2) / abs(Rn_LA(1) - Rn_LA(2))
@table(nS_LA()+2)
def og_LA(o: Nat) -> Real:
    return 0 if o < 2 else abs(av_LA(o-2))
def ssf_LA(i0: Nat) -> Nat: ...
def ssg_LA(i0: Nat) -> Nat: ...
def ssi_LA(i0: Nat, i1: Nat) -> Nat: ...
def xn_LA() -> Nat: ...
def xm_LA() -> Nat: ...
def xad_LA(i0: Nat) -> Real: ...
def xc_LA(i0: Nat) -> Nat: ...
def xk_LA(i0: Nat) -> Nat: ...
@table(xn_LA())
def xa_LA(p: Nat) -> Real:
    return posi(xad_LA(p))
def xR_LA(p: Nat) -> Real:
    return 0
def xol_LA(o: Nat) -> Nat:
    return 3 if o == 1 else 1
@table(nS_LA()+2,xn_LA(),3)
def xoc_LA(o: Nat, p: Nat, j: Nat) -> Real:
    return 1 if o == 0 else (-(real(xk_LA(p)) * (real(xk_LA(p)) - 1)) / 2 if j == 0 else xa_LA(p) * (2 * real(xk_LA(p)) + 1) if j == 1 else -2 * xa_LA(p) ** 2) if o == 1 else 1
def xow_LA(o: Nat, p: Nat, j: Nat) -> Nat:
    return xk_LA(p) + 2 * j - 2 if o == 1 else xk_LA(p)
def xoC_LA(j: Nat) -> Real:
    return 0
def xraw_LA(o: Nat, u: Nat, p: Nat, q: Nat) -> Real:
    return sum(xoc_LA(o,p,i) * gfour(xa_LA(p),xR_LA(p),xow_LA(o,p,i),xa_LA(q),xR_LA(q),xow_LA(u,q,j),og_LA(o),xoC_LA(i),og_LA(u),xoC_LA(j)) * xoc_LA(u,q,j) for i in range(xol_LA(o)) for j in range(xol_LA(u)))
def xMr_LA(a: Nat, b: Nat, c: Nat, d: Nat) -> Real:
    return xraw_LA(c+2,d+2,a,b)
def xAf_LA(i0: Nat) -> Nat: ...
def xAg_LA(i0: Nat) -> Nat: ...
def xAi_LA(i0: Nat, i1: Nat) -> Nat: ...
def xBf_LA(i0: Nat) -> Nat: ...
def xBg_LA(i0: Nat) -> Nat: ...
def xBi_LA(i0: Nat, i1: Nat) -> Nat: ...
def xMo_LA(i0: Nat) -> Nat: ...
def xMs_LA(i0: Nat) -> Nat: ...
def xMe_LA(i0: Nat) -> Nat: ...
def xMw_LA(i0: Nat) -> Nat: ...
def xMz_LA() -> Nat: ...
def xMq_LA(i: Nat) -> Nat:
    return min(i - xMo_LA(xMw_LA(i // 32)) + xMs_LA(xMw_LA(i // 32)), xMe_LA(xMw_LA(i // 32)))
@table(xMz_LA())
def xMt_LA(i: Nat) -> Real:
    return xMr_LA(xAf_LA(xMw_LA(i // 32)),xAg_LA(xMw_LA(i // 32)),ssf_LA(xMq_LA(i)),ssg_LA(xMq_LA(i)))
def xM_LA(a: Nat, b: Nat, c: Nat, d: Nat) -> Real:
    u = xAi_LA(a,b)
    i = xMo_LA(u) + ssi_LA(c,d) - xMs_LA(u)
    P = xMw_LA(i // 32)
    Q = xMq_LA(i)
    return xMt_LA(i) if (xAf_LA(P) == a and xAg_LA(P) == b or xAf_LA(P) == b and xAg_LA(P) == a) and (ssf_LA(Q) == c and ssg_LA(Q) == d or ssf_LA(Q) == d and ssg_LA(Q) == c) else xMr_LA(a,b,c,d)
@table(2,nS_LA()+2,xn_LA(),xn_LA())
def xone_LA(o: Nat, u: Nat, p: Nat, q: Nat) -> Real:
    return xraw_LA(o,u,p,q)
def xL_LA(o: Nat, u: Nat, p: Nat, q: Nat) -> Real:
    return xone_LA(o,u,p,q) if o < 2 else xone_LA(u,o,q,p) if u < 2 else xM_LA(p,q,o-2,u-2)
@table(xm_LA(),xm_LA(),7)
def xpe_LA(p: Nat, q: Nat, t: Nat) -> Real:
    return qm_product(xa_LA(p),xR_LA(p),xk_LA(p),xa_LA(q),xR_LA(q),xk_LA(q),t)
@table(xm_LA(),xm_LA(),7)
def xpf_LA(p: Nat, q: Nat, t: Nat) -> Real:
    return (-1) ** t * xpe_LA(p,q,t)
@table(xm_LA(),xm_LA())
def xpc_LA(p: Nat, q: Nat) -> Real:
    return (xa_LA(p) * xR_LA(p) + xa_LA(q) * xR_LA(q)) / (xa_LA(p) + xa_LA(q))
def xEr_LA(a: Nat, b: Nat, c: Nat, d: Nat, g: Nat) -> Real:
    p = xa_LA(a) + xa_LA(b)
    q = xa_LA(c) + xa_LA(d)
    D = p * q + abs(fb_LA(g)) * (p + q)
    r = p * q * abs(fb_LA(g)) / D
    X = xpc_LA(a,b) - xpc_LA(c,d)
    h = -2 * r
    y = h * X
    @table(xk_LA(a)+xk_LA(b)+xk_LA(c)+xk_LA(d)+1)
    def H(t: Nat) -> Real:
        return mom(t,y,h)
    return pi / sqrt(D) * exp(-r * X ** 2) * sum(xpe_LA(a,b,u) * sum(xpf_LA(c,d,v) * H(u+v) for v in range(xk_LA(c)+xk_LA(d)+1)) for u in range(xk_LA(a)+xk_LA(b)+1))
def xEo_LA(i0: Nat) -> Nat: ...
def xEs_LA(i0: Nat) -> Nat: ...
def xEe_LA(i0: Nat) -> Nat: ...
def xEw_LA(i0: Nat) -> Nat: ...
def xEz_LA() -> Nat: ...
def xEq_LA(i: Nat) -> Nat:
    return min(i - xEo_LA(xEw_LA(i // 32)) + xEs_LA(xEw_LA(i // 32)), xEe_LA(xEw_LA(i // 32)))
@table(xEz_LA(),nG_LA())
def xEt_LA(i: Nat, g: Nat) -> Real:
    return xEr_LA(xBf_LA(xEw_LA(i // 32)),xBg_LA(xEw_LA(i // 32)),xBf_LA(xEq_LA(i)),xBg_LA(xEq_LA(i)),g)
def xE_LA(a: Nat, b: Nat, c: Nat, d: Nat, g: Nat) -> Real:
    u = max(xBi_LA(a,b),xBi_LA(c,d))
    i = xEo_LA(u) + min(xBi_LA(a,b),xBi_LA(c,d)) - xEs_LA(u)
    P = xEw_LA(i // 32)
    Q = xEq_LA(i)
    return xEt_LA(i,g) if (xBf_LA(P) == a and xBg_LA(P) == b or xBf_LA(P) == b and xBg_LA(P) == a) and (xBf_LA(Q) == c and xBg_LA(Q) == d or xBf_LA(Q) == d and xBg_LA(Q) == c) or (xBf_LA(P) == c and xBg_LA(P) == d or xBf_LA(P) == d and xBg_LA(P) == c) and (xBf_LA(Q) == a and xBg_LA(Q) == b or xBf_LA(Q) == b and xBg_LA(Q) == a) else xEr_LA(a,b,c,d,g)
def xEx_LA(a: Nat, b: Nat, c: Nat, d: Nat) -> Nat:
    u = max(xBi_LA(a,b),xBi_LA(c,d))
    return xEo_LA(u) + min(xBi_LA(a,b),xBi_LA(c,d)) - xEs_LA(u)
def xEk_LA(a: Nat, b: Nat, c: Nat, d: Nat) -> Nat:
    i = xEx_LA(a,b,c,d)
    P = xEw_LA(i // 32)
    Q = xEq_LA(i)
    return 1 if (xBf_LA(P) == a and xBg_LA(P) == b or xBf_LA(P) == b and xBg_LA(P) == a) and (xBf_LA(Q) == c and xBg_LA(Q) == d or xBf_LA(Q) == d and xBg_LA(Q) == c) or (xBf_LA(P) == c and xBg_LA(P) == d or xBf_LA(P) == d and xBg_LA(P) == c) and (xBf_LA(Q) == a and xBg_LA(Q) == b or xBf_LA(Q) == b and xBg_LA(Q) == a) else 0
def zn_LA() -> Nat: ...
def zm_LA() -> Nat: ...
def zad_LA(i0: Nat) -> Real: ...
def zc_LA(i0: Nat) -> Nat: ...
def zk_LA(i0: Nat) -> Nat: ...
@table(zn_LA())
def za_LA(p: Nat) -> Real:
    return posi(zad_LA(p))
def zR_LA(p: Nat) -> Real:
    return Rn_LA(zc_LA(p))
def zol_LA(o: Nat) -> Nat:
    return 1 if o == 0 else 3
@table(nS_LA()+2,zn_LA(),3)
def zoc_LA(o: Nat, p: Nat, j: Nat) -> Real:
    return 1 if o == 0 else (-(real(zk_LA(p)) * (real(zk_LA(p)) - 1)) / 2 if j == 0 else za_LA(p) * (2 * real(zk_LA(p)) + 1) if j == 1 else -2 * za_LA(p) ** 2) if o == 1 else qs_LA(j,o-2)
def zow_LA(o: Nat, p: Nat, j: Nat) -> Nat:
    return zk_LA(p) + 2 * j - 2 if o == 1 else zk_LA(p)
def zoC_LA(j: Nat) -> Real:
    return Rn_LA(j)
def zraw_LA(o: Nat, u: Nat, p: Nat, q: Nat) -> Real:
    return sum(zoc_LA(o,p,i) * gfour(za_LA(p),zR_LA(p),zow_LA(o,p,i),za_LA(q),zR_LA(q),zow_LA(u,q,j),og_LA(o),zoC_LA(i),og_LA(u),zoC_LA(j)) * zoc_LA(u,q,j) for i in range(zol_LA(o)) for j in range(zol_LA(u)))
def zMr_LA(a: Nat, b: Nat, c: Nat, d: Nat) -> Real:
    return zraw_LA(c+2,d+2,a,b)
def zAf_LA(i0: Nat) -> Nat: ...
def zAg_LA(i0: Nat) -> Nat: ...
def zAi_LA(i0: Nat, i1: Nat) -> Nat: ...
def zBf_LA(i0: Nat) -> Nat: ...
def zBg_LA(i0: Nat) -> Nat: ...
def zBi_LA(i0: Nat, i1: Nat) -> Nat: ...
def zMo_LA(i0: Nat) -> Nat: ...
def zMs_LA(i0: Nat) -> Nat: ...
def zMe_LA(i0: Nat) -> Nat: ...
def zMw_LA(i0: Nat) -> Nat: ...
def zMz_LA() -> Nat: ...
def zMq_LA(i: Nat) -> Nat:
    return min(i - zMo_LA(zMw_LA(i // 32)) + zMs_LA(zMw_LA(i // 32)), zMe_LA(zMw_LA(i // 32)))
@table(zMz_LA())
def zMt_LA(i: Nat) -> Real:
    return zMr_LA(zAf_LA(zMw_LA(i // 32)),zAg_LA(zMw_LA(i // 32)),ssf_LA(zMq_LA(i)),ssg_LA(zMq_LA(i)))
def zM_LA(a: Nat, b: Nat, c: Nat, d: Nat) -> Real:
    u = zAi_LA(a,b)
    i = zMo_LA(u) + ssi_LA(c,d) - zMs_LA(u)
    P = zMw_LA(i // 32)
    Q = zMq_LA(i)
    return zMt_LA(i) if (zAf_LA(P) == a and zAg_LA(P) == b or zAf_LA(P) == b and zAg_LA(P) == a) and (ssf_LA(Q) == c and ssg_LA(Q) == d or ssf_LA(Q) == d and ssg_LA(Q) == c) else zMr_LA(a,b,c,d)
@table(2,nS_LA()+2,zn_LA(),zn_LA())
def zone_LA(o: Nat, u: Nat, p: Nat, q: Nat) -> Real:
    return zraw_LA(o,u,p,q)
def zL_LA(o: Nat, u: Nat, p: Nat, q: Nat) -> Real:
    return zone_LA(o,u,p,q) if o < 2 else zone_LA(u,o,q,p) if u < 2 else zM_LA(p,q,o-2,u-2)
@table(zm_LA(),zm_LA(),7)
def zpe_LA(p: Nat, q: Nat, t: Nat) -> Real:
    return qm_product(za_LA(p),zR_LA(p),zk_LA(p),za_LA(q),zR_LA(q),zk_LA(q),t)
@table(zm_LA(),zm_LA(),7)
def zpf_LA(p: Nat, q: Nat, t: Nat) -> Real:
    return (-1) ** t * zpe_LA(p,q,t)
@table(zm_LA(),zm_LA())
def zpc_LA(p: Nat, q: Nat) -> Real:
    return (za_LA(p) * zR_LA(p) + za_LA(q) * zR_LA(q)) / (za_LA(p) + za_LA(q))
def zEr_LA(a: Nat, b: Nat, c: Nat, d: Nat, g: Nat) -> Real:
    p = za_LA(a) + za_LA(b)
    q = za_LA(c) + za_LA(d)
    D = p * q + abs(fb_LA(g)) * (p + q)
    r = p * q * abs(fb_LA(g)) / D
    X = zpc_LA(a,b) - zpc_LA(c,d)
    h = -2 * r
    y = h * X
    @table(zk_LA(a)+zk_LA(b)+zk_LA(c)+zk_LA(d)+1)
    def H(t: Nat) -> Real:
        return mom(t,y,h)
    return pi / sqrt(D) * exp(-r * X ** 2) * sum(zpe_LA(a,b,u) * sum(zpf_LA(c,d,v) * H(u+v) for v in range(zk_LA(c)+zk_LA(d)+1)) for u in range(zk_LA(a)+zk_LA(b)+1))
def zEo_LA(i0: Nat) -> Nat: ...
def zEs_LA(i0: Nat) -> Nat: ...
def zEe_LA(i0: Nat) -> Nat: ...
def zEw_LA(i0: Nat) -> Nat: ...
def zEz_LA() -> Nat: ...
def zEq_LA(i: Nat) -> Nat:
    return min(i - zEo_LA(zEw_LA(i // 32)) + zEs_LA(zEw_LA(i // 32)), zEe_LA(zEw_LA(i // 32)))
@table(zEz_LA(),nG_LA())
def zEt_LA(i: Nat, g: Nat) -> Real:
    return zEr_LA(zBf_LA(zEw_LA(i // 32)),zBg_LA(zEw_LA(i // 32)),zBf_LA(zEq_LA(i)),zBg_LA(zEq_LA(i)),g)
def zE_LA(a: Nat, b: Nat, c: Nat, d: Nat, g: Nat) -> Real:
    u = max(zBi_LA(a,b),zBi_LA(c,d))
    i = zEo_LA(u) + min(zBi_LA(a,b),zBi_LA(c,d)) - zEs_LA(u)
    P = zEw_LA(i // 32)
    Q = zEq_LA(i)
    return zEt_LA(i,g) if (zBf_LA(P) == a and zBg_LA(P) == b or zBf_LA(P) == b and zBg_LA(P) == a) and (zBf_LA(Q) == c and zBg_LA(Q) == d or zBf_LA(Q) == d and zBg_LA(Q) == c) or (zBf_LA(P) == c and zBg_LA(P) == d or zBf_LA(P) == d and zBg_LA(P) == c) and (zBf_LA(Q) == a and zBg_LA(Q) == b or zBf_LA(Q) == b and zBg_LA(Q) == a) else zEr_LA(a,b,c,d,g)
def zEx_LA(a: Nat, b: Nat, c: Nat, d: Nat) -> Nat:
    u = max(zBi_LA(a,b),zBi_LA(c,d))
    return zEo_LA(u) + min(zBi_LA(a,b),zBi_LA(c,d)) - zEs_LA(u)
def zEk_LA(a: Nat, b: Nat, c: Nat, d: Nat) -> Nat:
    i = zEx_LA(a,b,c,d)
    P = zEw_LA(i // 32)
    Q = zEq_LA(i)
    return 1 if (zBf_LA(P) == a and zBg_LA(P) == b or zBf_LA(P) == b and zBg_LA(P) == a) and (zBf_LA(Q) == c and zBg_LA(Q) == d or zBf_LA(Q) == d and zBg_LA(Q) == c) or (zBf_LA(P) == c and zBg_LA(P) == d or zBf_LA(P) == d and zBg_LA(P) == c) and (zBf_LA(Q) == a and zBg_LA(Q) == b or zBf_LA(Q) == b and zBg_LA(Q) == a) else 0

def Tm_LA(s: Nat, t: Nat, i: Nat, j: Nat, k: Nat, p: Nat, q: Nat, r: Nat) -> Real:
    return xL_LA(1 if s == 0 else 0 if s < 3 else s-1,1 if t == 0 else 0 if t < 3 else t-1,i,p) * xL_LA(1 if s == 1 else 0 if s < 3 else s-1,1 if t == 1 else 0 if t < 3 else t-1,j,q) * zL_LA(s-1,t-1,k,r)
def Sb_LA(i: Nat, j: Nat, k: Nat, p: Nat, q: Nat, r: Nat) -> Real:
    return xL_LA(0,0,i,p) * xL_LA(0,0,j,q) * zL_LA(0,0,k,r)
def Hb_LA(i: Nat, j: Nat, k: Nat, p: Nat, q: Nat, r: Nat) -> Real:
    return sum(xL_LA(1 if s == 0 else 0 if s < 3 else s-1,0,i,p) * xL_LA(1 if s == 1 else 0 if s < 3 else s-1,0,j,q) * zL_LA(s-1,0,k,r) for s in range(nS_LA()+3))
def Gb_LA(i: Nat, j: Nat, k: Nat, p: Nat, q: Nat, r: Nat) -> Real:
    return sum(Tm_LA(s,t,i,j,k,p,q,r) for s in range(nS_LA()+3) for t in range(nS_LA()+3))
def tn_LA(i0: Nat) -> Nat: ...
def tc_LA(i0: Nat, i1: Nat) -> Real: ...
def ti_LA(i0: Nat, i1: Nat) -> Nat: ...
def tj_LA(i0: Nat, i1: Nat) -> Nat: ...
def pt_LA(i0: Nat) -> Nat: ...
def pz_LA(i0: Nat) -> Nat: ...
def ocl_LA(i0: Nat) -> Nat: ...
@table(nP_LA(),nP_LA())
def Sp_LA(a: Nat, b: Nat) -> Real:
    return sum(tc_LA(pt_LA(a),i) * sum(tc_LA(pt_LA(b),j) * Sb_LA(ti_LA(pt_LA(a),i),tj_LA(pt_LA(a),i),pz_LA(a),ti_LA(pt_LA(b),j),tj_LA(pt_LA(b),j),pz_LA(b)) for j in range(tn_LA(pt_LA(b)))) for i in range(tn_LA(pt_LA(a))))
@table(nP_LA(),nP_LA())
def Hp_LA(a: Nat, b: Nat) -> Real:
    return sum(tc_LA(pt_LA(a),i) * sum(tc_LA(pt_LA(b),j) * Hb_LA(ti_LA(pt_LA(a),i),tj_LA(pt_LA(a),i),pz_LA(a),ti_LA(pt_LA(b),j),tj_LA(pt_LA(b),j),pz_LA(b)) for j in range(tn_LA(pt_LA(b)))) for i in range(tn_LA(pt_LA(a))))
def TTr_LA(a: Nat, b: Nat, c: Nat, d: Nat, g: Nat) -> Real:
    return fc_LA(g) * sum(tc_LA(d,l) * sum(tc_LA(c,k) * sum(tc_LA(b,j) * sum(tc_LA(a,i) * (xE_LA(ti_LA(a,i),ti_LA(b,j),ti_LA(c,k),ti_LA(d,l),g) * xE_LA(tj_LA(a,i),tj_LA(b,j),tj_LA(c,k),tj_LA(d,l),g)) for i in range(tn_LA(a))) for j in range(tn_LA(b))) for k in range(tn_LA(c))) for l in range(tn_LA(d)))
def tBf_LA(i0: Nat) -> Nat: ...
def tBg_LA(i0: Nat) -> Nat: ...
def tBi_LA(i0: Nat, i1: Nat) -> Nat: ...
def ppf_LA(i0: Nat) -> Nat: ...
def ppg_LA(i0: Nat) -> Nat: ...
def ppi_LA(i0: Nat, i1: Nat) -> Nat: ...
def pof_LA(i0: Nat) -> Nat: ...
def pog_LA(i0: Nat) -> Nat: ...
def poi_LA(i0: Nat, i1: Nat) -> Nat: ...
def oof_LA(i0: Nat) -> Nat: ...
def oog_LA(i0: Nat) -> Nat: ...
def ooi_LA(i0: Nat, i1: Nat) -> Nat: ...
def TTo_LA(i0: Nat) -> Nat: ...
def TTs_LA(i0: Nat) -> Nat: ...
def TTe_LA(i0: Nat) -> Nat: ...
def TTw_LA(i0: Nat) -> Nat: ...
def TTz_LA() -> Nat: ...
def TTq_LA(i: Nat) -> Nat:
    return min(i - TTo_LA(TTw_LA(i // 32)) + TTs_LA(TTw_LA(i // 32)), TTe_LA(TTw_LA(i // 32)))
@table(TTz_LA(),nG_LA())
def TTt_LA(i: Nat, g: Nat) -> Real:
    return TTr_LA(tBf_LA(TTw_LA(i // 32)),tBg_LA(TTw_LA(i // 32)),tBf_LA(TTq_LA(i)),tBg_LA(TTq_LA(i)),g)
def TT_LA(a: Nat, b: Nat, c: Nat, d: Nat, g: Nat) -> Real:
    u = max(tBi_LA(a,b),tBi_LA(c,d))
    i = TTo_LA(u) + min(tBi_LA(a,b),tBi_LA(c,d)) - TTs_LA(u)
    P = TTw_LA(i // 32)
    Q = TTq_LA(i)
    return TTt_LA(i,g) if (tBf_LA(P) == a and tBg_LA(P) == b or tBf_LA(P) == b and tBg_LA(P) == a) and (tBf_LA(Q) == c and tBg_LA(Q) == d or tBf_LA(Q) == d and tBg_LA(Q) == c) or (tBf_LA(P) == c and tBg_LA(P) == d or tBf_LA(P) == d and tBg_LA(P) == c) and (tBf_LA(Q) == a and tBg_LA(Q) == b or tBf_LA(Q) == b and tBg_LA(Q) == a) else TTr_LA(a,b,c,d,g)
def TTx_LA(a: Nat, b: Nat, c: Nat, d: Nat) -> Nat:
    u = max(tBi_LA(a,b),tBi_LA(c,d))
    return TTo_LA(u) + min(tBi_LA(a,b),tBi_LA(c,d)) - TTs_LA(u)
def TTk_LA(a: Nat, b: Nat, c: Nat, d: Nat) -> Nat:
    i = TTx_LA(a,b,c,d)
    P = TTw_LA(i // 32)
    Q = TTq_LA(i)
    return 1 if (tBf_LA(P) == a and tBg_LA(P) == b or tBf_LA(P) == b and tBg_LA(P) == a) and (tBf_LA(Q) == c and tBg_LA(Q) == d or tBf_LA(Q) == d and tBg_LA(Q) == c) or (tBf_LA(P) == c and tBg_LA(P) == d or tBf_LA(P) == d and tBg_LA(P) == c) and (tBf_LA(Q) == a and tBg_LA(Q) == b or tBf_LA(Q) == b and tBg_LA(Q) == a) else 0
def AOr_LA(a: Nat, b: Nat, c: Nat, d: Nat) -> Real:
    i = TTx_LA(pt_LA(a),pt_LA(b),pt_LA(c),pt_LA(d))
    j = zEx_LA(pz_LA(a),pz_LA(b),pz_LA(c),pz_LA(d))
    return sum(TTt_LA(i,g) * zEt_LA(j,g) for g in range(nG_LA())) if TTk_LA(pt_LA(a),pt_LA(b),pt_LA(c),pt_LA(d)) == 1 and zEk_LA(pz_LA(a),pz_LA(b),pz_LA(c),pz_LA(d)) == 1 else sum(TT_LA(pt_LA(a),pt_LA(b),pt_LA(c),pt_LA(d),g) * zE_LA(pz_LA(a),pz_LA(b),pz_LA(c),pz_LA(d),g) for g in range(nG_LA()))
def AOo_LA(i0: Nat) -> Nat: ...
def AOs_LA(i0: Nat) -> Nat: ...
def AOe_LA(i0: Nat) -> Nat: ...
def AOw_LA(i0: Nat) -> Nat: ...
def AOz_LA() -> Nat: ...
def AOq_LA(i: Nat) -> Nat:
    return min(i - AOo_LA(AOw_LA(i // 32)) + AOs_LA(AOw_LA(i // 32)), AOe_LA(AOw_LA(i // 32)))
@table(AOz_LA())
def AOt_LA(i: Nat) -> Real:
    return AOr_LA(ppf_LA(AOw_LA(i // 32)),ppg_LA(AOw_LA(i // 32)),ppf_LA(AOq_LA(i)),ppg_LA(AOq_LA(i)))
def AO_LA(a: Nat, b: Nat, c: Nat, d: Nat) -> Real:
    u = max(ppi_LA(a,b),ppi_LA(c,d))
    i = AOo_LA(u) + min(ppi_LA(a,b),ppi_LA(c,d)) - AOs_LA(u)
    P = AOw_LA(i // 32)
    Q = AOq_LA(i)
    return AOt_LA(i) if (ppf_LA(P) == a and ppg_LA(P) == b or ppf_LA(P) == b and ppg_LA(P) == a) and (ppf_LA(Q) == c and ppg_LA(Q) == d or ppf_LA(Q) == d and ppg_LA(Q) == c) or (ppf_LA(P) == c and ppg_LA(P) == d or ppf_LA(P) == d and ppg_LA(P) == c) and (ppf_LA(Q) == a and ppg_LA(Q) == b or ppf_LA(Q) == b and ppg_LA(Q) == a) else AOr_LA(a,b,c,d)
def ol_LA(i0: Nat) -> Nat: ...
def opr_LA(i0: Nat, i1: Nat) -> Nat: ...
def OC_LA(i0: Nat, i1: Nat) -> Real: ...
def QAr_LA(a: Nat, b: Nat, c: Nat, d: Nat) -> Real:
    return sum(OC_LA(d,j) * AO_LA(a,b,c,opr_LA(d,j)) for j in range(ol_LA(d)))
def QAo_LA(i0: Nat) -> Nat: ...
def QAs_LA(i0: Nat) -> Nat: ...
def QAe_LA(i0: Nat) -> Nat: ...
def QAw_LA(i0: Nat) -> Nat: ...
def QAz_LA() -> Nat: ...
def QAq_LA(i: Nat) -> Nat:
    return min(i - QAo_LA(QAw_LA(i // 32)) + QAs_LA(QAw_LA(i // 32)), QAe_LA(QAw_LA(i // 32)))
@table(QAz_LA())
def QAt_LA(i: Nat) -> Real:
    return QAr_LA(ppf_LA(QAw_LA(i // 32)),ppg_LA(QAw_LA(i // 32)),pof_LA(QAq_LA(i)),pog_LA(QAq_LA(i)))
def QA_LA(a: Nat, b: Nat, c: Nat, d: Nat) -> Real:
    u = ppi_LA(a,b)
    i = QAo_LA(u) + poi_LA(c,d) - QAs_LA(u)
    P = QAw_LA(i // 32)
    Q = QAq_LA(i)
    return QAt_LA(i) if (ppf_LA(P) == a and ppg_LA(P) == b or ppf_LA(P) == b and ppg_LA(P) == a) and (pof_LA(Q) == c and pog_LA(Q) == d) else QAr_LA(a,b,c,d)
def QBr_LA(a: Nat, b: Nat, c: Nat, d: Nat) -> Real:
    return sum(OC_LA(c,j) * QA_LA(a,b,opr_LA(c,j),d) for j in range(ol_LA(c)))
def QBo_LA(i0: Nat) -> Nat: ...
def QBs_LA(i0: Nat) -> Nat: ...
def QBe_LA(i0: Nat) -> Nat: ...
def QBw_LA(i0: Nat) -> Nat: ...
def QBz_LA() -> Nat: ...
def QBq_LA(i: Nat) -> Nat:
    return min(i - QBo_LA(QBw_LA(i // 32)) + QBs_LA(QBw_LA(i // 32)), QBe_LA(QBw_LA(i // 32)))
@table(QBz_LA())
def QBt_LA(i: Nat) -> Real:
    return QBr_LA(ppf_LA(QBw_LA(i // 32)),ppg_LA(QBw_LA(i // 32)),oof_LA(QBq_LA(i)),oog_LA(QBq_LA(i)))
def QB_LA(a: Nat, b: Nat, c: Nat, d: Nat) -> Real:
    u = ppi_LA(a,b)
    i = QBo_LA(u) + ooi_LA(c,d) - QBs_LA(u)
    P = QBw_LA(i // 32)
    Q = QBq_LA(i)
    return QBt_LA(i) if (ppf_LA(P) == a and ppg_LA(P) == b or ppf_LA(P) == b and ppg_LA(P) == a) and (oof_LA(Q) == c and oog_LA(Q) == d or oof_LA(Q) == d and oog_LA(Q) == c) else QBr_LA(a,b,c,d)
def QCr_LA(a: Nat, b: Nat, c: Nat, d: Nat) -> Real:
    return sum(OC_LA(d,j) * QB_LA(c,opr_LA(d,j),a,b) for j in range(ol_LA(d)))
def QCo_LA(i0: Nat) -> Nat: ...
def QCs_LA(i0: Nat) -> Nat: ...
def QCe_LA(i0: Nat) -> Nat: ...
def QCw_LA(i0: Nat) -> Nat: ...
def QCz_LA() -> Nat: ...
def QCq_LA(i: Nat) -> Nat:
    return min(i - QCo_LA(QCw_LA(i // 32)) + QCs_LA(QCw_LA(i // 32)), QCe_LA(QCw_LA(i // 32)))
@table(QCz_LA())
def QCt_LA(i: Nat) -> Real:
    return QCr_LA(oof_LA(QCw_LA(i // 32)),oog_LA(QCw_LA(i // 32)),pof_LA(QCq_LA(i)),pog_LA(QCq_LA(i)))
def QC_LA(a: Nat, b: Nat, c: Nat, d: Nat) -> Real:
    u = ooi_LA(a,b)
    i = QCo_LA(u) + poi_LA(c,d) - QCs_LA(u)
    P = QCw_LA(i // 32)
    Q = QCq_LA(i)
    return QCt_LA(i) if (oof_LA(P) == a and oog_LA(P) == b or oof_LA(P) == b and oog_LA(P) == a) and (pof_LA(Q) == c and pog_LA(Q) == d) else QCr_LA(a,b,c,d)
def QDr_LA(a: Nat, b: Nat, c: Nat, d: Nat) -> Real:
    return sum(OC_LA(a,j) * QC_LA(c,d,opr_LA(a,j),b) for j in range(ol_LA(a)))
def QDo_LA(i0: Nat) -> Nat: ...
def QDs_LA(i0: Nat) -> Nat: ...
def QDe_LA(i0: Nat) -> Nat: ...
def QDw_LA(i0: Nat) -> Nat: ...
def QDz_LA() -> Nat: ...
def QDq_LA(i: Nat) -> Nat:
    return min(i - QDo_LA(QDw_LA(i // 32)) + QDs_LA(QDw_LA(i // 32)), QDe_LA(QDw_LA(i // 32)))
@table(QDz_LA())
def QDt_LA(i: Nat) -> Real:
    return QDr_LA(oof_LA(QDw_LA(i // 32)),oog_LA(QDw_LA(i // 32)),oof_LA(QDq_LA(i)),oog_LA(QDq_LA(i)))
def QD_LA(a: Nat, b: Nat, c: Nat, d: Nat) -> Real:
    u = max(ooi_LA(a,b),ooi_LA(c,d))
    i = QDo_LA(u) + min(ooi_LA(a,b),ooi_LA(c,d)) - QDs_LA(u)
    P = QDw_LA(i // 32)
    Q = QDq_LA(i)
    return QDt_LA(i) if (oof_LA(P) == a and oog_LA(P) == b or oof_LA(P) == b and oog_LA(P) == a) and (oof_LA(Q) == c and oog_LA(Q) == d or oof_LA(Q) == d and oog_LA(Q) == c) or (oof_LA(P) == c and oog_LA(P) == d or oof_LA(P) == d and oog_LA(P) == c) and (oof_LA(Q) == a and oog_LA(Q) == b or oof_LA(Q) == b and oog_LA(Q) == a) else QDr_LA(a,b,c,d)
assert all(ocl_LA(l) < 4 and all(xk_LA(ti_LA(pt_LA(opr_LA(l,j)),i)) % 2 + 2 * (xk_LA(tj_LA(pt_LA(opr_LA(l,j)),i)) % 2) == ocl_LA(l) for j in range(ol_LA(l)) for i in range(tn_LA(pt_LA(opr_LA(l,j))))) for l in range(nO_LA()))

def hlen(l: Nat, m: Nat) -> Nat:
    return ((1)) if l == 0 else ((1) if m == 0 else (1) if m == 1 else (1)) if l == 1 else ((1) if m == 0 else (1) if m == 1 else (3) if m == 2 else (1) if m == 3 else (2)) if l == 2 else ((2) if m == 0 else (1) if m == 1 else (3) if m == 2 else (3) if m == 3 else (3) if m == 4 else (2) if m == 5 else (2)) if l == 3 else ((2) if m == 0 else (2) if m == 1 else (3) if m == 2 else (3) if m == 3 else (6) if m == 4 else (3) if m == 5 else (4) if m == 6 else (2) if m == 7 else (3))
def hcode(l: Nat, m: Nat, a: Nat) -> Nat:
    return (((250200))) if l == 0 else (((250201)) if m == 0 else ((250200)) if m == 1 else ((250205))) if l == 1 else (((251206)) if m == 0 else ((250601)) if m == 1 else ((249910) if a == 0 else (249902) if a == 1 else (250200)) if m == 2 else ((250605)) if m == 3 else ((250610) if a == 0 else (249402))) if l == 2 else (((259011) if a == 0 else (247003)) if m == 0 else ((256006)) if m == 1 else ((249711) if a == 0 else (249703) if a == 1 else (251201)) if m == 2 else ((249710) if a == 0 else (249702) if a == 1 else (250200)) if m == 3 else ((249715) if a == 0 else (249707) if a == 1 else (251205)) if m == 4 else ((253010) if a == 0 else (247002)) if m == 5 else ((253015) if a == 0 else (241007))) if l == 3 else (((334016) if a == 0 else (166008)) if m == 0 else ((313011) if a == 0 else (229003)) if m == 1 else ((247016) if a == 0 else (247008) if a == 1 else (268006)) if m == 2 else ((248511) if a == 0 else (248503) if a == 1 else (252001)) if m == 3 else ((250095) if a == 0 else (250162) if a == 1 else (249410) if a == 2 else (250079) if a == 3 else (249402) if a == 4 else (250200)) if m == 4 else ((248515) if a == 0 else (248507) if a == 1 else (252005)) if m == 5 else ((248520) if a == 0 else (259010) if a == 1 else (251504) if a == 2 else (241002)) if m == 6 else ((271015) if a == 0 else (187007)) if m == 7 else ((271020) if a == 0 else (124012) if a == 1 else (271004)))
def hcoef(l: Nat, m: Nat, a: Nat) -> Real:
    return sqrt((2 * real(l) + 1) * factorial(l - ((m - l) + (l - m))) / ((4 if m == l else 2) * pi * factorial(l + ((m - l) + (l - m))))) * ((real(hcode(l, m, a) // 25) - 10000) / 8)
def glo(q: Real, a: Real, r: Real, R: Real) -> Real:
    return q * exp(-abs(a) * (R if 0 < q else r) ** 2)
def gtl(q: Real, a: Real, r: Real) -> Real:
    return q if a == 0 else min(q, 0) * exp(-abs(a) * r ** 2)

def nR_LA() -> Nat: ...
def rm_LA(i0: Nat) -> Real: ...
def th_LA(i0: Nat) -> Real: ...
def fJ_LA(i0: Nat, i1: Nat) -> Nat: ...
def fa_LA(i0: Nat, i1: Nat, i2: Nat) -> Real: ...
def fl_LA(i0: Nat, i1: Nat, i2: Nat) -> Real: ...
def fs_LA(i0: Nat, i1: Nat, i2: Nat) -> Real: ...
def ft_LA(i0: Nat, i1: Nat, i2: Nat) -> Real: ...
def eta_LA(i0: Nat, i1: Nat, i2: Nat) -> Real: ...
def cap_LA(i0: Nat, i1: Nat) -> Real: ...
@table(3,nR_LA())
def vl_LA(c: Nat, i: Nat) -> Real:
    return sum(glo(qs_LA(c,s),av_LA(s),rm_LA(i),rm_LA(i+1)) for s in range(nS_LA()))
def pTl_LA(c: Nat) -> Real:
    return sum(gtl(qs_LA(c,s),av_LA(s),rm_LA(nR_LA())) for s in range(nS_LA()))
@table(3,6,nR_LA())
def rp_LA(c: Nat, l: Nat, i: Nat) -> Real:
    return min(vl_LA(c,i) + th_LA(c) * l * (real(l) + 1) / 2 / rm_LA(i+1) ** 2, cap_LA(c,i))
@table(3,6,8,nR_LA())
def rlo_LA(c: Nat, l: Nat, k: Nat, i: Nat) -> Real:
    return rm_LA(i) ** (l+1) * exp(-fa_LA(c,l,k) * rm_LA(i+1) ** 2)
@table(3,6,8,nR_LA())
def rhi_LA(c: Nat, l: Nat, k: Nat, i: Nat) -> Real:
    return rm_LA(i+1) ** (l+1) * exp(-fa_LA(c,l,k) * rm_LA(i) ** 2)
@table(3,6,nR_LA())
def rA_LA(c: Nat, l: Nat, i: Nat) -> Real:
    return (rm_LA(i+1) - rm_LA(i)) * (rp_LA(c,l,i) - eta_LA(c,l,i) * abs(rp_LA(c,l,i)) - sum((rhi_LA(c,l,k,i) - rlo_LA(c,l,k,i)) / 2 / fs_LA(c,l,k) for k in range(fJ_LA(c,l))))
@table(3,6,nR_LA())
def rB_LA(c: Nat, l: Nat, i: Nat) -> Real:
    return th_LA(c) / 2 / (rm_LA(i+1) - rm_LA(i)) - (rm_LA(i+1) - rm_LA(i)) * (abs(rp_LA(c,l,i)) * (1 + 1 / eta_LA(c,l,i)) + sum(rhi_LA(c,l,k,i) / ft_LA(c,l,k) for k in range(fJ_LA(c,l))))
@table(3,6,8)
def rD_LA(c: Nat, l: Nat, k: Nat) -> Real:
    return 1 / fl_LA(c,l,k) + sum((rm_LA(i+1) - rm_LA(i)) * (fs_LA(c,l,k) * ((rhi_LA(c,l,k,i) - rlo_LA(c,l,k,i)) / 2) + ft_LA(c,l,k) * rhi_LA(c,l,k,i)) for i in range(nR_LA())) + 10 * (rm_LA(nR_LA()) ** (l+2) * exp(-fa_LA(c,l,k) * rm_LA(nR_LA()) ** 2)) ** 2 / pTl_LA(c) / rm_LA(nR_LA())
@table(3,6,nR_LA())
def rS_LA(c: Nat, l: Nat, j: Nat) -> Real:
    return sum(rA_LA(c,l,i) if j < i else 0 for i in range(nR_LA()))
@table(3,6,8,nR_LA())
def rW_LA(c: Nat, l: Nat, k: Nat, i: Nat) -> Real:
    return (rm_LA(i+1) - rm_LA(i)) * ((rlo_LA(c,l,k,i) + rhi_LA(c,l,k,i)) / 2)
@table(3,6,8,nR_LA())
def rG_LA(c: Nat, l: Nat, k: Nat, j: Nat) -> Real:
    return sum(rW_LA(c,l,k,i) if j < i else 0 for i in range(nR_LA()))
assert sum(th_LA(c) for c in range(3)) <= 1 and all(fJ_LA(c,5) == 0 for c in range(3))
assert all((0 <= th_LA(c) and rm_LA(0) == 0 and 0 < rm_LA(nR_LA()) and fJ_LA(c,l) <= 10 and 0 < pTl_LA(c)) and all(0 <= rm_LA(i) and rm_LA(i) < rm_LA(i+1) and 0 < eta_LA(c,l,i) and 0 < rB_LA(c,l,i) for i in range(nR_LA())) and all(0 < fa_LA(c,l,k) and 0 < fs_LA(c,l,k) and 0 < ft_LA(c,l,k) and 0 < fl_LA(c,l,k) and 0 < rD_LA(c,l,k) and real(l) + 2 <= 2 * fa_LA(c,l,k) * rm_LA(nR_LA()) ** 2 for k in range(fJ_LA(c,l))) and psd(nR_LA(), lambda i,j: (rB_LA(c,l,i) if i == j else 0) + rS_LA(c,l,max(i,j)) + sum(1 / rD_LA(c,l,k) * (rG_LA(c,l,k,i) * rG_LA(c,l,k,j)) for k in range(fJ_LA(c,l)))) for c in range(3) for l in range(6))
def nK_LA() -> Nat: ...
def nb_LA(i0: Nat) -> Nat: ...
def nf_LA(i0: Nat) -> Nat: ...
def bx_LA(i0: Nat, i1: Nat) -> Nat: ...
def bY_LA(i0: Nat, i1: Nat) -> Nat: ...
def bz_LA(i0: Nat, i1: Nat) -> Nat: ...
def kc_LA(i0: Nat) -> Nat: ...
def kid_LA(i0: Nat, i1: Nat, i2: Nat, i3: Nat) -> Nat: ...
def mc_LA(i0: Nat) -> Nat: ...
def ml_LA(i0: Nat) -> Nat: ...
def mm_LA(i0: Nat) -> Nat: ...
def mj_LA(i0: Nat) -> Nat: ...
def hid_LA(i0: Nat, i1: Nat) -> Nat: ...
def oid_LA(i0: Nat, i1: Nat, i2: Nat) -> Nat: ...
def UU_LA(i0: Nat, i1: Nat) -> Real: ...
def VV_LA(i0: Nat, i1: Nat) -> Real: ...
def hP_LA(i0: Nat, i1: Nat) -> Real: ...
def dl_LA() -> Real: ...
@table(nK_LA(),nf_LA(0))
def Cf_LA(k: Nat, i: Nat) -> Real:
    return sum(OC_LA(k,j) * tc_LA(pt_LA(opr_LA(k,j)),a) if oid_LA(k,j,a) == i else 0 for j in range(ol_LA(k)) for a in range(tn_LA(pt_LA(opr_LA(k,j))))) if k < nO_LA() else sum(hcoef(ml_LA(k),mm_LA(k),a) if hid_LA(k,a) == i else 0 for a in range(hlen(ml_LA(k),mm_LA(k))))
@table(nK_LA())
def Lam_LA(k: Nat) -> Real:
    return sum(fl_LA(c,l,j) if kid_LA(c,l,m,j) == k else 0 for c in range(3) for l in range(5) for m in range(2*l+1) for j in range(fJ_LA(c,l)))
assert nO_LA() <= nK_LA() and 0 < dl_LA() and all(kc_LA(k) < 4 and all(kc_LA(l) == kc_LA(k) or VV_LA(k,l) == 0 for l in range(nK_LA())) for k in range(nK_LA())) and all(nf_LA(c) <= nb_LA(c) and all(xk_LA(bx_LA(c,i)) % 2 + 2 * (xk_LA(bY_LA(c,i)) % 2) == c for i in range(nb_LA(c))) for c in range(4))
assert all(oid_LA(k,j,a) < nf_LA(kc_LA(k)) and bx_LA(kc_LA(k),oid_LA(k,j,a)) == ti_LA(pt_LA(opr_LA(k,j)),a) and bY_LA(kc_LA(k),oid_LA(k,j,a)) == tj_LA(pt_LA(opr_LA(k,j)),a) and bz_LA(kc_LA(k),oid_LA(k,j,a)) == pz_LA(opr_LA(k,j)) for k in range(nO_LA()) for j in range(ol_LA(k)) for a in range(tn_LA(pt_LA(opr_LA(k,j)))))
assert all(kid_LA(c,l,m,j) < nK_LA() and nO_LA() <= kid_LA(c,l,m,j) and ml_LA(kid_LA(c,l,m,j)) == l and mm_LA(kid_LA(c,l,m,j)) == m and all(hid_LA(kid_LA(c,l,m,j),a) < nf_LA(kc_LA(kid_LA(c,l,m,j))) and xa_LA(bx_LA(kc_LA(kid_LA(c,l,m,j)),hid_LA(kid_LA(c,l,m,j),a))) == fa_LA(c,l,j) and xa_LA(bY_LA(kc_LA(kid_LA(c,l,m,j)),hid_LA(kid_LA(c,l,m,j),a))) == fa_LA(c,l,j) and za_LA(bz_LA(kc_LA(kid_LA(c,l,m,j)),hid_LA(kid_LA(c,l,m,j),a))) == fa_LA(c,l,j) and zc_LA(bz_LA(kc_LA(kid_LA(c,l,m,j)),hid_LA(kid_LA(c,l,m,j),a))) == c and xk_LA(bx_LA(kc_LA(kid_LA(c,l,m,j)),hid_LA(kid_LA(c,l,m,j),a))) == hcode(l,m,a)//5%5 and xk_LA(bY_LA(kc_LA(kid_LA(c,l,m,j)),hid_LA(kid_LA(c,l,m,j),a))) == hcode(l,m,a)%5 and zk_LA(bz_LA(kc_LA(kid_LA(c,l,m,j)),hid_LA(kid_LA(c,l,m,j),a))) == l - hcode(l,m,a)//5%5 - hcode(l,m,a)%5 for a in range(hlen(l,m))) for c in range(3) for l in range(5) for m in range(2*l+1) for j in range(fJ_LA(c,l)))
@table(4,nb_LA(0),nb_LA(0))
def Sm_LA(c: Nat, i: Nat, j: Nat) -> Real:
    return Sb_LA(bx_LA(c,i),bY_LA(c,i),bz_LA(c,i),bx_LA(c,j),bY_LA(c,j),bz_LA(c,j))
@table(4,nb_LA(0),nb_LA(0))
def Hm_LA(c: Nat, i: Nat, j: Nat) -> Real:
    return Hb_LA(bx_LA(c,i),bY_LA(c,i),bz_LA(c,i),bx_LA(c,j),bY_LA(c,j),bz_LA(c,j))
@table(4,nb_LA(0),nb_LA(0))
def Gt_LA(c: Nat, i: Nat, j: Nat) -> Real:
    return Gb_LA(bx_LA(c,i),bY_LA(c,i),bz_LA(c,i),bx_LA(c,j),bY_LA(c,j),bz_LA(c,j)) if j <= i and i < nb_LA(c) else 0
@table(nK_LA(),nf_LA(0))
def Wc_LA(k: Nat, i: Nat) -> Real:
    return sum(VV_LA(k,l) * Cf_LA(l,i) for l in range(nK_LA()))
@table(nK_LA(),nf_LA(0))
def SUu_LA(k: Nat, i: Nat) -> Real:
    return sum(UU_LA(k,j) * Sm_LA(kc_LA(k),i,j) for j in range(nb_LA(kc_LA(k))))
@table(nK_LA(),nf_LA(0))
def SWw_LA(k: Nat, i: Nat) -> Real:
    return sum(Wc_LA(k,j) * Sm_LA(kc_LA(k),i,j) for j in range(nf_LA(kc_LA(k))))
@table(nK_LA(),nb_LA(0))
def HUu_LA(k: Nat, i: Nat) -> Real:
    return sum(UU_LA(k,j) * Hm_LA(kc_LA(k),i,j) for j in range(nb_LA(kc_LA(k))))
@table(nK_LA(),nb_LA(0))
def HWw_LA(k: Nat, i: Nat) -> Real:
    return sum(Wc_LA(k,j) * Hm_LA(kc_LA(k),i,j) for j in range(nf_LA(kc_LA(k))))
@table(nK_LA(),nb_LA(0))
def GUu_LA(k: Nat, i: Nat) -> Real:
    return sum(UU_LA(k,j) * (Gt_LA(kc_LA(k),i,j) if j <= i else Gt_LA(kc_LA(k),j,i)) for j in range(nb_LA(kc_LA(k))))
@table(nK_LA(),nK_LA())
def FU_LA(m: Nat, k: Nat) -> Real:
    return dlt(m,k) - (sum(Cf_LA(m,i) * SUu_LA(k,i) for i in range(nf_LA(kc_LA(k)))) if kc_LA(m) == kc_LA(k) else 0)
assert psd(nK_LA(), lambda k,l: 2 * VV_LA(k,l) - (sum(UU_LA(k,i) * HUu_LA(l,i) for i in range(nb_LA(kc_LA(l)))) + (sum(UU_LA(k,i) * GUu_LA(l,i) for i in range(nb_LA(kc_LA(l)))) - 2 * sum(UU_LA(k,i) * HWw_LA(l,i) for i in range(nb_LA(kc_LA(l)))) + sum(Wc_LA(k,i) * SWw_LA(l,i) for i in range(nf_LA(kc_LA(l))))) / dl_LA() if kc_LA(k) == kc_LA(l) else 0) - sum(Lam_LA(m) * (FU_LA(m,k) * FU_LA(m,l)) for m in range(nK_LA())) - (hP_LA(k,l) if k < nO_LA() and l < nO_LA() else 0))


def pmu(a: Nat, b: Nat) -> Nat:
    return (a % 4294967296) * (b % 4294967296) + (a // 4294967296) * (b // 4294967296)

def dA_LA(i0: Nat) -> Nat: ...
def dB_LA(i0: Nat) -> Nat: ...
def dC_LA(i0: Nat) -> Nat: ...
def YY_LA(i0: Nat, i1: Nat) -> Real: ...
def npr_LA(i0: Nat) -> Nat: ...
def pA_LA(i0: Nat, i1: Nat) -> Nat: ...
def pB_LA(i0: Nat, i1: Nat) -> Nat: ...
def sL_LA() -> Real: ...
def mF_LA() -> Real: ...
def mX_LA() -> Real: ...
def iF_LA() -> Real: ...
def iX_LA() -> Real: ...
oL_LA = 16777216
oF_LA = 2 ** 26
oX_LA = 2 ** 25
oY_LA = 2 ** 49
oC_LA = 16777216
sLL_LA = sL_LA() * sL_LA()
@table(nO_LA(),nO_LA())
def pcl_LA(p: Nat, q: Nat) -> Nat:
    return xo(ocl_LA(p),ocl_LA(q))
def ggf_LA(i0: Nat) -> Nat: ...
def ggg_LA(i0: Nat) -> Nat: ...
def ggi_LA(i0: Nat, i1: Nat) -> Nat: ...
def gaK_LA(i0: Nat) -> Nat: ...
def gab_LA(i0: Nat, i1: Nat) -> Nat: ...
def gar_LA(i0: Nat, i1: Nat, i2: Nat) -> Nat: ...
def gao_LA(i0: Nat, i1: Nat) -> Nat: ...
def gam_LA(i0: Nat, i1: Nat, i2: Nat) -> Nat: ...
def gas_LA(i0: Nat, i1: Nat, i2: Nat) -> Nat: ...
def gav_LA(i: Nat) -> Nat:
    return dA_LA(i) + 256 * dB_LA(i) + 65536 * dC_LA(i)
@table(nO_LA()*nO_LA(),gaK_LA(0))
def gaL_LA(P: Nat, k: Nat) -> Nat:
    c = pcl_LA(P//nO_LA(),P%nO_LA())
    b = gab_LA(c,k)
    v = gav_LA(gao_LA(c,k) + gar_LA(b,P//nO_LA(),P%nO_LA()))
    u = ((v // 2) * gam_LA(b,P//nO_LA(),P%nO_LA()) + 8388608) // 16777216
    return (oL_LA - u if (v + gas_LA(b,P//nO_LA(),P%nO_LA())) % 2 == 1 else oL_LA + u) % 4294967296
@table(nO_LA()*nO_LA(),(gaK_LA(0)+1)//2)
def gaZ_LA(P: Nat, k: Nat) -> Nat:
    return (gaL_LA(P,2*k) if 2*k < gaK_LA(pcl_LA(P//nO_LA(),P%nO_LA())) else 0) + 4294967296 * (gaL_LA(P,2*k+1) if 2*k+1 < gaK_LA(pcl_LA(P//nO_LA(),P%nO_LA())) else 0)
@table(nO_LA(),nO_LA())
def gaS_LA(p: Nat, q: Nat) -> Nat:
    return sum(gaL_LA(p*nO_LA()+q,k) for k in range(gaK_LA(pcl_LA(p,q))))
def gaPr_LA(a: Nat, b: Nat, c: Nat, d: Nat) -> Nat:
    P = a*nO_LA()+b
    Q = c*nO_LA()+d
    return (sum(pmu(gaZ_LA(P,k),gaZ_LA(Q,k)) for k in range((gaK_LA(pcl_LA(a,b))+1)//2)) if pcl_LA(P//nO_LA(),P%nO_LA()) == pcl_LA(a,b) and pcl_LA(Q//nO_LA(),Q%nO_LA()) == pcl_LA(a,b) else sum(gaL_LA(P,k) * gaL_LA(Q,k) for k in range(gaK_LA(pcl_LA(a,b))))) + gaK_LA(pcl_LA(a,b)) * oL_LA * oL_LA if pcl_LA(a,b) == pcl_LA(c,d) else 0
def gaPo_LA(i0: Nat) -> Nat: ...
def gaPs_LA(i0: Nat) -> Nat: ...
def gaPe_LA(i0: Nat) -> Nat: ...
def gaPw_LA(i0: Nat) -> Nat: ...
def gaPz_LA() -> Nat: ...
def gaPq_LA(i: Nat) -> Nat:
    return min(i - gaPo_LA(gaPw_LA(i // 32)) + gaPs_LA(gaPw_LA(i // 32)), gaPe_LA(gaPw_LA(i // 32)))
@table(gaPz_LA())
def gaPt_LA(i: Nat) -> Nat:
    return gaPr_LA(ggf_LA(gaPw_LA(i // 32)),ggg_LA(gaPw_LA(i // 32)),ggf_LA(gaPq_LA(i)),ggg_LA(gaPq_LA(i)))
def gaP_LA(a: Nat, b: Nat, c: Nat, d: Nat) -> Nat:
    u = max(ggi_LA(a,b),ggi_LA(c,d))
    i = gaPo_LA(u) + min(ggi_LA(a,b),ggi_LA(c,d)) - gaPs_LA(u)
    P = gaPw_LA(i // 32)
    Q = gaPq_LA(i)
    return gaPt_LA(i) if (ggf_LA(P) == a and ggg_LA(P) == b) and (ggf_LA(Q) == c and ggg_LA(Q) == d) or (ggf_LA(P) == c and ggg_LA(P) == d) and (ggf_LA(Q) == a and ggg_LA(Q) == b) else gaPr_LA(a,b,c,d)
def gap_LA(a: Nat, b: Nat, c: Nat, d: Nat) -> Nat:
    return gaP_LA(a,b,c,d) if pcl_LA(a,b) == pcl_LA(c,d) else 0
def gan_LA(a: Nat, b: Nat, c: Nat, d: Nat) -> Nat:
    return oL_LA * gaS_LA(a,b) + oL_LA * gaS_LA(c,d) if pcl_LA(a,b) == pcl_LA(c,d) else 0
def gaG_LA(a: Nat, b: Nat, c: Nat, d: Nat) -> Real:
    return (real(gap_LA(a,b,c,d)) - real(gan_LA(a,b,c,d))) * sLL_LA
def gtK_LA(i0: Nat) -> Nat: ...
def gtb_LA(i0: Nat, i1: Nat) -> Nat: ...
def gtr_LA(i0: Nat, i1: Nat, i2: Nat) -> Nat: ...
def gto_LA(i0: Nat, i1: Nat) -> Nat: ...
def gtm_LA(i0: Nat, i1: Nat, i2: Nat) -> Nat: ...
def gts_LA(i0: Nat, i1: Nat, i2: Nat) -> Nat: ...
def gtv_LA(i: Nat) -> Nat:
    return dA_LA(i) + 256 * dB_LA(i) + 65536 * dC_LA(i)
@table(nO_LA()*nO_LA(),gtK_LA(0))
def gtL_LA(P: Nat, k: Nat) -> Nat:
    c = pcl_LA(P//nO_LA(),P%nO_LA())
    b = gtb_LA(c,k)
    v = gtv_LA(gto_LA(c,k) + gtr_LA(b,P//nO_LA(),P%nO_LA()))
    u = ((v // 2) * gtm_LA(b,P//nO_LA(),P%nO_LA()) + 8388608) // 16777216
    return (oL_LA - u if (v + gts_LA(b,P//nO_LA(),P%nO_LA())) % 2 == 1 else oL_LA + u) % 4294967296
@table(nO_LA()*nO_LA(),(gtK_LA(0)+1)//2)
def gtZ_LA(P: Nat, k: Nat) -> Nat:
    return (gtL_LA(P,2*k) if 2*k < gtK_LA(pcl_LA(P//nO_LA(),P%nO_LA())) else 0) + 4294967296 * (gtL_LA(P,2*k+1) if 2*k+1 < gtK_LA(pcl_LA(P//nO_LA(),P%nO_LA())) else 0)
@table(nO_LA(),nO_LA())
def gtS_LA(p: Nat, q: Nat) -> Nat:
    return sum(gtL_LA(p*nO_LA()+q,k) for k in range(gtK_LA(pcl_LA(p,q))))
def gtPr_LA(a: Nat, b: Nat, c: Nat, d: Nat) -> Nat:
    P = a*nO_LA()+b
    Q = c*nO_LA()+d
    return (sum(pmu(gtZ_LA(P,k),gtZ_LA(Q,k)) for k in range((gtK_LA(pcl_LA(a,b))+1)//2)) if pcl_LA(P//nO_LA(),P%nO_LA()) == pcl_LA(a,b) and pcl_LA(Q//nO_LA(),Q%nO_LA()) == pcl_LA(a,b) else sum(gtL_LA(P,k) * gtL_LA(Q,k) for k in range(gtK_LA(pcl_LA(a,b))))) + gtK_LA(pcl_LA(a,b)) * oL_LA * oL_LA if pcl_LA(a,b) == pcl_LA(c,d) else 0
def gtPo_LA(i0: Nat) -> Nat: ...
def gtPs_LA(i0: Nat) -> Nat: ...
def gtPe_LA(i0: Nat) -> Nat: ...
def gtPw_LA(i0: Nat) -> Nat: ...
def gtPz_LA() -> Nat: ...
def gtPq_LA(i: Nat) -> Nat:
    return min(i - gtPo_LA(gtPw_LA(i // 32)) + gtPs_LA(gtPw_LA(i // 32)), gtPe_LA(gtPw_LA(i // 32)))
@table(gtPz_LA())
def gtPt_LA(i: Nat) -> Nat:
    return gtPr_LA(ggf_LA(gtPw_LA(i // 32)),ggg_LA(gtPw_LA(i // 32)),ggf_LA(gtPq_LA(i)),ggg_LA(gtPq_LA(i)))
def gtP_LA(a: Nat, b: Nat, c: Nat, d: Nat) -> Nat:
    u = max(ggi_LA(a,b),ggi_LA(c,d))
    i = gtPo_LA(u) + min(ggi_LA(a,b),ggi_LA(c,d)) - gtPs_LA(u)
    P = gtPw_LA(i // 32)
    Q = gtPq_LA(i)
    return gtPt_LA(i) if (ggf_LA(P) == a and ggg_LA(P) == b) and (ggf_LA(Q) == c and ggg_LA(Q) == d) or (ggf_LA(P) == c and ggg_LA(P) == d) and (ggf_LA(Q) == a and ggg_LA(Q) == b) else gtPr_LA(a,b,c,d)
def gtp_LA(a: Nat, b: Nat, c: Nat, d: Nat) -> Nat:
    return gtP_LA(a,b,c,d) if pcl_LA(a,b) == pcl_LA(c,d) else 0
def gtn_LA(a: Nat, b: Nat, c: Nat, d: Nat) -> Nat:
    return oL_LA * gtS_LA(a,b) + oL_LA * gtS_LA(c,d) if pcl_LA(a,b) == pcl_LA(c,d) else 0
def gtG_LA(a: Nat, b: Nat, c: Nat, d: Nat) -> Real:
    return (real(gtp_LA(a,b,c,d)) - real(gtn_LA(a,b,c,d))) * sLL_LA
def gqK_LA(i0: Nat) -> Nat: ...
def gqb_LA(i0: Nat, i1: Nat) -> Nat: ...
def gqr_LA(i0: Nat, i1: Nat, i2: Nat) -> Nat: ...
def gqo_LA(i0: Nat, i1: Nat) -> Nat: ...
def gqm_LA(i0: Nat, i1: Nat, i2: Nat) -> Nat: ...
def gqs_LA(i0: Nat, i1: Nat, i2: Nat) -> Nat: ...
def gqv_LA(i: Nat) -> Nat:
    return dA_LA(i) + 256 * dB_LA(i) + 65536 * dC_LA(i)
@table(nO_LA()*nO_LA(),gqK_LA(0))
def gqL_LA(P: Nat, k: Nat) -> Nat:
    c = pcl_LA(P//nO_LA(),P%nO_LA())
    b = gqb_LA(c,k)
    v = gqv_LA(gqo_LA(c,k) + gqr_LA(b,P//nO_LA(),P%nO_LA()))
    u = ((v // 2) * gqm_LA(b,P//nO_LA(),P%nO_LA()) + 8388608) // 16777216
    return (oL_LA - u if (v + gqs_LA(b,P//nO_LA(),P%nO_LA())) % 2 == 1 else oL_LA + u) % 4294967296
@table(nO_LA()*nO_LA(),(gqK_LA(0)+1)//2)
def gqZ_LA(P: Nat, k: Nat) -> Nat:
    return (gqL_LA(P,2*k) if 2*k < gqK_LA(pcl_LA(P//nO_LA(),P%nO_LA())) else 0) + 4294967296 * (gqL_LA(P,2*k+1) if 2*k+1 < gqK_LA(pcl_LA(P//nO_LA(),P%nO_LA())) else 0)
@table(nO_LA(),nO_LA())
def gqS_LA(p: Nat, q: Nat) -> Nat:
    return sum(gqL_LA(p*nO_LA()+q,k) for k in range(gqK_LA(pcl_LA(p,q))))
def gqPr_LA(a: Nat, b: Nat, c: Nat, d: Nat) -> Nat:
    P = a*nO_LA()+b
    Q = c*nO_LA()+d
    return (sum(pmu(gqZ_LA(P,k),gqZ_LA(Q,k)) for k in range((gqK_LA(pcl_LA(a,b))+1)//2)) if pcl_LA(P//nO_LA(),P%nO_LA()) == pcl_LA(a,b) and pcl_LA(Q//nO_LA(),Q%nO_LA()) == pcl_LA(a,b) else sum(gqL_LA(P,k) * gqL_LA(Q,k) for k in range(gqK_LA(pcl_LA(a,b))))) + gqK_LA(pcl_LA(a,b)) * oL_LA * oL_LA if pcl_LA(a,b) == pcl_LA(c,d) else 0
def gqPo_LA(i0: Nat) -> Nat: ...
def gqPs_LA(i0: Nat) -> Nat: ...
def gqPe_LA(i0: Nat) -> Nat: ...
def gqPw_LA(i0: Nat) -> Nat: ...
def gqPz_LA() -> Nat: ...
def gqPq_LA(i: Nat) -> Nat:
    return min(i - gqPo_LA(gqPw_LA(i // 32)) + gqPs_LA(gqPw_LA(i // 32)), gqPe_LA(gqPw_LA(i // 32)))
@table(gqPz_LA())
def gqPt_LA(i: Nat) -> Nat:
    return gqPr_LA(ggf_LA(gqPw_LA(i // 32)),ggg_LA(gqPw_LA(i // 32)),ggf_LA(gqPq_LA(i)),ggg_LA(gqPq_LA(i)))
def gqP_LA(a: Nat, b: Nat, c: Nat, d: Nat) -> Nat:
    u = max(ggi_LA(a,b),ggi_LA(c,d))
    i = gqPo_LA(u) + min(ggi_LA(a,b),ggi_LA(c,d)) - gqPs_LA(u)
    P = gqPw_LA(i // 32)
    Q = gqPq_LA(i)
    return gqPt_LA(i) if (ggf_LA(P) == a and ggg_LA(P) == b) and (ggf_LA(Q) == c and ggg_LA(Q) == d) or (ggf_LA(P) == c and ggg_LA(P) == d) and (ggf_LA(Q) == a and ggg_LA(Q) == b) else gqPr_LA(a,b,c,d)
def gqp_LA(a: Nat, b: Nat, c: Nat, d: Nat) -> Nat:
    return gqP_LA(a,b,c,d) if pcl_LA(a,b) == pcl_LA(c,d) else 0
def gqn_LA(a: Nat, b: Nat, c: Nat, d: Nat) -> Nat:
    return oL_LA * gqS_LA(a,b) + oL_LA * gqS_LA(c,d) if pcl_LA(a,b) == pcl_LA(c,d) else 0
def gqG_LA(a: Nat, b: Nat, c: Nat, d: Nat) -> Real:
    return (real(gqp_LA(a,b,c,d)) - real(gqn_LA(a,b,c,d))) * sLL_LA
def Ym_LA(p: Nat, q: Nat) -> Real:
    return YY_LA(p,q) if ocl_LA(p) == ocl_LA(q) else 0
def Xp_LA(p: Nat, q: Nat, r: Nat, s: Nat) -> Nat:
    return gap_LA(p,r,s,q) + gtn_LA(p,r,s,q) + 2 * gtn_LA(p,s,r,q) + gqp_LA(p,q,r,s)
def Xm_LA(p: Nat, q: Nat, r: Nat, s: Nat) -> Nat:
    return gan_LA(p,r,s,q) + gtp_LA(p,r,s,q) + 2 * gtp_LA(p,s,r,q) + gqn_LA(p,q,r,s)
def Xs_LA(p: Nat, q: Nat, r: Nat, s: Nat) -> Real:
    v = (real(Xp_LA(p,q,r,s) + Xp_LA(q,p,s,r)) - real(Xm_LA(p,q,r,s) + Xm_LA(q,p,s,r))) * sLL_LA
    return v - dlt(q,s) * Ym_LA(p,r) - dlt(p,r) * Ym_LA(q,s) if q == s or p == r else v
def pw_LA(c: Nat, P: Nat) -> Nat:
    return 1 if pA_LA(c,P) == pB_LA(c,P) else 2
@table(2)
def sgn_LA(s: Nat) -> Real:
    return (-1) ** s
def Xb_LA(c: Nat, s: Nat, P: Nat, Q: Nat) -> Real:
    return real(pw_LA(c,P) * pw_LA(c,Q)) * 0.125 * (Xs_LA(pA_LA(c,P),pB_LA(c,P),pA_LA(c,Q),pB_LA(c,Q)) + sgn_LA(s) * Xs_LA(pA_LA(c,P),pB_LA(c,P),pB_LA(c,Q),pA_LA(c,Q)))
def Fb_LA(c: Nat, s: Nat, P: Nat, Q: Nat) -> Real:
    return 2 * (QD_LA(pA_LA(c,P),pA_LA(c,Q),pB_LA(c,P),pB_LA(c,Q)) + sgn_LA(s) * QD_LA(pA_LA(c,P),pB_LA(c,Q),pB_LA(c,P),pA_LA(c,Q)))
def rof_LA(i0: Nat, i1: Nat) -> Nat: ...
def rcl_LA(i0: Nat) -> Nat: ...
def rsg_LA(i0: Nat) -> Nat: ...
nW_LA = rof_LA(4,0)
@table(nW_LA,npr_LA(0))
def FXt_LA(i: Nat, j: Nat) -> Nat:
    c = rcl_LA(i)
    s = rsg_LA(i)
    P = i - rof_LA(c,s)
    return rgo(27,(Fb_LA(c,s,P,j) + (mF_LA() if P == j else 0)) / iF_LA() + oF_LA + 0.49991,0) * 2 ** 32 + rgo(26,(Xb_LA(c,s,P,j) + (mX_LA() if P == j else 0)) / iX_LA() + oX_LA + 0.49991,0) if j <= P else 0
def FX_LA(i: Nat, j: Nat) -> Nat:
    o = rof_LA(rcl_LA(i),rsg_LA(i))
    return FXt_LA(i,j) if o + j <= i else FXt_LA(o+j,i-o) if j < npr_LA(rcl_LA(i)) else 0
@table(nW_LA,npr_LA(0))
def Fn_LA(i: Nat, j: Nat) -> Nat:
    return FX_LA(i,j) // 4294967296 % 4294967296
@table(nW_LA,npr_LA(0))
def Xn_LA(i: Nat, j: Nat) -> Nat:
    return FX_LA(i,j) % 4294967296
@table(nW_LA,(npr_LA(0)+1)//2)
def FP_LA(i: Nat, k: Nat) -> Nat:
    return (Fn_LA(i,2*k) if 2*k < npr_LA(rcl_LA(i)) else 0) + 4294967296 * (Fn_LA(i,2*k+1) if 2*k+1 < npr_LA(rcl_LA(i)) else 0)
@table(nW_LA,(npr_LA(0)+1)//2)
def XP_LA(i: Nat, k: Nat) -> Nat:
    return (Xn_LA(i,2*k) if 2*k < npr_LA(rcl_LA(i)) else 0) + 4294967296 * (Xn_LA(i,2*k+1) if 2*k+1 < npr_LA(rcl_LA(i)) else 0)
@table(nW_LA)
def Fs_LA(i: Nat) -> Nat:
    return sum(Fn_LA(i,k) for k in range(npr_LA(rcl_LA(i))))
@table(nW_LA)
def Xt_LA(i: Nat) -> Nat:
    return sum(Xn_LA(i,k) for k in range(npr_LA(rcl_LA(i))))
@table(nW_LA,npr_LA(0))
def Yn_LA(i: Nat, k: Nat) -> Nat:
    j = rof_LA(rcl_LA(i),rsg_LA(i)) + k
    return sum(pmu(FP_LA(i,l),XP_LA(j,l)) for l in range((npr_LA(rcl_LA(i))+1)//2)) + npr_LA(rcl_LA(i)) * oF_LA * oX_LA + oY_LA - (oX_LA * Fs_LA(i) + oF_LA * Xt_LA(j)) if k < npr_LA(rcl_LA(i)) else 0
@table(nW_LA,(npr_LA(0)+1)//2)
def YH_LA(i: Nat, k: Nat) -> Nat:
    return (Yn_LA(i,2*k) // 16777216 if 2*k < npr_LA(rcl_LA(i)) else 0) + 4294967296 * (Yn_LA(i,2*k+1) // 16777216 if 2*k+1 < npr_LA(rcl_LA(i)) else 0)
@table(nW_LA,(npr_LA(0)+1)//2)
def YL_LA(i: Nat, k: Nat) -> Nat:
    return (Yn_LA(i,2*k) % 16777216 if 2*k < npr_LA(rcl_LA(i)) else 0) + 4294967296 * (Yn_LA(i,2*k+1) % 16777216 if 2*k+1 < npr_LA(rcl_LA(i)) else 0)
@table(nW_LA)
def Ys_LA(i: Nat) -> Nat:
    return sum(Yn_LA(i,k) for k in range(npr_LA(rcl_LA(i))))
def Mt_LA(c: Nat, i: Nat, j: Nat) -> Real:
    return real(sum(pmu(FP_LA(i,k),YH_LA(j,k)) for k in range((npr_LA(c)+1)//2))) * 16777216 + real(sum(pmu(FP_LA(i,k),YL_LA(j,k)) for k in range((npr_LA(c)+1)//2))) + real(npr_LA(c)) * oF_LA * oY_LA - (real(oY_LA) * Fs_LA(i) + real(oF_LA) * Ys_LA(j))
assert all(pA_LA(c,P) < nO_LA() and pB_LA(c,P) < nO_LA() and xo(ocl_LA(pA_LA(c,P)),ocl_LA(pB_LA(c,P))) == c for c in range(4) for P in range(npr_LA(c)))
assert all(sum((pw_LA(c,P) if pA_LA(c,P) == p and pB_LA(c,P) == q else 0) + (pw_LA(c,P) if pB_LA(c,P) == p and pA_LA(c,P) == q else 0) for c in range(4) for P in range(npr_LA(c))) == 2 for p in range(nO_LA()) for q in range(nO_LA()))
assert all(rcl_LA(rof_LA(c,s)+i) == c and rsg_LA(rof_LA(c,s)+i) == s and all(0 < Yn_LA(rof_LA(c,s)+i,k) and Yn_LA(rof_LA(c,s)+i,k) // 16777216 < 4294967296 and Xn_LA(rof_LA(c,s)+i,k) == Xn_LA(rof_LA(c,s)+k,i) for k in range(npr_LA(c))) for c in range(4) for s in range(2) for i in range(npr_LA(c)))
assert all(psd(npr_LA(c), lambda i,j: (real(Fn_LA(rof_LA(c,s)+i,j)) - oF_LA) * iF_LA() - Fb_LA(c,s,i,j) - (0.000001 if i == j else 0)) for c in range(4) for s in range(2))
assert all(psd(npr_LA(c), lambda i,j: (real(Xn_LA(rof_LA(c,s)+i,j)) - oX_LA) * iX_LA() - Xb_LA(c,s,i,j)) for c in range(4) for s in range(2))
assert all(psd(npr_LA(c), lambda i,j: (real(Fn_LA(rof_LA(c,s)+i,j)) - oF_LA) * iF_LA() - (2 * (Mt_LA(c,rof_LA(c,s)+i,rof_LA(c,s)+j) * (iF_LA() * iF_LA() * iX_LA())) if j < i else Mt_LA(c,rof_LA(c,s)+i,rof_LA(c,s)+j) * (iF_LA() * iF_LA() * iX_LA()) if j == i else 0)) for c in range(4) for s in range(2))


def nJ_LA() -> Nat: ...
def kkd_LA(i0: Nat) -> Real: ...
def kwd_LA(i0: Nat) -> Real: ...
def kvd_LA(i0: Nat, i1: Nat) -> Real: ...
def kq_LA(i0: Nat, i1: Nat, i2: Nat) -> Real: ...
def epd_LA(i0: Nat) -> Real: ...
def shf_LA(i0: Nat) -> Real: ...
def ccn_LA() -> Real: ...
def HH_LA(i0: Nat, i1: Nat) -> Real: ...
def nu_LA(i0: Nat) -> Real: ...
def mu_LA() -> Real: ...
def nM_LA() -> Nat: ...
def gm_LA(i0: Nat) -> Real: ...
def kkk_LA(j: Nat) -> Real:
    return posi(kkd_LA(j))
def kw_LA(j: Nat) -> Real:
    return posi(kwd_LA(j))
def kv_LA(j: Nat, s: Nat) -> Real:
    return posi(kvd_LA(j,s))
@table(nJ_LA())
def Kc_LA(j: Nat) -> Real:
    return -(kkk_LA(j) * (1 / sqrt(kw_LA(j) + kw_LA(j)) ** 3))
def Pn_LA(c: Nat, r: Real, R: Real, k: Nat) -> Real:
    return qm_below_poles(posi(epd_LA(c)),-Zn_LA(c),6,r,R,k) + sum(qm_below_gaussian(kkk_LA(j) * kq_LA(j,c,s) * (1 / sqrt(kw_LA(j) + kv_LA(j,s)) ** 3),1 / (kw_LA(j) + kv_LA(j,s)),6,r,R,k) for j in range(nJ_LA()) for s in range(3)) + sum(gb(-(kap_LA() * qs_LA(c,s)),av_LA(s),6,r,R,k) for s in range(nS_LA()))
def Pf_LA(r: Real, R: Real, k: Nat) -> Real:
    return sum(gb(fc_LA(s),fb_LA(s),2,r,R,k) for s in range(nG_LA()))
def Pk_LA(r: Real, R: Real, k: Nat) -> Real:
    return qm_below_poles(0,1,2,r,R,k) + sum(qm_below_gaussian(Kc_LA(j),1 / (kw_LA(j) + kw_LA(j)),2,r,R,k) for j in range(nJ_LA()))
@table(nM_LA()+1)
def mg_LA(i: Nat) -> Real:
    return 0 if i == nM_LA() or i == 0 else gm_LA(i // 64) + (gm_LA(i // 64 + 1) - gm_LA(i // 64)) * (i % 64) / 64
@table(nM_LA())
def flo_LA(i: Nat) -> Real:
    return Pf_LA(mg_LA(i),mg_LA(i+1),0) + sum(min(real(0),Pf_LA(mg_LA(i),mg_LA(i+1),k+1)) for k in range(2))
assert 0 < nM_LA() and mg_LA(0) <= 0 and mg_LA(nM_LA()-1+1) <= mg_LA(nM_LA()-1) and all(0 <= mg_LA(i) and 0 < flo_LA(i) and 1 <= flo_LA(i) * (Pk_LA(mg_LA(i),mg_LA(i+1),0) + sum(min(real(0),Pk_LA(mg_LA(i),mg_LA(i+1),k+1)) for k in range(2)) + ccn_LA()) for i in range(nM_LA()))
assert all(shf_LA(c) <= Pn_LA(c,msh(i),msh(i+1),0) + sum(min(real(0),Pn_LA(c,msh(i),msh(i+1),k+1)) for k in range(6)) for c in range(3) for i in range(9400))
assert 0 <= kap_LA() and 0 <= mu_LA() and kap_LA() + 8 * sum(posi(epd_LA(c)) for c in range(3)) <= 1
assert psd(nO_LA(), lambda p,q: dlt(p,q) - sum(OC_LA(p,i) * sum(OC_LA(q,j) * Sp_LA(opr_LA(p,i),opr_LA(q,j)) for j in range(ol_LA(q))) for i in range(ol_LA(p))))
assert psd(nO_LA(), lambda p,q: Ym_LA(p,q)) and psd(nO_LA(), lambda p,q: HH_LA(p,q))
assert psd(nO_LA(), lambda p,q: kap_LA() * hP_LA(p,q) + HH_LA(p,q) + mu_LA() * dlt(p,q) - 13 * Ym_LA(p,q) - sum(gaG_LA(p,r,q,r) - nu_LA(r) * (gaG_LA(p,q,r,r) + gaG_LA(r,r,p,q)) + 3 * gtG_LA(p,r,q,r) - 2 * (gqG_LA(p,r,q,r) + gqG_LA(r,p,r,q)) + gqG_LA(p,r,r,q) + gqG_LA(r,p,q,r) for r in range(nO_LA())))
Con_LA = sum(kkk_LA(j) * (7 * cgn(kw_LA(j) + kw_LA(j),0) + sum(kq_LA(j,c,s) * cgn(kv_LA(j,s) + kv_LA(j,t),abs(Rn_LA(c) - Rn_LA(d))) * kq_LA(j,d,t) for c in range(3) for s in range(3) for d in range(3) for t in range(3)) / 2) for j in range(nJ_LA()))
Bnd_LA = show(En_LA - Con_LA - 91 * ccn_LA() + 14 * sum(shf_LA(c) for c in range(3)) - 14 * kap_LA() * dl_LA() - (14 * mu_LA() + 2 * sum(HH_LA(p,p) for p in range(nO_LA())) + sum(nu_LA(p) * nu_LA(q) * gaG_LA(p,p,q,q) + 4 * gqG_LA(p,q,p,q) - 2 * gqG_LA(p,q,q,p) for p in range(nO_LA()) for q in range(nO_LA()))))


def nS_LB() -> Nat: ...
def nG_LB() -> Nat: ...
def av_LB(i0: Nat) -> Real: ...
def qs_LB(i0: Nat, i1: Nat) -> Real: ...
def fb_LB(i0: Nat) -> Real: ...
def fc_LB(i0: Nat) -> Real: ...
def kap_LB() -> Real: ...
def nP_LB() -> Nat: ...
def nO_LB() -> Nat: ...
@table(3)
def Zn_LB(c: Nat) -> Real:
    return real(6) if c == 0 else real(7) if c == 1 else real(1)
@table(3)
def Rn_LB(c: Nat) -> Real:
    return -0.946 if c == 0 else 1.233 if c == 1 else -2.959
En_LB = Zn_LB(0) * Zn_LB(1) / abs(Rn_LB(0) - Rn_LB(1)) + Zn_LB(0) * Zn_LB(2) / abs(Rn_LB(0) - Rn_LB(2)) + Zn_LB(1) * Zn_LB(2) / abs(Rn_LB(1) - Rn_LB(2))
@table(nS_LB()+2)
def og_LB(o: Nat) -> Real:
    return 0 if o < 2 else abs(av_LB(o-2))
def ssf_LB(i0: Nat) -> Nat: ...
def ssg_LB(i0: Nat) -> Nat: ...
def ssi_LB(i0: Nat, i1: Nat) -> Nat: ...
def xn_LB() -> Nat: ...
def xm_LB() -> Nat: ...
def xad_LB(i0: Nat) -> Real: ...
def xc_LB(i0: Nat) -> Nat: ...
def xk_LB(i0: Nat) -> Nat: ...
@table(xn_LB())
def xa_LB(p: Nat) -> Real:
    return posi(xad_LB(p))
def xR_LB(p: Nat) -> Real:
    return 0
def xol_LB(o: Nat) -> Nat:
    return 3 if o == 1 else 1
@table(nS_LB()+2,xn_LB(),3)
def xoc_LB(o: Nat, p: Nat, j: Nat) -> Real:
    return 1 if o == 0 else (-(real(xk_LB(p)) * (real(xk_LB(p)) - 1)) / 2 if j == 0 else xa_LB(p) * (2 * real(xk_LB(p)) + 1) if j == 1 else -2 * xa_LB(p) ** 2) if o == 1 else 1
def xow_LB(o: Nat, p: Nat, j: Nat) -> Nat:
    return xk_LB(p) + 2 * j - 2 if o == 1 else xk_LB(p)
def xoC_LB(j: Nat) -> Real:
    return 0
def xraw_LB(o: Nat, u: Nat, p: Nat, q: Nat) -> Real:
    return sum(xoc_LB(o,p,i) * gfour(xa_LB(p),xR_LB(p),xow_LB(o,p,i),xa_LB(q),xR_LB(q),xow_LB(u,q,j),og_LB(o),xoC_LB(i),og_LB(u),xoC_LB(j)) * xoc_LB(u,q,j) for i in range(xol_LB(o)) for j in range(xol_LB(u)))
def xMr_LB(a: Nat, b: Nat, c: Nat, d: Nat) -> Real:
    return xraw_LB(c+2,d+2,a,b)
def xAf_LB(i0: Nat) -> Nat: ...
def xAg_LB(i0: Nat) -> Nat: ...
def xAi_LB(i0: Nat, i1: Nat) -> Nat: ...
def xBf_LB(i0: Nat) -> Nat: ...
def xBg_LB(i0: Nat) -> Nat: ...
def xBi_LB(i0: Nat, i1: Nat) -> Nat: ...
def xMo_LB(i0: Nat) -> Nat: ...
def xMs_LB(i0: Nat) -> Nat: ...
def xMe_LB(i0: Nat) -> Nat: ...
def xMw_LB(i0: Nat) -> Nat: ...
def xMz_LB() -> Nat: ...
def xMq_LB(i: Nat) -> Nat:
    return min(i - xMo_LB(xMw_LB(i // 32)) + xMs_LB(xMw_LB(i // 32)), xMe_LB(xMw_LB(i // 32)))
@table(xMz_LB())
def xMt_LB(i: Nat) -> Real:
    return xMr_LB(xAf_LB(xMw_LB(i // 32)),xAg_LB(xMw_LB(i // 32)),ssf_LB(xMq_LB(i)),ssg_LB(xMq_LB(i)))
def xM_LB(a: Nat, b: Nat, c: Nat, d: Nat) -> Real:
    u = xAi_LB(a,b)
    i = xMo_LB(u) + ssi_LB(c,d) - xMs_LB(u)
    P = xMw_LB(i // 32)
    Q = xMq_LB(i)
    return xMt_LB(i) if (xAf_LB(P) == a and xAg_LB(P) == b or xAf_LB(P) == b and xAg_LB(P) == a) and (ssf_LB(Q) == c and ssg_LB(Q) == d or ssf_LB(Q) == d and ssg_LB(Q) == c) else xMr_LB(a,b,c,d)
@table(2,nS_LB()+2,xn_LB(),xn_LB())
def xone_LB(o: Nat, u: Nat, p: Nat, q: Nat) -> Real:
    return xraw_LB(o,u,p,q)
def xL_LB(o: Nat, u: Nat, p: Nat, q: Nat) -> Real:
    return xone_LB(o,u,p,q) if o < 2 else xone_LB(u,o,q,p) if u < 2 else xM_LB(p,q,o-2,u-2)
@table(xm_LB(),xm_LB(),7)
def xpe_LB(p: Nat, q: Nat, t: Nat) -> Real:
    return qm_product(xa_LB(p),xR_LB(p),xk_LB(p),xa_LB(q),xR_LB(q),xk_LB(q),t)
@table(xm_LB(),xm_LB(),7)
def xpf_LB(p: Nat, q: Nat, t: Nat) -> Real:
    return (-1) ** t * xpe_LB(p,q,t)
@table(xm_LB(),xm_LB())
def xpc_LB(p: Nat, q: Nat) -> Real:
    return (xa_LB(p) * xR_LB(p) + xa_LB(q) * xR_LB(q)) / (xa_LB(p) + xa_LB(q))
def xEr_LB(a: Nat, b: Nat, c: Nat, d: Nat, g: Nat) -> Real:
    p = xa_LB(a) + xa_LB(b)
    q = xa_LB(c) + xa_LB(d)
    D = p * q + abs(fb_LB(g)) * (p + q)
    r = p * q * abs(fb_LB(g)) / D
    X = xpc_LB(a,b) - xpc_LB(c,d)
    h = -2 * r
    y = h * X
    @table(xk_LB(a)+xk_LB(b)+xk_LB(c)+xk_LB(d)+1)
    def H(t: Nat) -> Real:
        return mom(t,y,h)
    return pi / sqrt(D) * exp(-r * X ** 2) * sum(xpe_LB(a,b,u) * sum(xpf_LB(c,d,v) * H(u+v) for v in range(xk_LB(c)+xk_LB(d)+1)) for u in range(xk_LB(a)+xk_LB(b)+1))
def xEo_LB(i0: Nat) -> Nat: ...
def xEs_LB(i0: Nat) -> Nat: ...
def xEe_LB(i0: Nat) -> Nat: ...
def xEw_LB(i0: Nat) -> Nat: ...
def xEz_LB() -> Nat: ...
def xEq_LB(i: Nat) -> Nat:
    return min(i - xEo_LB(xEw_LB(i // 32)) + xEs_LB(xEw_LB(i // 32)), xEe_LB(xEw_LB(i // 32)))
@table(xEz_LB(),nG_LB())
def xEt_LB(i: Nat, g: Nat) -> Real:
    return xEr_LB(xBf_LB(xEw_LB(i // 32)),xBg_LB(xEw_LB(i // 32)),xBf_LB(xEq_LB(i)),xBg_LB(xEq_LB(i)),g)
def xE_LB(a: Nat, b: Nat, c: Nat, d: Nat, g: Nat) -> Real:
    u = max(xBi_LB(a,b),xBi_LB(c,d))
    i = xEo_LB(u) + min(xBi_LB(a,b),xBi_LB(c,d)) - xEs_LB(u)
    P = xEw_LB(i // 32)
    Q = xEq_LB(i)
    return xEt_LB(i,g) if (xBf_LB(P) == a and xBg_LB(P) == b or xBf_LB(P) == b and xBg_LB(P) == a) and (xBf_LB(Q) == c and xBg_LB(Q) == d or xBf_LB(Q) == d and xBg_LB(Q) == c) or (xBf_LB(P) == c and xBg_LB(P) == d or xBf_LB(P) == d and xBg_LB(P) == c) and (xBf_LB(Q) == a and xBg_LB(Q) == b or xBf_LB(Q) == b and xBg_LB(Q) == a) else xEr_LB(a,b,c,d,g)
def xEx_LB(a: Nat, b: Nat, c: Nat, d: Nat) -> Nat:
    u = max(xBi_LB(a,b),xBi_LB(c,d))
    return xEo_LB(u) + min(xBi_LB(a,b),xBi_LB(c,d)) - xEs_LB(u)
def xEk_LB(a: Nat, b: Nat, c: Nat, d: Nat) -> Nat:
    i = xEx_LB(a,b,c,d)
    P = xEw_LB(i // 32)
    Q = xEq_LB(i)
    return 1 if (xBf_LB(P) == a and xBg_LB(P) == b or xBf_LB(P) == b and xBg_LB(P) == a) and (xBf_LB(Q) == c and xBg_LB(Q) == d or xBf_LB(Q) == d and xBg_LB(Q) == c) or (xBf_LB(P) == c and xBg_LB(P) == d or xBf_LB(P) == d and xBg_LB(P) == c) and (xBf_LB(Q) == a and xBg_LB(Q) == b or xBf_LB(Q) == b and xBg_LB(Q) == a) else 0
def zn_LB() -> Nat: ...
def zm_LB() -> Nat: ...
def zad_LB(i0: Nat) -> Real: ...
def zc_LB(i0: Nat) -> Nat: ...
def zk_LB(i0: Nat) -> Nat: ...
@table(zn_LB())
def za_LB(p: Nat) -> Real:
    return posi(zad_LB(p))
def zR_LB(p: Nat) -> Real:
    return Rn_LB(zc_LB(p))
def zol_LB(o: Nat) -> Nat:
    return 1 if o == 0 else 3
@table(nS_LB()+2,zn_LB(),3)
def zoc_LB(o: Nat, p: Nat, j: Nat) -> Real:
    return 1 if o == 0 else (-(real(zk_LB(p)) * (real(zk_LB(p)) - 1)) / 2 if j == 0 else za_LB(p) * (2 * real(zk_LB(p)) + 1) if j == 1 else -2 * za_LB(p) ** 2) if o == 1 else qs_LB(j,o-2)
def zow_LB(o: Nat, p: Nat, j: Nat) -> Nat:
    return zk_LB(p) + 2 * j - 2 if o == 1 else zk_LB(p)
def zoC_LB(j: Nat) -> Real:
    return Rn_LB(j)
def zraw_LB(o: Nat, u: Nat, p: Nat, q: Nat) -> Real:
    return sum(zoc_LB(o,p,i) * gfour(za_LB(p),zR_LB(p),zow_LB(o,p,i),za_LB(q),zR_LB(q),zow_LB(u,q,j),og_LB(o),zoC_LB(i),og_LB(u),zoC_LB(j)) * zoc_LB(u,q,j) for i in range(zol_LB(o)) for j in range(zol_LB(u)))
def zMr_LB(a: Nat, b: Nat, c: Nat, d: Nat) -> Real:
    return zraw_LB(c+2,d+2,a,b)
def zAf_LB(i0: Nat) -> Nat: ...
def zAg_LB(i0: Nat) -> Nat: ...
def zAi_LB(i0: Nat, i1: Nat) -> Nat: ...
def zBf_LB(i0: Nat) -> Nat: ...
def zBg_LB(i0: Nat) -> Nat: ...
def zBi_LB(i0: Nat, i1: Nat) -> Nat: ...
def zMo_LB(i0: Nat) -> Nat: ...
def zMs_LB(i0: Nat) -> Nat: ...
def zMe_LB(i0: Nat) -> Nat: ...
def zMw_LB(i0: Nat) -> Nat: ...
def zMz_LB() -> Nat: ...
def zMq_LB(i: Nat) -> Nat:
    return min(i - zMo_LB(zMw_LB(i // 32)) + zMs_LB(zMw_LB(i // 32)), zMe_LB(zMw_LB(i // 32)))
@table(zMz_LB())
def zMt_LB(i: Nat) -> Real:
    return zMr_LB(zAf_LB(zMw_LB(i // 32)),zAg_LB(zMw_LB(i // 32)),ssf_LB(zMq_LB(i)),ssg_LB(zMq_LB(i)))
def zM_LB(a: Nat, b: Nat, c: Nat, d: Nat) -> Real:
    u = zAi_LB(a,b)
    i = zMo_LB(u) + ssi_LB(c,d) - zMs_LB(u)
    P = zMw_LB(i // 32)
    Q = zMq_LB(i)
    return zMt_LB(i) if (zAf_LB(P) == a and zAg_LB(P) == b or zAf_LB(P) == b and zAg_LB(P) == a) and (ssf_LB(Q) == c and ssg_LB(Q) == d or ssf_LB(Q) == d and ssg_LB(Q) == c) else zMr_LB(a,b,c,d)
@table(2,nS_LB()+2,zn_LB(),zn_LB())
def zone_LB(o: Nat, u: Nat, p: Nat, q: Nat) -> Real:
    return zraw_LB(o,u,p,q)
def zL_LB(o: Nat, u: Nat, p: Nat, q: Nat) -> Real:
    return zone_LB(o,u,p,q) if o < 2 else zone_LB(u,o,q,p) if u < 2 else zM_LB(p,q,o-2,u-2)
@table(zm_LB(),zm_LB(),7)
def zpe_LB(p: Nat, q: Nat, t: Nat) -> Real:
    return qm_product(za_LB(p),zR_LB(p),zk_LB(p),za_LB(q),zR_LB(q),zk_LB(q),t)
@table(zm_LB(),zm_LB(),7)
def zpf_LB(p: Nat, q: Nat, t: Nat) -> Real:
    return (-1) ** t * zpe_LB(p,q,t)
@table(zm_LB(),zm_LB())
def zpc_LB(p: Nat, q: Nat) -> Real:
    return (za_LB(p) * zR_LB(p) + za_LB(q) * zR_LB(q)) / (za_LB(p) + za_LB(q))
def zEr_LB(a: Nat, b: Nat, c: Nat, d: Nat, g: Nat) -> Real:
    p = za_LB(a) + za_LB(b)
    q = za_LB(c) + za_LB(d)
    D = p * q + abs(fb_LB(g)) * (p + q)
    r = p * q * abs(fb_LB(g)) / D
    X = zpc_LB(a,b) - zpc_LB(c,d)
    h = -2 * r
    y = h * X
    @table(zk_LB(a)+zk_LB(b)+zk_LB(c)+zk_LB(d)+1)
    def H(t: Nat) -> Real:
        return mom(t,y,h)
    return pi / sqrt(D) * exp(-r * X ** 2) * sum(zpe_LB(a,b,u) * sum(zpf_LB(c,d,v) * H(u+v) for v in range(zk_LB(c)+zk_LB(d)+1)) for u in range(zk_LB(a)+zk_LB(b)+1))
def zEo_LB(i0: Nat) -> Nat: ...
def zEs_LB(i0: Nat) -> Nat: ...
def zEe_LB(i0: Nat) -> Nat: ...
def zEw_LB(i0: Nat) -> Nat: ...
def zEz_LB() -> Nat: ...
def zEq_LB(i: Nat) -> Nat:
    return min(i - zEo_LB(zEw_LB(i // 32)) + zEs_LB(zEw_LB(i // 32)), zEe_LB(zEw_LB(i // 32)))
@table(zEz_LB(),nG_LB())
def zEt_LB(i: Nat, g: Nat) -> Real:
    return zEr_LB(zBf_LB(zEw_LB(i // 32)),zBg_LB(zEw_LB(i // 32)),zBf_LB(zEq_LB(i)),zBg_LB(zEq_LB(i)),g)
def zE_LB(a: Nat, b: Nat, c: Nat, d: Nat, g: Nat) -> Real:
    u = max(zBi_LB(a,b),zBi_LB(c,d))
    i = zEo_LB(u) + min(zBi_LB(a,b),zBi_LB(c,d)) - zEs_LB(u)
    P = zEw_LB(i // 32)
    Q = zEq_LB(i)
    return zEt_LB(i,g) if (zBf_LB(P) == a and zBg_LB(P) == b or zBf_LB(P) == b and zBg_LB(P) == a) and (zBf_LB(Q) == c and zBg_LB(Q) == d or zBf_LB(Q) == d and zBg_LB(Q) == c) or (zBf_LB(P) == c and zBg_LB(P) == d or zBf_LB(P) == d and zBg_LB(P) == c) and (zBf_LB(Q) == a and zBg_LB(Q) == b or zBf_LB(Q) == b and zBg_LB(Q) == a) else zEr_LB(a,b,c,d,g)
def zEx_LB(a: Nat, b: Nat, c: Nat, d: Nat) -> Nat:
    u = max(zBi_LB(a,b),zBi_LB(c,d))
    return zEo_LB(u) + min(zBi_LB(a,b),zBi_LB(c,d)) - zEs_LB(u)
def zEk_LB(a: Nat, b: Nat, c: Nat, d: Nat) -> Nat:
    i = zEx_LB(a,b,c,d)
    P = zEw_LB(i // 32)
    Q = zEq_LB(i)
    return 1 if (zBf_LB(P) == a and zBg_LB(P) == b or zBf_LB(P) == b and zBg_LB(P) == a) and (zBf_LB(Q) == c and zBg_LB(Q) == d or zBf_LB(Q) == d and zBg_LB(Q) == c) or (zBf_LB(P) == c and zBg_LB(P) == d or zBf_LB(P) == d and zBg_LB(P) == c) and (zBf_LB(Q) == a and zBg_LB(Q) == b or zBf_LB(Q) == b and zBg_LB(Q) == a) else 0

def Tm_LB(s: Nat, t: Nat, i: Nat, j: Nat, k: Nat, p: Nat, q: Nat, r: Nat) -> Real:
    return xL_LB(1 if s == 0 else 0 if s < 3 else s-1,1 if t == 0 else 0 if t < 3 else t-1,i,p) * xL_LB(1 if s == 1 else 0 if s < 3 else s-1,1 if t == 1 else 0 if t < 3 else t-1,j,q) * zL_LB(s-1,t-1,k,r)
def Sb_LB(i: Nat, j: Nat, k: Nat, p: Nat, q: Nat, r: Nat) -> Real:
    return xL_LB(0,0,i,p) * xL_LB(0,0,j,q) * zL_LB(0,0,k,r)
def Hb_LB(i: Nat, j: Nat, k: Nat, p: Nat, q: Nat, r: Nat) -> Real:
    return sum(xL_LB(1 if s == 0 else 0 if s < 3 else s-1,0,i,p) * xL_LB(1 if s == 1 else 0 if s < 3 else s-1,0,j,q) * zL_LB(s-1,0,k,r) for s in range(nS_LB()+3))
def Gb_LB(i: Nat, j: Nat, k: Nat, p: Nat, q: Nat, r: Nat) -> Real:
    return sum(Tm_LB(s,t,i,j,k,p,q,r) for s in range(nS_LB()+3) for t in range(nS_LB()+3))
def tn_LB(i0: Nat) -> Nat: ...
def tc_LB(i0: Nat, i1: Nat) -> Real: ...
def ti_LB(i0: Nat, i1: Nat) -> Nat: ...
def tj_LB(i0: Nat, i1: Nat) -> Nat: ...
def pt_LB(i0: Nat) -> Nat: ...
def pz_LB(i0: Nat) -> Nat: ...
def ocl_LB(i0: Nat) -> Nat: ...
@table(nP_LB(),nP_LB())
def Sp_LB(a: Nat, b: Nat) -> Real:
    return sum(tc_LB(pt_LB(a),i) * sum(tc_LB(pt_LB(b),j) * Sb_LB(ti_LB(pt_LB(a),i),tj_LB(pt_LB(a),i),pz_LB(a),ti_LB(pt_LB(b),j),tj_LB(pt_LB(b),j),pz_LB(b)) for j in range(tn_LB(pt_LB(b)))) for i in range(tn_LB(pt_LB(a))))
@table(nP_LB(),nP_LB())
def Hp_LB(a: Nat, b: Nat) -> Real:
    return sum(tc_LB(pt_LB(a),i) * sum(tc_LB(pt_LB(b),j) * Hb_LB(ti_LB(pt_LB(a),i),tj_LB(pt_LB(a),i),pz_LB(a),ti_LB(pt_LB(b),j),tj_LB(pt_LB(b),j),pz_LB(b)) for j in range(tn_LB(pt_LB(b)))) for i in range(tn_LB(pt_LB(a))))
def TTr_LB(a: Nat, b: Nat, c: Nat, d: Nat, g: Nat) -> Real:
    return fc_LB(g) * sum(tc_LB(d,l) * sum(tc_LB(c,k) * sum(tc_LB(b,j) * sum(tc_LB(a,i) * (xE_LB(ti_LB(a,i),ti_LB(b,j),ti_LB(c,k),ti_LB(d,l),g) * xE_LB(tj_LB(a,i),tj_LB(b,j),tj_LB(c,k),tj_LB(d,l),g)) for i in range(tn_LB(a))) for j in range(tn_LB(b))) for k in range(tn_LB(c))) for l in range(tn_LB(d)))
def tBf_LB(i0: Nat) -> Nat: ...
def tBg_LB(i0: Nat) -> Nat: ...
def tBi_LB(i0: Nat, i1: Nat) -> Nat: ...
def ppf_LB(i0: Nat) -> Nat: ...
def ppg_LB(i0: Nat) -> Nat: ...
def ppi_LB(i0: Nat, i1: Nat) -> Nat: ...
def pof_LB(i0: Nat) -> Nat: ...
def pog_LB(i0: Nat) -> Nat: ...
def poi_LB(i0: Nat, i1: Nat) -> Nat: ...
def oof_LB(i0: Nat) -> Nat: ...
def oog_LB(i0: Nat) -> Nat: ...
def ooi_LB(i0: Nat, i1: Nat) -> Nat: ...
def TTo_LB(i0: Nat) -> Nat: ...
def TTs_LB(i0: Nat) -> Nat: ...
def TTe_LB(i0: Nat) -> Nat: ...
def TTw_LB(i0: Nat) -> Nat: ...
def TTz_LB() -> Nat: ...
def TTq_LB(i: Nat) -> Nat:
    return min(i - TTo_LB(TTw_LB(i // 32)) + TTs_LB(TTw_LB(i // 32)), TTe_LB(TTw_LB(i // 32)))
@table(TTz_LB(),nG_LB())
def TTt_LB(i: Nat, g: Nat) -> Real:
    return TTr_LB(tBf_LB(TTw_LB(i // 32)),tBg_LB(TTw_LB(i // 32)),tBf_LB(TTq_LB(i)),tBg_LB(TTq_LB(i)),g)
def TT_LB(a: Nat, b: Nat, c: Nat, d: Nat, g: Nat) -> Real:
    u = max(tBi_LB(a,b),tBi_LB(c,d))
    i = TTo_LB(u) + min(tBi_LB(a,b),tBi_LB(c,d)) - TTs_LB(u)
    P = TTw_LB(i // 32)
    Q = TTq_LB(i)
    return TTt_LB(i,g) if (tBf_LB(P) == a and tBg_LB(P) == b or tBf_LB(P) == b and tBg_LB(P) == a) and (tBf_LB(Q) == c and tBg_LB(Q) == d or tBf_LB(Q) == d and tBg_LB(Q) == c) or (tBf_LB(P) == c and tBg_LB(P) == d or tBf_LB(P) == d and tBg_LB(P) == c) and (tBf_LB(Q) == a and tBg_LB(Q) == b or tBf_LB(Q) == b and tBg_LB(Q) == a) else TTr_LB(a,b,c,d,g)
def TTx_LB(a: Nat, b: Nat, c: Nat, d: Nat) -> Nat:
    u = max(tBi_LB(a,b),tBi_LB(c,d))
    return TTo_LB(u) + min(tBi_LB(a,b),tBi_LB(c,d)) - TTs_LB(u)
def TTk_LB(a: Nat, b: Nat, c: Nat, d: Nat) -> Nat:
    i = TTx_LB(a,b,c,d)
    P = TTw_LB(i // 32)
    Q = TTq_LB(i)
    return 1 if (tBf_LB(P) == a and tBg_LB(P) == b or tBf_LB(P) == b and tBg_LB(P) == a) and (tBf_LB(Q) == c and tBg_LB(Q) == d or tBf_LB(Q) == d and tBg_LB(Q) == c) or (tBf_LB(P) == c and tBg_LB(P) == d or tBf_LB(P) == d and tBg_LB(P) == c) and (tBf_LB(Q) == a and tBg_LB(Q) == b or tBf_LB(Q) == b and tBg_LB(Q) == a) else 0
def AOr_LB(a: Nat, b: Nat, c: Nat, d: Nat) -> Real:
    i = TTx_LB(pt_LB(a),pt_LB(b),pt_LB(c),pt_LB(d))
    j = zEx_LB(pz_LB(a),pz_LB(b),pz_LB(c),pz_LB(d))
    return sum(TTt_LB(i,g) * zEt_LB(j,g) for g in range(nG_LB())) if TTk_LB(pt_LB(a),pt_LB(b),pt_LB(c),pt_LB(d)) == 1 and zEk_LB(pz_LB(a),pz_LB(b),pz_LB(c),pz_LB(d)) == 1 else sum(TT_LB(pt_LB(a),pt_LB(b),pt_LB(c),pt_LB(d),g) * zE_LB(pz_LB(a),pz_LB(b),pz_LB(c),pz_LB(d),g) for g in range(nG_LB()))
def AOo_LB(i0: Nat) -> Nat: ...
def AOs_LB(i0: Nat) -> Nat: ...
def AOe_LB(i0: Nat) -> Nat: ...
def AOw_LB(i0: Nat) -> Nat: ...
def AOz_LB() -> Nat: ...
def AOq_LB(i: Nat) -> Nat:
    return min(i - AOo_LB(AOw_LB(i // 32)) + AOs_LB(AOw_LB(i // 32)), AOe_LB(AOw_LB(i // 32)))
@table(AOz_LB())
def AOt_LB(i: Nat) -> Real:
    return AOr_LB(ppf_LB(AOw_LB(i // 32)),ppg_LB(AOw_LB(i // 32)),ppf_LB(AOq_LB(i)),ppg_LB(AOq_LB(i)))
def AO_LB(a: Nat, b: Nat, c: Nat, d: Nat) -> Real:
    u = max(ppi_LB(a,b),ppi_LB(c,d))
    i = AOo_LB(u) + min(ppi_LB(a,b),ppi_LB(c,d)) - AOs_LB(u)
    P = AOw_LB(i // 32)
    Q = AOq_LB(i)
    return AOt_LB(i) if (ppf_LB(P) == a and ppg_LB(P) == b or ppf_LB(P) == b and ppg_LB(P) == a) and (ppf_LB(Q) == c and ppg_LB(Q) == d or ppf_LB(Q) == d and ppg_LB(Q) == c) or (ppf_LB(P) == c and ppg_LB(P) == d or ppf_LB(P) == d and ppg_LB(P) == c) and (ppf_LB(Q) == a and ppg_LB(Q) == b or ppf_LB(Q) == b and ppg_LB(Q) == a) else AOr_LB(a,b,c,d)
def ol_LB(i0: Nat) -> Nat: ...
def opr_LB(i0: Nat, i1: Nat) -> Nat: ...
def OC_LB(i0: Nat, i1: Nat) -> Real: ...
def QAr_LB(a: Nat, b: Nat, c: Nat, d: Nat) -> Real:
    return sum(OC_LB(d,j) * AO_LB(a,b,c,opr_LB(d,j)) for j in range(ol_LB(d)))
def QAo_LB(i0: Nat) -> Nat: ...
def QAs_LB(i0: Nat) -> Nat: ...
def QAe_LB(i0: Nat) -> Nat: ...
def QAw_LB(i0: Nat) -> Nat: ...
def QAz_LB() -> Nat: ...
def QAq_LB(i: Nat) -> Nat:
    return min(i - QAo_LB(QAw_LB(i // 32)) + QAs_LB(QAw_LB(i // 32)), QAe_LB(QAw_LB(i // 32)))
@table(QAz_LB())
def QAt_LB(i: Nat) -> Real:
    return QAr_LB(ppf_LB(QAw_LB(i // 32)),ppg_LB(QAw_LB(i // 32)),pof_LB(QAq_LB(i)),pog_LB(QAq_LB(i)))
def QA_LB(a: Nat, b: Nat, c: Nat, d: Nat) -> Real:
    u = ppi_LB(a,b)
    i = QAo_LB(u) + poi_LB(c,d) - QAs_LB(u)
    P = QAw_LB(i // 32)
    Q = QAq_LB(i)
    return QAt_LB(i) if (ppf_LB(P) == a and ppg_LB(P) == b or ppf_LB(P) == b and ppg_LB(P) == a) and (pof_LB(Q) == c and pog_LB(Q) == d) else QAr_LB(a,b,c,d)
def QBr_LB(a: Nat, b: Nat, c: Nat, d: Nat) -> Real:
    return sum(OC_LB(c,j) * QA_LB(a,b,opr_LB(c,j),d) for j in range(ol_LB(c)))
def QBo_LB(i0: Nat) -> Nat: ...
def QBs_LB(i0: Nat) -> Nat: ...
def QBe_LB(i0: Nat) -> Nat: ...
def QBw_LB(i0: Nat) -> Nat: ...
def QBz_LB() -> Nat: ...
def QBq_LB(i: Nat) -> Nat:
    return min(i - QBo_LB(QBw_LB(i // 32)) + QBs_LB(QBw_LB(i // 32)), QBe_LB(QBw_LB(i // 32)))
@table(QBz_LB())
def QBt_LB(i: Nat) -> Real:
    return QBr_LB(ppf_LB(QBw_LB(i // 32)),ppg_LB(QBw_LB(i // 32)),oof_LB(QBq_LB(i)),oog_LB(QBq_LB(i)))
def QB_LB(a: Nat, b: Nat, c: Nat, d: Nat) -> Real:
    u = ppi_LB(a,b)
    i = QBo_LB(u) + ooi_LB(c,d) - QBs_LB(u)
    P = QBw_LB(i // 32)
    Q = QBq_LB(i)
    return QBt_LB(i) if (ppf_LB(P) == a and ppg_LB(P) == b or ppf_LB(P) == b and ppg_LB(P) == a) and (oof_LB(Q) == c and oog_LB(Q) == d or oof_LB(Q) == d and oog_LB(Q) == c) else QBr_LB(a,b,c,d)
def QCr_LB(a: Nat, b: Nat, c: Nat, d: Nat) -> Real:
    return sum(OC_LB(d,j) * QB_LB(c,opr_LB(d,j),a,b) for j in range(ol_LB(d)))
def QCo_LB(i0: Nat) -> Nat: ...
def QCs_LB(i0: Nat) -> Nat: ...
def QCe_LB(i0: Nat) -> Nat: ...
def QCw_LB(i0: Nat) -> Nat: ...
def QCz_LB() -> Nat: ...
def QCq_LB(i: Nat) -> Nat:
    return min(i - QCo_LB(QCw_LB(i // 32)) + QCs_LB(QCw_LB(i // 32)), QCe_LB(QCw_LB(i // 32)))
@table(QCz_LB())
def QCt_LB(i: Nat) -> Real:
    return QCr_LB(oof_LB(QCw_LB(i // 32)),oog_LB(QCw_LB(i // 32)),pof_LB(QCq_LB(i)),pog_LB(QCq_LB(i)))
def QC_LB(a: Nat, b: Nat, c: Nat, d: Nat) -> Real:
    u = ooi_LB(a,b)
    i = QCo_LB(u) + poi_LB(c,d) - QCs_LB(u)
    P = QCw_LB(i // 32)
    Q = QCq_LB(i)
    return QCt_LB(i) if (oof_LB(P) == a and oog_LB(P) == b or oof_LB(P) == b and oog_LB(P) == a) and (pof_LB(Q) == c and pog_LB(Q) == d) else QCr_LB(a,b,c,d)
def QDr_LB(a: Nat, b: Nat, c: Nat, d: Nat) -> Real:
    return sum(OC_LB(a,j) * QC_LB(c,d,opr_LB(a,j),b) for j in range(ol_LB(a)))
def QDo_LB(i0: Nat) -> Nat: ...
def QDs_LB(i0: Nat) -> Nat: ...
def QDe_LB(i0: Nat) -> Nat: ...
def QDw_LB(i0: Nat) -> Nat: ...
def QDz_LB() -> Nat: ...
def QDq_LB(i: Nat) -> Nat:
    return min(i - QDo_LB(QDw_LB(i // 32)) + QDs_LB(QDw_LB(i // 32)), QDe_LB(QDw_LB(i // 32)))
@table(QDz_LB())
def QDt_LB(i: Nat) -> Real:
    return QDr_LB(oof_LB(QDw_LB(i // 32)),oog_LB(QDw_LB(i // 32)),oof_LB(QDq_LB(i)),oog_LB(QDq_LB(i)))
def QD_LB(a: Nat, b: Nat, c: Nat, d: Nat) -> Real:
    u = max(ooi_LB(a,b),ooi_LB(c,d))
    i = QDo_LB(u) + min(ooi_LB(a,b),ooi_LB(c,d)) - QDs_LB(u)
    P = QDw_LB(i // 32)
    Q = QDq_LB(i)
    return QDt_LB(i) if (oof_LB(P) == a and oog_LB(P) == b or oof_LB(P) == b and oog_LB(P) == a) and (oof_LB(Q) == c and oog_LB(Q) == d or oof_LB(Q) == d and oog_LB(Q) == c) or (oof_LB(P) == c and oog_LB(P) == d or oof_LB(P) == d and oog_LB(P) == c) and (oof_LB(Q) == a and oog_LB(Q) == b or oof_LB(Q) == b and oog_LB(Q) == a) else QDr_LB(a,b,c,d)
assert all(ocl_LB(l) < 4 and all(xk_LB(ti_LB(pt_LB(opr_LB(l,j)),i)) % 2 + 2 * (xk_LB(tj_LB(pt_LB(opr_LB(l,j)),i)) % 2) == ocl_LB(l) for j in range(ol_LB(l)) for i in range(tn_LB(pt_LB(opr_LB(l,j))))) for l in range(nO_LB()))

def nR_LB() -> Nat: ...
def rm_LB(i0: Nat) -> Real: ...
def th_LB(i0: Nat) -> Real: ...
def fJ_LB(i0: Nat, i1: Nat) -> Nat: ...
def fa_LB(i0: Nat, i1: Nat, i2: Nat) -> Real: ...
def fl_LB(i0: Nat, i1: Nat, i2: Nat) -> Real: ...
def fs_LB(i0: Nat, i1: Nat, i2: Nat) -> Real: ...
def ft_LB(i0: Nat, i1: Nat, i2: Nat) -> Real: ...
def eta_LB(i0: Nat, i1: Nat, i2: Nat) -> Real: ...
def cap_LB(i0: Nat, i1: Nat) -> Real: ...
@table(3,nR_LB())
def vl_LB(c: Nat, i: Nat) -> Real:
    return sum(glo(qs_LB(c,s),av_LB(s),rm_LB(i),rm_LB(i+1)) for s in range(nS_LB()))
def pTl_LB(c: Nat) -> Real:
    return sum(gtl(qs_LB(c,s),av_LB(s),rm_LB(nR_LB())) for s in range(nS_LB()))
@table(3,6,nR_LB())
def rp_LB(c: Nat, l: Nat, i: Nat) -> Real:
    return min(vl_LB(c,i) + th_LB(c) * l * (real(l) + 1) / 2 / rm_LB(i+1) ** 2, cap_LB(c,i))
@table(3,6,8,nR_LB())
def rlo_LB(c: Nat, l: Nat, k: Nat, i: Nat) -> Real:
    return rm_LB(i) ** (l+1) * exp(-fa_LB(c,l,k) * rm_LB(i+1) ** 2)
@table(3,6,8,nR_LB())
def rhi_LB(c: Nat, l: Nat, k: Nat, i: Nat) -> Real:
    return rm_LB(i+1) ** (l+1) * exp(-fa_LB(c,l,k) * rm_LB(i) ** 2)
@table(3,6,nR_LB())
def rA_LB(c: Nat, l: Nat, i: Nat) -> Real:
    return (rm_LB(i+1) - rm_LB(i)) * (rp_LB(c,l,i) - eta_LB(c,l,i) * abs(rp_LB(c,l,i)) - sum((rhi_LB(c,l,k,i) - rlo_LB(c,l,k,i)) / 2 / fs_LB(c,l,k) for k in range(fJ_LB(c,l))))
@table(3,6,nR_LB())
def rB_LB(c: Nat, l: Nat, i: Nat) -> Real:
    return th_LB(c) / 2 / (rm_LB(i+1) - rm_LB(i)) - (rm_LB(i+1) - rm_LB(i)) * (abs(rp_LB(c,l,i)) * (1 + 1 / eta_LB(c,l,i)) + sum(rhi_LB(c,l,k,i) / ft_LB(c,l,k) for k in range(fJ_LB(c,l))))
@table(3,6,8)
def rD_LB(c: Nat, l: Nat, k: Nat) -> Real:
    return 1 / fl_LB(c,l,k) + sum((rm_LB(i+1) - rm_LB(i)) * (fs_LB(c,l,k) * ((rhi_LB(c,l,k,i) - rlo_LB(c,l,k,i)) / 2) + ft_LB(c,l,k) * rhi_LB(c,l,k,i)) for i in range(nR_LB())) + 10 * (rm_LB(nR_LB()) ** (l+2) * exp(-fa_LB(c,l,k) * rm_LB(nR_LB()) ** 2)) ** 2 / pTl_LB(c) / rm_LB(nR_LB())
@table(3,6,nR_LB())
def rS_LB(c: Nat, l: Nat, j: Nat) -> Real:
    return sum(rA_LB(c,l,i) if j < i else 0 for i in range(nR_LB()))
@table(3,6,8,nR_LB())
def rW_LB(c: Nat, l: Nat, k: Nat, i: Nat) -> Real:
    return (rm_LB(i+1) - rm_LB(i)) * ((rlo_LB(c,l,k,i) + rhi_LB(c,l,k,i)) / 2)
@table(3,6,8,nR_LB())
def rG_LB(c: Nat, l: Nat, k: Nat, j: Nat) -> Real:
    return sum(rW_LB(c,l,k,i) if j < i else 0 for i in range(nR_LB()))
assert sum(th_LB(c) for c in range(3)) <= 1 and all(fJ_LB(c,5) == 0 for c in range(3))
assert all((0 <= th_LB(c) and rm_LB(0) == 0 and 0 < rm_LB(nR_LB()) and fJ_LB(c,l) <= 10 and 0 < pTl_LB(c)) and all(0 <= rm_LB(i) and rm_LB(i) < rm_LB(i+1) and 0 < eta_LB(c,l,i) and 0 < rB_LB(c,l,i) for i in range(nR_LB())) and all(0 < fa_LB(c,l,k) and 0 < fs_LB(c,l,k) and 0 < ft_LB(c,l,k) and 0 < fl_LB(c,l,k) and 0 < rD_LB(c,l,k) and real(l) + 2 <= 2 * fa_LB(c,l,k) * rm_LB(nR_LB()) ** 2 for k in range(fJ_LB(c,l))) and psd(nR_LB(), lambda i,j: (rB_LB(c,l,i) if i == j else 0) + rS_LB(c,l,max(i,j)) + sum(1 / rD_LB(c,l,k) * (rG_LB(c,l,k,i) * rG_LB(c,l,k,j)) for k in range(fJ_LB(c,l)))) for c in range(3) for l in range(6))
def nK_LB() -> Nat: ...
def nb_LB(i0: Nat) -> Nat: ...
def nf_LB(i0: Nat) -> Nat: ...
def bx_LB(i0: Nat, i1: Nat) -> Nat: ...
def bY_LB(i0: Nat, i1: Nat) -> Nat: ...
def bz_LB(i0: Nat, i1: Nat) -> Nat: ...
def kc_LB(i0: Nat) -> Nat: ...
def kid_LB(i0: Nat, i1: Nat, i2: Nat, i3: Nat) -> Nat: ...
def mc_LB(i0: Nat) -> Nat: ...
def ml_LB(i0: Nat) -> Nat: ...
def mm_LB(i0: Nat) -> Nat: ...
def mj_LB(i0: Nat) -> Nat: ...
def hid_LB(i0: Nat, i1: Nat) -> Nat: ...
def oid_LB(i0: Nat, i1: Nat, i2: Nat) -> Nat: ...
def UU_LB(i0: Nat, i1: Nat) -> Real: ...
def VV_LB(i0: Nat, i1: Nat) -> Real: ...
def hP_LB(i0: Nat, i1: Nat) -> Real: ...
def dl_LB() -> Real: ...
@table(nK_LB(),nf_LB(0))
def Cf_LB(k: Nat, i: Nat) -> Real:
    return sum(OC_LB(k,j) * tc_LB(pt_LB(opr_LB(k,j)),a) if oid_LB(k,j,a) == i else 0 for j in range(ol_LB(k)) for a in range(tn_LB(pt_LB(opr_LB(k,j))))) if k < nO_LB() else sum(hcoef(ml_LB(k),mm_LB(k),a) if hid_LB(k,a) == i else 0 for a in range(hlen(ml_LB(k),mm_LB(k))))
@table(nK_LB())
def Lam_LB(k: Nat) -> Real:
    return sum(fl_LB(c,l,j) if kid_LB(c,l,m,j) == k else 0 for c in range(3) for l in range(5) for m in range(2*l+1) for j in range(fJ_LB(c,l)))
assert nO_LB() <= nK_LB() and 0 < dl_LB() and all(kc_LB(k) < 4 and all(kc_LB(l) == kc_LB(k) or VV_LB(k,l) == 0 for l in range(nK_LB())) for k in range(nK_LB())) and all(nf_LB(c) <= nb_LB(c) and all(xk_LB(bx_LB(c,i)) % 2 + 2 * (xk_LB(bY_LB(c,i)) % 2) == c for i in range(nb_LB(c))) for c in range(4))
assert all(oid_LB(k,j,a) < nf_LB(kc_LB(k)) and bx_LB(kc_LB(k),oid_LB(k,j,a)) == ti_LB(pt_LB(opr_LB(k,j)),a) and bY_LB(kc_LB(k),oid_LB(k,j,a)) == tj_LB(pt_LB(opr_LB(k,j)),a) and bz_LB(kc_LB(k),oid_LB(k,j,a)) == pz_LB(opr_LB(k,j)) for k in range(nO_LB()) for j in range(ol_LB(k)) for a in range(tn_LB(pt_LB(opr_LB(k,j)))))
assert all(kid_LB(c,l,m,j) < nK_LB() and nO_LB() <= kid_LB(c,l,m,j) and ml_LB(kid_LB(c,l,m,j)) == l and mm_LB(kid_LB(c,l,m,j)) == m and all(hid_LB(kid_LB(c,l,m,j),a) < nf_LB(kc_LB(kid_LB(c,l,m,j))) and xa_LB(bx_LB(kc_LB(kid_LB(c,l,m,j)),hid_LB(kid_LB(c,l,m,j),a))) == fa_LB(c,l,j) and xa_LB(bY_LB(kc_LB(kid_LB(c,l,m,j)),hid_LB(kid_LB(c,l,m,j),a))) == fa_LB(c,l,j) and za_LB(bz_LB(kc_LB(kid_LB(c,l,m,j)),hid_LB(kid_LB(c,l,m,j),a))) == fa_LB(c,l,j) and zc_LB(bz_LB(kc_LB(kid_LB(c,l,m,j)),hid_LB(kid_LB(c,l,m,j),a))) == c and xk_LB(bx_LB(kc_LB(kid_LB(c,l,m,j)),hid_LB(kid_LB(c,l,m,j),a))) == hcode(l,m,a)//5%5 and xk_LB(bY_LB(kc_LB(kid_LB(c,l,m,j)),hid_LB(kid_LB(c,l,m,j),a))) == hcode(l,m,a)%5 and zk_LB(bz_LB(kc_LB(kid_LB(c,l,m,j)),hid_LB(kid_LB(c,l,m,j),a))) == l - hcode(l,m,a)//5%5 - hcode(l,m,a)%5 for a in range(hlen(l,m))) for c in range(3) for l in range(5) for m in range(2*l+1) for j in range(fJ_LB(c,l)))
@table(4,nb_LB(0),nb_LB(0))
def Sm_LB(c: Nat, i: Nat, j: Nat) -> Real:
    return Sb_LB(bx_LB(c,i),bY_LB(c,i),bz_LB(c,i),bx_LB(c,j),bY_LB(c,j),bz_LB(c,j))
@table(4,nb_LB(0),nb_LB(0))
def Hm_LB(c: Nat, i: Nat, j: Nat) -> Real:
    return Hb_LB(bx_LB(c,i),bY_LB(c,i),bz_LB(c,i),bx_LB(c,j),bY_LB(c,j),bz_LB(c,j))
@table(4,nb_LB(0),nb_LB(0))
def Gt_LB(c: Nat, i: Nat, j: Nat) -> Real:
    return Gb_LB(bx_LB(c,i),bY_LB(c,i),bz_LB(c,i),bx_LB(c,j),bY_LB(c,j),bz_LB(c,j)) if j <= i and i < nb_LB(c) else 0
@table(nK_LB(),nf_LB(0))
def Wc_LB(k: Nat, i: Nat) -> Real:
    return sum(VV_LB(k,l) * Cf_LB(l,i) for l in range(nK_LB()))
@table(nK_LB(),nf_LB(0))
def SUu_LB(k: Nat, i: Nat) -> Real:
    return sum(UU_LB(k,j) * Sm_LB(kc_LB(k),i,j) for j in range(nb_LB(kc_LB(k))))
@table(nK_LB(),nf_LB(0))
def SWw_LB(k: Nat, i: Nat) -> Real:
    return sum(Wc_LB(k,j) * Sm_LB(kc_LB(k),i,j) for j in range(nf_LB(kc_LB(k))))
@table(nK_LB(),nb_LB(0))
def HUu_LB(k: Nat, i: Nat) -> Real:
    return sum(UU_LB(k,j) * Hm_LB(kc_LB(k),i,j) for j in range(nb_LB(kc_LB(k))))
@table(nK_LB(),nb_LB(0))
def HWw_LB(k: Nat, i: Nat) -> Real:
    return sum(Wc_LB(k,j) * Hm_LB(kc_LB(k),i,j) for j in range(nf_LB(kc_LB(k))))
@table(nK_LB(),nb_LB(0))
def GUu_LB(k: Nat, i: Nat) -> Real:
    return sum(UU_LB(k,j) * (Gt_LB(kc_LB(k),i,j) if j <= i else Gt_LB(kc_LB(k),j,i)) for j in range(nb_LB(kc_LB(k))))
@table(nK_LB(),nK_LB())
def FU_LB(m: Nat, k: Nat) -> Real:
    return dlt(m,k) - (sum(Cf_LB(m,i) * SUu_LB(k,i) for i in range(nf_LB(kc_LB(k)))) if kc_LB(m) == kc_LB(k) else 0)
assert psd(nK_LB(), lambda k,l: 2 * VV_LB(k,l) - (sum(UU_LB(k,i) * HUu_LB(l,i) for i in range(nb_LB(kc_LB(l)))) + (sum(UU_LB(k,i) * GUu_LB(l,i) for i in range(nb_LB(kc_LB(l)))) - 2 * sum(UU_LB(k,i) * HWw_LB(l,i) for i in range(nb_LB(kc_LB(l)))) + sum(Wc_LB(k,i) * SWw_LB(l,i) for i in range(nf_LB(kc_LB(l))))) / dl_LB() if kc_LB(k) == kc_LB(l) else 0) - sum(Lam_LB(m) * (FU_LB(m,k) * FU_LB(m,l)) for m in range(nK_LB())) - (hP_LB(k,l) if k < nO_LB() and l < nO_LB() else 0))


def dA_LB(i0: Nat) -> Nat: ...
def dB_LB(i0: Nat) -> Nat: ...
def dC_LB(i0: Nat) -> Nat: ...
def YY_LB(i0: Nat, i1: Nat) -> Real: ...
def npr_LB(i0: Nat) -> Nat: ...
def pA_LB(i0: Nat, i1: Nat) -> Nat: ...
def pB_LB(i0: Nat, i1: Nat) -> Nat: ...
def sL_LB() -> Real: ...
def mF_LB() -> Real: ...
def mX_LB() -> Real: ...
def iF_LB() -> Real: ...
def iX_LB() -> Real: ...
oL_LB = 16777216
oF_LB = 2 ** 26
oX_LB = 2 ** 25
oY_LB = 2 ** 49
oC_LB = 16777216
sLL_LB = sL_LB() * sL_LB()
@table(nO_LB(),nO_LB())
def pcl_LB(p: Nat, q: Nat) -> Nat:
    return xo(ocl_LB(p),ocl_LB(q))
def ggf_LB(i0: Nat) -> Nat: ...
def ggg_LB(i0: Nat) -> Nat: ...
def ggi_LB(i0: Nat, i1: Nat) -> Nat: ...
def gaK_LB(i0: Nat) -> Nat: ...
def gab_LB(i0: Nat, i1: Nat) -> Nat: ...
def gar_LB(i0: Nat, i1: Nat, i2: Nat) -> Nat: ...
def gao_LB(i0: Nat, i1: Nat) -> Nat: ...
def gam_LB(i0: Nat, i1: Nat, i2: Nat) -> Nat: ...
def gas_LB(i0: Nat, i1: Nat, i2: Nat) -> Nat: ...
def gav_LB(i: Nat) -> Nat:
    return dA_LB(i) + 256 * dB_LB(i) + 65536 * dC_LB(i)
@table(nO_LB()*nO_LB(),gaK_LB(0))
def gaL_LB(P: Nat, k: Nat) -> Nat:
    c = pcl_LB(P//nO_LB(),P%nO_LB())
    b = gab_LB(c,k)
    v = gav_LB(gao_LB(c,k) + gar_LB(b,P//nO_LB(),P%nO_LB()))
    u = ((v // 2) * gam_LB(b,P//nO_LB(),P%nO_LB()) + 8388608) // 16777216
    return (oL_LB - u if (v + gas_LB(b,P//nO_LB(),P%nO_LB())) % 2 == 1 else oL_LB + u) % 4294967296
@table(nO_LB()*nO_LB(),(gaK_LB(0)+1)//2)
def gaZ_LB(P: Nat, k: Nat) -> Nat:
    return (gaL_LB(P,2*k) if 2*k < gaK_LB(pcl_LB(P//nO_LB(),P%nO_LB())) else 0) + 4294967296 * (gaL_LB(P,2*k+1) if 2*k+1 < gaK_LB(pcl_LB(P//nO_LB(),P%nO_LB())) else 0)
@table(nO_LB(),nO_LB())
def gaS_LB(p: Nat, q: Nat) -> Nat:
    return sum(gaL_LB(p*nO_LB()+q,k) for k in range(gaK_LB(pcl_LB(p,q))))
def gaPr_LB(a: Nat, b: Nat, c: Nat, d: Nat) -> Nat:
    P = a*nO_LB()+b
    Q = c*nO_LB()+d
    return (sum(pmu(gaZ_LB(P,k),gaZ_LB(Q,k)) for k in range((gaK_LB(pcl_LB(a,b))+1)//2)) if pcl_LB(P//nO_LB(),P%nO_LB()) == pcl_LB(a,b) and pcl_LB(Q//nO_LB(),Q%nO_LB()) == pcl_LB(a,b) else sum(gaL_LB(P,k) * gaL_LB(Q,k) for k in range(gaK_LB(pcl_LB(a,b))))) + gaK_LB(pcl_LB(a,b)) * oL_LB * oL_LB if pcl_LB(a,b) == pcl_LB(c,d) else 0
def gaPo_LB(i0: Nat) -> Nat: ...
def gaPs_LB(i0: Nat) -> Nat: ...
def gaPe_LB(i0: Nat) -> Nat: ...
def gaPw_LB(i0: Nat) -> Nat: ...
def gaPz_LB() -> Nat: ...
def gaPq_LB(i: Nat) -> Nat:
    return min(i - gaPo_LB(gaPw_LB(i // 32)) + gaPs_LB(gaPw_LB(i // 32)), gaPe_LB(gaPw_LB(i // 32)))
@table(gaPz_LB())
def gaPt_LB(i: Nat) -> Nat:
    return gaPr_LB(ggf_LB(gaPw_LB(i // 32)),ggg_LB(gaPw_LB(i // 32)),ggf_LB(gaPq_LB(i)),ggg_LB(gaPq_LB(i)))
def gaP_LB(a: Nat, b: Nat, c: Nat, d: Nat) -> Nat:
    u = max(ggi_LB(a,b),ggi_LB(c,d))
    i = gaPo_LB(u) + min(ggi_LB(a,b),ggi_LB(c,d)) - gaPs_LB(u)
    P = gaPw_LB(i // 32)
    Q = gaPq_LB(i)
    return gaPt_LB(i) if (ggf_LB(P) == a and ggg_LB(P) == b) and (ggf_LB(Q) == c and ggg_LB(Q) == d) or (ggf_LB(P) == c and ggg_LB(P) == d) and (ggf_LB(Q) == a and ggg_LB(Q) == b) else gaPr_LB(a,b,c,d)
def gap_LB(a: Nat, b: Nat, c: Nat, d: Nat) -> Nat:
    return gaP_LB(a,b,c,d) if pcl_LB(a,b) == pcl_LB(c,d) else 0
def gan_LB(a: Nat, b: Nat, c: Nat, d: Nat) -> Nat:
    return oL_LB * gaS_LB(a,b) + oL_LB * gaS_LB(c,d) if pcl_LB(a,b) == pcl_LB(c,d) else 0
def gaG_LB(a: Nat, b: Nat, c: Nat, d: Nat) -> Real:
    return (real(gap_LB(a,b,c,d)) - real(gan_LB(a,b,c,d))) * sLL_LB
def gtK_LB(i0: Nat) -> Nat: ...
def gtb_LB(i0: Nat, i1: Nat) -> Nat: ...
def gtr_LB(i0: Nat, i1: Nat, i2: Nat) -> Nat: ...
def gto_LB(i0: Nat, i1: Nat) -> Nat: ...
def gtm_LB(i0: Nat, i1: Nat, i2: Nat) -> Nat: ...
def gts_LB(i0: Nat, i1: Nat, i2: Nat) -> Nat: ...
def gtv_LB(i: Nat) -> Nat:
    return dA_LB(i) + 256 * dB_LB(i) + 65536 * dC_LB(i)
@table(nO_LB()*nO_LB(),gtK_LB(0))
def gtL_LB(P: Nat, k: Nat) -> Nat:
    c = pcl_LB(P//nO_LB(),P%nO_LB())
    b = gtb_LB(c,k)
    v = gtv_LB(gto_LB(c,k) + gtr_LB(b,P//nO_LB(),P%nO_LB()))
    u = ((v // 2) * gtm_LB(b,P//nO_LB(),P%nO_LB()) + 8388608) // 16777216
    return (oL_LB - u if (v + gts_LB(b,P//nO_LB(),P%nO_LB())) % 2 == 1 else oL_LB + u) % 4294967296
@table(nO_LB()*nO_LB(),(gtK_LB(0)+1)//2)
def gtZ_LB(P: Nat, k: Nat) -> Nat:
    return (gtL_LB(P,2*k) if 2*k < gtK_LB(pcl_LB(P//nO_LB(),P%nO_LB())) else 0) + 4294967296 * (gtL_LB(P,2*k+1) if 2*k+1 < gtK_LB(pcl_LB(P//nO_LB(),P%nO_LB())) else 0)
@table(nO_LB(),nO_LB())
def gtS_LB(p: Nat, q: Nat) -> Nat:
    return sum(gtL_LB(p*nO_LB()+q,k) for k in range(gtK_LB(pcl_LB(p,q))))
def gtPr_LB(a: Nat, b: Nat, c: Nat, d: Nat) -> Nat:
    P = a*nO_LB()+b
    Q = c*nO_LB()+d
    return (sum(pmu(gtZ_LB(P,k),gtZ_LB(Q,k)) for k in range((gtK_LB(pcl_LB(a,b))+1)//2)) if pcl_LB(P//nO_LB(),P%nO_LB()) == pcl_LB(a,b) and pcl_LB(Q//nO_LB(),Q%nO_LB()) == pcl_LB(a,b) else sum(gtL_LB(P,k) * gtL_LB(Q,k) for k in range(gtK_LB(pcl_LB(a,b))))) + gtK_LB(pcl_LB(a,b)) * oL_LB * oL_LB if pcl_LB(a,b) == pcl_LB(c,d) else 0
def gtPo_LB(i0: Nat) -> Nat: ...
def gtPs_LB(i0: Nat) -> Nat: ...
def gtPe_LB(i0: Nat) -> Nat: ...
def gtPw_LB(i0: Nat) -> Nat: ...
def gtPz_LB() -> Nat: ...
def gtPq_LB(i: Nat) -> Nat:
    return min(i - gtPo_LB(gtPw_LB(i // 32)) + gtPs_LB(gtPw_LB(i // 32)), gtPe_LB(gtPw_LB(i // 32)))
@table(gtPz_LB())
def gtPt_LB(i: Nat) -> Nat:
    return gtPr_LB(ggf_LB(gtPw_LB(i // 32)),ggg_LB(gtPw_LB(i // 32)),ggf_LB(gtPq_LB(i)),ggg_LB(gtPq_LB(i)))
def gtP_LB(a: Nat, b: Nat, c: Nat, d: Nat) -> Nat:
    u = max(ggi_LB(a,b),ggi_LB(c,d))
    i = gtPo_LB(u) + min(ggi_LB(a,b),ggi_LB(c,d)) - gtPs_LB(u)
    P = gtPw_LB(i // 32)
    Q = gtPq_LB(i)
    return gtPt_LB(i) if (ggf_LB(P) == a and ggg_LB(P) == b) and (ggf_LB(Q) == c and ggg_LB(Q) == d) or (ggf_LB(P) == c and ggg_LB(P) == d) and (ggf_LB(Q) == a and ggg_LB(Q) == b) else gtPr_LB(a,b,c,d)
def gtp_LB(a: Nat, b: Nat, c: Nat, d: Nat) -> Nat:
    return gtP_LB(a,b,c,d) if pcl_LB(a,b) == pcl_LB(c,d) else 0
def gtn_LB(a: Nat, b: Nat, c: Nat, d: Nat) -> Nat:
    return oL_LB * gtS_LB(a,b) + oL_LB * gtS_LB(c,d) if pcl_LB(a,b) == pcl_LB(c,d) else 0
def gtG_LB(a: Nat, b: Nat, c: Nat, d: Nat) -> Real:
    return (real(gtp_LB(a,b,c,d)) - real(gtn_LB(a,b,c,d))) * sLL_LB
def gqK_LB(i0: Nat) -> Nat: ...
def gqb_LB(i0: Nat, i1: Nat) -> Nat: ...
def gqr_LB(i0: Nat, i1: Nat, i2: Nat) -> Nat: ...
def gqo_LB(i0: Nat, i1: Nat) -> Nat: ...
def gqm_LB(i0: Nat, i1: Nat, i2: Nat) -> Nat: ...
def gqs_LB(i0: Nat, i1: Nat, i2: Nat) -> Nat: ...
def gqv_LB(i: Nat) -> Nat:
    return dA_LB(i) + 256 * dB_LB(i) + 65536 * dC_LB(i)
@table(nO_LB()*nO_LB(),gqK_LB(0))
def gqL_LB(P: Nat, k: Nat) -> Nat:
    c = pcl_LB(P//nO_LB(),P%nO_LB())
    b = gqb_LB(c,k)
    v = gqv_LB(gqo_LB(c,k) + gqr_LB(b,P//nO_LB(),P%nO_LB()))
    u = ((v // 2) * gqm_LB(b,P//nO_LB(),P%nO_LB()) + 8388608) // 16777216
    return (oL_LB - u if (v + gqs_LB(b,P//nO_LB(),P%nO_LB())) % 2 == 1 else oL_LB + u) % 4294967296
@table(nO_LB()*nO_LB(),(gqK_LB(0)+1)//2)
def gqZ_LB(P: Nat, k: Nat) -> Nat:
    return (gqL_LB(P,2*k) if 2*k < gqK_LB(pcl_LB(P//nO_LB(),P%nO_LB())) else 0) + 4294967296 * (gqL_LB(P,2*k+1) if 2*k+1 < gqK_LB(pcl_LB(P//nO_LB(),P%nO_LB())) else 0)
@table(nO_LB(),nO_LB())
def gqS_LB(p: Nat, q: Nat) -> Nat:
    return sum(gqL_LB(p*nO_LB()+q,k) for k in range(gqK_LB(pcl_LB(p,q))))
def gqPr_LB(a: Nat, b: Nat, c: Nat, d: Nat) -> Nat:
    P = a*nO_LB()+b
    Q = c*nO_LB()+d
    return (sum(pmu(gqZ_LB(P,k),gqZ_LB(Q,k)) for k in range((gqK_LB(pcl_LB(a,b))+1)//2)) if pcl_LB(P//nO_LB(),P%nO_LB()) == pcl_LB(a,b) and pcl_LB(Q//nO_LB(),Q%nO_LB()) == pcl_LB(a,b) else sum(gqL_LB(P,k) * gqL_LB(Q,k) for k in range(gqK_LB(pcl_LB(a,b))))) + gqK_LB(pcl_LB(a,b)) * oL_LB * oL_LB if pcl_LB(a,b) == pcl_LB(c,d) else 0
def gqPo_LB(i0: Nat) -> Nat: ...
def gqPs_LB(i0: Nat) -> Nat: ...
def gqPe_LB(i0: Nat) -> Nat: ...
def gqPw_LB(i0: Nat) -> Nat: ...
def gqPz_LB() -> Nat: ...
def gqPq_LB(i: Nat) -> Nat:
    return min(i - gqPo_LB(gqPw_LB(i // 32)) + gqPs_LB(gqPw_LB(i // 32)), gqPe_LB(gqPw_LB(i // 32)))
@table(gqPz_LB())
def gqPt_LB(i: Nat) -> Nat:
    return gqPr_LB(ggf_LB(gqPw_LB(i // 32)),ggg_LB(gqPw_LB(i // 32)),ggf_LB(gqPq_LB(i)),ggg_LB(gqPq_LB(i)))
def gqP_LB(a: Nat, b: Nat, c: Nat, d: Nat) -> Nat:
    u = max(ggi_LB(a,b),ggi_LB(c,d))
    i = gqPo_LB(u) + min(ggi_LB(a,b),ggi_LB(c,d)) - gqPs_LB(u)
    P = gqPw_LB(i // 32)
    Q = gqPq_LB(i)
    return gqPt_LB(i) if (ggf_LB(P) == a and ggg_LB(P) == b) and (ggf_LB(Q) == c and ggg_LB(Q) == d) or (ggf_LB(P) == c and ggg_LB(P) == d) and (ggf_LB(Q) == a and ggg_LB(Q) == b) else gqPr_LB(a,b,c,d)
def gqp_LB(a: Nat, b: Nat, c: Nat, d: Nat) -> Nat:
    return gqP_LB(a,b,c,d) if pcl_LB(a,b) == pcl_LB(c,d) else 0
def gqn_LB(a: Nat, b: Nat, c: Nat, d: Nat) -> Nat:
    return oL_LB * gqS_LB(a,b) + oL_LB * gqS_LB(c,d) if pcl_LB(a,b) == pcl_LB(c,d) else 0
def gqG_LB(a: Nat, b: Nat, c: Nat, d: Nat) -> Real:
    return (real(gqp_LB(a,b,c,d)) - real(gqn_LB(a,b,c,d))) * sLL_LB
def Ym_LB(p: Nat, q: Nat) -> Real:
    return YY_LB(p,q) if ocl_LB(p) == ocl_LB(q) else 0
def Xp_LB(p: Nat, q: Nat, r: Nat, s: Nat) -> Nat:
    return gap_LB(p,r,s,q) + gtn_LB(p,r,s,q) + 2 * gtn_LB(p,s,r,q) + gqp_LB(p,q,r,s)
def Xm_LB(p: Nat, q: Nat, r: Nat, s: Nat) -> Nat:
    return gan_LB(p,r,s,q) + gtp_LB(p,r,s,q) + 2 * gtp_LB(p,s,r,q) + gqn_LB(p,q,r,s)
def Xs_LB(p: Nat, q: Nat, r: Nat, s: Nat) -> Real:
    v = (real(Xp_LB(p,q,r,s) + Xp_LB(q,p,s,r)) - real(Xm_LB(p,q,r,s) + Xm_LB(q,p,s,r))) * sLL_LB
    return v - dlt(q,s) * Ym_LB(p,r) - dlt(p,r) * Ym_LB(q,s) if q == s or p == r else v
def pw_LB(c: Nat, P: Nat) -> Nat:
    return 1 if pA_LB(c,P) == pB_LB(c,P) else 2
@table(2)
def sgn_LB(s: Nat) -> Real:
    return (-1) ** s
def Xb_LB(c: Nat, s: Nat, P: Nat, Q: Nat) -> Real:
    return real(pw_LB(c,P) * pw_LB(c,Q)) * 0.125 * (Xs_LB(pA_LB(c,P),pB_LB(c,P),pA_LB(c,Q),pB_LB(c,Q)) + sgn_LB(s) * Xs_LB(pA_LB(c,P),pB_LB(c,P),pB_LB(c,Q),pA_LB(c,Q)))
def Fb_LB(c: Nat, s: Nat, P: Nat, Q: Nat) -> Real:
    return 2 * (QD_LB(pA_LB(c,P),pA_LB(c,Q),pB_LB(c,P),pB_LB(c,Q)) + sgn_LB(s) * QD_LB(pA_LB(c,P),pB_LB(c,Q),pB_LB(c,P),pA_LB(c,Q)))
def rof_LB(i0: Nat, i1: Nat) -> Nat: ...
def rcl_LB(i0: Nat) -> Nat: ...
def rsg_LB(i0: Nat) -> Nat: ...
nW_LB = rof_LB(4,0)
@table(nW_LB,npr_LB(0))
def FXt_LB(i: Nat, j: Nat) -> Nat:
    c = rcl_LB(i)
    s = rsg_LB(i)
    P = i - rof_LB(c,s)
    return rgo(27,(Fb_LB(c,s,P,j) + (mF_LB() if P == j else 0)) / iF_LB() + oF_LB + 0.49991,0) * 2 ** 32 + rgo(26,(Xb_LB(c,s,P,j) + (mX_LB() if P == j else 0)) / iX_LB() + oX_LB + 0.49991,0) if j <= P else 0
def FX_LB(i: Nat, j: Nat) -> Nat:
    o = rof_LB(rcl_LB(i),rsg_LB(i))
    return FXt_LB(i,j) if o + j <= i else FXt_LB(o+j,i-o) if j < npr_LB(rcl_LB(i)) else 0
@table(nW_LB,npr_LB(0))
def Fn_LB(i: Nat, j: Nat) -> Nat:
    return FX_LB(i,j) // 4294967296 % 4294967296
@table(nW_LB,npr_LB(0))
def Xn_LB(i: Nat, j: Nat) -> Nat:
    return FX_LB(i,j) % 4294967296
@table(nW_LB,(npr_LB(0)+1)//2)
def FP_LB(i: Nat, k: Nat) -> Nat:
    return (Fn_LB(i,2*k) if 2*k < npr_LB(rcl_LB(i)) else 0) + 4294967296 * (Fn_LB(i,2*k+1) if 2*k+1 < npr_LB(rcl_LB(i)) else 0)
@table(nW_LB,(npr_LB(0)+1)//2)
def XP_LB(i: Nat, k: Nat) -> Nat:
    return (Xn_LB(i,2*k) if 2*k < npr_LB(rcl_LB(i)) else 0) + 4294967296 * (Xn_LB(i,2*k+1) if 2*k+1 < npr_LB(rcl_LB(i)) else 0)
@table(nW_LB)
def Fs_LB(i: Nat) -> Nat:
    return sum(Fn_LB(i,k) for k in range(npr_LB(rcl_LB(i))))
@table(nW_LB)
def Xt_LB(i: Nat) -> Nat:
    return sum(Xn_LB(i,k) for k in range(npr_LB(rcl_LB(i))))
@table(nW_LB,npr_LB(0))
def Yn_LB(i: Nat, k: Nat) -> Nat:
    j = rof_LB(rcl_LB(i),rsg_LB(i)) + k
    return sum(pmu(FP_LB(i,l),XP_LB(j,l)) for l in range((npr_LB(rcl_LB(i))+1)//2)) + npr_LB(rcl_LB(i)) * oF_LB * oX_LB + oY_LB - (oX_LB * Fs_LB(i) + oF_LB * Xt_LB(j)) if k < npr_LB(rcl_LB(i)) else 0
@table(nW_LB,(npr_LB(0)+1)//2)
def YH_LB(i: Nat, k: Nat) -> Nat:
    return (Yn_LB(i,2*k) // 16777216 if 2*k < npr_LB(rcl_LB(i)) else 0) + 4294967296 * (Yn_LB(i,2*k+1) // 16777216 if 2*k+1 < npr_LB(rcl_LB(i)) else 0)
@table(nW_LB,(npr_LB(0)+1)//2)
def YL_LB(i: Nat, k: Nat) -> Nat:
    return (Yn_LB(i,2*k) % 16777216 if 2*k < npr_LB(rcl_LB(i)) else 0) + 4294967296 * (Yn_LB(i,2*k+1) % 16777216 if 2*k+1 < npr_LB(rcl_LB(i)) else 0)
@table(nW_LB)
def Ys_LB(i: Nat) -> Nat:
    return sum(Yn_LB(i,k) for k in range(npr_LB(rcl_LB(i))))
def Mt_LB(c: Nat, i: Nat, j: Nat) -> Real:
    return real(sum(pmu(FP_LB(i,k),YH_LB(j,k)) for k in range((npr_LB(c)+1)//2))) * 16777216 + real(sum(pmu(FP_LB(i,k),YL_LB(j,k)) for k in range((npr_LB(c)+1)//2))) + real(npr_LB(c)) * oF_LB * oY_LB - (real(oY_LB) * Fs_LB(i) + real(oF_LB) * Ys_LB(j))
assert all(pA_LB(c,P) < nO_LB() and pB_LB(c,P) < nO_LB() and xo(ocl_LB(pA_LB(c,P)),ocl_LB(pB_LB(c,P))) == c for c in range(4) for P in range(npr_LB(c)))
assert all(sum((pw_LB(c,P) if pA_LB(c,P) == p and pB_LB(c,P) == q else 0) + (pw_LB(c,P) if pB_LB(c,P) == p and pA_LB(c,P) == q else 0) for c in range(4) for P in range(npr_LB(c))) == 2 for p in range(nO_LB()) for q in range(nO_LB()))
assert all(rcl_LB(rof_LB(c,s)+i) == c and rsg_LB(rof_LB(c,s)+i) == s and all(0 < Yn_LB(rof_LB(c,s)+i,k) and Yn_LB(rof_LB(c,s)+i,k) // 16777216 < 4294967296 and Xn_LB(rof_LB(c,s)+i,k) == Xn_LB(rof_LB(c,s)+k,i) for k in range(npr_LB(c))) for c in range(4) for s in range(2) for i in range(npr_LB(c)))
assert all(psd(npr_LB(c), lambda i,j: (real(Fn_LB(rof_LB(c,s)+i,j)) - oF_LB) * iF_LB() - Fb_LB(c,s,i,j) - (0.000001 if i == j else 0)) for c in range(4) for s in range(2))
assert all(psd(npr_LB(c), lambda i,j: (real(Xn_LB(rof_LB(c,s)+i,j)) - oX_LB) * iX_LB() - Xb_LB(c,s,i,j)) for c in range(4) for s in range(2))
assert all(psd(npr_LB(c), lambda i,j: (real(Fn_LB(rof_LB(c,s)+i,j)) - oF_LB) * iF_LB() - (2 * (Mt_LB(c,rof_LB(c,s)+i,rof_LB(c,s)+j) * (iF_LB() * iF_LB() * iX_LB())) if j < i else Mt_LB(c,rof_LB(c,s)+i,rof_LB(c,s)+j) * (iF_LB() * iF_LB() * iX_LB()) if j == i else 0)) for c in range(4) for s in range(2))


def nJ_LB() -> Nat: ...
def kkd_LB(i0: Nat) -> Real: ...
def kwd_LB(i0: Nat) -> Real: ...
def kvd_LB(i0: Nat, i1: Nat) -> Real: ...
def kq_LB(i0: Nat, i1: Nat, i2: Nat) -> Real: ...
def epd_LB(i0: Nat) -> Real: ...
def shf_LB(i0: Nat) -> Real: ...
def ccn_LB() -> Real: ...
def HH_LB(i0: Nat, i1: Nat) -> Real: ...
def nu_LB(i0: Nat) -> Real: ...
def mu_LB() -> Real: ...
def nM_LB() -> Nat: ...
def gm_LB(i0: Nat) -> Real: ...
def kkk_LB(j: Nat) -> Real:
    return posi(kkd_LB(j))
def kw_LB(j: Nat) -> Real:
    return posi(kwd_LB(j))
def kv_LB(j: Nat, s: Nat) -> Real:
    return posi(kvd_LB(j,s))
@table(nJ_LB())
def Kc_LB(j: Nat) -> Real:
    return -(kkk_LB(j) * (1 / sqrt(kw_LB(j) + kw_LB(j)) ** 3))
def Pn_LB(c: Nat, r: Real, R: Real, k: Nat) -> Real:
    return qm_below_poles(posi(epd_LB(c)),-Zn_LB(c),6,r,R,k) + sum(qm_below_gaussian(kkk_LB(j) * kq_LB(j,c,s) * (1 / sqrt(kw_LB(j) + kv_LB(j,s)) ** 3),1 / (kw_LB(j) + kv_LB(j,s)),6,r,R,k) for j in range(nJ_LB()) for s in range(3)) + sum(gb(-(kap_LB() * qs_LB(c,s)),av_LB(s),6,r,R,k) for s in range(nS_LB()))
def Pf_LB(r: Real, R: Real, k: Nat) -> Real:
    return sum(gb(fc_LB(s),fb_LB(s),2,r,R,k) for s in range(nG_LB()))
def Pk_LB(r: Real, R: Real, k: Nat) -> Real:
    return qm_below_poles(0,1,2,r,R,k) + sum(qm_below_gaussian(Kc_LB(j),1 / (kw_LB(j) + kw_LB(j)),2,r,R,k) for j in range(nJ_LB()))
@table(nM_LB()+1)
def mg_LB(i: Nat) -> Real:
    return 0 if i == nM_LB() or i == 0 else gm_LB(i // 64) + (gm_LB(i // 64 + 1) - gm_LB(i // 64)) * (i % 64) / 64
@table(nM_LB())
def flo_LB(i: Nat) -> Real:
    return Pf_LB(mg_LB(i),mg_LB(i+1),0) + sum(min(real(0),Pf_LB(mg_LB(i),mg_LB(i+1),k+1)) for k in range(2))
assert 0 < nM_LB() and mg_LB(0) <= 0 and mg_LB(nM_LB()-1+1) <= mg_LB(nM_LB()-1) and all(0 <= mg_LB(i) and 0 < flo_LB(i) and 1 <= flo_LB(i) * (Pk_LB(mg_LB(i),mg_LB(i+1),0) + sum(min(real(0),Pk_LB(mg_LB(i),mg_LB(i+1),k+1)) for k in range(2)) + ccn_LB()) for i in range(nM_LB()))
assert all(shf_LB(c) <= Pn_LB(c,msh(i),msh(i+1),0) + sum(min(real(0),Pn_LB(c,msh(i),msh(i+1),k+1)) for k in range(6)) for c in range(3) for i in range(9400))
assert 0 <= kap_LB() and 0 <= mu_LB() and kap_LB() + 8 * sum(posi(epd_LB(c)) for c in range(3)) <= 1
assert psd(nO_LB(), lambda p,q: dlt(p,q) - sum(OC_LB(p,i) * sum(OC_LB(q,j) * Sp_LB(opr_LB(p,i),opr_LB(q,j)) for j in range(ol_LB(q))) for i in range(ol_LB(p))))
assert psd(nO_LB(), lambda p,q: Ym_LB(p,q)) and psd(nO_LB(), lambda p,q: HH_LB(p,q))
assert psd(nO_LB(), lambda p,q: kap_LB() * hP_LB(p,q) + HH_LB(p,q) + mu_LB() * dlt(p,q) - 13 * Ym_LB(p,q) - sum(gaG_LB(p,r,q,r) - nu_LB(r) * (gaG_LB(p,q,r,r) + gaG_LB(r,r,p,q)) + 3 * gtG_LB(p,r,q,r) - 2 * (gqG_LB(p,r,q,r) + gqG_LB(r,p,r,q)) + gqG_LB(p,r,r,q) + gqG_LB(r,p,q,r) for r in range(nO_LB())))
Con_LB = sum(kkk_LB(j) * (7 * cgn(kw_LB(j) + kw_LB(j),0) + sum(kq_LB(j,c,s) * cgn(kv_LB(j,s) + kv_LB(j,t),abs(Rn_LB(c) - Rn_LB(d))) * kq_LB(j,d,t) for c in range(3) for s in range(3) for d in range(3) for t in range(3)) / 2) for j in range(nJ_LB()))
Bnd_LB = show(En_LB - Con_LB - 91 * ccn_LB() + 14 * sum(shf_LB(c) for c in range(3)) - 14 * kap_LB() * dl_LB() - (14 * mu_LB() + 2 * sum(HH_LB(p,p) for p in range(nO_LB())) + sum(nu_LB(p) * nu_LB(q) * gaG_LB(p,p,q,q) + 4 * gqG_LB(p,q,p,q) - 2 * gqG_LB(p,q,q,p) for p in range(nO_LB()) for q in range(nO_LB()))))


assert -1.108167 <= Bnd_LA - Bnd_UB
assert Bnd_UA - Bnd_LB <= 1.1104893
```

The certificate's arrays, by value or by size: xm_LA = 28; xBf_LA: 406; xBg_LA: 406; xBi_LA: 28 × 28; xEo_LA: 406; xEs_LA: 406; xEe_LA: 406; xEw_LA: 2782; xEz_LA = 89024; xn_LA = 137; xad_LA: 137; xc_LA: 137; xk_LA: 137; xAf_LA: 9453; xAg_LA: 9453; xAi_LA: 137 × 137; ssf_LA: 325; ssg_LA: 325; ssi_LA: 25 × 25; xMo_LA: 9453; xMs_LA: 9453; xMe_LA: 9453; xMw_LA: 103983; xMz_LA = 3327456; zm_LA = 64; zBf_LA: 2080; zBg_LA: 2080; zBi_LA: 64 × 64; zEo_LA: 2080; zEs_LA: 2080; zEe_LA: 2080; zEw_LA: 68640; zEz_LA = 2196480; zn_LA = 199; zad_LA: 199; zc_LA: 199; zk_LA: 199; zAf_LA: 19900; zAg_LA: 19900; zAi_LA: 199 × 199; zMo_LA: 19900; zMs_LA: 19900; zMe_LA: 19900; zMw_LA: 218900; zMz_LA = 7004800; nS_LA = 25; nG_LA = 16; av_LA: 25; qs_LA: 3 × 25; fb_LA: 16; fc_LA: 16; kap_LA = 0.9999482509609661; nP_LA = 176; tn_LA: 45; tc_LA: 45 × 2; pt_LA: 176; pz_LA: 176; ti_LA: 45 × 2; tj_LA: 45 × 2; nO_LA = 110; ocl_LA: 110; tBf_LA: 1035; tBg_LA: 1035; tBi_LA: 45 × 45; TTo_LA: 1035; TTs_LA: 1035; TTe_LA: 1035; TTw_LA: 4765; TTz_LA = 152480; ppf_LA: 15576; ppg_LA: 15576; ppi_LA: 176 × 176; pof_LA: 11644; pog_LA: 11644; poi_LA: 176 × 110; oof_LA: 6105; oog_LA: 6105; ooi_LA: 110 × 110; AOo_LA: 15576; AOs_LA: 15576; ….

The calls to `show` printed:

```text
[-93.26645574262279605927475 +/- 2.21e-24]
[-93.28815426047124250006849 +/- 2.88e-24]
[-94.39632089497243159938197 +/- 2.96e-24]
[-94.37694499301326180000168 +/- 4.72e-24]
```

## Proof

Comments that start with `-->` or `/->` are Lean's own output: what is new in the first goal and its hypotheses before the next tactic, apart from very long entries. In them, … is a subterm that hasn't changed since that goal or hypothesis was last shown.

```lean
-- Left out here: 1310 repetitive declarations (Config, unit, unitOf, …, exists_spinOrbitals).
section
open QM Numerics Finset Real QM.Gaussian QM.HermiteGaussian
noncomputable section
lemma posi_pos (x) : 0 < posi x := by unfold posi; split_ifs <;> simp [*]
@[fun_prop] lemma trial_line {a : ℝ} (ha : 0 < a) (A i) : Trial (fun x => line a A i x) := by
  have := (Trial.gaussian (Proper.id.sub_const A) ha).tempered_mul (g := fun x : ℝ => (x-A)^i) (by fun_prop)
  --> this : Trial fun x => (x - A) ^ i * rexp (-a * ‖x - A‖ ^ 2)
  simpa [line] using this
@[fun_prop] lemma trial_linep (a A i) : Trial (fun x => line (posi a) A i x) := trial_line (posi_pos _) _ _
lemma gmom_int {p : ℝ} (hp : 0 < p) (A P : ℝ) (n : ℕ) : Integrable fun x : ℝ => (x-A)^n * exp (-p*(x-P)^2) := by
  simpa [line] using ((trial_line hp P 0).tempered_mul (g := fun x : ℝ => (x-A)^n) (by fun_prop)).integrable
lemma gmom {p : ℝ} (hp : 0 < p) (A u : ℝ) (n : ℕ) : ∫ x : ℝ, (x-A)^n * exp (-p*(x-(A+u))^2) = √(π/p) * mom n u (1/(2*p)) := by
  set M := fun n : ℕ => ∫ x : ℝ, (x-A)^n * exp (-p*(x-(A+u))^2)
  have I := gmom_int hp A (A+u)
  --> I : ∀ (n : ℕ), Integrable (fun x => (x - A) ^ n * rexp (-p * (x - (A + u)) ^ 2)) volume
  have h0 : M 0 = √(π/p) := by
    simp only [M, pow_zero, one_mul]; /-> ⊢ ∫ (x : ℝ), rexp (-p * (x - (A + u)) ^ 2) = √(π / p) -/ rw [integral_sub_right_eq_self (fun x : ℝ => exp (-p*x^2)), integral_gaussian]
  have hs (n : ℕ) : M (n+1) = u * M n + n * (1/(2*p)) * M (n-1) := by
    have := integral_eq_zero_of_hasDerivAt_of_integrable (f := fun x : ℝ => (x-A)^n * exp (-p*(x-(A+u))^2))
      (f' := fun x => n*((x-A)^(n-1) * exp (-p*(x-(A+u))^2)) + 2*p*u*((x-A)^n * exp (-p*(x-(A+u))^2)) - 2*p*((x-A)^(n+1) * exp (-p*(x-(A+u))^2)))
      (fun x => ((((hasDerivAt_id' x).sub_const A).fun_pow n).mul ((((hasDerivAt_id' x).sub_const (A+u)).fun_pow 2).const_mul (-p)).exp).congr_deriv (by simp; /-> x : ℝ  ⊢ ↑n * (x - A) ^ (n - 1) * rexp (-(p * (x - (A + u)) ^ 2)) + -((x - A) ^ n * (rexp (-(p * (x - (A + u)) ^ 2)) * (p * (2 * (x - (A + u)))))) = ↑n * ((x - A) ^ (n - 1) * rexp (-(p * (x - (A + u)) ^ 2))) + 2 * p * u * ((x - A) ^ n * rexp (-(p * (x - (A + u)) ^ 2))) - 2 * p * ((x - A) ^ (n + 1) * rexp (-(p * (x - (A + u)) ^ 2))) -/ ring))
      ((((I _).const_mul _).add ((I _).const_mul _)).sub ((I _).const_mul _)) (I _)
    --> this : ∫ (x : ℝ), ↑n * ((x - A) ^ (n - 1) * rexp (-p * (x - (A + u)) ^ 2)) + 2 * p * u * ((x - A) ^ n * rexp (-p * (x - (A + u)) ^ 2)) - 2 * p * ((x - A) ^ (n + 1) * rexp (-p * (x - (A + u)) ^ 2)) = 0
    rw [integral_sub (by exact ((I _).const_mul _).add ((I _).const_mul _)) ((I _).const_mul _), integral_add ((I _).const_mul _) ((I _).const_mul _)] at this
    --> this : ((∫ (a : ℝ), ↑n * ((a - A) ^ (n - 1) * rexp (-p * (a - (A + u)) ^ 2))) + ∫ (a : ℝ), 2 * p * u * ((a - A) ^ n * rexp (-p * (a - (A + u)) ^ 2))) - ∫ (a : ℝ), 2 * p * ((a - A) ^ (n + 1) * rexp (-p * (a - (A + u)) ^ 2)) = 0
    simp only [integral_const_mul] at this
    --> this : ((↑n * ∫ (a : ℝ), (a - A) ^ (n - 1) * rexp (-p * (a - (A + u)) ^ 2)) + 2 * p * u * ∫ (a : ℝ), (a - A) ^ n * rexp (-p * (a - (A + u)) ^ 2)) - 2 * p * ∫ (a : ℝ), (a - A) ^ (n + 1) * rexp (-p * (a - (A + u)) ^ 2) = 0
    change n * M (n-1) + 2*p*u*M n - 2*p*M (n+1) = 0 at this
    field_simp; /-> ⊢ M (n + 1) * 2 * p = u * M n * 2 * p + ↑n * M (n - 1) -/ linarith
  have key (n : ℕ) : ∀ m x y, M m = √(π/p)*x → M (m-1) = √(π/p)*y → M (m+n) = √(π/p) * mgo n m u (1/(2*p)) x y := by
    induction n with
    --> ⊢ ∀ (m : ℕ) (x y : ℝ), M m = √(π / p) * x → M (m - 1) = √(π / p) * y → M (m + 0) = √(π / p) * mgo 0 m u (1 / (2 * p)) x y
    | zero => intro m x y h _; rw [mgo]; /-> m : ℕ;  x y : ℝ;  h : M m = √(π / p) * x;  a✝ : M (m - 1) = √(π / p) * y  ⊢ M (m + 0) = √(π / p) * if 0 = 0 then x else mgo (0 - 1) (m + 1) u (1 / (2 * p)) (u * x + ↑m * (1 / (2 * p)) * y) x -/ simpa using h
    --> ih : ∀ (m : ℕ) (x y : ℝ), M m = √(π / p) * x → M (m - 1) = √(π / p) * y → M (m + n) = √(π / p) * mgo n m u (1 / (2 * p)) x y
    --> ⊢ ∀ (m : ℕ) (x y : ℝ), M m = √(π / p) * x → M (m - 1) = √(π / p) * y → M (m + (n + 1)) = √(π / p) * mgo (n + 1) m u (1 / (2 * p)) x y
    | succ n ih => intro m x y h g; rw [mgo, if_neg (by simp), show m+(n+1) = m+1+n by ring]; /-> m : ℕ;  x y : ℝ;  h : M m = √(π / p) * x;  g : M (m - 1) = √(π / p) * y  ⊢ M (m + 1 + n) = √(π / p) * mgo (n + 1 - 1) (m + 1) u (1 / (2 * p)) (u * x + ↑m * (1 / (2 * p)) * y) x -/ exact ih _ _ _ (by rw [hs,h,g]; ring) h
  change M n = _
  --> ⊢ M n = √(π / p) * mom n u (1 / (2 * p))
  rcases n with _|n
  --> ⊢ M 0 = √(π / p) * mom 0 u (1 / (2 * p))
  · simp [mom,h0]
  --> ⊢ M (n + 1) = √(π / p) * mom (n + 1) u (1 / (2 * p))
  · rw [mom, if_neg (by simp), add_comm n, Nat.add_sub_cancel_left]; /-> ⊢ M (1 + n) = √(π / p) * mgo n 1 u (1 / (2 * p)) u 1 -/ exact key _ _ _ _ (by rw [hs,h0]; simp [mul_comm]) (by simp [h0])
lemma gfour_eq {a b c d : ℝ} (hp : 0 < a+b+c+d) (A B C D i j) :
    ∫ x, (line a A i x * exp (-c*(x-C)^2)) * (line b B j x * exp (-d*(x-D)^2)) = gfour a A i b B j c C d D := by
  unfold gfour; extract_lets p e f g be cf dg m u h
  --> p e f g be cf dg m u h : ℝ
  --> ⊢ … = rexp (m * u - (be * e + cf * f + dg * g)) * √(π / p) * if j = 0 then mom i u h else ∑ n ∈ range (j + 1), (-e) ^ (j - n) * ↑(j.choose n) * mom (i + n) u h
  have h1 : (if j = 0 then mom i u h else ∑ n ∈ range (j+1), (-e)^(j-n) * (j.choose n : ℝ) * mom (i+n) u h) = ∑ n ∈ range (j+1), (-e)^(j-n) * (j.choose n : ℝ) * mom (i+n) u h := by
    split_ifs with h <;> simp [h]
  have h2 (x : ℝ) : (line a A i x * exp (-c*(x-C)^2)) * (line b B j x * exp (-d*(x-D)^2)) = ∑ n ∈ range (j+1), (exp (m*u-(be*e+cf*f+dg*g)) * (-e)^(j-n) * (j.choose n : ℝ)) * ((x-A)^(i+n) * exp (-p*(x-(A+u))^2)) := by
    have : exp (-a*(x-A)^2) * exp (-c*(x-C)^2) * exp (-b*(x-B)^2) * exp (-d*(x-D)^2) = exp (m*u-(be*e+cf*f+dg*g)) * exp (-p*(x-(A+u))^2) := by
      simp only [← exp_add]; congr 1
      --> ⊢ -a * (x - A) ^ 2 + -c * (x - C) ^ 2 + -b * (x - B) ^ 2 + -d * (x - D) ^ 2 = m * u - (be * e + cf * f + dg * g) + -p * (x - (A + u)) ^ 2
      have : p*u = m := mul_div_cancel₀ _ hp.ne'
      clear_value u; simp only [p,m,be,cf,dg,e,f,g] at this ⊢; /-> this : (a + b + c + d) * u = b * (B - A) + c * (C - A) + d * (D - A)  ⊢ … = (b * (B - A) + c * (C - A) + d * (D - A)) * u - (b * (B - A) * (B - A) + c * (C - A) * (C - A) + d * (D - A) * (D - A)) + -(a + b + c + d) * (x - (A + u)) ^ 2 -/ linear_combination (u-2*(x-A))*this
    trans ((x-A) + -e)^j * ((x-A)^i * (exp (m*u-(be*e+cf*f+dg*g)) * exp (-p*(x-(A+u))^2)))
    --> ⊢ … = (x - A + -e) ^ j * ((x - A) ^ i * (… * rexp (-p * (x - (A + u)) ^ 2)))
    · rw [← this, show x-A + -e = x-B by simp [e]]; simp only [line]; /-> ⊢ (x - A) ^ i * rexp (-a * (x - A) ^ 2) * rexp (-c * (x - C) ^ 2) * ((x - B) ^ j * rexp (-b * (x - B) ^ 2) * rexp (-d * (x - D) ^ 2)) = (x - B) ^ j * ((x - A) ^ i * (rexp (-a * (x - A) ^ 2) * rexp (-c * (x - C) ^ 2) * rexp (-b * (x - B) ^ 2) * rexp (-d * (x - D) ^ 2))) -/ ring
    --> ⊢ (x - A + -e) ^ j * ((x - A) ^ i * (… * rexp (-p * (x - (A + u)) ^ 2))) = ∑ n ∈ range (j + 1), rexp (m * u - (be * e + cf * f + dg * g)) * (-e) ^ (j - n) * ↑(j.choose n) * …
    · rw [add_pow, sum_mul]; /-> ⊢ ∑ i_1 ∈ range (j + 1), (x - A) ^ i_1 * (-e) ^ (j - i_1) * ↑(j.choose i_1) * … = … -/ refine sum_congr rfl fun n _ => by ring
  rw [h1]; simp only [h2]
  --> ⊢ ∫ (x : ℝ), ∑ n ∈ range (j + 1), … * (-e) ^ (j - n) * ↑(j.choose n) * ((x - A) ^ (i + n) * rexp (-p * (x - (A + u)) ^ 2)) = rexp (m * u - (be * e + cf * f + dg * g)) * √(π / p) * …
  rw [integral_finsetSum _ fun n _ => (gmom_int (p := p) hp _ _ _).const_mul _, mul_sum]
  --> ⊢ ∑ i_1 ∈ range (j + 1), ∫ (a : ℝ), … * (-e) ^ (j - i_1) * ↑(j.choose i_1) * ((a - A) ^ (i + i_1) * rexp (-p * (a - (A + u)) ^ 2)) = ∑ i_1 ∈ range (j + 1), … * ((-e) ^ (j - i_1) * ↑(j.choose i_1) * mom (i + i_1) u h)
  refine sum_congr rfl fun n _ => ?_
  --> n : ℕ;  x✝ : n ∈ range (j + 1)
  --> ⊢ ∫ (a : ℝ), … * (-e) ^ (j - n) * ↑(j.choose n) * ((a - A) ^ (i + n) * rexp (-p * (a - (A + u)) ^ 2)) = … * ((-e) ^ (j - n) * ↑(j.choose n) * mom (i + n) u h)
  rw [integral_const_mul, gmom (p := p) hp]; simp only [h]; /-> ⊢ … * (√(π / p) * mom (i + n) u (1 / (2 * p))) = … * ((-e) ^ (j - n) * ↑(j.choose n) * mom (i + n) u (1 / (2 * p))) -/ ring

def L4 (b : ℝ) (f g h k : ℝ → ℝ) := ∫ x, ∫ y, f x * g x * (h y * k y) * exp (-b*(x-y)^2)
@[fun_prop] lemma temp_g {b : ℝ} (hb : 0 ≤ b) (C : ℝ) : Tempered fun x : ℝ => exp (-b*(x-C)^2) :=
  Tempered.exp (by fun_prop) 0 fun x => by nlinarith [sq_nonneg (x-C)]
lemma L4_eq {f g h k : ℝ → ℝ} {b p q P Q : ℝ} {n m : ℕ} {E F : ℕ → ℝ} (hb : 0 ≤ b) (hp : 0 < p) (hq : 0 < q)
    (h1 : ∀ x, f x * g x = ∑ t ∈ range n, E t * D t p (P-x)) (h2 : ∀ x, h x * k x = ∑ t ∈ range m, F t * D t q (Q-x)) :
    L4 b f g h k = ∑ u ∈ range n, E u * ∑ v ∈ range m, (-1)^v * F v * (π / √(p*q+b*(p+q)) * D (u+v) (p*q*b/(p*q+b*(p+q))) (P-Q)) := by
  have I {p b : ℝ} (hp : 0 < p) (hb : 0 ≤ b) (t s P C) : Integrable fun x => D t p (P-x) * D s b (x-C) :=
    (((trial_D hp t).comp (Proper.id.const_sub P)).mul_tempered ((tempered_D hb s).comp (by fun_prop : Tempered fun x : ℝ => x-C))).integrable
  have hr : 0 ≤ q*b/(q+b) := by positivity
  have e1 (x : ℝ) : ∫ y, h y * k y * exp (-b*(x-y)^2) = ∑ v ∈ range m, ((-1)^v * F v * √(π/(q+b))) * D v (q*b/(q+b)) (x-Q) := by
    have (y : ℝ) : exp (-b*(x-y)^2) = D 0 b (y-x) := by rw [D_zero]; congr 1; /-> ⊢ -b * (x - y) ^ 2 = -b * (y - x) ^ 2 -/ ring
    simp only [h2, this, sum_mul, mul_assoc]
    --> ⊢ ∫ (y : ℝ), ∑ x_1 ∈ range m, F x_1 * (D x_1 q (Q - y) * D 0 b (y - x)) = ∑ x_1 ∈ range m, (-1) ^ x_1 * (F x_1 * (√(π / (q + b)) * D x_1 (q * b / (q + b)) (x - Q)))
    rw [integral_finsetSum _ fun _ _ => (I hq hb _ _ _ _).const_mul _]
    --> ⊢ ∑ i ∈ range m, ∫ (a : ℝ), F i * (D i q (Q - a) * D 0 b (a - x)) = …
    refine sum_congr rfl fun v _ => ?_
    --> v : ℕ;  x✝ : v ∈ range m
    --> ⊢ ∫ (a : ℝ), F v * (D v q (Q - a) * D 0 b (a - x)) = (-1) ^ v * (F v * (√(π / (q + b)) * D v (q * b / (q + b)) (x - Q)))
    rw [integral_const_mul, integral_D_mul_D hq hb, ← neg_sub x Q, D_neg, add_zero]; /-> ⊢ F v * (√(π / (q + b)) * ((-1) ^ v * D v (q * b / (q + b)) (x - Q))) = … -/ ring
  unfold L4; simp only [mul_assoc (f _ * g _), integral_const_mul, e1]; simp only [h1]
  --> ⊢ ∫ (x : ℝ), (∑ t ∈ range n, E t * D t p (P - x)) * ∑ v ∈ range m, (-1) ^ v * F v * √(π / (q + b)) * D v (q * b / (q + b)) (x - Q) = …
  rw [integral_sum_mul_sum _ _ _ _ fun _ _ _ _ => I hp hr _ _ _ _]
  --> ⊢ ∑ i ∈ range n, ∑ j ∈ range m, (E i * ∫ (x : ℝ), D i p (P - x) * D j (q * b / (q + b)) (x - Q)) * ((-1) ^ j * F j * √(π / (q + b))) = …
  simp only [mul_sum, integral_D_mul_D hp hr]; refine sum_congr rfl fun u _ => sum_congr rfl fun v _ => ?_
  --> u : ℕ;  x✝¹ : u ∈ range n;  v : ℕ;  x✝ : v ∈ range m
  --> ⊢ E u * (√(π / (p + q * b / (q + b))) * D (u + v) (p * (q * b / (q + b)) / (p + q * b / (q + b))) (P - Q)) * ((-1) ^ v * F v * √(π / (q + b))) = E u * ((-1) ^ v * F v * …)
  have a1 : p*(q*b/(q+b))/(p+q*b/(q+b)) = p*q*b/(p*q+b*(p+q)) := by field_simp; /-> ⊢ b * (p * q + b * (p + q)) = b * (p * (q + b) + q * b) -/ ring
  have a2 : π / √(p*q+b*(p+q)) = √(π/(p+q*b/(q+b))) * √(π/(q+b)) := by
    rw [← sqrt_mul (by positivity), show π/(p+q*b/(q+b)) * (π/(q+b)) = π^2/(p*q+b*(p+q)) by field_simp; ring, sqrt_div (by positivity), sqrt_sq pi_pos.le]
  rw [a1,a2]; /-> ⊢ E u * (√(π / (p + q * b / (q + b))) * …) * ((-1) ^ v * F v * √(π / (q + b))) = E u * ((-1) ^ v * F v * (√(π / (p + q * b / (q + b))) * √(π / (q + b)) * D (u + v) (p * q * b / (p * q + b * (p + q))) (P - Q))) -/ ring
lemma L4_l (b f g h k) : L4 b f g h k = L4 b g f h k := by simp only [L4, mul_comm (f _)]
lemma L4_r (b f g h k) : L4 b f g h k = L4 b f g k h := by simp only [L4, mul_comm (h _)]
lemma L4_s {b f g h k} (hb : 0 ≤ b) (hf : Trial f) (hg : Trial g) (hh : Trial h) (hk : Trial k) : L4 b f g h k = L4 b h k f g := by
  unfold L4; rw [integral_integral_swap]
  --> ⊢ ∫ (y : ℝ) (x : ℝ), f x * g x * (h y * k y) * rexp (-b * (x - y) ^ 2) = ∫ (x : ℝ) (y : ℝ), h x * k x * (f y * g y) * rexp (-b * (x - y) ^ 2)
  · congr! 4; /-> ⊢ f x✝ * g x✝ * (h x✝¹ * k x✝¹) * rexp (-b * (x✝ - x✝¹) ^ 2) = h x✝¹ * k x✝¹ * (f x✝ * g x✝) * rexp (-b * (x✝¹ - x✝) ^ 2) -/ ring_nf
  --> ⊢ Integrable (Function.uncurry fun x y => f x * g x * (h y * k y) * rexp (-b * (x - y) ^ 2)) (volume.prod volume)
  · refine ((hf.mul_tempered hg.tempered).integrable.mul_prod (hh.mul_tempered hk.tempered).integrable).mul_bdd (c := 1) (Continuous.aestronglyMeasurable (by fun_prop)) (.of_forall fun z => ?_)
    --> z : ℝ × ℝ  ⊢ ‖rexp (-b * (z.1 - z.2) ^ 2)‖ ≤ 1
    simp; /-> ⊢ 0 ≤ b * (z.1 - z.2) ^ 2 -/ positivity

def sp3 (f g h : ℝ → ℝ) (x : Space) : ℝ := f (x 0) * g (x 1) * h (x 2)
lemma trial_sp3 {f g h} (hf : Trial f) (hg : Trial g) (hh : Trial h) : Trial (sp3 f g h) := by
  have := (Trial.prod (u := ![f,g,h]) (fun i => by fin_cases i <;> simpa)).comp (Proper.equiv (EuclideanSpace.equiv (Fin 3) ℝ))
  --> this : Trial fun x => ∏ i, ![f, g, h] i ((EuclideanSpace.equiv (Fin 3) ℝ) x i)
  unfold sp3; /-> ⊢ Trial fun x => f (x.ofLp 0) * g (x.ofLp 1) * h (x.ofLp 2) -/ simpa [Fin.prod_univ_three] using this
lemma int_sp3 (f g h) : ∫ x, sp3 f g h x = (∫ x, f x) * (∫ x, g x) * ∫ x, h x := by
  simpa [Fin.prod_univ_three, sp3] using integral_prod_coord ![f,g,h]
def ip (f g : Space → ℝ) : ℝ := ∫ x, f x * g x
lemma ip_comm (f g) : ip f g = ip g f := by simp [ip, mul_comm]
lemma ip_sp3 (f g h f' g' h') : ip (sp3 f g h) (sp3 f' g' h') = (∫ x, f x * f' x) * (∫ x, g x * g' x) * ∫ x, h x * h' x := by
  rw [← int_sp3, ip]; congr! 2; simp only [sp3]; /-> x✝ : Space  ⊢ f (x✝.ofLp 0) * g (x✝.ofLp 1) * h (x✝.ofLp 2) * (f' (x✝.ofLp 0) * g' (x✝.ofLp 1) * h' (x✝.ofLp 2)) = f (x✝.ofLp 0) * f' (x✝.ofLp 0) * (g (x✝.ofLp 1) * g' (x✝.ofLp 1)) * (h (x✝.ofLp 2) * h' (x✝.ofLp 2)) -/ ring
def cmb (n : ℕ) (c : ℕ → ℝ) (f : ℕ → Space → ℝ) (x : Space) : ℝ := ∑ i ∈ range n, c i * f i x
lemma trial_cmb {n c f} (h : ∀ i, Trial (f i)) : Trial (cmb n c f) := Trial.sum _ fun i _ => (h i).const_mul _
lemma ip_l {n c f g} (h : ∀ i, Trial (f i)) (hg : Trial g) : ip (cmb n c f) g = ∑ i ∈ range n, c i * ip (f i) g := by
  simp only [ip, cmb, sum_mul, mul_assoc]
  rw [integral_finsetSum _ fun i _ => ((h i).mul_tempered hg.tempered).integrable.const_mul _]; simp only [integral_const_mul]
lemma ip_r {n c f g} (h : ∀ i, Trial (f i)) (hg : Trial g) : ip g (cmb n c f) = ∑ i ∈ range n, c i * ip g (f i) := by
  simp only [ip_comm g, ip_l h hg]
def I4 (K : Space → ℝ) (f g h k : Space → ℝ) := ∫ x, ∫ y, f x * g x * (h y * k y) * K (x-y)
def gk (n : ℕ) (c b : ℕ → ℝ) (z : Space) : ℝ := ∑ g ∈ range n, c g * exp (-|b g| * ‖z‖^2)
@[fun_prop] lemma temp_gk (n c b) : Tempered fun z => gk n c b z := by unfold gk; /-> ⊢ Tempered fun z => ∑ g ∈ range n, c g * rexp (-|b g| * ‖z‖ ^ 2) -/ fun_prop (disch := positivity)
lemma I4_l (b f g h k) : I4 b f g h k = I4 b g f h k := by simp only [I4, mul_comm (f _)]
lemma I4_r (b f g h k) : I4 b f g h k = I4 b f g k h := by simp only [I4, mul_comm (h _)]
lemma I4_int {K f g h k : Space → ℝ} (hK : Weight K) (hf : Trial f) (hg : Trial g) (hh : Trial h) (hk : Trial k) :
    Integrable (fun z : Space × Space => f z.1 * g z.1 * (h z.2 * k z.2) * K (z.1-z.2)) (volume.prod volume) := by
  simpa only [mul_comm (K _)] using integrable_pair hK (hf.mul_tempered hg.tempered).rapid (hh.mul_tempered hk.tempered).rapid
lemma I4_prod {K f g h k : Space → ℝ} (hK : Weight K) (hf : Trial f) (hg : Trial g) (hh : Trial h) (hk : Trial k) :
    I4 K f g h k = ∫ z : Space × Space, f z.1 * g z.1 * (h z.2 * k z.2) * K (z.1-z.2) ∂(volume.prod volume) :=
  (integral_prod _ (I4_int hK hf hg hh hk)).symm
lemma w_gk {n c b} : Weight (gk n c b) := by have : Tempered (gk n c b) := temp_gk n c b; fun_prop
lemma I4_s {n c b f g h k} (hf : Trial f) (hg : Trial g) (hh : Trial h) (hk : Trial k) : I4 (gk n c b) f g h k = I4 (gk n c b) h k f g := by
  unfold I4; rw [integral_integral_swap (I4_int w_gk hf hg hh hk)]
  --> ⊢ ∫ (y : Space) (x : Space), f x * g x * (h y * k y) * gk n c b (x - y) = ∫ (x : Space) (y : Space), h x * k x * (f y * g y) * gk n c b (x - y)
  congr! 4; unfold gk; rw [norm_sub_rev]; /-> x✝¹ x✝ : Space  ⊢ f x✝ * g x✝ * (h x✝¹ * k x✝¹) * ∑ g ∈ range n, c g * rexp (-|b g| * ‖x✝¹ - x✝‖ ^ 2) = h x✝¹ * k x✝¹ * (f x✝ * g x✝) * ∑ g ∈ range n, c g * rexp (-|b g| * ‖x✝¹ - x✝‖ ^ 2) -/ ring
lemma I4_4 {K f g h k n c} (hK : Weight K) (hf : Trial f) (hg : Trial g) (hh : Trial h) (hk : ∀ i, Trial (k i)) :
    I4 K f g h (cmb n c k) = ∑ i ∈ range n, c i * I4 K f g h (k i) := by
  simp only [I4_prod hK hf hg hh (trial_cmb hk), I4_prod hK hf hg hh (hk _), ← integral_const_mul]
  --> ⊢ ∫ (z : Space × Space), f z.1 * g z.1 * (h z.2 * cmb n c k z.2) * K (z.1 - z.2) ∂volume.prod volume = ∑ x ∈ range n, ∫ (a : Space × Space), c x * (f a.1 * g a.1 * (h a.2 * k x a.2) * K (a.1 - a.2)) ∂volume.prod volume
  rw [← integral_finsetSum _ fun i _ => (I4_int hK hf hg hh (hk i)).const_mul _]
  --> ⊢ … = ∫ (a : Space × Space), ∑ i ∈ range n, c i * (f a.1 * g a.1 * (h a.2 * k i a.2) * K (a.1 - a.2)) ∂volume.prod volume
  congr! 2; simp only [cmb, mul_sum, sum_mul]; congr! 1; /-> x✝¹ : Space × Space;  a✝ : x✝ ∈ range n  ⊢ f x✝¹.1 * g x✝¹.1 * (h x✝¹.2 * (c x✝ * k x✝ x✝¹.2)) * K (x✝¹.1 - x✝¹.2) = c x✝ * (f x✝¹.1 * g x✝¹.1 * (h x✝¹.2 * k x✝ x✝¹.2) * K (x✝¹.1 - x✝¹.2)) -/ ring
lemma I4_3 {K f g h k n c} (hK : Weight K) (hf : Trial f) (hg : Trial g) (hh : ∀ i, Trial (h i)) (hk : Trial k) :
    I4 K f g (cmb n c h) k = ∑ i ∈ range n, c i * I4 K f g (h i) k := by
  simp only [I4_r K f g _ k, I4_4 hK hf hg hk hh]
lemma I4_2 {m d b f g h k n c} (hf : Trial f) (hg : ∀ i, Trial (g i)) (hh : Trial h) (hk : Trial k) :
    I4 (gk m d b) f (cmb n c g) h k = ∑ i ∈ range n, c i * I4 (gk m d b) f (g i) h k := by
  simp only [I4_s hf (trial_cmb hg) hh hk, I4_s hf (hg _) hh hk, I4_4 w_gk hh hk hf hg]
lemma I4_1 {m d b f g h k n c} (hf : ∀ i, Trial (f i)) (hg : Trial g) (hh : Trial h) (hk : Trial k) :
    I4 (gk m d b) (cmb n c f) g h k = ∑ i ∈ range n, c i * I4 (gk m d b) (f i) g h k := by
  rw [I4_l, I4_2 hg hf hh hk]; congr! 2; /-> a✝ : x✝ ∈ range n  ⊢ I4 (gk m d b) g (f x✝) h k = I4 (gk m d b) (f x✝) g h k -/ apply I4_l
lemma I4_gk {n c b f g h k} (hf : Trial f) (hg : Trial g) (hh : Trial h) (hk : Trial k) :
    I4 (gk n c b) f g h k = ∑ i ∈ range n, c i * I4 (fun z => exp (-|b i| * ‖z‖^2)) f g h k := by
  have w (i) : Weight fun z : Space => exp (-|b i| * ‖z‖^2) := by fun_prop (disch := positivity)
  simp only [I4_prod w_gk hf hg hh hk, I4_prod (w _) hf hg hh hk, ← integral_const_mul]
  --> ⊢ ∫ (z : Space × Space), f z.1 * g z.1 * (h z.2 * k z.2) * gk n c b (z.1 - z.2) ∂volume.prod volume = ∑ x ∈ range n, ∫ (a : Space × Space), c x * (f a.1 * g a.1 * (h a.2 * k a.2) * rexp (-|b x| * ‖a.1 - a.2‖ ^ 2)) ∂volume.prod volume
  rw [← integral_finsetSum _ fun i _ => (I4_int (w i) hf hg hh hk).const_mul _]
  --> ⊢ … = ∫ (a : Space × Space), ∑ i ∈ range n, c i * (f a.1 * g a.1 * (h a.2 * k a.2) * rexp (-|b i| * ‖a.1 - a.2‖ ^ 2)) ∂volume.prod volume
  congr! 2; simp only [gk, mul_sum]; congr! 1; /-> x✝¹ : Space × Space;  a✝ : x✝ ∈ range n  ⊢ f x✝¹.1 * g x✝¹.1 * (h x✝¹.2 * k x✝¹.2) * (c x✝ * rexp (-|b x✝| * ‖x✝¹.1 - x✝¹.2‖ ^ 2)) = c x✝ * (f x✝¹.1 * g x✝¹.1 * (h x✝¹.2 * k x✝¹.2) * rexp (-|b x✝| * ‖x✝¹.1 - x✝¹.2‖ ^ 2)) -/ ring
lemma I4_sp (b f g h f1 g1 h1 f2 g2 h2 f3 g3 h3) : I4 (fun z => exp (-b * ‖z‖^2)) (sp3 f g h) (sp3 f1 g1 h1) (sp3 f2 g2 h2) (sp3 f3 g3 h3) = L4 b f f1 f2 f3 * L4 b g g1 g2 g3 * L4 b h h1 h2 h3 := by
  unfold L4 I4; rw [← int_sp3]; congr! 2 with x; conv_rhs => rw [sp3, ← int_sp3]
  --> x : Space
  --> ⊢ ∫ (y : Space), sp3 f g h x * sp3 f1 g1 h1 x * (sp3 f2 g2 h2 y * sp3 f3 g3 h3 y) * (fun z => rexp (-b * ‖z‖ ^ 2)) (x - y) = ∫ (x_1 : Space), sp3 (fun y => f (x.ofLp 0) * f1 (x.ofLp 0) * (f2 y * f3 y) * rexp (-b * (x.ofLp 0 - y) ^ 2)) (fun y => g (x.ofLp 1) * g1 (x.ofLp 1) * (g2 y * g3 y) * rexp (-b * (x.ofLp 1 - y) ^ 2)) (fun y => h (x.ofLp 2) * h1 (x.ofLp 2) * (h2 y * h3 y) * rexp (-b * (x.ofLp 2 - y) ^ 2)) x_1
  congr! 2; simp only [sp3, exp_norm_sq, Fin.prod_univ_three, PiLp.sub_apply]; ring

def rf (k : Fin 3) : Space ≃ₗᵢ[ℝ] Space := LinearIsometryEquiv.piLpCongrRight 2 fun i => if i = k then .neg ℝ else .refl ℝ ℝ
lemma rf_ap (k x i) : rf k x i = if i = k then -x i else x i := by simp [rf]; split_ifs <;> simp
lemma int_rf (k) (f : Space → ℝ) : ∫ x, f (rf k x) = ∫ x, f x := (rf k).measurePreserving.integral_comp (rf k).toHomeomorph.measurableEmbedding f
def Par (c : ℕ) (f : Space → ℝ) := (∀ x, f (rf 0 x) = (-1)^c * f x) ∧ ∀ x, f (rf 1 x) = (-1)^(c/2) * f x
lemma np_eq {a b : ℕ} (h : a%2 = b%2) : (-1:ℝ)^a = (-1)^b := by rw [neg_one_pow_eq_pow_mod_two, h, ← neg_one_pow_eq_pow_mod_two]
lemma par_sp3 {c a b i j h} (e : i%2+2*(j%2) = c) : Par c (sp3 (line a 0 i) (line b 0 j) h) := by
  constructor <;> intro x <;> simp [sp3, rf_ap, line]
  --> x : Space
  --> ⊢ (-x.ofLp 0) ^ i * rexp (-(a * x.ofLp 0 ^ 2)) * (x.ofLp 1 ^ j * rexp (-(b * x.ofLp 1 ^ 2))) * h (x.ofLp 2) = (-1) ^ c * (x.ofLp 0 ^ i * rexp (-(a * x.ofLp 0 ^ 2)) * (x.ofLp 1 ^ j * rexp (-(b * x.ofLp 1 ^ 2))) * h (x.ofLp 2))
  · rw [neg_pow, np_eq (a := c) (b := i) (by omega)]; /-> ⊢ (-1) ^ i * x.ofLp 0 ^ i * rexp (-(a * x.ofLp 0 ^ 2)) * … * h (x.ofLp 2) = (-1) ^ i * … -/ ring
  --> x : Space
  --> ⊢ x.ofLp 0 ^ i * rexp (-(a * x.ofLp 0 ^ 2)) * ((-x.ofLp 1) ^ j * rexp (-(b * x.ofLp 1 ^ 2))) * h (x.ofLp 2) = (-1) ^ (c / 2) * (x.ofLp 0 ^ i * rexp (-(a * x.ofLp 0 ^ 2)) * (x.ofLp 1 ^ j * rexp (-(b * x.ofLp 1 ^ 2))) * h (x.ofLp 2))
  · rw [neg_pow, np_eq (a := c/2) (b := j) (by omega)]; /-> ⊢ … * ((-1) ^ j * x.ofLp 1 ^ j * rexp (-(b * x.ofLp 1 ^ 2))) * h (x.ofLp 2) = (-1) ^ j * … -/ ring
lemma par_cmb {c n d f} (h : ∀ i < n, Par c (f i)) : Par c (cmb n d f) := by
  constructor <;> intro x <;> simp only [cmb, mul_sum] <;> refine sum_congr rfl fun i hi => ?_
  --> x : Space;  i : ℕ;  hi : i ∈ range n  ⊢ d i * f i ((rf 0) x) = (-1) ^ c * (d i * f i x)
  · rw [(h i (mem_range.1 hi)).1]; /-> ⊢ d i * ((-1) ^ c * f i x) = (-1) ^ c * (d i * f i x) -/ ring
  --> x : Space;  i : ℕ;  hi : i ∈ range n  ⊢ d i * f i ((rf 1) x) = (-1) ^ (c / 2) * (d i * f i x)
  · rw [(h i (mem_range.1 hi)).2]; /-> ⊢ d i * ((-1) ^ (c / 2) * f i x) = (-1) ^ (c / 2) * (d i * f i x) -/ ring
lemma Par.mul {c d f g} (h : Par c f) (k : Par d g) : Par (xo c d) fun x => f x * g x := by
  constructor <;> intro x
  --> x : Space  ⊢ (fun x => f x * g x) ((rf 0) x) = (-1) ^ xo c d * (fun x => f x * g x) x
  · simp only [h.1, k.1]; rw [np_eq (a := xo c d) (b := c+d) (by unfold xo; omega)]; /-> ⊢ (-1) ^ c * f x * ((-1) ^ d * g x) = (-1) ^ (c + d) * (f x * g x) -/ ring
  --> x : Space  ⊢ (fun x => f x * g x) ((rf 1) x) = (-1) ^ (xo c d / 2) * (fun x => f x * g x) x
  · simp only [h.2, k.2]; rw [np_eq (a := xo c d/2) (b := c/2+d/2) (by unfold xo; omega)]; /-> ⊢ (-1) ^ (c / 2) * f x * ((-1) ^ (d / 2) * g x) = (-1) ^ (c / 2 + d / 2) * (f x * g x) -/ ring
lemma Par.odd {c d f g} (h : Par c f) (k : Par d g) (hc : c < 4) (hd : d < 4) (e : c ≠ d) : ∃ i, ∀ x y, f (rf i x) * g (rf i y) = -(f x * g y) := by
  by_cases o : (c+d)%2 = 1
  --> o : (c + d) % 2 = 1
  · exact ⟨0, fun x y => by rw [h.1,k.1, np_eq (a := c) (b := d+1) (by omega)]; ring_nf; /-> x y : Space  ⊢ -(f x * g y * (-1) ^ (d * 2)) = -(f x * g y) -/ simp [pow_mul']⟩
  --> o : ¬(c + d) % 2 = 1
  · exact ⟨1, fun x y => by rw [h.2,k.2, np_eq (a := c/2) (b := d/2+1) (by omega)]; ring_nf; /-> x y : Space  ⊢ -(f x * g y * (-1) ^ (d / 2 * 2)) = -(f x * g y) -/ simp [pow_mul']⟩
lemma Par.ip0 {c d f g} (h : Par c f) (k : Par d g) (hc : c < 4) (hd : d < 4) (e : c ≠ d) : ip f g = 0 := by
  obtain ⟨i,hi⟩ := h.odd k hc hd e
  --> i : Fin 3;  hi : ∀ (x y : Space), f ((rf i) x) * g ((rf i) y) = -(f x * g y)
  have := int_rf i fun x => f x * g x
  --> this : ∫ (x : Space), f ((rf i) x) * g ((rf i) x) = ∫ (x : Space), f x * g x
  simp only [hi, integral_neg] at this; unfold ip; /-> this : -∫ (a : Space), f a * g a = ∫ (a : Space), f a * g a  ⊢ ∫ (x : Space), f x * g x = 0 -/ linarith
lemma xo_lt (c d) : xo c d < 4 := by unfold xo; omega
lemma I4_par {n w e a b c d f g h k} (hf : Par a f) (hg : Par b g) (hh : Par c h) (hk : Par d k) (o : xo a b ≠ xo c d) : I4 (gk n w e) f g h k = 0 := by
  obtain ⟨i,hi⟩ := (hf.mul hg).odd (hh.mul hk) (xo_lt _ _) (xo_lt _ _) o
  --> i : Fin 3
  --> hi : ∀ (x y : Space), f ((rf i) x) * g ((rf i) x) * (h ((rf i) y) * k ((rf i) y)) = -(f x * g x * (h y * k y))
  have : I4 (gk n w e) f g h k = - I4 (gk n w e) f g h k := by
    unfold I4; rw [← integral_neg, ← int_rf i]; congr! 2; rw [← integral_neg, ← int_rf i]; congr! 2
    --> x✝¹ x✝ : Space
    --> ⊢ f ((rf i) x✝¹) * g ((rf i) x✝¹) * (h ((rf i) x✝) * k ((rf i) x✝)) * gk n w e ((rf i) x✝¹ - (rf i) x✝) = -(f x✝¹ * g x✝¹ * (h x✝ * k x✝) * gk n w e (x✝¹ - x✝))
    rw [hi, ← map_sub]; simp only [gk, LinearIsometryEquiv.norm_map]; /-> ⊢ -(f x✝¹ * g x✝¹ * (h x✝ * k x✝)) * ∑ x ∈ range n, w x * rexp (-|e x| * ‖x✝¹ - x✝‖ ^ 2) = -(f x✝¹ * g x✝¹ * (h x✝ * k x✝) * ∑ g ∈ range n, w g * rexp (-|e g| * ‖x✝¹ - x✝‖ ^ 2)) -/ ring
  linarith
def ctr (R : ℝ) : Space := !₂[0,0,R]
lemma nctr (x : Space) (R) : ‖x - ctr R‖^2 = x 0^2 + x 1^2 + (x 2-R)^2 := by
  simp [EuclideanSpace.norm_sq_eq, Fin.sum_univ_three, ctr]
def pot (S : ℕ) (a : ℕ → ℝ) (q : ℕ → ℕ → ℝ) (R : ℕ → ℝ) (x : Space) : ℝ := ∑ c ∈ range 3, ∑ s ∈ range S, q c s * exp (-|a s| * ‖x - ctr (R c)‖^2)
@[fun_prop] lemma temp_pot (S a q R) : Tempered fun z => pot S a q R z := by unfold pot; /-> ⊢ Tempered fun z => ∑ c ∈ range 3, ∑ s ∈ range S, q c s * rexp (-|a s| * ‖z - ctr (R c)‖ ^ 2) -/ fun_prop (disch := positivity)
def dd (a A : ℝ) (i : ℕ) (x : ℝ) := -(i * line' a A (i-1) x - 2*a*line' a A (i+1) x)/2
def Rl (v u w : Space → ℝ) := Trial u ∧ Trial w ∧ ∀ ψ, Trial ψ → form₁ v u ψ = ip w ψ
lemma rel_cmb {v n c u w} (hv : Weight v) (h : ∀ i, Rl v (u i) (w i)) : Rl v (cmb n c u) (cmb n c w) :=
  ⟨trial_cmb fun i => (h i).1, trial_cmb fun i => (h i).2.1, fun ψ hψ => by
    --> ⊢ form₁ v (cmb n c u) ψ = ip (cmb n c w) ψ
    rw [ip_l (fun i => (h i).2.1) hψ]; unfold cmb; rw [form₁_sum hv _ _ (fun i _ => (h i).1) hψ]; /-> ⊢ ∑ i ∈ range n, c i * form₁ v (u i) ψ = ∑ i ∈ range n, c i * ip (w i) ψ -/ simp only [(h _).2.2 ψ hψ]⟩
lemma pd_sp3 {f g h f' g' h' : ℝ → ℝ} (a : ∀ x, HasDerivAt f (f' x) x) (b : ∀ x, HasDerivAt g (g' x) x) (c : ∀ x, HasDerivAt h (h' x) x) :
    pd (unit 0) (sp3 f g h) = sp3 f' g h ∧ pd (unit 1) (sp3 f g h) = sp3 f g' h ∧ pd (unit 2) (sp3 f g h) = sp3 f g h' := by
  have := pd_prod_coord (f := ![f,g,h]) (f' := ![f',g',h']) (fun j => by fin_cases j <;> simpa)
  --> this : ∀ (k : Fin 3) (x : Space), pd (unit k) (fun y => ∏ j, ![f, g, h] j (y.ofLp j)) x = ∏ j, if j = k then ![f', g', h'] j (x.ofLp j) else ![f, g, h] j (x.ofLp j)
  simp [Fin.prod_univ_three] at this
  refine ⟨?_,?_,?_⟩ <;> ext x <;> unfold sp3 <;> simp [this]
lemma rel_sp3 {v : Space → ℝ} (hv : Tempered v) (a A i b B j c C k) : Rl v (sp3 (line (posi a) A i) (line (posi b) B j) (line (posi c) C k)) fun x =>
    sp3 (dd (posi a) A i) (line (posi b) B j) (line (posi c) C k) x + sp3 (line (posi a) A i) (dd (posi b) B j) (line (posi c) C k) x + sp3 (line (posi a) A i) (line (posi b) B j) (dd (posi c) C k) x + v x * sp3 (line (posi a) A i) (line (posi b) B j) (line (posi c) C k) x := by
  have t0 (a A i) : Trial (line (posi a) A i) := trial_linep a A i
  have t1 (a A i) : Trial (line' (posi a) A i) := ((t0 ..).const_mul _).sub ((t0 ..).const_mul _)
  have t2 (a A i) : Trial (dd (posi a) A i) := (((t1 ..).const_mul _).sub ((t1 ..).const_mul _)).neg.div_const _
  have d0 (a A i x) : HasDerivAt (line (posi a) A i) (line' (posi a) A i x) x := hasDerivAt_line x
  have d1 (a A i x) : HasDerivAt (line' (posi a) A i) (-2 * dd (posi a) A i x) x := (((d0 a A _ x).const_mul _).sub ((d0 a A _ x).const_mul _)).congr_deriv (by unfold dd; /-> x : ℝ  ⊢ ↑i * line' (posi a) A (i - 1) x - 2 * posi a * line' (posi a) A (i + 1) x = -2 * (-(↑i * line' (posi a) A (i - 1) x - 2 * posi a * line' (posi a) A (i + 1) x) / 2) -/ ring)
  have T := trial_sp3 (t0 a A i) (t0 b B j) (t0 c C k)
  --> T : Trial (sp3 (line (posi a) A i) (line (posi b) B j) (line (posi c) C k))
  have T1 := trial_sp3 (t2 a A i) (t0 b B j) (t0 c C k)
  --> T1 : Trial (sp3 (dd (posi a) A i) (line (posi b) B j) (line (posi c) C k))
  have T2 := trial_sp3 (t0 a A i) (t2 b B j) (t0 c C k)
  --> T2 : Trial (sp3 (line (posi a) A i) (dd (posi b) B j) (line (posi c) C k))
  have T3 := trial_sp3 (t0 a A i) (t0 b B j) (t2 c C k)
  --> T3 : Trial (sp3 (line (posi a) A i) (line (posi b) B j) (dd (posi c) C k))
  refine ⟨T, ((T1.add T2).add T3).add (T.tempered_mul hv), fun ψ hψ => ?_⟩
  --> ψ : Space → ℝ;  hψ : Trial ψ  ⊢ form₁ v … ψ = ip (fun x => …) ψ
  obtain ⟨e0,e1,e2⟩ := pd_sp3 (d0 a A i) (d0 b B j) (d0 c C k)
  --> e0 : pd (unit 0) (sp3 (line (posi a) A i) (line (posi b) B j) (line (posi c) C k)) = sp3 (line' (posi a) A i) (line (posi b) B j) (line (posi c) C k)
  --> e1 : pd (unit 1) (sp3 (line (posi a) A i) (line (posi b) B j) (line (posi c) C k)) = sp3 (line (posi a) A i) (line' (posi b) B j) (line (posi c) C k)
  --> e2 : pd (unit 2) (sp3 (line (posi a) A i) (line (posi b) B j) (line (posi c) C k)) = sp3 (line (posi a) A i) (line (posi b) B j) (line' (posi c) C k)
  rw [form₁_eq (by fun_prop) T hψ, Fin.sum_univ_three, e0,e1,e2, by_parts (trial_sp3 (t1 ..) (t0 ..) (t0 ..)).tempered hψ, by_parts (trial_sp3 (t0 ..) (t1 ..) (t0 ..)).tempered hψ, by_parts (trial_sp3 (t0 ..) (t0 ..) (t1 ..)).tempered hψ,
    (pd_sp3 (d1 a A i) (d0 b B j) (d0 c C k)).1, (pd_sp3 (d0 a A i) (d1 b B j) (d0 c C k)).2.1, (pd_sp3 (d0 a A i) (d0 b B j) (d1 c C k)).2.2]
  have ad {f g : Space → ℝ} (hf : Trial f) (hg : Trial g) : ip (fun x => f x + g x) ψ = ip f ψ + ip g ψ := by
    simp only [ip, add_mul]; /-> ⊢ ∫ (x : Space), f x * ψ x + g x * ψ x = (∫ (x : Space), f x * ψ x) + ∫ (x : Space), g x * ψ x -/ exact integral_add (by fun_prop) (by fun_prop)
  rw [ad ((T1.add T2).add T3) (T.tempered_mul hv), ad (T1.add T2) T3, ad T1 T2]
  simp only [ip, ← integral_neg, ← integral_div]
  refine congrArg₂ _ (congrArg₂ _ (congrArg₂ _ ?_ ?_) ?_) ?_ <;> congr 1 <;> ext x <;> simp only [sp3] <;> ring
def Rp (n : ℕ) (b : ℕ → Space → ℝ) (c : ℕ → ℝ) (f : Space → ℝ) := ∀ x, cmb n c b x = f x
lemma Rp.sum {n b m} {c : ℕ → ℕ → ℝ} {f : ℕ → Space → ℝ} (h : ∀ j < m, Rp n b (c j) (f j)) : Rp n b (fun i => ∑ j ∈ range m, c j i) fun x => ∑ j ∈ range m, f j x := fun x => by
  --> ⊢ cmb n (fun i => ∑ j ∈ range m, c j i) b x = (fun x => ∑ j ∈ range m, f j x) x
  simp only [cmb, sum_mul]; rw [sum_comm]; /-> ⊢ ∑ y ∈ range m, ∑ x_1 ∈ range n, c y x_1 * b x_1 x = ∑ j ∈ range m, f j x -/ exact sum_congr rfl fun j hj => h j (mem_range.1 hj) x
lemma Rp.one {n b j c} {f : Space → ℝ} (h : c = 0 ∨ j < n ∧ b j = f) : Rp n b (fun i => if j = i then c else 0) fun x => c * f x := fun x => by
  --> ⊢ cmb n (fun i => if j = i then c else 0) b x = (fun x => c * f x) x
  rcases h with h|⟨h,e⟩ <;> simp [cmb, *]
end
end

-- Module G2
section
open QM Numerics Finset Real QM.Gaussian QM.HermiteGaussian
noncomputable section
lemma ip_cc {n m c d f g} (h : ∀ i, Trial (f i)) (hg : ∀ i, Trial (g i)) : ip (cmb n c f) (cmb m d g) = ∑ i ∈ range n, c i * ∑ j ∈ range m, d j * ip (f i) (g j) := by
  simp only [ip_l h (trial_cmb hg), ip_r hg (h _)]
lemma lehm {v : Space → ℝ} (hv : Weight v) {K : ℕ} {f u w z : ℕ → Space → ℝ} {Λ : ℕ → ℝ} {V M : ℕ → ℕ → ℝ} {δ : ℝ} (hδ : 0 < δ)
    (hf : ∀ k, Trial (f k)) (hu : ∀ k, Rl v (u k) (w k)) (hz : ∀ k, z k = cmb K (V k) f)
    (hr : ∀ g, Trial g → 0 ≤ form₁ v g g + ∑ k ∈ range K, Λ k * ip (f k) g^2)
    (hp : psd K fun k l => 2 * V k l - ip (w k) (u l) - (ip (w k) (w l) - 2 * ip (w k) (z l) + ip (z k) (z l))/δ - ∑ m ∈ range K, Λ m * (((if m = k then 1 else 0) - ip (f m) (u k)) * ((if m = l then 1 else 0) - ip (f m) (u l))) - M k l)
    {ψ} (hψ : Trial ψ) : QM.quad K M (fun k => ip (f k) ψ) ≤ form₁ v ψ ψ + δ * ∫ x, ψ x^2 := by
  set c := fun k => ip (f k) ψ with hc
  --> ⊢ quad K M c ≤ form₁ v ψ ψ + δ * ∫ (x : Space), ψ x ^ 2
  have Tz (k) : Trial (z k) := hz k ▸ trial_cmb hf
  have Tu := fun k => (hu k).1
  --> Tu : ∀ (k : ℕ), Trial (u k)
  have Tw := fun k => (hu k).2.1
  --> Tw : ∀ (k : ℕ), Trial (w k)
  have q {f g : ℕ → Space → ℝ} (a : ∀ k, Trial (f k)) (b : ∀ k, Trial (g k)) : QM.quad K (fun k l => ip (f k) (g l)) c = ip (cmb K c f) (cmb K c g) := by
    simp only [ip_cc a b, QM.quad, mul_sum]; congr! 2; /-> a✝¹ : x✝¹ ∈ range K;  a✝ : x✝ ∈ range K  ⊢ c x✝¹ * ip (f x✝¹) (g x✝) * c x✝ = c x✝¹ * (c x✝ * ip (f x✝¹) (g x✝)) -/ ring
  have h : 0 ≤ QM.quad K _ c := hp c
  --> h : 0 ≤ quad K (fun k l => 2 * V k l - ip (w k) (u l) - (ip (w k) (w l) - 2 * ip (w k) (z l) + ip (z k) (z l)) / δ - ∑ m ∈ range K, Λ m * (((if m = k then 1 else 0) - ip (f m) (u k)) * ((if m = l then 1 else 0) - ip (f m) (u l))) - M k l) c
  have e1 : QM.quad K V c = ip (cmb K c z) ψ := by
    rw [ip_l Tz hψ]; /-> ⊢ quad K V c = ∑ i ∈ range K, c i * ip (z i) ψ -/ simp only [hz, ip_l hf hψ, QM.quad, mul_sum, mul_assoc, c]
  obtain ⟨TU,TW,hR⟩ := rel_cmb (n := K) (c := c) hv hu
  --> TU : Trial (cmb K c u);  TW : Trial (cmb K c w)
  --> hR : ∀ (ψ : Space → ℝ), Trial ψ → form₁ v (cmb K c u) ψ = ip (cmb K c w) ψ
  have TZ := trial_cmb (n := K) (c := c) Tz
  --> TZ : Trial (cmb K c z)
  have e2 : ∑ m ∈ range K, Λ m * ip (f m) (fun x => ψ x + -1 * cmb K c u x)^2 = ∑ m ∈ range K, Λ m * QM.quad K (fun k l => ((if m = k then 1 else 0) - ip (f m) (u k)) * ((if m = l then 1 else 0) - ip (f m) (u l))) c := by
    refine sum_congr rfl fun m hm => ?_
    --> m : ℕ;  hm : m ∈ range K
    --> ⊢ Λ m * (ip (f m) fun x => ψ x + -1 * cmb K c u x) ^ 2 = Λ m * quad K (fun k l => ((if m = k then 1 else 0) - ip (f m) (u k)) * ((if m = l then 1 else 0) - ip (f m) (u l))) c
    have : ip (f m) (fun x => ψ x + -1 * cmb K c u x) = c m - ip (f m) (cmb K c u) := by
      change _ = ip (f m) ψ - _; simp only [ip]; rw [← integral_sub ((hf m).mul_tempered hψ.tempered).integrable ((hf m).mul_tempered TU.tempered).integrable]; congr! 2; /-> x✝ : Space  ⊢ f m x✝ * (ψ x✝ + -1 * cmb K c u x✝) = f m x✝ * ψ x✝ - f m x✝ * cmb K c u x✝ -/ ring
    rw [this, ip_r Tu (hf m), show c m = ∑ k ∈ range K, c k * (if m = k then 1 else 0) by simp [mem_range.1 hm], ← sum_sub_distrib, sq, sum_mul_sum, QM.quad]
    --> ⊢ Λ m * ∑ i ∈ range K, ∑ j ∈ range K, ((c i * if m = i then 1 else 0) - c i * ip (f m) (u i)) * ((c j * if m = j then 1 else 0) - c j * ip (f m) (u j)) = Λ m * ∑ i ∈ range K, ∑ j ∈ range K, c i * (((if m = i then 1 else 0) - ip (f m) (u i)) * ((if m = j then 1 else 0) - ip (f m) (u j))) * c j
    congr! 3; /-> a✝¹ : x✝¹ ∈ range K;  a✝ : x✝ ∈ range K  ⊢ ((c x✝¹ * if m = x✝¹ then 1 else 0) - c x✝¹ * ip (f m) (u x✝¹)) * ((c x✝ * if m = x✝ then 1 else 0) - c x✝ * ip (f m) (u x✝)) = c x✝¹ * (((if m = x✝¹ then 1 else 0) - ip (f m) (u x✝¹)) * ((if m = x✝ then 1 else 0) - ip (f m) (u x✝))) * c x✝ -/ ring
  simp only [div_eq_inv_mul, quad_sub, quad_add, quad_mul, quad_sum, q Tw Tu, q Tw Tw, q Tw Tz, q Tz Tz, e1, ← e2] at h
  --> h : 0 ≤ 2 * ip (cmb K c z) ψ - ip (cmb K c w) (cmb K c u) - δ⁻¹ * (ip (cmb K c w) (cmb K c w) - 2 * ip (cmb K c w) (cmb K c z) + ip (cmb K c z) (cmb K c z)) - ∑ m ∈ range K, Λ m * (ip (f m) fun x => ψ x + -1 * cmb K c u x) ^ 2 - quad K M c
  generalize cmb K c u = U at *; generalize cmb K c w = W at *; generalize cmb K c z = Z at *
  --> U : Space → ℝ;  TU : Trial U;  e2 : ∑ m ∈ range K, Λ m * (ip (f m) fun x => ψ x + -1 * U x) ^ 2 = …
  --> W : Space → ℝ;  TW : Trial W;  hR : ∀ (ψ : Space → ℝ), Trial ψ → form₁ v U ψ = ip W ψ;  Z : Space → ℝ
  --> e1 : quad K V c = ip Z ψ;  TZ : Trial Z
  --> h : 0 ≤ 2 * ip Z ψ - ip W U - δ⁻¹ * (ip W W - 2 * ip W Z + ip Z Z) - ∑ m ∈ range K, Λ m * (ip (f m) fun x => ψ x + -1 * U x) ^ 2 - quad K M c
  have T1 := TU.const_mul (-1)
  --> T1 : Trial fun x => -1 * U x
  have r := hr _ (hψ.add T1)
  --> r : 0 ≤ (form₁ v (fun x => ψ x + -1 * U x) fun x => ψ x + -1 * U x) + ∑ k ∈ range K, Λ k * (ip (f k) fun x => ψ x + -1 * U x) ^ 2
  rw [form₁_add hv hψ T1 (hψ.add T1), form₁_const_mul, form₁_comm (φ := ψ), form₁_comm (φ := U), form₁_add hv hψ T1 hψ, form₁_add hv hψ T1 TU, form₁_const_mul, form₁_const_mul, form₁_comm (φ := ψ) (ψ := U), hR _ hψ, hR _ TU] at r
  --> r : 0 ≤ form₁ v ψ ψ + -1 * ip W ψ + -1 * (ip W ψ + -1 * ip W U) + …
  have s : 0 ≤ ∫ x, (δ * ψ x^2 + 2*(W x*ψ x) - 2*(Z x*ψ x) + δ⁻¹*(W x*W x - 2*(W x*Z x) + Z x*Z x)) := integral_nonneg fun x => by
    --> x : Space
    --> ⊢ 0 x ≤ δ * ψ x ^ 2 + 2 * (W x * ψ x) - 2 * (Z x * ψ x) + δ⁻¹ * (W x * W x - 2 * (W x * Z x) + Z x * Z x)
    have : 0 ≤ (δ*ψ x+W x-Z x)^2/δ := by positivity
    refine this.trans_eq ?_; field_simp; /-> ⊢ (δ * ψ x + W x - Z x) ^ 2 = δ * ψ x * (δ * ψ x + W x * 2 - Z x * 2) + (W x * (W x - Z x * 2) + Z x ^ 2) -/ ring
  simp (disch := fun_prop) only [integral_add, integral_sub, integral_const_mul] at s
  --> s : 0 ≤ (((δ * ∫ (a : Space), ψ a ^ 2) + 2 * ∫ (a : Space), W a * ψ a) - 2 * ∫ (a : Space), Z a * ψ a) + δ⁻¹ * (((∫ (a : Space), W a * W a) - 2 * ∫ (a : Space), W a * Z a) + ∫ (a : Space), Z a * Z a)
  simp only [ip] at h r ⊢; linarith
lemma ae_nuc (R : ℕ → ℝ) : ∀ᵐ x : Space, ∀ c, 0 < ‖x - ctr (R c)‖ := ae_all_iff.2 fun c => by
  --> ⊢ ∀ᵐ (a : Space), 0 < ‖a - ctr (R c)‖
  filter_upwards [(volume : Measure Space).ae_ne (ctr (R c))] with x h; /-> x : Space;  h : x ≠ ctr (R c)  ⊢ 0 < ‖x - ctr (R c)‖ -/ simpa [sub_eq_zero]
def Sc (K : ℕ) (y c : ℕ → ℝ) (v : ℝ) := ∑ k ∈ range K, c k * y k = v
lemma Sc.sum {n b m} {c : ℕ → ℕ → ℝ} {f : ℕ → ℝ} (h : ∀ j < m, Sc n b (c j) (f j)) : Sc n b (fun i => ∑ j ∈ range m, c j i) (∑ j ∈ range m, f j) := by
  simp only [Sc, sum_mul]; rw [sum_comm]; exact sum_congr rfl fun j hj => h j (mem_range.1 hj)
end
end

-- Module G7
section
open QM Numerics Finset Real
noncomputable section
set_option maxHeartbeats 200000
def nucs (Z R : ℕ → ℝ) : List (ℝ × Space) := [(Z 0, ctr (R 0)), (Z 1, ctr (R 1)), (Z 2, ctr (R 2))]
def enn (Z R : ℕ → ℝ) := Z 0*Z 1/|R 0-R 1| + Z 0*Z 2/|R 0-R 2| + Z 1*Z 2/|R 1-R 2|
lemma dctr (a b) : ‖ctr a - ctr b‖ = |a-b| := by rw [← sqrt_sq (norm_nonneg _), nctr]; simp [ctr, sqrt_sq_eq_abs]
lemma mpot (Z R x) : (molecule 14 7 (nucs Z R)).potential x = enn Z R + ∑ i, ∑ j ∈ Iio i, 1/‖x i-x j‖ - ∑ i, ∑ c ∈ range 3, Z c/‖x i-ctr (R c)‖ := by
  simp [molecule, coulomb, nucs, nuclearRepulsion, enn, dctr, sum_range_succ, add_assoc, sum_sub_distrib]; ring
lemma ae_all (R : ℕ → ℝ) : ∀ᵐ x : Config 14, (∀ i c, 0 < ‖x i-ctr (R c)‖) ∧ ∀ i, ∀ j ∈ Iio i, 0 < ‖x i-x j‖ := by
  filter_upwards [ae_all_iff.2 fun i : Fin 14 => ae_particle (ae_nuc R) i, ae_distinct] with x a b
  --> x : Config 14;  a : ∀ (i : Fin 14) (c : ℕ), 0 < ‖x i - ctr (R c)‖
  --> b : ∀ (i j : Fin 14), i ≠ j → x i ≠ x j
  exact ⟨a, fun i j h => by simpa [sub_eq_zero] using b i j (mem_Iio.1 h).ne'⟩
def cg (s r : ℝ) := 1/√s^3 * exp (-(1/s)*r^2)
lemma ons {J : ℕ} {k w : ℕ → ℝ} {v : ℕ → ℕ → ℝ} {q : ℕ → ℕ → ℕ → ℝ} (R : ℕ → ℝ) (hk : ∀ j, 0 < k j) (hw : ∀ j, 0 < w j) (hv : ∀ j s, 0 < v j s) (x : Config 14) :
    ∑ i, ∑ c ∈ range 3, ∑ j ∈ range J, ∑ s ∈ range 3, k j*q j c s*cg (w j+v j s) ‖x i-ctr (R c)‖ - ∑ j ∈ range J, k j*(7*cg (w j+w j) 0 + (∑ c ∈ range 3, ∑ s ∈ range 3, ∑ d ∈ range 3, ∑ t ∈ range 3, q j c s*cg (v j s+v j t) |R c-R d| *q j d t)/2) ≤ ∑ i, ∑ i' ∈ Iio i, ∑ j ∈ range J, k j*cg (w j+w j) ‖x i-x i'‖ := by
  have c (j) : ∀ z : Space ⊕ ℕ × ℕ, 0 < Sum.elim (fun _ => w j) (fun a => v j a.2) z := by rintro (_|_); /-> val✝ : Space  ⊢ 0 < Sum.elim (fun x => w j) (fun a => v j a.2) (Sum.inl val✝) -/ exacts [hw _, hv _ _]
  --> c : ∀ (j : ℕ) (z : Space ⊕ ℕ × ℕ), 0 < Sum.elim (fun x => w j) (fun a => v j a.2) z
  have e (s r : ℝ) : exp (-r^2/s)/√s^3 = cg s r := by unfold cg; /-> ⊢ rexp (-r ^ 2 / s) / √s ^ 3 = 1 / √s ^ 3 * rexp (-(1 / s) * r ^ 2) -/ ring_nf
  simp only [sum_comm (t := range J), ← sum_sub_distrib]
  --> ⊢ ∑ x_1 ∈ range J, (∑ x_2, ∑ x_3 ∈ range 3, ∑ s ∈ range 3, k x_1 * q x_1 x_3 s * cg (w x_1 + v x_1 s) ‖x x_2 - ctr (R x_3)‖ - k x_1 * (7 * cg (w x_1 + w x_1) 0 + (∑ c ∈ range 3, ∑ s ∈ range 3, ∑ d ∈ range 3, ∑ t ∈ range 3, q x_1 c s * cg (v x_1 s + v x_1 t) |R c - R d| * q x_1 d t) / 2)) ≤ ∑ y ∈ range J, ∑ x_1, ∑ x_2 < x_1, k y * cg (w y + w y) ‖x x_1 - x x_2‖
  refine sum_le_sum fun j _ => ?_
  --> j : ℕ;  x✝ : j ∈ range J
  --> ⊢ ∑ x_1, ∑ x_2 ∈ range 3, ∑ s ∈ range 3, k j * q j x_2 s * cg (w j + v j s) ‖x x_1 - ctr (R x_2)‖ - k j * (7 * cg (w j + w j) 0 + (∑ c ∈ range 3, ∑ s ∈ range 3, ∑ d ∈ range 3, ∑ t ∈ range 3, q j c s * cg (v j s + v j t) |R c - R d| * q j d t) / 2) ≤ ∑ x_1, ∑ x_2 < x_1, k j * cg (w j + w j) ‖x x_1 - x x_2‖
  have := (posKernel_cloud_overlap (Sum.elim id fun a : ℕ × ℕ => ctr (R a.1)) (c j)).onsager (fun i => .inl (x i)) (range 3 ×ˢ range 3) (fun a => q j a.1 a.2) .inr
  simp only [e, Sum.elim_inl, Sum.elim_inr, id, sum_product, dctr, sub_self, norm_zero, sum_sub_distrib, sum_const, card_univ, Fintype.card_fin, nsmul_eq_mul] at this
  --> this : ∑ x_1, ∑ x_2 ∈ range 3, ∑ x_3 ∈ range 3, q j x_2 x_3 * cg (w j + v j x_3) ‖x x_1 - ctr (R x_2)‖ - ↑14 * (cg (w j + w j) 0 / 2) - (∑ x ∈ range 3, ∑ x_1 ∈ range 3, ∑ x_2 ∈ range 3, ∑ x_3 ∈ range 3, q j x x_1 * cg (v j x_1 + v j x_3) |R x - R x_2| * q j x_2 x_3) / 2 ≤ ∑ x_1, ∑ j_1 < x_1, cg (w j + w j) ‖x x_1 - x j_1‖
  simp only [mul_assoc (k j), ← mul_sum]
  --> ⊢ k j * ∑ i, ∑ i_1 ∈ range 3, ∑ i_2 ∈ range 3, q j i_1 i_2 * cg (w j + v j i_2) ‖x i - ctr (R i_1)‖ - … ≤ k j * ∑ i, ∑ i_1 < i, cg (w j + w j) ‖x i - x i_1‖
  push_cast at this; /-> this : … - 14 * (cg (w j + w j) 0 / 2) - … ≤ … -/ linear_combination mul_le_mul_of_nonneg_left this (hk j).le
lemma low_en {Z R ε sh : ℕ → ℝ} {κ cc C : ℝ} {S a q} {U : ℕ → ℝ → ℝ} {K : ℝ → ℝ} {W : Space → ℝ} (hW : Weight W) (eW : ∀ z, W z = 1/‖z‖ - K ‖z‖ + cc) (hε : ∀ c, 0 ≤ ε c) (hκ : κ + 8*∑ c ∈ range 3, ε c ≤ 1)
    (ho : ∀ x : Config 14, ∑ i, ∑ c ∈ range 3, U c ‖x i-ctr (R c)‖ - C ≤ ∑ i, ∑ j ∈ Iio i, K ‖x i-x j‖)
    (hn : ∀ c < 3, ∀ r > 0, sh c + κ*∑ s ∈ range S, q c s*exp (-|a s| *r^2) - ε c*(1/r^2) ≤ U c r - Z c/r)
    {ψ} (hψ : Test ψ) (h1 : ∫ x, ψ x^2 = 1) :
    (enn Z R - C - 91*cc + 14*∑ c ∈ range 3, sh c) + κ*∑ i, ((∫ x, gradSqOf i ψ x)/2 + ∫ x, pot S a q R (x i)*ψ x^2) + ∑ i, ∑ j ∈ Iio i, (∫ x, W (x i-x j)*ψ x^2) ≤ (molecule 14 7 (nucs Z R)).energy ψ := by
  have wV := (regular_molecule 14 7 (nucs Z R)).weight
  --> wV : Weight (molecule 14 7 (nucs Z R)).potential
  have p : ∀ᵐ x : Config 14, (enn Z R - C - 91*cc + 14*∑ c ∈ range 3, sh c) + κ*∑ i, pot S a q R (x i) - ∑ i, ∑ c ∈ range 3, ε c*(1/‖x i-ctr (R c)‖^2) + ∑ i, ∑ j ∈ Iio i, W (x i-x j) ≤ (molecule 14 7 (nucs Z R)).potential x := by
    filter_upwards [ae_all R] with x hx
    --> x : Config 14
    --> hx : (∀ (i : Fin 14) (c : ℕ), 0 < ‖x i - ctr (R c)‖) ∧ ∀ (i j : Fin 14), j ∈ Iio i → 0 < ‖x i - x j‖
    have := sum_le_sum (s := univ) fun i _ => sum_le_sum fun c hc => hn c (mem_range.1 hc) _ (hx.1 i c)
    --> this : ∑ i, ∑ i_1 ∈ range 3, (sh i_1 + κ * ∑ s ∈ range S, q i_1 s * rexp (-|a s| * ‖x i - ctr (R i_1)‖ ^ 2) - ε i_1 * (1 / ‖x i - ctr (R i_1)‖ ^ 2)) ≤ ∑ i, ∑ i_1 ∈ range 3, (U i_1 ‖x i - ctr (R i_1)‖ - Z i_1 / ‖x i - ctr (R i_1)‖)
    have e : ∑ i : Fin 14, ∑ j ∈ Iio i, cc = 91*cc := by simp [Fin.sum_univ_succ]; ring
    simp only [mpot, eW, pot, sum_add_distrib, sum_sub_distrib, ← mul_sum, e] at this ⊢
    --> this : ∑ x, ∑ x ∈ range 3, sh x + κ * ∑ i, ∑ i_1 ∈ range 3, … - ∑ x_1, ∑ x_2 ∈ range 3, ε x_2 * (1 / ‖x x_1 - ctr (R x_2)‖ ^ 2) ≤ ∑ x_1, ∑ x_2 ∈ range 3, U x_2 ‖x x_1 - ctr (R x_2)‖ - ∑ x_1, ∑ x_2 ∈ range 3, Z x_2 / ‖x x_1 - ctr (R x_2)‖
    --> ⊢ … + κ * ∑ i, ∑ c ∈ range 3, ∑ s ∈ range S, q c s * rexp (-|a s| * ‖x i - ctr (R c)‖ ^ 2) - … + (∑ x_1, ∑ x_2 < x_1, 1 / ‖x x_1 - x x_2‖ - ∑ x_1, ∑ x_2 < x_1, K ‖x x_1 - x x_2‖ + 91 * cc) ≤ enn Z R + ∑ i, ∑ j < i, 1 / ‖x i - x j‖ - ∑ i, ∑ c ∈ range 3, Z c / ‖x i - ctr (R c)‖
    simp only [sum_const, card_univ, Fintype.card_fin, nsmul_eq_mul] at this; push_cast at this; /-> this : 14 * ∑ x ∈ range 3, sh x + … - … ≤ … -/ linarith [ho x]
  generalize enn Z R - C - 91*cc + 14*∑ c ∈ range 3, sh c = E at *
  --> E : ℝ;  p : ∀ᵐ (x : Config 14), E + κ * ∑ i, pot S a q R (x i) - … + ∑ i, ∑ j < i, W (x i - x j) ≤ …
  --> ⊢ E + … + … ≤ (molecule 14 7 (nucs Z R)).energy ψ
  have wv : Weight (pot S a q R) := by have : Tempered (pot S a q R) := temp_pot ..; fun_prop
  generalize pot S a q R = v at *
  --> v : Space → ℝ;  p : ∀ᵐ (x : Config 14), E + κ * ∑ i, v (x i) - … + ∑ i, ∑ j < i, W (x i - x j) ≤ …
  --> wv : Weight v
  --> ⊢ E + κ * ∑ i, (… + ∫ (x : Config 14), v (x i) * ψ x ^ 2) + … ≤ (molecule 14 7 (nucs Z R)).energy ψ
  have i1 (i) : Integrable fun x : Config 14 => v (x i)*ψ x^2 := Energy.integrable (wv.comp (Onto.apply i)) hψ.trial
  have i2 (i j) : Integrable fun x : Config 14 => W (x i-x j)*ψ x^2 := Energy.integrable (hW.comp (Onto.pair i j)) hψ.trial
  have i3 (i c) : Integrable fun x : Config 14 => 1/‖x i-ctr (R c)‖^2*ψ x^2 := by fun_prop
  have i0 : Integrable fun x => ψ x^2 := by fun_prop
  have j1 := (integrable_finsetSum univ fun i _ => i1 i).const_mul κ
  --> j1 : Integrable (fun x => κ * ∑ i, v (x i) * ψ x ^ 2) volume
  have j2 (i) := integrable_finsetSum (Iio i) fun j _ => i2 i j
  --> j2 : ∀ (i : Fin 14), Integrable (fun a => ∑ i_1 < i, W (a i - a i_1) * ψ a ^ 2) volume
  have j3 (i) := integrable_finsetSum (range 3) fun c _ => (i3 i c).const_mul (ε c)
  --> j3 : ∀ (i : Fin 14), Integrable (fun a => ∑ i_1 ∈ range 3, ε i_1 * (1 / ‖a i - ctr (R i_1)‖ ^ 2 * ψ a ^ 2)) volume
  have k2 := integrable_finsetSum univ fun i _ => j2 i
  --> k2 : Integrable (fun a => ∑ i, ∑ i_1 < i, W (a i - a i_1) * ψ a ^ 2) volume
  have k3 := integrable_finsetSum univ fun i _ => j3 i
  --> k3 : Integrable (fun a => ∑ i, ∑ i_1 ∈ range 3, ε i_1 * (1 / ‖a i - ctr (R i_1)‖ ^ 2 * ψ a ^ 2)) volume
  have k1 := (i0.const_mul E).fun_add j1
  --> k1 : Integrable (fun i => E * ψ i ^ 2 + κ * ∑ i_1, v (i i_1) * ψ i ^ 2) volume
  have := integral_mono_ae ((k1.sub' k3).fun_add k2) (Energy.integrable wV hψ.trial) (p.mono fun x h => by simpa only [add_mul, sub_mul, sum_mul, mul_assoc] using mul_le_mul_of_nonneg_right h (sq_nonneg (ψ x)))
  --> this : ∫ (x : Config 14), E * ψ x ^ 2 + κ * ∑ i, v (x i) * ψ x ^ 2 - ∑ i, ∑ i_1 ∈ range 3, ε i_1 * (1 / ‖x i - ctr (R i_1)‖ ^ 2 * ψ x ^ 2) + ∑ i, ∑ i_1 < i, W (x i - x i_1) * ψ x ^ 2 ≤ ∫ (x : Config 14), (molecule 14 7 (nucs Z R)).potential x * ψ x ^ 2
  rw [integral_add (k1.sub' k3) k2, integral_sub k1 k3, integral_add (i0.const_mul E) j1, integral_finsetSum _ fun i _ => j2 i, integral_finsetSum _ fun i _ => j3 i] at this
  --> this : (((∫ (a : Config 14), E * ψ a ^ 2) + ∫ (a : Config 14), κ * ∑ i, v (a i) * ψ a ^ 2) - ∑ i, ∫ (a : Config 14), ∑ i_1 ∈ range 3, ε i_1 * (1 / ‖a i - ctr (R i_1)‖ ^ 2 * ψ a ^ 2)) + ∑ i, ∫ (a : Config 14), ∑ i_1 < i, W (a i - a i_1) * ψ a ^ 2 ≤ …
  simp only [integral_const_mul, h1, integral_finsetSum _ fun i _ => i1 i, integral_finsetSum _ fun j _ => i2 _ j, integral_finsetSum _ fun c _ => (i3 _ c).const_mul (ε c)] at this
  --> this : ((E * 1 + κ * ∑ i, ∫ (a : Config 14), v (a i) * ψ a ^ 2) - ∑ x, ∑ x_1 ∈ range 3, ε x_1 * ∫ (a : Config 14), 1 / ‖a x - ctr (R x_1)‖ ^ 2 * ψ a ^ 2) + ∑ x, ∑ i < x, ∫ (a : Config 14), W (a x - a i) * ψ a ^ 2 ≤ …
  have H := sum_le_sum (s := univ) fun i _ => sum_le_sum (s := range 3) fun c _ => mul_le_mul_of_nonneg_left (hardy_nucleus hψ i (ctr (R c))) (hε c)
  --> H : ∑ i, ∑ i_1 ∈ range 3, ε i_1 * ∫ (x : Config 14), 1 / ‖x i - ctr (R i_1)‖ ^ 2 * ψ x ^ 2 ≤ ∑ i, ∑ i_1 ∈ range 3, ε i_1 * (4 * ∫ (x : Config 14), gradSqOf i ψ x)
  simp only [← sum_mul, ← mul_sum] at H
  --> H : … ≤ (∑ i ∈ range 3, ε i) * (4 * ∑ i, ∫ (x : Config 14), gradSqOf i ψ x)
  rw [energy_eq wV hψ.trial]; simp only [show ∀ i, (molecule 14 7 (nucs Z R)).mass i = 1 from fun _ => rfl, mul_one, sum_add_distrib, ← sum_div]
  --> ⊢ E + κ * ((∑ i, ∫ (x : Config 14), gradSqOf i ψ x) / 2 + ∑ x, ∫ (x_1 : Config 14), v (x_1 x) * ψ x_1 ^ 2) + … ≤ (∑ i, ∫ (x : Config 14), gradSqOf i ψ x) / 2 + ∫ (x : Fin 14 → Space), (molecule 14 7 (nucs Z R)).potential x * ψ x ^ 2
  linarith [mul_le_mul_of_nonneg_right hκ (sum_nonneg (s := univ) fun i _ => Energy.gradient_nonneg i ψ)]
def SU (v K : Space → ℝ) (c : ℝ) : Particles 14 := ⟨fun _ => 1, fun x => c + ∑ i, v (x i) + ∑ i, ∑ j ∈ Iio i, K (x i-x j), Pauli 7⟩
lemma tbU {v K : Space → ℝ} (hv : Weight v) (hK : Weight K) (hs : ∀ x y, K (x-y) = K (y-x)) (c) : TwoBody (SU v K c).potential c v fun x y => K (x-y) :=
  ⟨fun _ => rfl, hs, hv, fun n i j => hK.comp (Onto.pair i j)⟩
lemma up_en {Z R : ℕ → ℝ} {ε κ E : ℝ} {v K : Space → ℝ} (wU : Weight (SU v K (enn Z R/κ)).potential) (hε : 0 ≤ ε) (hκ : 1+104*ε ≤ κ)
    (h1 : ∀ x, (∀ c, 0 < ‖x-ctr (R c)‖) → -∑ c ∈ range 3, Z c/‖x-ctr (R c)‖ ≤ κ*v x) (h2 : ∀ z, 0 < ‖z‖ → 1/‖z‖ ≤ κ*K z + ε*(1/‖z‖^2))
    {φ} (T : Trial φ) (P : Pauli 7 φ) (h : κ*(SU v K (enn Z R/κ)).energy φ < E*∫ x, φ x^2) : (molecule 14 7 (nucs Z R)).groundEnergy < E := by
  have reg := regular_molecule 14 7 (nucs Z R)
  --> reg : Regular (molecule 14 7 (nucs Z R))
  have k0 : 0 < κ := by linarith
  by_contra! g
  --> g : E ≤ (molecule 14 7 (nucs Z R)).groundEnergy  ⊢ False
  have A : AtLeast (SU v K (enn Z R/κ)) (E/κ) := fun ψ hψ hP => by
    --> ψ : (Fin 14 → Space) → ℝ;  hψ : Test ψ;  hP : (SU v K (enn Z R / κ)).Allowed ψ
    --> ⊢ E / κ * ∫ (x : Fin 14 → Space), ψ x ^ 2 ≤ (SU v K (enn Z R / κ)).energy ψ
    rw [div_mul_eq_mul_div, div_le_iff₀' k0]; refine (reg.le_groundEnergy_iff.1 g ψ hψ hP).trans ?_
    --> ⊢ (molecule 14 7 (nucs Z R)).energy ψ ≤ κ * (SU v K (enn Z R / κ)).energy ψ
    have i3 (i j) : Integrable fun x : Config 14 => 1/‖x i-x j‖^2*ψ x^2 := by fun_prop
    have j3 (i) := integrable_finsetSum (Iio i) fun j _ => i3 i j
    --> j3 : ∀ (i : Fin 14), Integrable (fun a => ∑ i_1 < i, 1 / ‖a i - a i_1‖ ^ 2 * ψ a ^ 2) volume
    have k3 := (integrable_finsetSum univ fun i _ => j3 i).const_mul ε
    --> k3 : Integrable (fun x => ε * ∑ i, ∑ i_1 < i, 1 / ‖x i - x i_1‖ ^ 2 * ψ x ^ 2) volume
    have k1 := (Energy.integrable wU hψ.trial).const_mul κ
    --> k1 : Integrable (fun x => κ * ((SU v K (enn Z R / κ)).potential x * ψ x ^ 2)) volume
    have := integral_mono_ae (Energy.integrable reg.weight hψ.trial) (k1.fun_add k3) ((ae_all R).mono fun x hx => by
      --> x : Config 14
      --> hx : (∀ (i : Fin 14) (c : ℕ), 0 < ‖x i - ctr (R c)‖) ∧ ∀ (i j : Fin 14), j ∈ Iio i → 0 < ‖x i - x j‖
      --> ⊢ (fun x => (molecule 14 7 (nucs Z R)).potential x * ψ x ^ 2) x ≤ (fun i => κ * ((SU v K (enn Z R / κ)).potential i * ψ i ^ 2) + ε * ∑ i_1, ∑ i_2 < i_1, 1 / ‖i i_1 - i i_2‖ ^ 2 * ψ i ^ 2) x
      simp only [← sum_mul, ← mul_assoc, ← add_mul]; refine mul_le_mul_of_nonneg_right ?_ (sq_nonneg _)
      --> ⊢ … ≤ κ * (SU v K (enn Z R / κ)).potential x + ε * ∑ i, ∑ i_1 < i, 1 / ‖x i - x i_1‖ ^ 2
      have a := sum_le_sum (s := univ) fun i _ => h1 _ (hx.1 i)
      --> a : ∑ i, -∑ c ∈ range 3, Z c / ‖x i - ctr (R c)‖ ≤ ∑ i, κ * v (x i)
      have b := sum_le_sum (s := univ) fun i _ => sum_le_sum fun j hj => h2 _ (hx.2 i j hj)
      --> b : ∑ i, ∑ i_1 < i, 1 / ‖x i - x i_1‖ ≤ ∑ i, ∑ i_1 < i, (κ * K (x i - x i_1) + ε * (1 / ‖x i - x i_1‖ ^ 2))
      simp only [sum_add_distrib, sum_neg_distrib, ← mul_sum] at a b
      --> a : -∑ x_1, ∑ c ∈ range 3, Z c / ‖x x_1 - ctr (R c)‖ ≤ κ * ∑ i, v (x i)
      --> b : ∑ i, ∑ i_1 < i, 1 / ‖x i - x i_1‖ ≤ κ * ∑ i, ∑ i_1 < i, K (x i - x i_1) + ε * ∑ i, ∑ i_1 < i, 1 / ‖x i - x i_1‖ ^ 2
      simp only [mpot, SU, mul_add, mul_div_cancel₀ _ k0.ne']; /-> ⊢ enn Z R + ∑ i, ∑ j < i, 1 / ‖x i - x j‖ - ∑ i, ∑ c ∈ range 3, Z c / ‖x i - ctr (R c)‖ ≤ enn Z R + κ * ∑ i, v (x i) + κ * ∑ i, ∑ j < i, K (x i - x j) + … -/ linarith)
    --> this : ∫ (x : Config 14), (molecule 14 7 (nucs Z R)).potential x * ψ x ^ 2 ≤ ∫ (x : Config 14), κ * ((SU v K (enn Z R / κ)).potential x * ψ x ^ 2) + ε * ∑ i, ∑ i_1 < i, 1 / ‖x i - x i_1‖ ^ 2 * ψ x ^ 2
    rw [integral_add k1 k3, integral_const_mul, integral_const_mul, integral_finsetSum _ fun i _ => j3 i] at this
    --> this : … ≤ (κ * ∫ (a : Config 14), (SU v K (enn Z R / κ)).potential a * ψ a ^ 2) + ε * ∑ i, ∫ (a : Config 14), ∑ i_1 < i, 1 / ‖a i - a i_1‖ ^ 2 * ψ a ^ 2
    have H : ∑ i, (∫ x : Config 14, ∑ j ∈ Iio i, 1/‖x i-x j‖^2*ψ x^2) ≤ 52*∑ i, ∫ x, gradSqOf i ψ x := by
      rw [mul_sum]; refine sum_le_sum fun i _ => ?_; rw [integral_finsetSum _ fun j _ => i3 i j]
      --> i : Fin 14;  x✝ : i ∈ univ
      --> ⊢ ∑ i_1 < i, ∫ (a : Config 14), 1 / ‖a i - a i_1‖ ^ 2 * ψ a ^ 2 ≤ 52 * ∫ (x : Config 14), gradSqOf i ψ x
      refine (sum_le_sum fun j hj => hardy_pair hψ (mem_Iio.1 hj).ne').trans ?_
      --> ⊢ ∑ i_1 < i, 4 * ∫ (x : Config 14), gradSqOf i ψ x ≤ 52 * ∫ (x : Config 14), gradSqOf i ψ x
      simp; /-> ⊢ ↑↑i * (4 * ∫ (x : Config 14), gradSqOf i ψ x) ≤ 52 * ∫ (x : Config 14), gradSqOf i ψ x -/ linarith [mul_le_mul_of_nonneg_right (show (i.1:ℝ) ≤ 13 from mod_cast (by omega)) (Energy.gradient_nonneg i ψ)]
    rw [energy_eq reg.weight hψ.trial, energy_eq wU hψ.trial]
    --> ⊢ ∑ i, (∫ (x : Config 14), gradSqOf i ψ x) / (2 * (molecule 14 7 (nucs Z R)).mass i) + ∫ (x : Fin 14 → Space), (molecule 14 7 (nucs Z R)).potential x * ψ x ^ 2 ≤ κ * (∑ i, (∫ (x : Config 14), gradSqOf i ψ x) / (2 * (SU v K (enn Z R / κ)).mass i) + ∫ (x : Fin 14 → Space), (SU v K (enn Z R / κ)).potential x * ψ x ^ 2)
    simp only [show ∀ i, (molecule 14 7 (nucs Z R)).mass i = 1 from fun _ => rfl, show ∀ i, (SU v K (enn Z R/κ)).mass i = 1 from fun _ => rfl, mul_one, ← sum_div]
    --> ⊢ (∑ i, ∫ (x : Config 14), gradSqOf i ψ x) / 2 + … ≤ κ * ((∑ i, ∫ (x : Config 14), gradSqOf i ψ x) / 2 + …)
    linarith [mul_le_mul_of_nonneg_right hκ (sum_nonneg (s := univ) fun i _ => Energy.gradient_nonneg i ψ), mul_le_mul_of_nonneg_left H hε]
  have := A.admits wU ((smoothable_pauli 7).admits T P)
  --> this : E / κ * ∫ (x : Config 14), φ x ^ 2 ≤ (SU v K (enn Z R / κ)).energy φ
  rw [div_mul_eq_mul_div, div_le_iff₀' k0] at this; /-> this : E * ∫ (x : Config 14), φ x ^ 2 ≤ κ * (SU v K (enn Z R / κ)).energy φ -/ linarith
end
end

-- Module G8
section
open QM Numerics Finset Real
lemma mgb {r0 n} (c a : ℝ) : Minorant r0 n (fun x => c*exp (-|a| *x^2)) (gb c a n) := by
  unfold gb; by_cases h : a = 0
  --> h : a = 0
  --> ⊢ Minorant r0 n (fun x => c * rexp (-|a| * x ^ 2)) fun r R k => if a = 0 then qm_cell n r R k (if k = 0 then c else 0) (if k = 0 then c else 0) else qm_below_gaussian c |a| n r R k
  · simpa [h] using minorant_of_derivs (r₀ := r0) (n := n) (fun k _ => if k = 0 then c else 0) (fun k _ => if k = 0 then c else 0) (fun k s _ => by simpa using hasDerivAt_const s _) (by simp)
  --> h : ¬a = 0
  --> ⊢ Minorant r0 n (fun x => c * rexp (-|a| * x ^ 2)) fun r R k => if a = 0 then qm_cell n r R k (if k = 0 then c else 0) (if k = 0 then c else 0) else qm_below_gaussian c |a| n r R k
  · simpa only [h, if_false] using minorant_gaussian c (abs_nonneg a)
lemma mle {f P B n} (h : Minorant 0 n f P) (c : ∀ i < 9400, B ≤ P (msh i) (msh (i+1)) 0 + ∑ k ∈ range n, min 0 (P (msh i) (msh (i+1)) (k+1))) {x} (hx : 0 < x) : B ≤ f x := by
  have z : msh 0 = 0 := by simp [msh]
  exact Minorant.le (g := msh) (z ▸ h) c (by simp) z.ge hx (z.trans_le hx.le) (.inl (by simp [msh]))
lemma findc (g : ℕ → ℝ) {m : ℕ} {x : ℝ} (hm : 0 < m) (h0 : g 0 ≤ x) (h : g (m-1+1) ≤ g (m-1)) : ∃ i < m, g i ≤ x ∧ (g i < g (i+1) → x ≤ g (i+1)) := by
  by_cases a : g (m-1) ≤ x
  --> a : g (m - 1) ≤ x
  · exact ⟨m-1, by omega, a, fun _ => by linarith⟩
  --> a : ¬g (m - 1) ≤ x
  · obtain ⟨i,a,b,c⟩ := exists_mesh_cell g (m := m-1) (Nat.pos_of_ne_zero fun e => a (e ▸ h0)) ⟨h0, (not_le.1 a).le⟩
    --> i : ℕ;  a : i < m - 1;  b : g i ≤ x;  c : x ≤ g (i + 1)
    exact ⟨i, by omega, b, fun _ => c⟩
lemma Dmom (t p x) : HermiteGaussian.D t p x = mom t (-2*p*x) (-2*p) * exp (-p*x^2) := by
  have key (n : ℕ) : ∀ m a b, HermiteGaussian.D m p x = a*exp (-p*x^2) → HermiteGaussian.D (m-1) p x = b*exp (-p*x^2) → HermiteGaussian.D (m+n) p x = mgo n m (-2*p*x) (-2*p) a b*exp (-p*x^2) := by
    induction n with
    --> ⊢ ∀ (m : ℕ) (a b : ℝ), … → … → HermiteGaussian.D (m + 0) p x = mgo 0 m (-2 * p * x) (-2 * p) a b * rexp (-p * x ^ 2)
    | zero => intro m x y h _; rw [mgo]; /-> m : ℕ;  y : ℝ;  h : HermiteGaussian.D m p x✝ = x * rexp (-p * x✝ ^ 2);  a✝ : HermiteGaussian.D (m - 1) p x✝ = y * rexp (-p * x✝ ^ 2)  ⊢ HermiteGaussian.D (m + 0) p x✝ = (if 0 = 0 then x else mgo (0 - 1) (m + 1) (-2 * p * x✝) (-2 * p) (-2 * p * x✝ * x + ↑m * (-2 * p) * y) x) * rexp (-p * x✝ ^ 2) -/ simpa using h
    --> ih : ∀ (m : ℕ) (a b : ℝ), HermiteGaussian.D m p x = a * rexp (-p * x ^ 2) → HermiteGaussian.D (m - 1) p x = b * rexp (-p * x ^ 2) → HermiteGaussian.D (m + n) p x = mgo n m (-2 * p * x) (-2 * p) a b * rexp (-p * x ^ 2)
    --> ⊢ ∀ (m : ℕ) (a b : ℝ), … → … → HermiteGaussian.D (m + (n + 1)) p x = mgo (n + 1) m (-2 * p * x) (-2 * p) a b * rexp (-p * x ^ 2)
    | succ n ih => intro m x y h g; rw [mgo, if_neg (by simp), show m+(n+1) = m+1+n by ring]; exact ih _ _ _ (by rw [HermiteGaussian.D_succ,h,g]; ring) h
  rcases t with _|n
  --> ⊢ HermiteGaussian.D 0 p x = mom 0 (-2 * p * x) (-2 * p) * rexp (-p * x ^ 2)
  · simp [mom, HermiteGaussian.D_zero]
  --> n : ℕ  ⊢ HermiteGaussian.D (n + 1) p x = mom (n + 1) (-2 * p * x) (-2 * p) * rexp (-p * x ^ 2)
  · rw [mom, if_neg (by simp), add_comm n, Nat.add_sub_cancel_left]; /-> ⊢ HermiteGaussian.D (1 + n) p x = mgo n 1 (-2 * p * x) (-2 * p) (-2 * p * x) 1 * rexp (-p * x ^ 2) -/ exact key _ _ _ _ (by rw [HermiteGaussian.D_succ, HermiteGaussian.D_zero]; simp; ring) (by simp [HermiteGaussian.D_zero])
lemma offdot (n : ℕ) (a b : ℕ → ℕ) (o p : ℕ) : ∑ k ∈ range n, ((a k:ℝ)-o)*((b k:ℝ)-p) = ((∑ k ∈ range n, a k*b k + n*o*p : ℕ):ℝ) - ((p*∑ k ∈ range n, a k + o*∑ k ∈ range n, b k : ℕ):ℝ) := by
  push_cast; simp only [sub_mul, mul_sub, sum_sub_distrib, ← sum_mul, ← mul_sum, sum_const, card_range, nsmul_eq_mul]; /-> ⊢ ∑ x ∈ range n, ↑(a x) * ↑(b x) - ↑o * ∑ i ∈ range n, ↑(b i) - ((∑ i ∈ range n, ↑(a i)) * ↑p - ↑n * ↑o * ↑p) = ∑ x ∈ range n, ↑(a x) * ↑(b x) + ↑n * ↑o * ↑p - (↑p * ∑ x ∈ range n, ↑(a x) + ↑o * ∑ x ∈ range n, ↑(b x)) -/ ring
lemma hP4 {M : ℕ} {P : ℕ → Prop} (h : ∀ i < M, P i) {i} (hi : i ∈ range M) : P i := h i (mem_range.1 hi)
lemma wpot {S a q R} : Weight (pot S a q R) := by have : Tempered (pot S a q R) := temp_pot ..; fun_prop
lemma scg {n : ℕ} {f g : ℕ → ℝ} (h : ∀ i < n, f i = g i) : ∑ i ∈ range n, f i = ∑ i ∈ range n, g i := sum_congr rfl fun i hi => h i (mem_range.1 hi)
lemma xo_comm (a b) : xo a b = xo b a := by simp only [xo, add_comm]
lemma xo_ne {a b c d} : xo a b ≠ xo c d → xo a c ≠ xo b d := by
  have k (a b c d) : xo a b = xo c d ↔ (a+b)%2 = (c+d)%2 ∧ (a/2+b/2)%2 = (c/2+d/2)%2 := by unfold xo; /-> ⊢ (a + b) % 2 + 2 * ((a / 2 + b / 2) % 2) = (c + d) % 2 + 2 * ((c / 2 + d / 2) % 2) ↔ … -/ omega
  have m (a b c d : ℕ) : (a+c)%2 = (b+d)%2 → (a+b)%2 = (c+d)%2 := by omega
  simp only [Ne, k]; /-> ⊢ ¬((a + b) % 2 = (c + d) % 2 ∧ (a / 2 + b / 2) % 2 = (c / 2 + d / 2) % 2) → ¬((a + c) % 2 = (b + d) % 2 ∧ (a / 2 + c / 2) % 2 = (b / 2 + d / 2) % 2) -/ exact mt (And.imp (m _ _ _ _) (m _ _ _ _))
end

-- Module CoreUA
def CoreUA.Facts : Prop :=
  (∀ «l» : ℕ, «l» < (Numerics.«nO_UA») → (((Numerics.«ocl_UA» «l») < (4 : ℕ)) ∧ (∀ «j» : ℕ, «j» < (Numerics.«ol_UA» «l») → (∀ «i» : ℕ, «i» < (Numerics.«tn_UA» (Numerics.«pt_UA» (Numerics.«opr_UA» «l» «j»))) → ((((Numerics.«xk_UA» (Numerics.«ti_UA» (Numerics.«pt_UA» (Numerics.«opr_UA» «l» «j»)) «i»)) % (2 : ℕ)) + ((2 : ℕ) * ((Numerics.«xk_UA» (Numerics.«tj_UA» (Numerics.«pt_UA» (Numerics.«opr_UA» «l» «j»)) «i»)) % (2 : ℕ)))) = (Numerics.«ocl_UA» «l»)))))) ∧
  True
section
open QM Numerics Finset Real QM.Gaussian
noncomputable section
set_option maxHeartbeats 300000
lemma og0_UA (o) : 0 ≤ og_UA o := by unfold og_UA; /-> ⊢ 0 ≤ if o < 2 then 0 else |av_UA (o - 2)| -/ split_ifs <;> simp
lemma geo_UA : geometryA = nucs Zn_UA Rn_UA := by simp [geometryA, nucs, Zn_UA, Rn_UA, ctr]
def xl_UA (p : ℕ) := line (xa_UA p) (xR_UA p) (xk_UA p)
lemma xap_UA (p) : 0 < xa_UA p := posi_pos _
lemma xT_UA (p) : Trial (xl_UA p) := trial_line (xap_UA p) _ _
def xop_UA (o p : ℕ) (x : ℝ) := ∑ j ∈ range (xol_UA o), xoc_UA o p j * (line (xa_UA p) (xR_UA p) (xow_UA o p j) x * exp (-og_UA o*(x-xoC_UA j)^2))
lemma xTo_UA (o p) : Trial (xop_UA o p) := Trial.sum _ fun j _ => ((trial_line (xap_UA p) _ _).mul_tempered (temp_g (og0_UA o) _)).const_mul _
lemma xraw_e_UA (o u p q) : xraw_UA o u p q = ∫ x, xop_UA o p x * xop_UA u q x := by
  unfold xop_UA xraw_UA; rw [integral_sum_mul_sum _ _ _ _ fun i _ j _ => (((trial_line (xap_UA p) _ _).mul_tempered (temp_g (og0_UA o) _)).mul_tempered ((trial_line (xap_UA q) _ _).mul_tempered (temp_g (og0_UA u) _)).tempered).integrable]
  simp only [gfour_eq (show 0 < xa_UA p+xa_UA q+og_UA o+og_UA u by linarith [xap_UA p, xap_UA q, og0_UA o, og0_UA u])]
lemma xop0_UA (p) : xop_UA 0 p = xl_UA p := by ext x; /-> x : ℝ  ⊢ xop_UA 0 p x = xl_UA p x -/ simp [xop_UA, xol_UA, xoc_UA, xow_UA, og_UA, xl_UA]
lemma xop1_UA (p) : xop_UA 1 p = dd (xa_UA p) (xR_UA p) (xk_UA p) := by
  ext x; simp [xop_UA, xol_UA, xoc_UA, xow_UA, og_UA, dd, line', sum_range_succ]
  --> x : ℝ  ⊢ (long)
  rcases xk_UA p with _|_|k <;> simp <;> ring_nf
lemma xop2_UA (s p x) : xop_UA (s+2) p x = xl_UA p x * exp (-|av_UA s| *x^2) := by
  simp [xop_UA, xol_UA, xoc_UA, xow_UA, og_UA, xl_UA, xoC_UA, mul_sum, mul_left_comm]
lemma xM_r_UA (a b c d) : xMr_UA a b c d = ∫ x, xop_UA (c+2) a x * xop_UA (d+2) b x := xraw_e_UA ..
lemma xM_m_UA (a b c d) : xM_UA a b c d = xMr_UA a b c d := by
  have s0 (a b c d) : xMr_UA a b c d = xMr_UA b a c d := by simp only [xM_r_UA]; /-> ⊢ ∫ (x : ℝ), xop_UA (c + 2) a x * xop_UA (d + 2) b x = ∫ (x : ℝ), xop_UA (c + 2) b x * xop_UA (d + 2) a x -/ exact congrArg _ (funext fun x => by simp only [xop2_UA]; /-> x : ℝ  ⊢ xl_UA a x * rexp (-|av_UA c| * x ^ 2) * (xl_UA b x * rexp (-|av_UA d| * x ^ 2)) = xl_UA b x * rexp (-|av_UA c| * x ^ 2) * (xl_UA a x * rexp (-|av_UA d| * x ^ 2)) -/ ring)
  have s1 (a b c d) : xMr_UA a b c d = xMr_UA a b d c := by simp only [xM_r_UA]; /-> ⊢ ∫ (x : ℝ), xop_UA (c + 2) a x * xop_UA (d + 2) b x = ∫ (x : ℝ), xop_UA (d + 2) a x * xop_UA (c + 2) b x -/ exact congrArg _ (funext fun x => by simp only [xop2_UA]; /-> x : ℝ  ⊢ xl_UA a x * rexp (-|av_UA c| * x ^ 2) * (xl_UA b x * rexp (-|av_UA d| * x ^ 2)) = xl_UA a x * rexp (-|av_UA d| * x ^ 2) * (xl_UA b x * rexp (-|av_UA c| * x ^ 2)) -/ ring)
  unfold xM_UA; extract_lets u i P Q; split_ifs with h; swap; /-> u i P Q : ℕ;  h : ¬((xAf_UA P = a ∧ xAg_UA P = b ∨ xAf_UA P = b ∧ xAg_UA P = a) ∧ (ssf_UA Q = c ∧ ssg_UA Q = d ∨ ssf_UA Q = d ∧ ssg_UA Q = c))  ⊢ xMr_UA a b c d = xMr_UA a b c d -/ rfl
  --> u i P Q : ℕ
  --> h : (xAf_UA P = a ∧ xAg_UA P = b ∨ xAf_UA P = b ∧ xAg_UA P = a) ∧ (ssf_UA Q = c ∧ ssg_UA Q = d ∨ ssf_UA Q = d ∧ ssg_UA Q = c)
  --> ⊢ xMt_UA i = xMr_UA a b c d
  unfold xMt_UA; simp only [P,Q] at h; clear_value i; generalize xMr_UA = F at *
  --> h : (xAf_UA (xMw_UA (i / 32)) = a ∧ xAg_UA (xMw_UA (i / 32)) = b ∨ xAf_UA (xMw_UA (i / 32)) = b ∧ xAg_UA (xMw_UA (i / 32)) = a) ∧ (ssf_UA (xMq_UA i) = c ∧ ssg_UA (xMq_UA i) = d ∨ ssf_UA (xMq_UA i) = d ∧ ssg_UA (xMq_UA i) = c)
  --> F : ℕ → ℕ → ℕ → ℕ → ℝ;  s0 : ∀ (a b c d : ℕ), F a b c d = F b a c d
  --> s1 : ∀ (a b c d : ℕ), F a b c d = F a b d c
  --> ⊢ F (xAf_UA (xMw_UA (i / 32))) (xAg_UA (xMw_UA (i / 32))) (ssf_UA (xMq_UA i)) (ssg_UA (xMq_UA i)) = F a b c d
  casesm* _ ∨ _, _ ∧ _ <;> grind
lemma xL_e_UA (o u p q) : xL_UA o u p q = ∫ x, xop_UA o p x * xop_UA u q x := by
  unfold xL_UA xone_UA; split_ifs
  --> h✝ : o < 2  ⊢ xraw_UA o u p q = ∫ (x : ℝ), xop_UA o p x * xop_UA u q x
  · exact xraw_e_UA ..
  --> h✝¹ : ¬o < 2;  h✝ : u < 2  ⊢ xraw_UA u o q p = ∫ (x : ℝ), xop_UA o p x * xop_UA u q x
  · simp only [xraw_e_UA, mul_comm]
  --> h✝¹ : ¬o < 2;  h✝ : ¬u < 2  ⊢ xM_UA p q (o - 2) (u - 2) = ∫ (x : ℝ), xop_UA o p x * xop_UA u q x
  · rw [xM_m_UA, xM_r_UA, Nat.sub_add_cancel (by omega), Nat.sub_add_cancel (by omega)]
lemma xE_r_UA (a b c d g) : xEr_UA a b c d g = L4 |fb_UA g| (xl_UA a) (xl_UA b) (xl_UA c) (xl_UA d) := by
  have p := add_pos (xap_UA a) (xap_UA b); have q := add_pos (xap_UA c) (xap_UA d)
  --> p : 0 < xa_UA a + xa_UA b;  q : 0 < xa_UA c + xa_UA d
  unfold xl_UA; rw [L4_eq (abs_nonneg _) p q (line_mul p.ne') (line_mul q.ne')]
  simp only [xEr_UA, xpf_UA, xpe_UA, xpc_UA, Dmom, mul_sum]; refine scg fun _ _ => scg fun _ _ => ?_
  --> x✝² : x✝³ < xk_UA a + xk_UA b + 1;  x✝ : x✝¹ < xk_UA c + xk_UA d + 1  ⊢ (long)
  generalize mom _ _ _ = m; generalize exp _ = e; generalize √_ = s; /-> m e s : ℝ  ⊢ π / s * e * (qm_product (xa_UA a) (xR_UA a) (xk_UA a) (xa_UA b) (xR_UA b) (xk_UA b) x✝³ * ((-1) ^ x✝¹ * qm_product (xa_UA c) (xR_UA c) (xk_UA c) (xa_UA d) (xR_UA d) (xk_UA d) x✝¹ * m)) = qm_product (xa_UA a) (xR_UA a) (xk_UA a) (xa_UA b) (xR_UA b) (xk_UA b) x✝³ * ((-1) ^ x✝¹ * qm_product (xa_UA c) (xR_UA c) (xk_UA c) (xa_UA d) (xR_UA d) (xk_UA d) x✝¹ * (π / s * (m * e))) -/ ring
lemma xE_m_UA (a b c d g) : xE_UA a b c d g = xEr_UA a b c d g := by
  have s0 (a b c d g) : xEr_UA a b c d g = xEr_UA b a c d g := by simp only [xE_r_UA]; /-> ⊢ L4 |fb_UA g| (xl_UA a) (xl_UA b) (xl_UA c) (xl_UA d) = L4 |fb_UA g| (xl_UA b) (xl_UA a) (xl_UA c) (xl_UA d) -/ exact L4_l ..
  have s1 (a b c d g) : xEr_UA a b c d g = xEr_UA a b d c g := by simp only [xE_r_UA]; /-> ⊢ L4 |fb_UA g| (xl_UA a) (xl_UA b) (xl_UA c) (xl_UA d) = L4 |fb_UA g| (xl_UA a) (xl_UA b) (xl_UA d) (xl_UA c) -/ exact L4_r ..
  have s2 (a b c d g) : xEr_UA a b c d g = xEr_UA c d a b g := by simp only [xE_r_UA]; /-> ⊢ L4 |fb_UA g| (xl_UA a) (xl_UA b) (xl_UA c) (xl_UA d) = L4 |fb_UA g| (xl_UA c) (xl_UA d) (xl_UA a) (xl_UA b) -/ exact L4_s (abs_nonneg _) (xT_UA _) (xT_UA _) (xT_UA _) (xT_UA _)
  unfold xE_UA; extract_lets u i P Q; split_ifs with h; swap; /-> u i P Q : ℕ;  h : ¬((xBf_UA P = a ∧ xBg_UA P = b ∨ xBf_UA P = b ∧ xBg_UA P = a) ∧ (xBf_UA Q = c ∧ xBg_UA Q = d ∨ xBf_UA Q = d ∧ xBg_UA Q = c) ∨ (xBf_UA P = c ∧ xBg_UA P = d ∨ xBf_UA P = d ∧ xBg_UA P = c) ∧ (xBf_UA Q = a ∧ xBg_UA Q = b ∨ xBf_UA Q = b ∧ xBg_UA Q = a))  ⊢ xEr_UA a b c d g = xEr_UA a b c d g -/ rfl
  --> u i P Q : ℕ
  --> h : (xBf_UA P = a ∧ xBg_UA P = b ∨ xBf_UA P = b ∧ xBg_UA P = a) ∧ (xBf_UA Q = c ∧ xBg_UA Q = d ∨ xBf_UA Q = d ∧ xBg_UA Q = c) ∨ (xBf_UA P = c ∧ xBg_UA P = d ∨ xBf_UA P = d ∧ xBg_UA P = c) ∧ (xBf_UA Q = a ∧ xBg_UA Q = b ∨ xBf_UA Q = b ∧ xBg_UA Q = a)
  --> ⊢ xEt_UA i g = xEr_UA a b c d g
  unfold xEt_UA; simp only [P,Q] at h; clear_value i; generalize xEr_UA = F at *
  --> F : ℕ → ℕ → ℕ → ℕ → ℕ → ℝ;  s0 : ∀ (a b c d g : ℕ), F a b c d g = F b a c d g
  --> s1 : ∀ (a b c d g : ℕ), F a b c d g = F a b d c g;  s2 : ∀ (a b c d g : ℕ), F a b c d g = F c d a b g
  --> ⊢ F (xBf_UA (xEw_UA (i / 32))) (xBg_UA (xEw_UA (i / 32))) (xBf_UA (xEq_UA i)) (xBg_UA (xEq_UA i)) g = F a b c d g
  casesm* _ ∨ _, _ ∧ _ <;> grind
def zl_UA (p : ℕ) := line (za_UA p) (zR_UA p) (zk_UA p)
lemma zap_UA (p) : 0 < za_UA p := posi_pos _
lemma zT_UA (p) : Trial (zl_UA p) := trial_line (zap_UA p) _ _
def zop_UA (o p : ℕ) (x : ℝ) := ∑ j ∈ range (zol_UA o), zoc_UA o p j * (line (za_UA p) (zR_UA p) (zow_UA o p j) x * exp (-og_UA o*(x-zoC_UA j)^2))
lemma zTo_UA (o p) : Trial (zop_UA o p) := Trial.sum _ fun j _ => ((trial_line (zap_UA p) _ _).mul_tempered (temp_g (og0_UA o) _)).const_mul _
lemma zraw_e_UA (o u p q) : zraw_UA o u p q = ∫ x, zop_UA o p x * zop_UA u q x := by
  unfold zop_UA zraw_UA; rw [integral_sum_mul_sum _ _ _ _ fun i _ j _ => (((trial_line (zap_UA p) _ _).mul_tempered (temp_g (og0_UA o) _)).mul_tempered ((trial_line (zap_UA q) _ _).mul_tempered (temp_g (og0_UA u) _)).tempered).integrable]
  simp only [gfour_eq (show 0 < za_UA p+za_UA q+og_UA o+og_UA u by linarith [zap_UA p, zap_UA q, og0_UA o, og0_UA u])]
lemma zop0_UA (p) : zop_UA 0 p = zl_UA p := by ext x; /-> x : ℝ  ⊢ zop_UA 0 p x = zl_UA p x -/ simp [zop_UA, zol_UA, zoc_UA, zow_UA, og_UA, zl_UA]
lemma zop1_UA (p) : zop_UA 1 p = dd (za_UA p) (zR_UA p) (zk_UA p) := by
  ext x; simp [zop_UA, zol_UA, zoc_UA, zow_UA, og_UA, dd, line', sum_range_succ]
  --> x : ℝ  ⊢ (long)
  rcases zk_UA p with _|_|k <;> simp <;> ring_nf
lemma zop2_UA (s p x) : zop_UA (s+2) p x = zl_UA p x * ∑ c ∈ range 3, qs_UA c s * exp (-|av_UA s| *(x-Rn_UA c)^2) := by
  simp [zop_UA, zol_UA, zoc_UA, zow_UA, og_UA, zl_UA, zoC_UA, mul_sum, mul_left_comm]
lemma zM_r_UA (a b c d) : zMr_UA a b c d = ∫ x, zop_UA (c+2) a x * zop_UA (d+2) b x := zraw_e_UA ..
lemma zM_m_UA (a b c d) : zM_UA a b c d = zMr_UA a b c d := by
  have s0 (a b c d) : zMr_UA a b c d = zMr_UA b a c d := by simp only [zM_r_UA]; /-> ⊢ ∫ (x : ℝ), zop_UA (c + 2) a x * zop_UA (d + 2) b x = ∫ (x : ℝ), zop_UA (c + 2) b x * zop_UA (d + 2) a x -/ exact congrArg _ (funext fun x => by simp only [zop2_UA]; /-> x : ℝ  ⊢ (zl_UA a x * ∑ c_1 ∈ range 3, qs_UA c_1 c * rexp (-|av_UA c| * (x - Rn_UA c_1) ^ 2)) * (zl_UA b x * ∑ c ∈ range 3, qs_UA c d * rexp (-|av_UA d| * (x - Rn_UA c) ^ 2)) = (zl_UA b x * ∑ c_1 ∈ range 3, qs_UA c_1 c * rexp (-|av_UA c| * (x - Rn_UA c_1) ^ 2)) * (zl_UA a x * ∑ c ∈ range 3, qs_UA c d * rexp (-|av_UA d| * (x - Rn_UA c) ^ 2)) -/ ring)
  have s1 (a b c d) : zMr_UA a b c d = zMr_UA a b d c := by simp only [zM_r_UA]; /-> ⊢ ∫ (x : ℝ), zop_UA (c + 2) a x * zop_UA (d + 2) b x = ∫ (x : ℝ), zop_UA (d + 2) a x * zop_UA (c + 2) b x -/ exact congrArg _ (funext fun x => by simp only [zop2_UA]; /-> x : ℝ  ⊢ (zl_UA a x * ∑ c_1 ∈ range 3, qs_UA c_1 c * rexp (-|av_UA c| * (x - Rn_UA c_1) ^ 2)) * (zl_UA b x * ∑ c ∈ range 3, qs_UA c d * rexp (-|av_UA d| * (x - Rn_UA c) ^ 2)) = (zl_UA a x * ∑ c ∈ range 3, qs_UA c d * rexp (-|av_UA d| * (x - Rn_UA c) ^ 2)) * (zl_UA b x * ∑ c_1 ∈ range 3, qs_UA c_1 c * rexp (-|av_UA c| * (x - Rn_UA c_1) ^ 2)) -/ ring)
  unfold zM_UA; extract_lets u i P Q; split_ifs with h; swap; /-> u i P Q : ℕ;  h : ¬((zAf_UA P = a ∧ zAg_UA P = b ∨ zAf_UA P = b ∧ zAg_UA P = a) ∧ (ssf_UA Q = c ∧ ssg_UA Q = d ∨ ssf_UA Q = d ∧ ssg_UA Q = c))  ⊢ zMr_UA a b c d = zMr_UA a b c d -/ rfl
  --> u i P Q : ℕ
  --> h : (zAf_UA P = a ∧ zAg_UA P = b ∨ zAf_UA P = b ∧ zAg_UA P = a) ∧ (ssf_UA Q = c ∧ ssg_UA Q = d ∨ ssf_UA Q = d ∧ ssg_UA Q = c)
  --> ⊢ zMt_UA i = zMr_UA a b c d
  unfold zMt_UA; simp only [P,Q] at h; clear_value i; generalize zMr_UA = F at *
  --> h : (zAf_UA (zMw_UA (i / 32)) = a ∧ zAg_UA (zMw_UA (i / 32)) = b ∨ zAf_UA (zMw_UA (i / 32)) = b ∧ zAg_UA (zMw_UA (i / 32)) = a) ∧ (ssf_UA (zMq_UA i) = c ∧ ssg_UA (zMq_UA i) = d ∨ ssf_UA (zMq_UA i) = d ∧ ssg_UA (zMq_UA i) = c)
  --> F : ℕ → ℕ → ℕ → ℕ → ℝ;  s0 : ∀ (a b c d : ℕ), F a b c d = F b a c d
  --> s1 : ∀ (a b c d : ℕ), F a b c d = F a b d c
  --> ⊢ F (zAf_UA (zMw_UA (i / 32))) (zAg_UA (zMw_UA (i / 32))) (ssf_UA (zMq_UA i)) (ssg_UA (zMq_UA i)) = F a b c d
  casesm* _ ∨ _, _ ∧ _ <;> grind
lemma zL_e_UA (o u p q) : zL_UA o u p q = ∫ x, zop_UA o p x * zop_UA u q x := by
  unfold zL_UA zone_UA; split_ifs
  --> h✝ : o < 2  ⊢ zraw_UA o u p q = ∫ (x : ℝ), zop_UA o p x * zop_UA u q x
  · exact zraw_e_UA ..
  --> h✝¹ : ¬o < 2;  h✝ : u < 2  ⊢ zraw_UA u o q p = ∫ (x : ℝ), zop_UA o p x * zop_UA u q x
  · simp only [zraw_e_UA, mul_comm]
  --> h✝¹ : ¬o < 2;  h✝ : ¬u < 2  ⊢ zM_UA p q (o - 2) (u - 2) = ∫ (x : ℝ), zop_UA o p x * zop_UA u q x
  · rw [zM_m_UA, zM_r_UA, Nat.sub_add_cancel (by omega), Nat.sub_add_cancel (by omega)]
lemma zE_r_UA (a b c d g) : zEr_UA a b c d g = L4 |fb_UA g| (zl_UA a) (zl_UA b) (zl_UA c) (zl_UA d) := by
  have p := add_pos (zap_UA a) (zap_UA b); have q := add_pos (zap_UA c) (zap_UA d)
  --> p : 0 < za_UA a + za_UA b;  q : 0 < za_UA c + za_UA d
  unfold zl_UA; rw [L4_eq (abs_nonneg _) p q (line_mul p.ne') (line_mul q.ne')]
  simp only [zEr_UA, zpf_UA, zpe_UA, zpc_UA, Dmom, mul_sum]; refine scg fun _ _ => scg fun _ _ => ?_
  --> x✝² : x✝³ < zk_UA a + zk_UA b + 1;  x✝ : x✝¹ < zk_UA c + zk_UA d + 1  ⊢ (long)
  generalize mom _ _ _ = m; generalize exp _ = e; generalize √_ = s; /-> m e s : ℝ  ⊢ π / s * e * (qm_product (za_UA a) (zR_UA a) (zk_UA a) (za_UA b) (zR_UA b) (zk_UA b) x✝³ * ((-1) ^ x✝¹ * qm_product (za_UA c) (zR_UA c) (zk_UA c) (za_UA d) (zR_UA d) (zk_UA d) x✝¹ * m)) = qm_product (za_UA a) (zR_UA a) (zk_UA a) (za_UA b) (zR_UA b) (zk_UA b) x✝³ * ((-1) ^ x✝¹ * qm_product (za_UA c) (zR_UA c) (zk_UA c) (za_UA d) (zR_UA d) (zk_UA d) x✝¹ * (π / s * (m * e))) -/ ring
lemma zE_m_UA (a b c d g) : zE_UA a b c d g = zEr_UA a b c d g := by
  have s0 (a b c d g) : zEr_UA a b c d g = zEr_UA b a c d g := by simp only [zE_r_UA]; /-> ⊢ L4 |fb_UA g| (zl_UA a) (zl_UA b) (zl_UA c) (zl_UA d) = L4 |fb_UA g| (zl_UA b) (zl_UA a) (zl_UA c) (zl_UA d) -/ exact L4_l ..
  have s1 (a b c d g) : zEr_UA a b c d g = zEr_UA a b d c g := by simp only [zE_r_UA]; /-> ⊢ L4 |fb_UA g| (zl_UA a) (zl_UA b) (zl_UA c) (zl_UA d) = L4 |fb_UA g| (zl_UA a) (zl_UA b) (zl_UA d) (zl_UA c) -/ exact L4_r ..
  have s2 (a b c d g) : zEr_UA a b c d g = zEr_UA c d a b g := by simp only [zE_r_UA]; /-> ⊢ L4 |fb_UA g| (zl_UA a) (zl_UA b) (zl_UA c) (zl_UA d) = L4 |fb_UA g| (zl_UA c) (zl_UA d) (zl_UA a) (zl_UA b) -/ exact L4_s (abs_nonneg _) (zT_UA _) (zT_UA _) (zT_UA _) (zT_UA _)
  unfold zE_UA; extract_lets u i P Q; split_ifs with h; swap; /-> u i P Q : ℕ;  h : ¬((zBf_UA P = a ∧ zBg_UA P = b ∨ zBf_UA P = b ∧ zBg_UA P = a) ∧ (zBf_UA Q = c ∧ zBg_UA Q = d ∨ zBf_UA Q = d ∧ zBg_UA Q = c) ∨ (zBf_UA P = c ∧ zBg_UA P = d ∨ zBf_UA P = d ∧ zBg_UA P = c) ∧ (zBf_UA Q = a ∧ zBg_UA Q = b ∨ zBf_UA Q = b ∧ zBg_UA Q = a))  ⊢ zEr_UA a b c d g = zEr_UA a b c d g -/ rfl
  --> u i P Q : ℕ
  --> h : (zBf_UA P = a ∧ zBg_UA P = b ∨ zBf_UA P = b ∧ zBg_UA P = a) ∧ (zBf_UA Q = c ∧ zBg_UA Q = d ∨ zBf_UA Q = d ∧ zBg_UA Q = c) ∨ (zBf_UA P = c ∧ zBg_UA P = d ∨ zBf_UA P = d ∧ zBg_UA P = c) ∧ (zBf_UA Q = a ∧ zBg_UA Q = b ∨ zBf_UA Q = b ∧ zBg_UA Q = a)
  --> ⊢ zEt_UA i g = zEr_UA a b c d g
  unfold zEt_UA; simp only [P,Q] at h; clear_value i; generalize zEr_UA = F at *
  --> F : ℕ → ℕ → ℕ → ℕ → ℕ → ℝ;  s0 : ∀ (a b c d g : ℕ), F a b c d g = F b a c d g
  --> s1 : ∀ (a b c d g : ℕ), F a b c d g = F a b d c g;  s2 : ∀ (a b c d g : ℕ), F a b c d g = F c d a b g
  --> ⊢ F (zBf_UA (zEw_UA (i / 32))) (zBg_UA (zEw_UA (i / 32))) (zBf_UA (zEq_UA i)) (zBg_UA (zEq_UA i)) g = F a b c d g
  casesm* _ ∨ _, _ ∧ _ <;> grind
def vv_UA := pot nS_UA av_UA qs_UA Rn_UA
lemma wv_UA : Weight vv_UA := wpot
def b3_UA (i j k : ℕ) := sp3 (xl_UA i) (xl_UA j) (zl_UA k)
def w3_UA (i j k : ℕ) := cmb (nS_UA+3) (fun _ => 1) fun s => sp3 (xop_UA (if s = 0 then 1 else if s < 3 then 0 else s-1) i) (xop_UA (if s = 1 then 1 else if s < 3 then 0 else s-1) j) (zop_UA (s-1) k)
lemma Tb_UA (i j k) : Trial (b3_UA i j k) := trial_sp3 (xT_UA _) (xT_UA _) (zT_UA _)
lemma Rb_UA (i j k) : Rl vv_UA (b3_UA i j k) (w3_UA i j k) := by
  have : w3_UA i j k = fun x => sp3 (dd (xa_UA i) (xR_UA i) (xk_UA i)) (xl_UA j) (zl_UA k) x + sp3 (xl_UA i) (dd (xa_UA j) (xR_UA j) (xk_UA j)) (zl_UA k) x + sp3 (xl_UA i) (xl_UA j) (dd (za_UA k) (zR_UA k) (zk_UA k)) x + vv_UA x * b3_UA i j k x := by
    ext x; rw [w3_UA, cmb, add_comm, sum_range_add]; refine congrArg₂ _ ?_ ?_
    --> x : Space
    --> ⊢ ∑ x_1 ∈ range 3, 1 * sp3 (xop_UA (if x_1 = 0 then 1 else if x_1 < 3 then 0 else x_1 - 1) i) (xop_UA (if x_1 = 1 then 1 else if x_1 < 3 then 0 else x_1 - 1) j) (zop_UA (x_1 - 1) k) x = …
    · simp [sum_range_succ, xop0_UA, xop1_UA, zop0_UA, zop1_UA]
    --> x : Space
    --> ⊢ ∑ x_1 ∈ range nS_UA, 1 * sp3 (xop_UA (if 3 + x_1 = 0 then 1 else if 3 + x_1 < 3 then 0 else 3 + x_1 - 1) i) (xop_UA (if 3 + x_1 = 1 then 1 else if 3 + x_1 < 3 then 0 else 3 + x_1 - 1) j) (zop_UA (3 + x_1 - 1) k) x = vv_UA x * b3_UA i j k x
    · rw [vv_UA, pot, sum_comm, sum_mul]; refine scg fun s _ => ?_
      --> s : ℕ;  x✝ : s < nS_UA
      --> ⊢ 1 * sp3 (xop_UA (if 3 + s = 0 then 1 else if 3 + s < 3 then 0 else 3 + s - 1) i) (xop_UA (if 3 + s = 1 then 1 else if 3 + s < 3 then 0 else 3 + s - 1) j) (zop_UA (3 + s - 1) k) x = (∑ x_1 ∈ range 3, qs_UA x_1 s * rexp (-|av_UA s| * ‖x - ctr (Rn_UA x_1)‖ ^ 2)) * b3_UA i j k x
      simp (disch := omega) only [if_neg, show 3+s-1 = s+2 by omega, b3_UA, sp3, xop2_UA, zop2_UA, mul_sum, sum_mul, nctr, mul_add, exp_add]
      exact scg fun c _ => by ring
  rw [this]; /-> ⊢ Rl vv_UA (b3_UA i j k) fun x => sp3 (dd (xa_UA i) (xR_UA i) (xk_UA i)) (xl_UA j) (zl_UA k) x + sp3 (xl_UA i) (dd (xa_UA j) (xR_UA j) (xk_UA j)) (zl_UA k) x + sp3 (xl_UA i) (xl_UA j) (dd (za_UA k) (zR_UA k) (zk_UA k)) x + vv_UA x * b3_UA i j k x -/ exact rel_sp3 (v := vv_UA) (temp_pot ..) ..
lemma Sb_e_UA (i j k p q r) : Sb_UA i j k p q r = ip (b3_UA i j k) (b3_UA p q r) := by simp only [Sb_UA, b3_UA, ip_sp3, xL_e_UA, zL_e_UA, xop0_UA, zop0_UA]
lemma Hb_e_UA (i j k p q r) : Hb_UA i j k p q r = ip (w3_UA i j k) (b3_UA p q r) := by
  rw [w3_UA, ip_l (fun _ => trial_sp3 (xTo_UA ..) (xTo_UA ..) (zTo_UA ..)) (Tb_UA ..)]; /-> ⊢ Hb_UA i j k p q r = ∑ i_1 ∈ range (nS_UA + 3), 1 * ip (sp3 (xop_UA (if i_1 = 0 then 1 else if i_1 < 3 then 0 else i_1 - 1) i) (xop_UA (if i_1 = 1 then 1 else if i_1 < 3 then 0 else i_1 - 1) j) (zop_UA (i_1 - 1) k)) (b3_UA p q r) -/ simp only [Hb_UA, b3_UA, ip_sp3, xL_e_UA, zL_e_UA, xop0_UA, zop0_UA, one_mul]
lemma Gb_e_UA (i j k p q r) : Gb_UA i j k p q r = ip (w3_UA i j k) (w3_UA p q r) := by
  rw [w3_UA, w3_UA, ip_cc (fun _ => trial_sp3 (xTo_UA ..) (xTo_UA ..) (zTo_UA ..)) (fun _ => trial_sp3 (xTo_UA ..) (xTo_UA ..) (zTo_UA ..))]; /-> ⊢ Gb_UA i j k p q r = ∑ i_1 ∈ range (nS_UA + 3), 1 * ∑ j_1 ∈ range (nS_UA + 3), 1 * ip (sp3 (xop_UA (if i_1 = 0 then 1 else if i_1 < 3 then 0 else i_1 - 1) i) (xop_UA (if i_1 = 1 then 1 else if i_1 < 3 then 0 else i_1 - 1) j) (zop_UA (i_1 - 1) k)) (sp3 (xop_UA (if j_1 = 0 then 1 else if j_1 < 3 then 0 else j_1 - 1) p) (xop_UA (if j_1 = 1 then 1 else if j_1 < 3 then 0 else j_1 - 1) q) (zop_UA (j_1 - 1) r)) -/ simp only [Gb_UA, Tm_UA, ip_sp3, xL_e_UA, zL_e_UA, one_mul]
def prm_UA (a : ℕ) := cmb (tn_UA (pt_UA a)) (tc_UA (pt_UA a)) fun i => b3_UA (ti_UA (pt_UA a) i) (tj_UA (pt_UA a) i) (pz_UA a)
def prw_UA (a : ℕ) := cmb (tn_UA (pt_UA a)) (tc_UA (pt_UA a)) fun i => w3_UA (ti_UA (pt_UA a) i) (tj_UA (pt_UA a) i) (pz_UA a)
lemma Rpr_UA (a) : Rl vv_UA (prm_UA a) (prw_UA a) := rel_cmb wv_UA fun _ => Rb_UA ..
lemma Tp_UA (a) : Trial (prm_UA a) := (Rpr_UA a).1
lemma Sp_e_UA (a b) : Sp_UA a b = ip (prm_UA a) (prm_UA b) := by rw [prm_UA, prm_UA, ip_cc (fun _ => Tb_UA ..) (fun _ => Tb_UA ..)]; /-> ⊢ Sp_UA a b = ∑ i ∈ range (tn_UA (pt_UA a)), tc_UA (pt_UA a) i * ∑ j ∈ range (tn_UA (pt_UA b)), tc_UA (pt_UA b) j * ip (b3_UA (ti_UA (pt_UA a) i) (tj_UA (pt_UA a) i) (pz_UA a)) (b3_UA (ti_UA (pt_UA b) j) (tj_UA (pt_UA b) j) (pz_UA b)) -/ simp only [Sp_UA, Sb_e_UA]
lemma Hp_e_UA (a b) : Hp_UA a b = ip (prw_UA a) (prm_UA b) := by rw [prw_UA, prm_UA, ip_cc (fun _ => (Rb_UA ..).2.1) (fun _ => Tb_UA ..)]; /-> ⊢ Hp_UA a b = ∑ i ∈ range (tn_UA (pt_UA a)), tc_UA (pt_UA a) i * ∑ j ∈ range (tn_UA (pt_UA b)), tc_UA (pt_UA b) j * ip (w3_UA (ti_UA (pt_UA a) i) (tj_UA (pt_UA a) i) (pz_UA a)) (b3_UA (ti_UA (pt_UA b) j) (tj_UA (pt_UA b) j) (pz_UA b)) -/ simp only [Hp_UA, Hb_e_UA]
lemma TT_r_UA (a b c d g) : TTr_UA a b c d g = fc_UA g * ∑ v ∈ range (tn_UA d) ×ˢ range (tn_UA c), ∑ u ∈ range (tn_UA b) ×ˢ range (tn_UA a), tc_UA d v.1 * (tc_UA c v.2 * (tc_UA b u.1 * (tc_UA a u.2 * (L4 |fb_UA g| (xl_UA (ti_UA a u.2)) (xl_UA (ti_UA b u.1)) (xl_UA (ti_UA c v.2)) (xl_UA (ti_UA d v.1)) * L4 |fb_UA g| (xl_UA (tj_UA a u.2)) (xl_UA (tj_UA b u.1)) (xl_UA (tj_UA c v.2)) (xl_UA (tj_UA d v.1)))))) := by
  simp only [TTr_UA, xE_m_UA, xE_r_UA, sum_product, mul_sum]
lemma TT_m_UA (a b c d g) : TT_UA a b c d g = TTr_UA a b c d g := by
  have s0 (a b c d g) : TTr_UA a b c d g = TTr_UA b a c d g := by simp only [TT_r_UA]; exact congrArg _ (sum_congr rfl fun v _ => by rw [sum_product, sum_product_right]; /-> v : ℕ × ℕ;  x✝ : v ∈ range (tn_UA d) ×ˢ range (tn_UA c)  ⊢ (long) -/ exact scg fun _ _ => scg fun _ _ => by dsimp only; rw [L4_l _ (xl_UA (ti_UA a _)), L4_l _ (xl_UA (tj_UA a _))]; /-> x✝² : x✝³ < tn_UA b;  x✝ : x✝¹ < tn_UA a  ⊢ (long) -/ ring)
  have s1 (a b c d g) : TTr_UA a b c d g = TTr_UA a b d c g := by simp only [TT_r_UA]; exact congrArg _ (by rw [sum_product, sum_product_right (s := range (tn_UA c))]; exact scg fun _ _ => scg fun _ _ => sum_congr rfl fun _ _ => by dsimp only; rw [L4_r _ _ _ (xl_UA (ti_UA c _)), L4_r _ _ _ (xl_UA (tj_UA c _))]; /-> x✝⁴ : x✝⁵ < tn_UA d;  x✝² : x✝³ < tn_UA c;  x✝¹ : ℕ × ℕ;  x✝ : x✝¹ ∈ range (tn_UA b) ×ˢ range (tn_UA a)  ⊢ (long) -/ ring)
  have s2 (a b c d g) : TTr_UA a b c d g = TTr_UA c d a b g := by simp only [TT_r_UA]; exact congrArg _ (by rw [sum_comm]; exact sum_congr rfl fun _ _ => sum_congr rfl fun _ _ => by rw [L4_s (abs_nonneg _) (xT_UA (ti_UA a _)) (xT_UA _) (xT_UA _) (xT_UA _), L4_s (abs_nonneg _) (xT_UA (tj_UA a _)) (xT_UA _) (xT_UA _) (xT_UA _)]; /-> x✝³ : ℕ × ℕ;  x✝² : x✝³ ∈ range (tn_UA b) ×ˢ range (tn_UA a);  x✝¹ : ℕ × ℕ;  x✝ : x✝¹ ∈ range (tn_UA d) ×ˢ range (tn_UA c)  ⊢ (long) -/ ring)
  unfold TT_UA; extract_lets u i P Q; split_ifs with h; swap; /-> u i P Q : ℕ;  h : ¬((tBf_UA P = a ∧ tBg_UA P = b ∨ tBf_UA P = b ∧ tBg_UA P = a) ∧ (tBf_UA Q = c ∧ tBg_UA Q = d ∨ tBf_UA Q = d ∧ tBg_UA Q = c) ∨ (tBf_UA P = c ∧ tBg_UA P = d ∨ tBf_UA P = d ∧ tBg_UA P = c) ∧ (tBf_UA Q = a ∧ tBg_UA Q = b ∨ tBf_UA Q = b ∧ tBg_UA Q = a))  ⊢ TTr_UA a b c d g = TTr_UA a b c d g -/ rfl
  --> u i P Q : ℕ
  --> h : (tBf_UA P = a ∧ tBg_UA P = b ∨ tBf_UA P = b ∧ tBg_UA P = a) ∧ (tBf_UA Q = c ∧ tBg_UA Q = d ∨ tBf_UA Q = d ∧ tBg_UA Q = c) ∨ (tBf_UA P = c ∧ tBg_UA P = d ∨ tBf_UA P = d ∧ tBg_UA P = c) ∧ (tBf_UA Q = a ∧ tBg_UA Q = b ∨ tBf_UA Q = b ∧ tBg_UA Q = a)
  --> ⊢ TTt_UA i g = TTr_UA a b c d g
  unfold TTt_UA; simp only [P,Q] at h; clear_value i; generalize TTr_UA = F at *
  --> F : ℕ → ℕ → ℕ → ℕ → ℕ → ℝ;  s0 : ∀ (a b c d g : ℕ), F a b c d g = F b a c d g
  --> s1 : ∀ (a b c d g : ℕ), F a b c d g = F a b d c g;  s2 : ∀ (a b c d g : ℕ), F a b c d g = F c d a b g
  --> ⊢ F (tBf_UA (TTw_UA (i / 32))) (tBg_UA (TTw_UA (i / 32))) (tBf_UA (TTq_UA i)) (tBg_UA (TTq_UA i)) g = F a b c d g
  casesm* _ ∨ _, _ ∧ _ <;> grind
lemma AO_r_UA (a b c d) : AOr_UA a b c d = I4 (gk nG_UA fc_UA fb_UA) (prm_UA a) (prm_UA b) (prm_UA c) (prm_UA d) := by
  conv_rhs => rw [prm_UA.eq_1 d, I4_4 w_gk (Tp_UA _) (Tp_UA _) (Tp_UA _) fun _ => Tb_UA ..]
  --> ⊢ AOr_UA a b c d = ∑ i ∈ range (tn_UA (pt_UA d)), tc_UA (pt_UA d) i * I4 (gk nG_UA fc_UA fb_UA) (prm_UA a) (prm_UA b) (prm_UA c) (b3_UA (ti_UA (pt_UA d) i) (tj_UA (pt_UA d) i) (pz_UA d))
  have k {p : Prop} [Decidable p] {x y : ℝ} (h : (if p then 1 else 0 : ℕ) = 1) : x = if p then x else y := by by_cases e : p <;> simp_all
  have : AOr_UA a b c d = ∑ g ∈ range nG_UA, TT_UA (pt_UA a) (pt_UA b) (pt_UA c) (pt_UA d) g*zE_UA (pz_UA a) (pz_UA b) (pz_UA c) (pz_UA d) g := by
    unfold AOr_UA; dsimp only; split_ifs with h; swap; /-> h : ¬(TTk_UA (pt_UA a) (pt_UA b) (pt_UA c) (pt_UA d) = 1 ∧ zEk_UA (pz_UA a) (pz_UA b) (pz_UA c) (pz_UA d) = 1)  ⊢ … = ∑ g ∈ range nG_UA, TT_UA (pt_UA a) (pt_UA b) (pt_UA c) (pt_UA d) g * zE_UA (pz_UA a) (pz_UA b) (pz_UA c) (pz_UA d) g -/ rfl
    --> h : TTk_UA (pt_UA a) (pt_UA b) (pt_UA c) (pt_UA d) = 1 ∧ zEk_UA (pz_UA a) (pz_UA b) (pz_UA c) (pz_UA d) = 1
    --> ⊢ ∑ g ∈ range nG_UA, TTt_UA (TTx_UA (pt_UA a) (pt_UA b) (pt_UA c) (pt_UA d)) g * zEt_UA (zEx_UA (pz_UA a) (pz_UA b) (pz_UA c) (pz_UA d)) g = …
    exact scg fun g _ => congrArg₂ _ (k h.1) (k h.2)
  simp only [this, TT_m_UA, TTr_UA, xE_m_UA, xE_r_UA, zE_m_UA, zE_r_UA, mul_sum, sum_mul]
  rw [sum_comm]; refine scg fun l _ => ?_
  --> l : ℕ;  x✝ : l < tn_UA (pt_UA d)  ⊢ (long)
  rw [prm_UA.eq_1 c, I4_3 w_gk (Tp_UA _) (Tp_UA _) (fun _ => Tb_UA ..) (Tb_UA ..), mul_sum, sum_comm]; refine scg fun k _ => ?_
  --> k : ℕ;  x✝ : k < tn_UA (pt_UA c)  ⊢ (long)
  rw [prm_UA.eq_1 b, I4_2 (Tp_UA _) (fun _ => Tb_UA ..) (Tb_UA ..) (Tb_UA ..), sum_comm]; simp only [mul_sum]; refine scg fun j _ => ?_
  --> j : ℕ;  x✝ : j < tn_UA (pt_UA b)  ⊢ (long)
  rw [prm_UA.eq_1 a, I4_1 (fun _ => Tb_UA ..) (Tb_UA ..) (Tb_UA ..) (Tb_UA ..), sum_comm]; simp only [mul_sum]; refine scg fun i _ => ?_
  --> i : ℕ;  x✝ : i < tn_UA (pt_UA a)  ⊢ (long)
  rw [I4_gk (Tb_UA ..) (Tb_UA ..) (Tb_UA ..) (Tb_UA ..)]; simp only [mul_sum, b3_UA, I4_sp]; exact scg fun _ _ => by ring
lemma AO_m_UA (a b c d) : AO_UA a b c d = AOr_UA a b c d := by
  have s0 (a b c d) : AOr_UA a b c d = AOr_UA b a c d := by simp only [AO_r_UA]; /-> ⊢ I4 (gk nG_UA fc_UA fb_UA) (prm_UA a) (prm_UA b) (prm_UA c) (prm_UA d) = I4 (gk nG_UA fc_UA fb_UA) (prm_UA b) (prm_UA a) (prm_UA c) (prm_UA d) -/ exact I4_l ..
  have s1 (a b c d) : AOr_UA a b c d = AOr_UA a b d c := by simp only [AO_r_UA]; /-> ⊢ I4 (gk nG_UA fc_UA fb_UA) (prm_UA a) (prm_UA b) (prm_UA c) (prm_UA d) = I4 (gk nG_UA fc_UA fb_UA) (prm_UA a) (prm_UA b) (prm_UA d) (prm_UA c) -/ exact I4_r ..
  have s2 (a b c d) : AOr_UA a b c d = AOr_UA c d a b := by simp only [AO_r_UA]; /-> ⊢ I4 (gk nG_UA fc_UA fb_UA) (prm_UA a) (prm_UA b) (prm_UA c) (prm_UA d) = I4 (gk nG_UA fc_UA fb_UA) (prm_UA c) (prm_UA d) (prm_UA a) (prm_UA b) -/ exact I4_s (Tp_UA _) (Tp_UA _) (Tp_UA _) (Tp_UA _)
  unfold AO_UA; extract_lets u i P Q; split_ifs with h; swap; /-> u i P Q : ℕ;  h : ¬((ppf_UA P = a ∧ ppg_UA P = b ∨ ppf_UA P = b ∧ ppg_UA P = a) ∧ (ppf_UA Q = c ∧ ppg_UA Q = d ∨ ppf_UA Q = d ∧ ppg_UA Q = c) ∨ (ppf_UA P = c ∧ ppg_UA P = d ∨ ppf_UA P = d ∧ ppg_UA P = c) ∧ (ppf_UA Q = a ∧ ppg_UA Q = b ∨ ppf_UA Q = b ∧ ppg_UA Q = a))  ⊢ AOr_UA a b c d = AOr_UA a b c d -/ rfl
  --> u i P Q : ℕ
  --> h : (ppf_UA P = a ∧ ppg_UA P = b ∨ ppf_UA P = b ∧ ppg_UA P = a) ∧ (ppf_UA Q = c ∧ ppg_UA Q = d ∨ ppf_UA Q = d ∧ ppg_UA Q = c) ∨ (ppf_UA P = c ∧ ppg_UA P = d ∨ ppf_UA P = d ∧ ppg_UA P = c) ∧ (ppf_UA Q = a ∧ ppg_UA Q = b ∨ ppf_UA Q = b ∧ ppg_UA Q = a)
  --> ⊢ AOt_UA i = AOr_UA a b c d
  unfold AOt_UA; simp only [P,Q] at h; clear_value i; generalize AOr_UA = F at *
  --> F : ℕ → ℕ → ℕ → ℕ → ℝ;  s0 : ∀ (a b c d : ℕ), F a b c d = F b a c d
  --> s1 : ∀ (a b c d : ℕ), F a b c d = F a b d c;  s2 : ∀ (a b c d : ℕ), F a b c d = F c d a b
  --> ⊢ F (ppf_UA (AOw_UA (i / 32))) (ppg_UA (AOw_UA (i / 32))) (ppf_UA (AOq_UA i)) (ppg_UA (AOq_UA i)) = F a b c d
  casesm* _ ∨ _, _ ∧ _ <;> grind
def orb_UA (l : ℕ) := cmb (ol_UA l) (OC_UA l) fun j => prm_UA (opr_UA l j)
lemma To_UA (l) : Trial (orb_UA l) := trial_cmb fun _ => Tp_UA _
lemma QA_r_UA (a b c d) : QAr_UA a b c d = I4 (gk nG_UA fc_UA fb_UA) (prm_UA a) (prm_UA b) (prm_UA c) (orb_UA d) := by
  rw [orb_UA, I4_4 w_gk (Tp_UA _) (Tp_UA _) (Tp_UA _) fun _ => Tp_UA _]; /-> ⊢ QAr_UA a b c d = ∑ i ∈ range (ol_UA d), OC_UA d i * I4 (gk nG_UA fc_UA fb_UA) (prm_UA a) (prm_UA b) (prm_UA c) (prm_UA (opr_UA d i)) -/ simp only [QAr_UA, AO_m_UA, AO_r_UA]
lemma QA_m_UA (a b c d) : QA_UA a b c d = QAr_UA a b c d := by
  have s0 (a b c d) : QAr_UA a b c d = QAr_UA b a c d := by simp only [QA_r_UA]; /-> ⊢ I4 (gk nG_UA fc_UA fb_UA) (prm_UA a) (prm_UA b) (prm_UA c) (orb_UA d) = I4 (gk nG_UA fc_UA fb_UA) (prm_UA b) (prm_UA a) (prm_UA c) (orb_UA d) -/ exact I4_l ..
  unfold QA_UA; extract_lets u i P Q; split_ifs with h; swap; /-> u i P Q : ℕ;  h : ¬((ppf_UA P = a ∧ ppg_UA P = b ∨ ppf_UA P = b ∧ ppg_UA P = a) ∧ pof_UA Q = c ∧ pog_UA Q = d)  ⊢ QAr_UA a b c d = QAr_UA a b c d -/ rfl
  --> u i P Q : ℕ
  --> h : (ppf_UA P = a ∧ ppg_UA P = b ∨ ppf_UA P = b ∧ ppg_UA P = a) ∧ pof_UA Q = c ∧ pog_UA Q = d
  --> ⊢ QAt_UA i = QAr_UA a b c d
  unfold QAt_UA; simp only [P,Q] at h; clear_value i; generalize QAr_UA = F at *
  --> h : (ppf_UA (QAw_UA (i / 32)) = a ∧ ppg_UA (QAw_UA (i / 32)) = b ∨ ppf_UA (QAw_UA (i / 32)) = b ∧ ppg_UA (QAw_UA (i / 32)) = a) ∧ pof_UA (QAq_UA i) = c ∧ pog_UA (QAq_UA i) = d
  --> F : ℕ → ℕ → ℕ → ℕ → ℝ;  s0 : ∀ (a b c d : ℕ), F a b c d = F b a c d
  --> ⊢ F (ppf_UA (QAw_UA (i / 32))) (ppg_UA (QAw_UA (i / 32))) (pof_UA (QAq_UA i)) (pog_UA (QAq_UA i)) = F a b c d
  casesm* _ ∨ _, _ ∧ _ <;> grind
lemma QB_r_UA (a b c d) : QBr_UA a b c d = I4 (gk nG_UA fc_UA fb_UA) (prm_UA a) (prm_UA b) (orb_UA c) (orb_UA d) := by
  rw [orb_UA, I4_3 w_gk (Tp_UA _) (Tp_UA _) (fun _ => Tp_UA _) (To_UA _)]; /-> ⊢ QBr_UA a b c d = ∑ i ∈ range (ol_UA c), OC_UA c i * I4 (gk nG_UA fc_UA fb_UA) (prm_UA a) (prm_UA b) (prm_UA (opr_UA c i)) (orb_UA d) -/ simp only [QBr_UA, QA_m_UA, QA_r_UA]
lemma QB_m_UA (a b c d) : QB_UA a b c d = QBr_UA a b c d := by
  have s0 (a b c d) : QBr_UA a b c d = QBr_UA b a c d := by simp only [QB_r_UA]; /-> ⊢ I4 (gk nG_UA fc_UA fb_UA) (prm_UA a) (prm_UA b) (orb_UA c) (orb_UA d) = I4 (gk nG_UA fc_UA fb_UA) (prm_UA b) (prm_UA a) (orb_UA c) (orb_UA d) -/ exact I4_l ..
  have s1 (a b c d) : QBr_UA a b c d = QBr_UA a b d c := by simp only [QB_r_UA]; /-> ⊢ I4 (gk nG_UA fc_UA fb_UA) (prm_UA a) (prm_UA b) (orb_UA c) (orb_UA d) = I4 (gk nG_UA fc_UA fb_UA) (prm_UA a) (prm_UA b) (orb_UA d) (orb_UA c) -/ exact I4_r ..
  unfold QB_UA; extract_lets u i P Q; split_ifs with h; swap; /-> u i P Q : ℕ;  h : ¬((ppf_UA P = a ∧ ppg_UA P = b ∨ ppf_UA P = b ∧ ppg_UA P = a) ∧ (oof_UA Q = c ∧ oog_UA Q = d ∨ oof_UA Q = d ∧ oog_UA Q = c))  ⊢ QBr_UA a b c d = QBr_UA a b c d -/ rfl
  --> u i P Q : ℕ
  --> h : (ppf_UA P = a ∧ ppg_UA P = b ∨ ppf_UA P = b ∧ ppg_UA P = a) ∧ (oof_UA Q = c ∧ oog_UA Q = d ∨ oof_UA Q = d ∧ oog_UA Q = c)
  --> ⊢ QBt_UA i = QBr_UA a b c d
  unfold QBt_UA; simp only [P,Q] at h; clear_value i; generalize QBr_UA = F at *
  --> h : (ppf_UA (QBw_UA (i / 32)) = a ∧ ppg_UA (QBw_UA (i / 32)) = b ∨ ppf_UA (QBw_UA (i / 32)) = b ∧ ppg_UA (QBw_UA (i / 32)) = a) ∧ (oof_UA (QBq_UA i) = c ∧ oog_UA (QBq_UA i) = d ∨ oof_UA (QBq_UA i) = d ∧ oog_UA (QBq_UA i) = c)
  --> F : ℕ → ℕ → ℕ → ℕ → ℝ;  s0 : ∀ (a b c d : ℕ), F a b c d = F b a c d
  --> s1 : ∀ (a b c d : ℕ), F a b c d = F a b d c
  --> ⊢ F (ppf_UA (QBw_UA (i / 32))) (ppg_UA (QBw_UA (i / 32))) (oof_UA (QBq_UA i)) (oog_UA (QBq_UA i)) = F a b c d
  casesm* _ ∨ _, _ ∧ _ <;> grind
lemma QC_r_UA (a b c d) : QCr_UA a b c d = I4 (gk nG_UA fc_UA fb_UA) (prm_UA c) (orb_UA d) (orb_UA a) (orb_UA b) := by
  rw [orb_UA, I4_2 (Tp_UA _) (fun _ => Tp_UA _) (To_UA _) (To_UA _)]; /-> ⊢ QCr_UA a b c d = ∑ i ∈ range (ol_UA d), OC_UA d i * I4 (gk nG_UA fc_UA fb_UA) (prm_UA c) (prm_UA (opr_UA d i)) (orb_UA a) (orb_UA b) -/ simp only [QCr_UA, QB_m_UA, QB_r_UA]
lemma QC_m_UA (a b c d) : QC_UA a b c d = QCr_UA a b c d := by
  have s0 (a b c d) : QCr_UA a b c d = QCr_UA b a c d := by simp only [QC_r_UA]; /-> ⊢ I4 (gk nG_UA fc_UA fb_UA) (prm_UA c) (orb_UA d) (orb_UA a) (orb_UA b) = I4 (gk nG_UA fc_UA fb_UA) (prm_UA c) (orb_UA d) (orb_UA b) (orb_UA a) -/ exact I4_r ..
  unfold QC_UA; extract_lets u i P Q; split_ifs with h; swap; /-> u i P Q : ℕ;  h : ¬((oof_UA P = a ∧ oog_UA P = b ∨ oof_UA P = b ∧ oog_UA P = a) ∧ pof_UA Q = c ∧ pog_UA Q = d)  ⊢ QCr_UA a b c d = QCr_UA a b c d -/ rfl
  --> u i P Q : ℕ
  --> h : (oof_UA P = a ∧ oog_UA P = b ∨ oof_UA P = b ∧ oog_UA P = a) ∧ pof_UA Q = c ∧ pog_UA Q = d
  --> ⊢ QCt_UA i = QCr_UA a b c d
  unfold QCt_UA; simp only [P,Q] at h; clear_value i; generalize QCr_UA = F at *
  --> h : (oof_UA (QCw_UA (i / 32)) = a ∧ oog_UA (QCw_UA (i / 32)) = b ∨ oof_UA (QCw_UA (i / 32)) = b ∧ oog_UA (QCw_UA (i / 32)) = a) ∧ pof_UA (QCq_UA i) = c ∧ pog_UA (QCq_UA i) = d
  --> F : ℕ → ℕ → ℕ → ℕ → ℝ;  s0 : ∀ (a b c d : ℕ), F a b c d = F b a c d
  --> ⊢ F (oof_UA (QCw_UA (i / 32))) (oog_UA (QCw_UA (i / 32))) (pof_UA (QCq_UA i)) (pog_UA (QCq_UA i)) = F a b c d
  casesm* _ ∨ _, _ ∧ _ <;> grind
lemma QD_r_UA (a b c d) : QDr_UA a b c d = I4 (gk nG_UA fc_UA fb_UA) (orb_UA a) (orb_UA b) (orb_UA c) (orb_UA d) := by
  rw [orb_UA, I4_1 (fun _ => Tp_UA _) (To_UA _) (To_UA _) (To_UA _)]; /-> ⊢ QDr_UA a b c d = ∑ i ∈ range (ol_UA a), OC_UA a i * I4 (gk nG_UA fc_UA fb_UA) (prm_UA (opr_UA a i)) (orb_UA b) (orb_UA c) (orb_UA d) -/ simp only [QDr_UA, QC_m_UA, QC_r_UA]
lemma QD_m_UA (a b c d) : QD_UA a b c d = QDr_UA a b c d := by
  have s0 (a b c d) : QDr_UA a b c d = QDr_UA b a c d := by simp only [QD_r_UA]; /-> ⊢ I4 (gk nG_UA fc_UA fb_UA) (orb_UA a) (orb_UA b) (orb_UA c) (orb_UA d) = I4 (gk nG_UA fc_UA fb_UA) (orb_UA b) (orb_UA a) (orb_UA c) (orb_UA d) -/ exact I4_l ..
  have s1 (a b c d) : QDr_UA a b c d = QDr_UA a b d c := by simp only [QD_r_UA]; /-> ⊢ I4 (gk nG_UA fc_UA fb_UA) (orb_UA a) (orb_UA b) (orb_UA c) (orb_UA d) = I4 (gk nG_UA fc_UA fb_UA) (orb_UA a) (orb_UA b) (orb_UA d) (orb_UA c) -/ exact I4_r ..
  have s2 (a b c d) : QDr_UA a b c d = QDr_UA c d a b := by simp only [QD_r_UA]; /-> ⊢ I4 (gk nG_UA fc_UA fb_UA) (orb_UA a) (orb_UA b) (orb_UA c) (orb_UA d) = I4 (gk nG_UA fc_UA fb_UA) (orb_UA c) (orb_UA d) (orb_UA a) (orb_UA b) -/ exact I4_s (To_UA _) (To_UA _) (To_UA _) (To_UA _)
  unfold QD_UA; extract_lets u i P Q; split_ifs with h; swap; /-> u i P Q : ℕ;  h : ¬((oof_UA P = a ∧ oog_UA P = b ∨ oof_UA P = b ∧ oog_UA P = a) ∧ (oof_UA Q = c ∧ oog_UA Q = d ∨ oof_UA Q = d ∧ oog_UA Q = c) ∨ (oof_UA P = c ∧ oog_UA P = d ∨ oof_UA P = d ∧ oog_UA P = c) ∧ (oof_UA Q = a ∧ oog_UA Q = b ∨ oof_UA Q = b ∧ oog_UA Q = a))  ⊢ QDr_UA a b c d = QDr_UA a b c d -/ rfl
  --> u i P Q : ℕ
  --> h : (oof_UA P = a ∧ oog_UA P = b ∨ oof_UA P = b ∧ oog_UA P = a) ∧ (oof_UA Q = c ∧ oog_UA Q = d ∨ oof_UA Q = d ∧ oog_UA Q = c) ∨ (oof_UA P = c ∧ oog_UA P = d ∨ oof_UA P = d ∧ oog_UA P = c) ∧ (oof_UA Q = a ∧ oog_UA Q = b ∨ oof_UA Q = b ∧ oog_UA Q = a)
  --> ⊢ QDt_UA i = QDr_UA a b c d
  unfold QDt_UA; simp only [P,Q] at h; clear_value i; generalize QDr_UA = F at *
  --> F : ℕ → ℕ → ℕ → ℕ → ℝ;  s0 : ∀ (a b c d : ℕ), F a b c d = F b a c d
  --> s1 : ∀ (a b c d : ℕ), F a b c d = F a b d c;  s2 : ∀ (a b c d : ℕ), F a b c d = F c d a b
  --> ⊢ F (oof_UA (QDw_UA (i / 32))) (oog_UA (QDw_UA (i / 32))) (oof_UA (QDq_UA i)) (oog_UA (QDq_UA i)) = F a b c d
  casesm* _ ∨ _, _ ∧ _ <;> grind
lemma Pb_UA {i j k c} (h : xk_UA i%2+2*(xk_UA j%2) = c) : Par c (b3_UA i j k) := par_sp3 h
lemma Po_UA (h : CoreUA.Facts) (l) (hl : l < nO_UA) : Par (ocl_UA l) (orb_UA l) := par_cmb fun j hj => par_cmb fun i hi => Pb_UA ((h.1 l hl).2 j hj i hi)
end
end

-- Module G5
section
open QM Numerics Finset QM.CI
noncomputable section
set_option maxHeartbeats 60000
namespace CID
def bb (p : ℕ) : Module.End ℝ CI.Vec := if p < 14 then cre p else ann p
def bd (p : ℕ) : Module.End ℝ CI.Vec := if p < 14 then ann p else cre p
def Φ : CI.Vec := basis (range 14)
lemma bΦ (p) : bb p Φ = 0 := by unfold bb Φ; split_ifs with h <;> simp only [cre_basis, ann_basis, mem_range, h, if_true, if_false]
lemma car (p q v) : bb p (bd q v) = (if p = q then v else 0) - bd q (bb p v) := by
  unfold bb bd; by_cases a : p < 14 <;> by_cases b : q < 14 <;> simp only [a,b,if_true,if_false]
  --> a : p < 14;  b : q < 14  ⊢ (cre p) ((ann q) v) = (if p = q then v else 0) - (ann q) ((cre p) v)
  · rw [ann_cre]; /-> ⊢ (cre p) ((ann q) v) = (if p = q then v else 0) - ((if q = p then v else 0) - (cre p) ((ann q) v)) -/ simp [eq_comm (a := q)]
  --> a : p < 14;  b : ¬q < 14  ⊢ (cre p) ((cre q) v) = (if p = q then v else 0) - (cre q) ((cre p) v)
  · rw [if_neg (by omega), cre_cre]; /-> ⊢ -(cre q) ((cre p) v) = 0 - (cre q) ((cre p) v) -/ simp
  --> a : ¬p < 14;  b : q < 14  ⊢ (ann p) ((ann q) v) = (if p = q then v else 0) - (ann q) ((ann p) v)
  · rw [if_neg (by omega), ann_ann]; /-> ⊢ -(ann q) ((ann p) v) = 0 - (ann q) ((ann p) v) -/ simp
  --> a : ¬p < 14;  b : ¬q < 14  ⊢ (ann p) ((cre q) v) = (if p = q then v else 0) - (cre q) ((ann p) v)
  · rw [ann_cre]
lemma bbb (p q v) : bb p (bb q v) = -bb q (bb p v) := by
  unfold bb; split_ifs
  --> h✝¹ : p < 14;  h✝ : q < 14  ⊢ (cre p) ((cre q) v) = -(cre q) ((cre p) v)
  · rw [cre_cre]
  --> h✝¹ : p < 14;  h✝ : ¬q < 14  ⊢ (cre p) ((ann q) v) = -(ann q) ((cre p) v)
  · rw [ann_cre, if_neg (by omega)]; /-> ⊢ (cre p) ((ann q) v) = -(0 - (cre p) ((ann q) v)) -/ simp
  --> h✝¹ : ¬p < 14;  h✝ : q < 14  ⊢ (ann p) ((cre q) v) = -(cre q) ((ann p) v)
  · rw [ann_cre, if_neg (by omega)]; /-> ⊢ 0 - (cre q) ((ann p) v) = -(cre q) ((ann p) v) -/ simp
  --> h✝¹ : ¬p < 14;  h✝ : ¬q < 14  ⊢ (ann p) ((ann q) v) = -(ann q) ((ann p) v)
  · rw [ann_ann]
variable {M p q r s : ℕ}
lemma adj (h : p < M) (u v) : dot M (bd p u) v = dot M u (bb p v) := by
  unfold bb bd; split_ifs
  · rw [dot_comm, ← dot_cre h, dot_comm]
  · exact dot_cre h _ _
lemma adj' (h : p < M) (u v) : dot M u (bd p v) = dot M (bb p u) v := by rw [dot_comm, adj h, dot_comm]
def Up (M : ℕ) (w : ℕ → CI.Vec) : CI.Vec := ∑ p ∈ range M, bd p (w p)
lemma bUp (h : q < M) (w) : bb q (Up M w) = w q - Up M fun p => bb q (w p) := by simp [Up, car, h]
lemma dUp (w v) : dot M (Up M w) v = ∑ p ∈ range M, dot M (w p) (bb p v) := by
  simp only [Up, map_sum, LinearMap.sum_apply]; exact sum_congr rfl fun p hp => adj (mem_range.1 hp) _ _
lemma Upc {w w'} (c : ℝ) (h : ∀ p < M, w p = c • w' p) : Up M w = c • Up M w' := by
  simp only [Up, smul_sum]; /-> ⊢ ∑ p ∈ range M, (bd p) (w p) = ∑ x ∈ range M, c • (bd x) (w' x) -/ exact sum_congr rfl fun p hp => by rw [h p (mem_range.1 hp), map_smul]
variable (M) (t : ℕ → ℕ → ℕ → ℕ → ℝ)
def W1 (p q r) := Up M fun s => t p q r s • Φ
def W2 (p q) := Up M (W1 M t p q)
def W3 (p) := Up M (W2 M t p)
def W4 := Up M (W3 M t)
def AS := ∀ p < M, ∀ q < M, ∀ r < M, ∀ s < M, t p q r s = -t q p r s ∧ t p q r s = -t p r q s ∧ t p q r s = -t p q s r
def R2 (p q r s : ℕ) := 288 * ∑ i ∈ range M, ∑ j ∈ range M, t p q i j * t r s i j
def R1 (p q : ℕ) := (∑ r ∈ range M, R2 M t p r q r) / 3
def R0 := 1 + (∑ p ∈ range M, R1 M t p p) / 4
def Gn (p q : ℕ) : ℝ := if p < 14 then (if q < 14 then -R1 M t q p else 0) else if q < 14 then 0 else R1 M t p q
def De (p q : ℕ) : ℝ := if p = q ∧ p < 14 then 1 else 0
def Gm (p r q s : ℕ) : ℝ := R0 M t * (De p q * De r s - De p s * De r q) + De p q * Gn M t r s + De r s * Gn M t p q - De p s * Gn M t r q - De r q * Gn M t p s +
  if p < 14 then (if r < 14 then (if q < 14 ∧ s < 14 then R2 M t s q r p else if 14 ≤ q ∧ 14 ≤ s then 24 * t q s r p else 0)
    else if 14 ≤ q ∧ s < 14 then R2 M t r s q p else if q < 14 ∧ 14 ≤ s then -R2 M t r q s p else 0)
  else if r < 14 then (if 14 ≤ q ∧ s < 14 then -R2 M t p s q r else if q < 14 ∧ 14 ≤ s then R2 M t p q s r else 0)
    else if q < 14 ∧ s < 14 then 24 * t p r s q else if 14 ≤ q ∧ 14 ≤ s then R2 M t p r q s else 0
variable {M t}
lemma b1 (hs : s < M) : bb s (W1 M t p q r) = t p q r s • Φ := by rw [W1, bUp hs]; /-> ⊢ (t p q r s • Φ - Up M fun p_1 => (bb s) (t p q r p_1 • Φ)) = t p q r s • Φ -/ simp [bΦ, Up]
lemma b2 (A : AS M t) (hp : p < M) (hq : q < M) (hr : r < M) : bb r (W2 M t p q) = (2:ℝ) • W1 M t p q r := by
  rw [W2, bUp hr, Upc (-1) (w' := fun s => t p q r s • Φ) fun s hs => by rw [b1 hr, (A p hp q hq s hs r hr).2.2]; simp, ← W1]; /-> ⊢ W1 M t p q r - -1 • W1 M t p q r = 2 • W1 M t p q r -/ module
lemma b3 (A : AS M t) (hp : p < M) (hq : q < M) : bb q (W3 M t p) = (3:ℝ) • W2 M t p q := by
  rw [W3, bUp hq, Upc (-2) (w' := W1 M t p q) fun r hr => ?_, ← W2]; /-> ⊢ W2 M t p q - -2 • W2 M t p q = 3 • W2 M t p q -/ module
  --> r : ℕ;  hr : r < M  ⊢ (bb q) (W2 M t p r) = -2 • W1 M t p q r
  rw [b2 A hp hr hq, show W1 M t p r q = (-1:ℝ) • W1 M t p q r from Upc _ fun s hs => by rw [(A p hp r hr q hq s hs).2.1]; simp]; /-> ⊢ 2 • -1 • W1 M t p q r = -2 • W1 M t p q r -/ module
lemma b4 (A : AS M t) (hp : p < M) : bb p (W4 M t) = (4:ℝ) • W3 M t p := by
  rw [W4, bUp hp, Upc (-3) (w' := W2 M t p) fun q hq => ?_, ← W3]; /-> ⊢ W3 M t p - -3 • W3 M t p = 4 • W3 M t p -/ module
  --> q : ℕ;  hq : q < M  ⊢ (bb p) (W3 M t q) = -3 • W2 M t p q
  rw [b3 A hq hp, show W2 M t q p = (-1:ℝ) • W2 M t p q from Upc _ fun r hr => Upc _ fun s hs => by rw [(A q hq p hp r hr s hs).1]; simp]; /-> ⊢ 3 • -1 • W2 M t p q = -3 • W2 M t p q -/ module
lemma rdms (A : AS M t) (hM : 14 ≤ M) {v} (hv : v = Φ + W4 M t) : dot M v v = R0 M t ∧ (∀ p < M, ∀ q < M, dot M (ann p v) (ann q v) = R0 M t * De p q + Gn M t p q) ∧
    ∀ p < M, ∀ r < M, ∀ q < M, ∀ s < M, dot M (ann r (ann p v)) (ann s (ann q v)) = Gm M t p r q s := by
  have n0 : dot M Φ Φ = 1 := by rw [Φ, dot_basis (range_mono hM)]; /-> ⊢ basis (range 14) (range 14) = 1 -/ simp [basis]
  have z (w) : dot M (Up M w) Φ = 0 := by simp [dUp, bΦ]
  have e1 (p) (hp : p < M) : bb p v = (4:ℝ) • W3 M t p := by simp [hv, bΦ, b4 A hp]
  have n2 (p q r s) (hr : r < M) (hs : s < M) : dot M (W2 M t p q) (W2 M t r s) = R2 M t p q r s / 144 := by
    rw [W2, dUp, R2, mul_sum, sum_div]; refine sum_congr rfl fun i hi => ?_
    --> i : ℕ;  hi : i ∈ range M
    --> ⊢ ((dot M) (W1 M t p q i)) ((bb i) (W2 M t r s)) = (288 * ∑ j ∈ range M, t p q i j * t r s i j) / 144
    rw [b2 A hr hs (mem_range.1 hi), W1, dUp, mul_sum, sum_div]; refine sum_congr rfl fun j hj => ?_
    --> j : ℕ;  hj : j ∈ range M
    --> ⊢ ((dot M) (t p q i j • Φ)) ((bb j) (2 • W1 M t r s i)) = 288 * (t p q i j * t r s i j) / 144
    simp [b1 (mem_range.1 hj), n0]; /-> ⊢ 2 * (t r s i j * t p q i j) = 288 * (t p q i j * t r s i j) / 144 -/ ring
  have n3 (p q) (hq : q < M) : dot M (W3 M t p) (W3 M t q) = R1 M t p q / 16 := by
    rw [W3, dUp, R1, sum_div, sum_div]; refine sum_congr rfl fun i hi => ?_
    --> i : ℕ;  hi : i ∈ range M  ⊢ ((dot M) (W2 M t p i)) ((bb i) (W3 M t q)) = R2 M t p i q i / 3 / 16
    simp [b3 A hq (mem_range.1 hi), n2 _ _ _ _ hq (mem_range.1 hi)]; /-> ⊢ 3 * (R2 M t p i q i / 144) = R2 M t p i q i / 3 / 16 -/ ring
  have z0 : dot M (W4 M t) Φ = 0 := z _
  have z0' : dot M Φ (W4 M t) = 0 := by rw [dot_comm, z0]
  have N : dot M v v = R0 M t := by
    simp only [hv, map_add, LinearMap.add_apply, n0, z0, z0', R0, add_zero, zero_add]; congr 1
    --> ⊢ ((dot M) (W4 M t)) (W4 M t) = (∑ p ∈ range M, R1 M t p p) / 4
    conv_lhs => lhs; rw [W4]
    --> ⊢ ((dot M) (Up M (W3 M t))) (W4 M t) = (∑ p ∈ range M, R1 M t p p) / 4
    rw [dUp, sum_div]; refine sum_congr rfl fun i hi => ?_
    --> i : ℕ;  hi : i ∈ range M  ⊢ ((dot M) (W3 M t i)) ((bb i) (W4 M t)) = R1 M t i i / 4
    simp [b4 A (mem_range.1 hi), n3 _ _ (mem_range.1 hi)]; /-> ⊢ 4 * (R1 M t i i / 16) = R1 M t i i / 4 -/ ring
  have z1 (p q r s) : dot M (W3 M t s) (W1 M t p q r) = 0 := by
    rw [W3, dUp]; refine sum_eq_zero fun i hi => ?_; /-> i : ℕ;  hi : i ∈ range M  ⊢ ((dot M) (W2 M t s i)) ((bb i) (W1 M t p q r)) = 0 -/ simp [b1 (mem_range.1 hi), W2, z]
  have z1' (p q r s) : dot M (W1 M t p q r) (W3 M t s) = 0 := by rw [dot_comm, z1]
  have z2 (p q) : dot M (W2 M t p q) v = 0 := by
    rw [W2, dUp]; refine sum_eq_zero fun i hi => ?_; /-> i : ℕ;  hi : i ∈ range M  ⊢ ((dot M) (W1 M t p q i)) ((bb i) v) = 0 -/ simp [e1 _ (mem_range.1 hi), z1']
  have z2' (p q) : dot M v (W2 M t p q) = 0 := by rw [dot_comm, z2]
  have z3 : dot M Φ v = 1 := by simp [hv, n0, z0']
  have z3' : dot M v Φ = 1 := by rw [dot_comm, z3]
  have an (p) : ann p = if p < 14 then bd p else bb p := by unfold bd bb; /-> ⊢ ann p = if p < 14 then if p < 14 then ann p else cre p else if p < 14 then cre p else ann p -/ split_ifs <;> rfl
  have car' (p q v) : bb p (bd q v) = (if p = q then 1 else 0 : ℝ) • v - bd q (bb p v) := by simp [car]
  have cs (p q v) (h : p ≠ q) : bb p (bd q v) = - bd q (bb p v) := by simp [car,h]
  have mv (p) (hp : p < M) (u w) : dot M (bb p u) w = dot M u (bd p w) := (adj' hp _ _).symm
  refine ⟨N, fun p hp q hq => ?_, fun p hp r hr q hq s hs => ?_⟩
  --> p : ℕ;  hp : p < M;  q : ℕ;  hq : q < M
  --> ⊢ ((dot M) ((ann p) v)) ((ann q) v) = R0 M t * De p q + Gn M t p q
  · by_cases a : p < 14 <;> by_cases b : q < 14 <;>
      simp only [an, a, b, if_true, if_false, De, Gn, and_true, and_false, adj hp, adj' hq, car', e1 _ hp, e1 _ hq, map_sub, map_smul, LinearMap.smul_apply, smul_eq_mul, N, b3 A hq hp, b3 A hp hq, z2, z2', n3 _ _ hp, n3 _ _ hq] <;> (try rw [if_neg (by omega)]) <;> ring
  --> p : ℕ;  hp : p < M;  r : ℕ;  hr : r < M;  q : ℕ;  hq : q < M;  s : ℕ;  hs : s < M
  · have sw (a b c d) (ha : a < M) (hb : b < M) : R2 M t a b c d = -R2 M t b a c d := by
      simp only [R2, ← mul_neg, ← sum_neg_distrib]; congr! 3 with i hi j hj; rw [(A a ha b hb i (mem_range.1 hi) j (mem_range.1 hj)).1]; /-> i : ℕ;  hi : i ∈ range M;  j : ℕ;  hj : j ∈ range M  ⊢ -t b a i j * t c d i j = t b a i j * -t c d i j -/ ring
    by_cases a : p < 14 <;> by_cases b : r < 14 <;> by_cases c : q < 14 <;> by_cases d : s < 14 <;>
      simp only [an, Gm, ← not_lt, a, b, c, d, if_true, if_false, De, Gn, and_true, and_false, not_true, not_false_iff] <;>
      simp (disch := assumption) only [adj, adj', car', e1, map_sub, map_smul, LinearMap.smul_apply, LinearMap.sub_apply, smul_eq_mul, N, b3 A, b2 A, b1, z1, z1', z2, z2', z3, z3', n3, n2] <;>
      (try simp (disch := omega) only [if_neg]) <;> (try simp only [@eq_comm ℕ s r, @eq_comm ℕ q p, @eq_comm ℕ s p, @eq_comm ℕ q r]) <;> ring1
def Ch (M : ℕ) (w : ℕ → ℤ) (k : ℤ) : Submodule ℝ CI.Vec where
  carrier := {v | ∀ A, v A ≠ 0 → A ⊆ range M ∧ ∑ p ∈ A, w p = k}
  zero_mem' := by simp
  add_mem' {a b} ha hb A h := by
    --> ⊢ A ⊆ range M ∧ ∑ p ∈ A, w p = k
    by_cases e : a A = 0
    --> e : a A = 0
    exacts [hb A (by simpa [e] using h), ha A e]
  smul_mem' c a ha A h := ha A (right_ne_zero_of_mul h)
lemma ch_bd {w k v} (hp : p < M) (h : v ∈ Ch M w k) : bd p v ∈ Ch M w (k + if p < 14 then -w p else w p) := by
  intro A hA; unfold bd at hA; split_ifs at hA ⊢
  --> A : Finset ℕ;  h✝ : p < 14;  hA : (ann p) v A ≠ 0  ⊢ A ⊆ range M ∧ ∑ p ∈ A, w p = k + -w p
  · rw [ann_apply] at hA; split_ifs at hA with m; /-> m : p ∈ A;  hA : 0 ≠ 0 -/ simp at hA
    --> m : p ∉ A;  hA : phase p A * v (insert p A) ≠ 0
    obtain ⟨a,b⟩ := h _ (right_ne_zero_of_mul hA); rw [sum_insert m] at b
    --> a : insert p A ⊆ range M;  b : w p + ∑ x ∈ A, w x = k
    exact ⟨(subset_insert _ _).trans a, by omega⟩
  --> A : Finset ℕ;  h✝ : ¬p < 14;  hA : (cre p) v A ≠ 0  ⊢ A ⊆ range M ∧ ∑ p ∈ A, w p = k + w p
  · rw [cre_apply] at hA; split_ifs at hA with m; swap; /-> m : p ∉ A;  hA : 0 ≠ 0 -/ simp at hA
    --> m : p ∈ A;  hA : phase p A * v (A.erase p) ≠ 0
    obtain ⟨a,b⟩ := h _ (right_ne_zero_of_mul hA)
    --> a : A.erase p ⊆ range M;  b : ∑ p ∈ A.erase p, w p = k
    exact ⟨by rw [← insert_erase m]; exact insert_subset (mem_range.2 hp) a, by rw [← sum_erase_add _ _ m, b]⟩
def ty (p : ℕ) : ℕ := if p < 14 then (if p % 2 = 0 then 9 else 0) else if p % 2 = 0 then 11 else 20
lemma sect (hM : 14 ≤ M) (h : ∀ p < M, ∀ q < M, ∀ r < M, ∀ s < M, ty p + ty q + ty r + ty s = 40 ∨ t p q r s = 0) : Φ + W4 M t ∈ sector M (· % 2) 7 7 := by
  have k (a b : ℤ) : Φ + W4 M t ∈ Ch M (fun p => if p%2 = 0 then a else b) (7*a+7*b) := by
    have P : Φ ∈ Ch M (fun p => if p%2 = 0 then a else b) (7*a+7*b) := fun A hA => by
      --> A : Finset ℕ;  hA : Φ A ≠ 0
      --> ⊢ A ⊆ range M ∧ ∑ p ∈ A, (fun p => if p % 2 = 0 then a else b) p = 7 * a + 7 * b
      obtain rfl : A = range 14 := by by_contra e; /-> e : ¬A = range 14  ⊢ False -/ simp [Φ, basis, e] at hA
      --> ⊢ range 14 ⊆ range M ∧ ∑ p ∈ range 14, (fun p => if p % 2 = 0 then a else b) p = 7 * a + 7 * b
      exact ⟨range_mono hM, by simp [sum_range_succ]; /-> ⊢ a + b + a + b + a + b + a + b + a + b + a + b + a + b = 7 * a + 7 * b -/ ring⟩
    refine add_mem P ?_; simp only [W4,W3,W2,W1,Up,map_sum,map_smul]
    --> ⊢ ∑ x ∈ range M, ∑ x_1 ∈ range M, ∑ x_2 ∈ range M, ∑ x_3 ∈ range M, t x x_1 x_2 x_3 • (bd x) ((bd x_1) ((bd x_2) ((bd x_3) Φ))) ∈ …
    refine sum_mem fun p hp => sum_mem fun q hq => sum_mem fun r hr => sum_mem fun s hs => ?_
    --> p : ℕ;  hp : p ∈ range M;  q : ℕ;  hq : q ∈ range M;  r : ℕ;  hr : r ∈ range M;  s : ℕ
    --> hs : s ∈ range M
    --> ⊢ t p q r s • (bd p) ((bd q) ((bd r) ((bd s) Φ))) ∈ Ch M (fun p => if p % 2 = 0 then a else b) (7 * a + 7 * b)
    rw [mem_range] at hp hq hr hs
    --> hp : p < M;  hq : q < M;  hr : r < M;  hs : s < M
    rcases h p hp q hq r hr s hs with e|e; swap; /-> e : t p q r s = 0 -/ simp [e]
    --> e : ty p + ty q + ty r + ty s = 40
    refine Submodule.smul_mem _ _ ?_
    --> ⊢ (bd p) ((bd q) ((bd r) ((bd s) Φ))) ∈ Ch M (fun p => if p % 2 = 0 then a else b) (7 * a + 7 * b)
    have := ch_bd hp (ch_bd hq (ch_bd hr (ch_bd hs P)))
    --> this : (bd p) ((bd q) ((bd r) ((bd s) Φ))) ∈ Ch M (fun p => if p % 2 = 0 then a else b) ((((7 * a + 7 * b + if s < 14 then -if s % 2 = 0 then a else b else if s % 2 = 0 then a else b) + if r < 14 then -if r % 2 = 0 then a else b else if r % 2 = 0 then a else b) + if q < 14 then -if q % 2 = 0 then a else b else if q % 2 = 0 then a else b) + if p < 14 then -if p % 2 = 0 then a else b else if p % 2 = 0 then a else b)
    have c (p) : ∃ x y : ℤ, (if p < 14 then -(if p%2 = 0 then a else b) else (if p%2 = 0 then a else b)) = x*a+y*b ∧ ty p = 10+x+10*y ∧ -1 ≤ x ∧ x ≤ 1 := by
      unfold ty; split_ifs
      --> h✝¹ : p < 14;  h✝ : p % 2 = 0  ⊢ ∃ x y, -a = x * a + y * b ∧ ↑9 = 10 + x + 10 * y ∧ -1 ≤ x ∧ x ≤ 1
      exacts [⟨-1,0,by simp⟩,⟨0,-1,by simp⟩,⟨1,0,by simp⟩,⟨0,1,by simp⟩]
    choose x y c d using c
    --> x y : ℕ → ℤ
    --> c : ∀ (p : ℕ), (if p < 14 then -if p % 2 = 0 then a else b else if p % 2 = 0 then a else b) = x p * a + y p * b
    --> d : ∀ (p : ℕ), ↑(ty p) = 10 + x p + 10 * y p ∧ -1 ≤ x p ∧ x p ≤ 1
    simp only [c] at this; convert this using 2
    --> this : (bd p) ((bd q) ((bd r) ((bd s) Φ))) ∈ Ch M … (7 * a + 7 * b + (x s * a + y s * b) + (x r * a + y r * b) + (x q * a + y q * b) + (x p * a + y p * b))
    --> ⊢ 7 * a + 7 * b = 7 * a + 7 * b + (x s * a + y s * b) + (x r * a + y r * b) + (x q * a + y q * b) + (x p * a + y p * b)
    obtain ⟨u,w⟩ : x p+x q+x r+x s = 0 ∧ y p+y q+y r+y s = 0 := by have := d p; have := d q; have := d r; have := d s; /-> this✝² : ↑(ty p) = 10 + x p + 10 * y p ∧ -1 ≤ x p ∧ x p ≤ 1;  this✝¹ : ↑(ty q) = 10 + x q + 10 * y q ∧ -1 ≤ x q ∧ x q ≤ 1;  this✝ : ↑(ty r) = 10 + x r + 10 * y r ∧ -1 ≤ x r ∧ x r ≤ 1;  this : ↑(ty s) = 10 + x s + 10 * y s ∧ -1 ≤ x s ∧ x s ≤ 1 -/ omega
    linear_combination -a*u-b*w
  refine mem_sector.2 fun A hA => ⟨(k 0 0 A hA).1, ?_, ?_, ?_⟩
  --> A : Finset ℕ;  hA : (Φ + W4 M t) A ≠ 0  ⊢ #A = 7 + 7
  · have := (k 1 1 A hA).2; simp at this; /-> this : ↑(#A) = 14 -/ omega
  --> A : Finset ℕ;  hA : (Φ + W4 M t) A ≠ 0  ⊢ #({p ∈ A | p % 2 = 0}) = 7
  · have := (k 1 0 A hA).2; simp at this; /-> this : ↑(#({x ∈ A | x % 2 = 0})) = 7 -/ omega
  --> A : Finset ℕ;  hA : (Φ + W4 M t) A ≠ 0  ⊢ #({p ∈ A | p % 2 = 1}) = 7
  · have := (k 0 1 A hA).2; simp [sum_ite] at this; /-> this : ↑(#({x ∈ A | x % 2 = 1})) = 7 -/ omega
lemma R2f (A : AS M t) (hM : 14 ≤ M) (h : ∀ p < M, ∀ q < M, ∀ r < M, ∀ s < M, ty p + ty q + ty r + ty s = 40 ∨ t p q r s = 0) (hp : p < M) (hq : q < M) :
    R2 M t p q r s = 288 * ∑ i ∈ range (if 14 ≤ p ∧ 14 ≤ q then 14 else M), ∑ j ∈ range (if 14 ≤ p ∧ 14 ≤ q ∨ 14 ≤ i ∧ (14 ≤ p ∨ 14 ≤ q) then 14 else M), if ty p + ty q + ty i + ty j = 40 then t p q i j * t r s i j else 0 := by
  have c (p) : p < 14 ∧ (ty p = 9 ∨ ty p = 0) ∨ 14 ≤ p ∧ (ty p = 11 ∨ ty p = 20) := by unfold ty; /-> ⊢ p < 14 ∧ ((if p < 14 then if p % 2 = 0 then 9 else 0 else if p % 2 = 0 then 11 else 20) = 9 ∨ (if p < 14 then if p % 2 = 0 then 9 else 0 else if p % 2 = 0 then 11 else 20) = 0) ∨ 14 ≤ p ∧ ((if p < 14 then if p % 2 = 0 then 9 else 0 else if p % 2 = 0 then 11 else 20) = 11 ∨ (if p < 14 then if p % 2 = 0 then 9 else 0 else if p % 2 = 0 then 11 else 20) = 20) -/ split_ifs <;> omega
  have k (i j) (e : 14 ≤ p ∧ 14 ≤ q ∧ (14 ≤ i ∨ 14 ≤ j) ∨ 14 ≤ i ∧ 14 ≤ j ∧ (14 ≤ p ∨ 14 ≤ q)) : ty p + ty q + ty i + ty j ≠ 40 := by
    have := c p; have := c q; have := c i; have := c j; /-> this✝² : p < 14 ∧ (ty p = 9 ∨ ty p = 0) ∨ 14 ≤ p ∧ (ty p = 11 ∨ ty p = 20);  this✝¹ : q < 14 ∧ (ty q = 9 ∨ ty q = 0) ∨ 14 ≤ q ∧ (ty q = 11 ∨ ty q = 20);  this✝ : i < 14 ∧ (ty i = 9 ∨ ty i = 0) ∨ 14 ≤ i ∧ (ty i = 11 ∨ ty i = 20);  this : j < 14 ∧ (ty j = 9 ∨ ty j = 0) ∨ 14 ≤ j ∧ (ty j = 11 ∨ ty j = 20) -/ omega
  rw [R2]; congr 1; symm
  --> ⊢ (∑ i ∈ …, …) = ∑ i ∈ range M, ∑ j ∈ range M, t p q i j * t r s i j
  refine sum_subset_zero_on_sdiff (range_mono (by split_ifs <;> omega)) (fun i hi => sum_eq_zero fun j hj => ?_) fun i hi => sum_subset_zero_on_sdiff (range_mono (by split_ifs <;> omega)) (fun j hj => ?_) fun j hj => ?_ <;>
    simp only [mem_sdiff, mem_range] at hi hj
  --> i j : ℕ;  hi : i < M ∧ ¬i < if 14 ≤ p ∧ 14 ≤ q then 14 else M;  hj : j < M
  --> ⊢ t p q i j * t r s i j = 0
  · rw [(h p hp q hq i hi.1 j hj).resolve_left (k _ _ (by split_ifs at hi <;> omega)), zero_mul]
  --> i j : ℕ;  hi : i < if 14 ≤ p ∧ 14 ≤ q then 14 else M
  --> hj : j < M ∧ ¬j < if 14 ≤ p ∧ 14 ≤ q ∨ 14 ≤ i ∧ (14 ≤ p ∨ 14 ≤ q) then 14 else M
  --> ⊢ t p q i j * t r s i j = 0
  · rw [(h p hp q hq i (by split_ifs at hi <;> omega) j hj.1).resolve_left (k _ _ (by split_ifs at hj <;> omega)), zero_mul]
  --> i j : ℕ;  hi : i < if 14 ≤ p ∧ 14 ≤ q then 14 else M
  --> hj : j < if 14 ≤ p ∧ 14 ≤ q ∨ 14 ≤ i ∧ (14 ≤ p ∨ 14 ≤ q) then 14 else M
  --> ⊢ (if ty p + ty q + ty i + ty j = 40 then t p q i j * t r s i j else 0) = t p q i j * t r s i j
  · rcases h p hp q hq i (by split_ifs at hi <;> omega) j (by split_ifs at hj <;> omega) with e|e <;> simp [e]
end CID
end
end

-- Module UpUA
def UpUA.Facts : Prop :=
  (((14 : ℕ) ≤ Numerics.«MM_UA») ∧ (((0 : ℝ) < (Numerics.«eps_UA»)) ∧ ((((1 : ℝ) + ((104 : ℝ) * (Numerics.«eps_UA»))) ≤ (Numerics.«kap_UA»)) ∧ ((0 : ℝ) < Numerics.«Rze_UA»)))) ∧
  (∀ «p» : ℕ, «p» < Numerics.«MM_UA» → (∀ «q» : ℕ, «q» < Numerics.«MM_UA» → (∀ «r» : ℕ, «r» < … (the rest restates the numerics in Lean)
section
open QM Numerics Finset Real QM.Gaussian
noncomputable section
set_option maxHeartbeats 300000
lemma orth_UA (C : CoreUA.Facts) (h : UpUA.Facts) : Orbitals nO_UA orb_UA := by
  obtain ⟨-,-,h3,h4,-⟩ := h
  --> h3 : ∀ c < 4, ∀ i < cno_UA c, 0 < GW_UA c i i
  --> h4 : ∀ p < nO_UA, opl_UA p < cno_UA (ocl_UA p) ∧ ∀ q < nO_UA, p = q ∨ ocl_UA p ≠ ocl_UA q ∨ opl_UA p ≠ opl_UA q
  refine ⟨fun _ _ => To_UA _, fun p hp q hq => ?_⟩
  --> p : ℕ;  hp : p < nO_UA;  q : ℕ;  hq : q < nO_UA
  --> ⊢ ∫ (y : Space), orb_UA p y * orb_UA q y = if p = q then 1 else 0
  by_cases e : ocl_UA p = ocl_UA q
  --> e : ocl_UA p = ocl_UA q
  · have := (orbitals_of_gramSchmidt (M := cnp_UA (ocl_UA p)) (n := cno_UA (ocl_UA p)) (b := fun j => prm_UA (cpr_UA (ocl_UA p) j)) (U := GV_UA (ocl_UA p)) (fun _ _ => Tp_UA _) (fun a b => Sp_UA (cpr_UA (ocl_UA p) a) (cpr_UA (ocl_UA p) b)) (Cz_UA (ocl_UA p)) (GW_UA (ocl_UA p)) (fun _ _ _ _ => (Sp_e_UA ..).symm) (fun j hj i hi => by rw [GW_UA, if_pos ⟨hi,hj⟩]) (fun i a => by rw [GV_UA]) (h3 _ (C.1 p hp).1)).overlap _ (h4 p hp).1 _ (e ▸ (h4 q hq).1)
    --> this : ∫ (y : Space), combine (cnp_UA (ocl_UA p)) (fun j => prm_UA (cpr_UA (ocl_UA p) j)) (GV_UA (ocl_UA p)) (opl_UA p) y * combine (cnp_UA (ocl_UA p)) (fun j => prm_UA (cpr_UA (ocl_UA p) j)) (GV_UA (ocl_UA p)) (opl_UA q) y = if opl_UA p = opl_UA q then 1 else 0
    have k : opl_UA p = opl_UA q ↔ p = q := by have := (h4 p hp).2 q hq; /-> this : p = q ∨ ocl_UA p ≠ ocl_UA q ∨ opl_UA p ≠ opl_UA q -/ grind
    simpa only [k, orb_UA, cmb, combine, ol_UA, OC_UA, opr_UA, ← e] using this
  --> e : ¬ocl_UA p = ocl_UA q
  · rw [if_neg (by rintro rfl; exact e rfl)]; /-> ⊢ ∫ (y : Space), orb_UA p y * orb_UA q y = 0 -/ exact (Po_UA C p hp).ip0 (Po_UA C q hq) (C.1 p hp).1 (C.1 q hq).1 e
lemma fin_UA (C : CoreUA.Facts) (h : UpUA.Facts) : (molecule 14 7 geometryA).groundEnergy < Bnd_UA := by
  have O : CI.SpinOrbitals MM_UA _ _ := CI.SpinOrbitals.interleave (φ := fun _ => orb_UA) fun _ _ => orth_UA C h
  --> O : CI.SpinOrbitals MM_UA (fun x => x % 2) fun p => orb_UA (p / 2)
  obtain ⟨⟨hM,he,hk,h0⟩,A,-,-,h5,h6,-⟩ := h
  --> hM : 14 ≤ MM_UA;  he : 0 < eps_UA;  hk : 1 + 104 * eps_UA ≤ kap_UA;  h0 : 0 < Rze_UA
  --> A : ∀ p < MM_UA, ∀ q < MM_UA, ∀ r < MM_UA, ∀ s < MM_UA, tau_UA p q r s = -tau_UA q p r s ∧ tau_UA p q r s = -tau_UA p r q s ∧ tau_UA p q r s = -tau_UA p q s r
  --> h5 : ∀ c < 3, ∀ i < 9400, 0 ≤ Pn_UA c (msh i) (msh (i + 1)) 0 + ∑ k ∈ range 6, min 0 (Pn_UA c (msh i) (msh (i + 1)) (k + 1))
  --> h6 : ∀ i < 9400, 0 ≤ Pe_UA (msh i) (msh (i + 1)) 0 + ∑ k ∈ range 6, min 0 (Pe_UA (msh i) (msh (i + 1)) (k + 1))
  have ty : ∀ p < MM_UA, ∀ q < MM_UA, ∀ r < MM_UA, ∀ s < MM_UA, CID.ty p+CID.ty q+CID.ty r+CID.ty s = 40 ∨ tau_UA p q r s = 0 := fun p _ q _ r _ s _ => or_iff_not_imp_left.2 fun h => if_pos h
  have sec := CID.sect hM ty
  --> sec : CID.Φ + CID.W4 MM_UA tau_UA ∈ CI.sector MM_UA (fun x => x % 2) 7 7
  obtain ⟨d0,d1,d2⟩ := CID.rdms (t := tau_UA) A hM rfl
  --> d0 : ((CI.dot MM_UA) (CID.Φ + CID.W4 MM_UA tau_UA)) (CID.Φ + CID.W4 MM_UA tau_UA) = CID.R0 MM_UA tau_UA
  --> d1 : ∀ p < MM_UA, ∀ q < MM_UA, ((CI.dot MM_UA) ((CI.ann p) (CID.Φ + CID.W4 MM_UA tau_UA))) ((CI.ann q) (CID.Φ + CID.W4 MM_UA tau_UA)) = CID.R0 MM_UA tau_UA * CID.De p q + CID.Gn MM_UA tau_UA p q
  --> d2 : ∀ p < MM_UA, ∀ r < MM_UA, ∀ q < MM_UA, ∀ s < MM_UA, ((CI.dot MM_UA) ((CI.ann r) ((CI.ann p) (CID.Φ + CID.W4 MM_UA tau_UA)))) ((CI.ann s) ((CI.ann q) (CID.Φ + CID.W4 MM_UA tau_UA))) = CID.Gm MM_UA tau_UA p r q s
  generalize CID.Φ + CID.W4 MM_UA tau_UA = v at *
  --> v : CI.Vec;  sec : v ∈ CI.sector MM_UA (fun x => x % 2) 7 7
  --> d0 : ((CI.dot MM_UA) v) v = CID.R0 MM_UA tau_UA
  --> d1 : ∀ p < MM_UA, ∀ q < MM_UA, ((CI.dot MM_UA) ((CI.ann p) v)) ((CI.ann q) v) = …
  --> d2 : ∀ p < MM_UA, ∀ r < MM_UA, ∀ q < MM_UA, ∀ s < MM_UA, ((CI.dot MM_UA) ((CI.ann r) ((CI.ann p) v))) ((CI.ann s) ((CI.ann q) v)) = CID.Gm MM_UA tau_UA p r q s
  have e2 {p q r s} (hp : p < MM_UA) (hq : q < MM_UA) : CID.R2 MM_UA tau_UA p q r s = Rtw_UA p q r s := CID.R2f A hM ty hp hq
  have e1 {p q} (hp : p < MM_UA) : CID.R1 MM_UA tau_UA p q = Ron_UA p q := by rw [CID.R1, Ron_UA, scg fun r hr => e2 hp hr]
  have e0 : CID.R0 MM_UA tau_UA = Rze_UA := by rw [CID.R0, Rze_UA, scg fun r hr => e1 hr]
  have eg {p q} (hp : p < MM_UA) (hq : q < MM_UA) : CID.Gn MM_UA tau_UA p q = Gnn_UA p q := by rw [CID.Gn, Gnn_UA, e1 hp, e1 hq]
  have ed : CID.De = Den_UA := rfl
  have tb := tbU (K := gk nG_UA fc_UA fb_UA) wv_UA w_gk (fun x y => by simp only [gk, norm_sub_rev x]) (enn Zn_UA Rn_UA/kap_UA)
  --> tb : TwoBody (SU vv_UA (gk nG_UA fc_UA fb_UA) (enn Zn_UA Rn_UA / kap_UA)).potential (enn Zn_UA Rn_UA / kap_UA) vv_UA fun x y => gk nG_UA fc_UA fb_UA (x - y)
  rw [geo_UA]; refine up_en tb.weight he.le hk (fun x hx => ?_) (fun z hz => ?_) (CI.trial_wave (N := 14) (up := 7) (v := v) O) CI.pauli_wave ?_
  --> x : Space;  hx : ∀ (c : ℕ), 0 < ‖x - ctr (Rn_UA c)‖
  --> ⊢ -∑ c ∈ range 3, Zn_UA c / ‖x - ctr (Rn_UA c)‖ ≤ kap_UA * vv_UA x
  · have := sum_nonneg fun c hc => mle ((minorant_poles 0 (Zn_UA c) (.inr ⟨rfl, by unfold Zn_UA; split_ifs <;> norm_num⟩)).add (.sum fun s _ => mgb (kap_UA*qs_UA c s) (av_UA s))) (h5 c (mem_range.1 hc)) (hx c)
    --> this : 0 ≤ ∑ i ∈ range 3, (0 / ‖x - ctr (Rn_UA i)‖ ^ 2 + Zn_UA i / ‖x - ctr (Rn_UA i)‖ + ∑ j ∈ range nS_UA, kap_UA * qs_UA i j * rexp (-|av_UA j| * ‖x - ctr (Rn_UA i)‖ ^ 2))
    simp only [zero_div, zero_add, sum_add_distrib, mul_assoc kap_UA, ← mul_sum] at this; unfold vv_UA pot; /-> this : 0 ≤ ∑ x_1 ∈ range 3, Zn_UA x_1 / ‖x - ctr (Rn_UA x_1)‖ + kap_UA * ∑ i ∈ range 3, ∑ i_1 ∈ range nS_UA, qs_UA i i_1 * rexp (-|av_UA i_1| * ‖x - ctr (Rn_UA i)‖ ^ 2)  ⊢ … ≤ kap_UA * ∑ c ∈ range 3, ∑ s ∈ range nS_UA, qs_UA c s * rexp (-|av_UA s| * ‖x - ctr (Rn_UA c)‖ ^ 2) -/ linarith
  --> z : Space;  hz : 0 < ‖z‖  ⊢ 1 / ‖z‖ ≤ kap_UA * gk nG_UA fc_UA fb_UA z + eps_UA * (1 / ‖z‖ ^ 2)
  · have := mle ((minorant_poles eps_UA (-1) (.inl he)).add (.sum fun s _ => mgb (kap_UA*fc_UA s) (fb_UA s))) h6 hz
    --> this : 0 ≤ eps_UA / ‖z‖ ^ 2 + -1 / ‖z‖ + ∑ j ∈ range nG_UA, kap_UA * fc_UA j * rexp (-|fb_UA j| * ‖z‖ ^ 2)
    simp only [mul_assoc kap_UA, ← mul_sum] at this; unfold gk; /-> this : 0 ≤ eps_UA / ‖z‖ ^ 2 + -1 / ‖z‖ + kap_UA * ∑ i ∈ range nG_UA, fc_UA i * rexp (-|fb_UA i| * ‖z‖ ^ 2)  ⊢ 1 / ‖z‖ ≤ kap_UA * ∑ g ∈ range nG_UA, fc_UA g * rexp (-|fb_UA g| * ‖z‖ ^ 2) + eps_UA * (1 / ‖z‖ ^ 2) -/ linear_combination this
  --> ⊢ kap_UA * (SU vv_UA (gk nG_UA fc_UA fb_UA) (enn Zn_UA Rn_UA / kap_UA)).energy (CI.wave 14 7 MM_UA (fun x => x % 2) (fun p => orb_UA (p / 2)) v) < Bnd_UA * ∫ (x : Fin 14 → Space), CI.wave 14 7 MM_UA (fun x => x % 2) (fun p => orb_UA (p / 2)) v x ^ 2
  simp only [sq]; rw [← form_self, CI.element_wave (elements_form (fun _ => rfl) tb) O rfl sec sec, CI.overlap_wave O rfl sec sec, d0, e0]
  --> ⊢ kap_UA * CI.element MM_UA (fun x => x % 2) (enn Zn_UA Rn_UA / kap_UA) (fun p q => form₁ vv_UA (orb_UA (p / 2)) (orb_UA (q / 2))) (fun p q r s => ∫ (y : Space) (z : Space), (orb_UA (p / 2) * orb_UA (q / 2)) y * (orb_UA (r / 2) * orb_UA (s / 2)) z * gk nG_UA fc_UA fb_UA (y - z)) v v < Bnd_UA * Rze_UA
  refine lt_of_eq_of_lt (b := kap_UA*Etot_UA) (congrArg _ ?_) (by rw [Bnd_UA, add_mul, div_mul_cancel₀ _ h0.ne']; /-> ⊢ kap_UA * Etot_UA < kap_UA * Etot_UA + 1e-7 * Rze_UA -/ linarith)
  --> ⊢ … = Etot_UA
  rw [CI.element, Etot_UA, d0, e0]
  refine congrArg₂ _ (congrArg₂ _ rfl (scg fun p hp => scg fun q hq => ?_)) (congrArg (· / (2:ℝ)) (scg fun p hp => scg fun q hq => scg fun r hr => scg fun s hs => ?_))
  --> p : ℕ;  hp : p < MM_UA;  q : ℕ;  hq : q < MM_UA
  --> ⊢ (if p % 2 = q % 2 then … else 0) * ((CI.dot MM_UA) ((CI.ann p) v)) ((CI.ann q) v) = (if p % 2 = q % 2 then hor_UA (p / 2) (q / 2) else 0) * (Rze_UA * Den_UA p q + Gnn_UA p q)
  · have this (a b : ℕ) : form₁ vv_UA (orb_UA a) (orb_UA b) = hor_UA a b := by
      rw [orb_UA, (rel_cmb wv_UA fun _ => Rpr_UA _).2.2 _ (To_UA _), orb_UA, ip_cc (fun _ => (Rpr_UA _).2.1) fun _ => Tp_UA _]; /-> ⊢ ∑ i ∈ range (ol_UA a), OC_UA a i * ∑ j ∈ range (ol_UA b), OC_UA b j * ip (prw_UA (opr_UA a i)) (prm_UA (opr_UA b j)) = hor_UA a b -/ simp only [hor_UA, Hp_e_UA]
    rw [d1 p hp q hq, e0, eg hp hq, ed, this]
  --> p : ℕ;  hp : p < MM_UA;  q : ℕ;  hq : q < MM_UA;  r : ℕ;  hr : r < MM_UA;  s : ℕ;  hs : s < MM_UA
  --> ⊢ (if p % 2 = q % 2 ∧ r % 2 = s % 2 then … else 0) * ((CI.dot MM_UA) ((CI.ann r) ((CI.ann p) v))) ((CI.ann s) ((CI.ann q) v)) = if (p % 2 = q % 2 ∧ r % 2 = s % 2) ∧ xo (ocl_UA (p / 2)) (ocl_UA (q / 2)) = xo (ocl_UA (r / 2)) (ocl_UA (s / 2)) then QD_UA (p / 2) (q / 2) (r / 2) (s / 2) * Gmn_UA p r q s else 0
  · have : CID.Gm MM_UA tau_UA p r q s = Gmn_UA p r q s := by simp (disch := assumption) only [CID.Gm, Gmn_UA, e0, eg, e2, ed]
    have P {p} (hp : p < MM_UA) := Po_UA C (p/2) (by unfold MM_UA at hp; /-> hp✝ : p✝ < MM_UA;  this : CID.Gm MM_UA tau_UA p✝ r q s = Gmn_UA p✝ r q s;  hp : p < 2 * nO_UA  ⊢ p / 2 < nO_UA -/ omega)
    --> P : ∀ {p : ℕ}, p < MM_UA → Par (ocl_UA (p / 2)) (orb_UA (p / 2))
    rw [d2 p hp r hr q hq s hs, this, QD_m_UA, QD_r_UA]; change (if _ then I4 (gk nG_UA fc_UA fb_UA) (orb_UA (p/2)) (orb_UA (q/2)) (orb_UA (r/2)) (orb_UA (s/2)) else 0) * _ = _
    --> ⊢ (if p % 2 = q % 2 ∧ r % 2 = s % 2 then I4 (gk nG_UA fc_UA fb_UA) (orb_UA (p / 2)) (orb_UA (q / 2)) (orb_UA (r / 2)) (orb_UA (s / 2)) else 0) * Gmn_UA p r q s = if … then I4 (gk nG_UA fc_UA fb_UA) (orb_UA (p / 2)) (orb_UA (q / 2)) (orb_UA (r / 2)) (orb_UA (s / 2)) * Gmn_UA p r q s else 0
    by_cases e : xo (ocl_UA (p/2)) (ocl_UA (q/2)) = xo (ocl_UA (r/2)) (ocl_UA (s/2))
    --> e : xo (ocl_UA (p / 2)) (ocl_UA (q / 2)) = xo (ocl_UA (r / 2)) (ocl_UA (s / 2))
    · simp only [e, and_true, ite_mul, zero_mul]
    --> e : ¬xo (ocl_UA (p / 2)) (ocl_UA (q / 2)) = xo (ocl_UA (r / 2)) (ocl_UA (s / 2))
    · simp only [I4_par (P hp) (P hq) (P hr) (P hs) e, ite_self, zero_mul]
end
end

-- Module CoreUB
def CoreUB.Facts : Prop :=
  (∀ «l» : ℕ, «l» < (Numerics.«nO_UB») → (((Numerics.«ocl_UB» «l») < (4 : ℕ)) ∧ (∀ «j» : ℕ, «j» < (Numerics.«ol_UB» «l») → (∀ «i» : ℕ, «i» < (Numerics.«tn_UB» (Numerics.«pt_UB» (Numerics.«opr_UB» «l» «j»))) → ((((Numerics.«xk_UB» (Numerics.«ti_UB» (Numerics.«pt_UB» (Numerics.«opr_UB» «l» «j»)) «i»)) % (2 : ℕ)) + ((2 : ℕ) * ((Numerics.«xk_UB» (Numerics.«tj_UB» (Numerics.«pt_UB» (Numerics.«opr_UB» «l» «j»)) «i»)) % (2 : ℕ)))) = (Numerics.«ocl_UB» «l»)))))) ∧
  True
section
open QM Numerics Finset Real QM.Gaussian
noncomputable section
set_option maxHeartbeats 300000
lemma og0_UB (o) : 0 ≤ og_UB o := by unfold og_UB; /-> ⊢ 0 ≤ if o < 2 then 0 else |av_UB (o - 2)| -/ split_ifs <;> simp
lemma geo_UB : geometryB = nucs Zn_UB Rn_UB := by simp [geometryB, nucs, Zn_UB, Rn_UB, ctr]
def xl_UB (p : ℕ) := line (xa_UB p) (xR_UB p) (xk_UB p)
lemma xap_UB (p) : 0 < xa_UB p := posi_pos _
lemma xT_UB (p) : Trial (xl_UB p) := trial_line (xap_UB p) _ _
def xop_UB (o p : ℕ) (x : ℝ) := ∑ j ∈ range (xol_UB o), xoc_UB o p j * (line (xa_UB p) (xR_UB p) (xow_UB o p j) x * exp (-og_UB o*(x-xoC_UB j)^2))
lemma xTo_UB (o p) : Trial (xop_UB o p) := Trial.sum _ fun j _ => ((trial_line (xap_UB p) _ _).mul_tempered (temp_g (og0_UB o) _)).const_mul _
lemma xraw_e_UB (o u p q) : xraw_UB o u p q = ∫ x, xop_UB o p x * xop_UB u q x := by
  unfold xop_UB xraw_UB; rw [integral_sum_mul_sum _ _ _ _ fun i _ j _ => (((trial_line (xap_UB p) _ _).mul_tempered (temp_g (og0_UB o) _)).mul_tempered ((trial_line (xap_UB q) _ _).mul_tempered (temp_g (og0_UB u) _)).tempered).integrable]
  simp only [gfour_eq (show 0 < xa_UB p+xa_UB q+og_UB o+og_UB u by linarith [xap_UB p, xap_UB q, og0_UB o, og0_UB u])]
lemma xop0_UB (p) : xop_UB 0 p = xl_UB p := by ext x; /-> x : ℝ  ⊢ xop_UB 0 p x = xl_UB p x -/ simp [xop_UB, xol_UB, xoc_UB, xow_UB, og_UB, xl_UB]
lemma xop1_UB (p) : xop_UB 1 p = dd (xa_UB p) (xR_UB p) (xk_UB p) := by
  ext x; simp [xop_UB, xol_UB, xoc_UB, xow_UB, og_UB, dd, line', sum_range_succ]
  --> x : ℝ  ⊢ (long)
  rcases xk_UB p with _|_|k <;> simp <;> ring_nf
lemma xop2_UB (s p x) : xop_UB (s+2) p x = xl_UB p x * exp (-|av_UB s| *x^2) := by
  simp [xop_UB, xol_UB, xoc_UB, xow_UB, og_UB, xl_UB, xoC_UB, mul_sum, mul_left_comm]
lemma xM_r_UB (a b c d) : xMr_UB a b c d = ∫ x, xop_UB (c+2) a x * xop_UB (d+2) b x := xraw_e_UB ..
lemma xM_m_UB (a b c d) : xM_UB a b c d = xMr_UB a b c d := by
  have s0 (a b c d) : xMr_UB a b c d = xMr_UB b a c d := by simp only [xM_r_UB]; /-> ⊢ ∫ (x : ℝ), xop_UB (c + 2) a x * xop_UB (d + 2) b x = ∫ (x : ℝ), xop_UB (c + 2) b x * xop_UB (d + 2) a x -/ exact congrArg _ (funext fun x => by simp only [xop2_UB]; /-> x : ℝ  ⊢ xl_UB a x * rexp (-|av_UB c| * x ^ 2) * (xl_UB b x * rexp (-|av_UB d| * x ^ 2)) = xl_UB b x * rexp (-|av_UB c| * x ^ 2) * (xl_UB a x * rexp (-|av_UB d| * x ^ 2)) -/ ring)
  have s1 (a b c d) : xMr_UB a b c d = xMr_UB a b d c := by simp only [xM_r_UB]; /-> ⊢ ∫ (x : ℝ), xop_UB (c + 2) a x * xop_UB (d + 2) b x = ∫ (x : ℝ), xop_UB (d + 2) a x * xop_UB (c + 2) b x -/ exact congrArg _ (funext fun x => by simp only [xop2_UB]; /-> x : ℝ  ⊢ xl_UB a x * rexp (-|av_UB c| * x ^ 2) * (xl_UB b x * rexp (-|av_UB d| * x ^ 2)) = xl_UB a x * rexp (-|av_UB d| * x ^ 2) * (xl_UB b x * rexp (-|av_UB c| * x ^ 2)) -/ ring)
  unfold xM_UB; extract_lets u i P Q; split_ifs with h; swap; /-> u i P Q : ℕ;  h : ¬((xAf_UB P = a ∧ xAg_UB P = b ∨ xAf_UB P = b ∧ xAg_UB P = a) ∧ (ssf_UB Q = c ∧ ssg_UB Q = d ∨ ssf_UB Q = d ∧ ssg_UB Q = c))  ⊢ xMr_UB a b c d = xMr_UB a b c d -/ rfl
  --> u i P Q : ℕ
  --> h : (xAf_UB P = a ∧ xAg_UB P = b ∨ xAf_UB P = b ∧ xAg_UB P = a) ∧ (ssf_UB Q = c ∧ ssg_UB Q = d ∨ ssf_UB Q = d ∧ ssg_UB Q = c)
  --> ⊢ xMt_UB i = xMr_UB a b c d
  unfold xMt_UB; simp only [P,Q] at h; clear_value i; generalize xMr_UB = F at *
  --> h : (xAf_UB (xMw_UB (i / 32)) = a ∧ xAg_UB (xMw_UB (i / 32)) = b ∨ xAf_UB (xMw_UB (i / 32)) = b ∧ xAg_UB (xMw_UB (i / 32)) = a) ∧ (ssf_UB (xMq_UB i) = c ∧ ssg_UB (xMq_UB i) = d ∨ ssf_UB (xMq_UB i) = d ∧ ssg_UB (xMq_UB i) = c)
  --> F : ℕ → ℕ → ℕ → ℕ → ℝ;  s0 : ∀ (a b c d : ℕ), F a b c d = F b a c d
  --> s1 : ∀ (a b c d : ℕ), F a b c d = F a b d c
  --> ⊢ F (xAf_UB (xMw_UB (i / 32))) (xAg_UB (xMw_UB (i / 32))) (ssf_UB (xMq_UB i)) (ssg_UB (xMq_UB i)) = F a b c d
  casesm* _ ∨ _, _ ∧ _ <;> grind
lemma xL_e_UB (o u p q) : xL_UB o u p q = ∫ x, xop_UB o p x * xop_UB u q x := by
  unfold xL_UB xone_UB; split_ifs
  --> h✝ : o < 2  ⊢ xraw_UB o u p q = ∫ (x : ℝ), xop_UB o p x * xop_UB u q x
  · exact xraw_e_UB ..
  --> h✝¹ : ¬o < 2;  h✝ : u < 2  ⊢ xraw_UB u o q p = ∫ (x : ℝ), xop_UB o p x * xop_UB u q x
  · simp only [xraw_e_UB, mul_comm]
  --> h✝¹ : ¬o < 2;  h✝ : ¬u < 2  ⊢ xM_UB p q (o - 2) (u - 2) = ∫ (x : ℝ), xop_UB o p x * xop_UB u q x
  · rw [xM_m_UB, xM_r_UB, Nat.sub_add_cancel (by omega), Nat.sub_add_cancel (by omega)]
lemma xE_r_UB (a b c d g) : xEr_UB a b c d g = L4 |fb_UB g| (xl_UB a) (xl_UB b) (xl_UB c) (xl_UB d) := by
  have p := add_pos (xap_UB a) (xap_UB b); have q := add_pos (xap_UB c) (xap_UB d)
  --> p : 0 < xa_UB a + xa_UB b;  q : 0 < xa_UB c + xa_UB d
  unfold xl_UB; rw [L4_eq (abs_nonneg _) p q (line_mul p.ne') (line_mul q.ne')]
  simp only [xEr_UB, xpf_UB, xpe_UB, xpc_UB, Dmom, mul_sum]; refine scg fun _ _ => scg fun _ _ => ?_
  --> x✝² : x✝³ < xk_UB a + xk_UB b + 1;  x✝ : x✝¹ < xk_UB c + xk_UB d + 1  ⊢ (long)
  generalize mom _ _ _ = m; generalize exp _ = e; generalize √_ = s; /-> m e s : ℝ  ⊢ π / s * e * (qm_product (xa_UB a) (xR_UB a) (xk_UB a) (xa_UB b) (xR_UB b) (xk_UB b) x✝³ * ((-1) ^ x✝¹ * qm_product (xa_UB c) (xR_UB c) (xk_UB c) (xa_UB d) (xR_UB d) (xk_UB d) x✝¹ * m)) = qm_product (xa_UB a) (xR_UB a) (xk_UB a) (xa_UB b) (xR_UB b) (xk_UB b) x✝³ * ((-1) ^ x✝¹ * qm_product (xa_UB c) (xR_UB c) (xk_UB c) (xa_UB d) (xR_UB d) (xk_UB d) x✝¹ * (π / s * (m * e))) -/ ring
lemma xE_m_UB (a b c d g) : xE_UB a b c d g = xEr_UB a b c d g := by
  have s0 (a b c d g) : xEr_UB a b c d g = xEr_UB b a c d g := by simp only [xE_r_UB]; /-> ⊢ L4 |fb_UB g| (xl_UB a) (xl_UB b) (xl_UB c) (xl_UB d) = L4 |fb_UB g| (xl_UB b) (xl_UB a) (xl_UB c) (xl_UB d) -/ exact L4_l ..
  have s1 (a b c d g) : xEr_UB a b c d g = xEr_UB a b d c g := by simp only [xE_r_UB]; /-> ⊢ L4 |fb_UB g| (xl_UB a) (xl_UB b) (xl_UB c) (xl_UB d) = L4 |fb_UB g| (xl_UB a) (xl_UB b) (xl_UB d) (xl_UB c) -/ exact L4_r ..
  have s2 (a b c d g) : xEr_UB a b c d g = xEr_UB c d a b g := by simp only [xE_r_UB]; /-> ⊢ L4 |fb_UB g| (xl_UB a) (xl_UB b) (xl_UB c) (xl_UB d) = L4 |fb_UB g| (xl_UB c) (xl_UB d) (xl_UB a) (xl_UB b) -/ exact L4_s (abs_nonneg _) (xT_UB _) (xT_UB _) (xT_UB _) (xT_UB _)
  unfold xE_UB; extract_lets u i P Q; split_ifs with h; swap; /-> u i P Q : ℕ;  h : ¬((xBf_UB P = a ∧ xBg_UB P = b ∨ xBf_UB P = b ∧ xBg_UB P = a) ∧ (xBf_UB Q = c ∧ xBg_UB Q = d ∨ xBf_UB Q = d ∧ xBg_UB Q = c) ∨ (xBf_UB P = c ∧ xBg_UB P = d ∨ xBf_UB P = d ∧ xBg_UB P = c) ∧ (xBf_UB Q = a ∧ xBg_UB Q = b ∨ xBf_UB Q = b ∧ xBg_UB Q = a))  ⊢ xEr_UB a b c d g = xEr_UB a b c d g -/ rfl
  --> u i P Q : ℕ
  --> h : (xBf_UB P = a ∧ xBg_UB P = b ∨ xBf_UB P = b ∧ xBg_UB P = a) ∧ (xBf_UB Q = c ∧ xBg_UB Q = d ∨ xBf_UB Q = d ∧ xBg_UB Q = c) ∨ (xBf_UB P = c ∧ xBg_UB P = d ∨ xBf_UB P = d ∧ xBg_UB P = c) ∧ (xBf_UB Q = a ∧ xBg_UB Q = b ∨ xBf_UB Q = b ∧ xBg_UB Q = a)
  --> ⊢ xEt_UB i g = xEr_UB a b c d g
  unfold xEt_UB; simp only [P,Q] at h; clear_value i; generalize xEr_UB = F at *
  --> F : ℕ → ℕ → ℕ → ℕ → ℕ → ℝ;  s0 : ∀ (a b c d g : ℕ), F a b c d g = F b a c d g
  --> s1 : ∀ (a b c d g : ℕ), F a b c d g = F a b d c g;  s2 : ∀ (a b c d g : ℕ), F a b c d g = F c d a b g
  --> ⊢ F (xBf_UB (xEw_UB (i / 32))) (xBg_UB (xEw_UB (i / 32))) (xBf_UB (xEq_UB i)) (xBg_UB (xEq_UB i)) g = F a b c d g
  casesm* _ ∨ _, _ ∧ _ <;> grind
def zl_UB (p : ℕ) := line (za_UB p) (zR_UB p) (zk_UB p)
lemma zap_UB (p) : 0 < za_UB p := posi_pos _
lemma zT_UB (p) : Trial (zl_UB p) := trial_line (zap_UB p) _ _
def zop_UB (o p : ℕ) (x : ℝ) := ∑ j ∈ range (zol_UB o), zoc_UB o p j * (line (za_UB p) (zR_UB p) (zow_UB o p j) x * exp (-og_UB o*(x-zoC_UB j)^2))
lemma zTo_UB (o p) : Trial (zop_UB o p) := Trial.sum _ fun j _ => ((trial_line (zap_UB p) _ _).mul_tempered (temp_g (og0_UB o) _)).const_mul _
lemma zraw_e_UB (o u p q) : zraw_UB o u p q = ∫ x, zop_UB o p x * zop_UB u q x := by
  unfold zop_UB zraw_UB; rw [integral_sum_mul_sum _ _ _ _ fun i _ j _ => (((trial_line (zap_UB p) _ _).mul_tempered (temp_g (og0_UB o) _)).mul_tempered ((trial_line (zap_UB q) _ _).mul_tempered (temp_g (og0_UB u) _)).tempered).integrable]
  simp only [gfour_eq (show 0 < za_UB p+za_UB q+og_UB o+og_UB u by linarith [zap_UB p, zap_UB q, og0_UB o, og0_UB u])]
lemma zop0_UB (p) : zop_UB 0 p = zl_UB p := by ext x; /-> x : ℝ  ⊢ zop_UB 0 p x = zl_UB p x -/ simp [zop_UB, zol_UB, zoc_UB, zow_UB, og_UB, zl_UB]
lemma zop1_UB (p) : zop_UB 1 p = dd (za_UB p) (zR_UB p) (zk_UB p) := by
  ext x; simp [zop_UB, zol_UB, zoc_UB, zow_UB, og_UB, dd, line', sum_range_succ]
  --> x : ℝ  ⊢ (long)
  rcases zk_UB p with _|_|k <;> simp <;> ring_nf
lemma zop2_UB (s p x) : zop_UB (s+2) p x = zl_UB p x * ∑ c ∈ range 3, qs_UB c s * exp (-|av_UB s| *(x-Rn_UB c)^2) := by
  simp [zop_UB, zol_UB, zoc_UB, zow_UB, og_UB, zl_UB, zoC_UB, mul_sum, mul_left_comm]
lemma zM_r_UB (a b c d) : zMr_UB a b c d = ∫ x, zop_UB (c+2) a x * zop_UB (d+2) b x := zraw_e_UB ..
lemma zM_m_UB (a b c d) : zM_UB a b c d = zMr_UB a b c d := by
  have s0 (a b c d) : zMr_UB a b c d = zMr_UB b a c d := by simp only [zM_r_UB]; /-> ⊢ ∫ (x : ℝ), zop_UB (c + 2) a x * zop_UB (d + 2) b x = ∫ (x : ℝ), zop_UB (c + 2) b x * zop_UB (d + 2) a x -/ exact congrArg _ (funext fun x => by simp only [zop2_UB]; /-> x : ℝ  ⊢ (zl_UB a x * ∑ c_1 ∈ range 3, qs_UB c_1 c * rexp (-|av_UB c| * (x - Rn_UB c_1) ^ 2)) * (zl_UB b x * ∑ c ∈ range 3, qs_UB c d * rexp (-|av_UB d| * (x - Rn_UB c) ^ 2)) = (zl_UB b x * ∑ c_1 ∈ range 3, qs_UB c_1 c * rexp (-|av_UB c| * (x - Rn_UB c_1) ^ 2)) * (zl_UB a x * ∑ c ∈ range 3, qs_UB c d * rexp (-|av_UB d| * (x - Rn_UB c) ^ 2)) -/ ring)
  have s1 (a b c d) : zMr_UB a b c d = zMr_UB a b d c := by simp only [zM_r_UB]; /-> ⊢ ∫ (x : ℝ), zop_UB (c + 2) a x * zop_UB (d + 2) b x = ∫ (x : ℝ), zop_UB (d + 2) a x * zop_UB (c + 2) b x -/ exact congrArg _ (funext fun x => by simp only [zop2_UB]; /-> x : ℝ  ⊢ (zl_UB a x * ∑ c_1 ∈ range 3, qs_UB c_1 c * rexp (-|av_UB c| * (x - Rn_UB c_1) ^ 2)) * (zl_UB b x * ∑ c ∈ range 3, qs_UB c d * rexp (-|av_UB d| * (x - Rn_UB c) ^ 2)) = (zl_UB a x * ∑ c ∈ range 3, qs_UB c d * rexp (-|av_UB d| * (x - Rn_UB c) ^ 2)) * (zl_UB b x * ∑ c_1 ∈ range 3, qs_UB c_1 c * rexp (-|av_UB c| * (x - Rn_UB c_1) ^ 2)) -/ ring)
  unfold zM_UB; extract_lets u i P Q; split_ifs with h; swap; /-> u i P Q : ℕ;  h : ¬((zAf_UB P = a ∧ zAg_UB P = b ∨ zAf_UB P = b ∧ zAg_UB P = a) ∧ (ssf_UB Q = c ∧ ssg_UB Q = d ∨ ssf_UB Q = d ∧ ssg_UB Q = c))  ⊢ zMr_UB a b c d = zMr_UB a b c d -/ rfl
  --> u i P Q : ℕ
  --> h : (zAf_UB P = a ∧ zAg_UB P = b ∨ zAf_UB P = b ∧ zAg_UB P = a) ∧ (ssf_UB Q = c ∧ ssg_UB Q = d ∨ ssf_UB Q = d ∧ ssg_UB Q = c)
  --> ⊢ zMt_UB i = zMr_UB a b c d
  unfold zMt_UB; simp only [P,Q] at h; clear_value i; generalize zMr_UB = F at *
  --> h : (zAf_UB (zMw_UB (i / 32)) = a ∧ zAg_UB (zMw_UB (i / 32)) = b ∨ zAf_UB (zMw_UB (i / 32)) = b ∧ zAg_UB (zMw_UB (i / 32)) = a) ∧ (ssf_UB (zMq_UB i) = c ∧ ssg_UB (zMq_UB i) = d ∨ ssf_UB (zMq_UB i) = d ∧ ssg_UB (zMq_UB i) = c)
  --> F : ℕ → ℕ → ℕ → ℕ → ℝ;  s0 : ∀ (a b c d : ℕ), F a b c d = F b a c d
  --> s1 : ∀ (a b c d : ℕ), F a b c d = F a b d c
  --> ⊢ F (zAf_UB (zMw_UB (i / 32))) (zAg_UB (zMw_UB (i / 32))) (ssf_UB (zMq_UB i)) (ssg_UB (zMq_UB i)) = F a b c d
  casesm* _ ∨ _, _ ∧ _ <;> grind
lemma zL_e_UB (o u p q) : zL_UB o u p q = ∫ x, zop_UB o p x * zop_UB u q x := by
  unfold zL_UB zone_UB; split_ifs
  --> h✝ : o < 2  ⊢ zraw_UB o u p q = ∫ (x : ℝ), zop_UB o p x * zop_UB u q x
  · exact zraw_e_UB ..
  --> h✝¹ : ¬o < 2;  h✝ : u < 2  ⊢ zraw_UB u o q p = ∫ (x : ℝ), zop_UB o p x * zop_UB u q x
  · simp only [zraw_e_UB, mul_comm]
  --> h✝¹ : ¬o < 2;  h✝ : ¬u < 2  ⊢ zM_UB p q (o - 2) (u - 2) = ∫ (x : ℝ), zop_UB o p x * zop_UB u q x
  · rw [zM_m_UB, zM_r_UB, Nat.sub_add_cancel (by omega), Nat.sub_add_cancel (by omega)]
lemma zE_r_UB (a b c d g) : zEr_UB a b c d g = L4 |fb_UB g| (zl_UB a) (zl_UB b) (zl_UB c) (zl_UB d) := by
  have p := add_pos (zap_UB a) (zap_UB b); have q := add_pos (zap_UB c) (zap_UB d)
  --> p : 0 < za_UB a + za_UB b;  q : 0 < za_UB c + za_UB d
  unfold zl_UB; rw [L4_eq (abs_nonneg _) p q (line_mul p.ne') (line_mul q.ne')]
  simp only [zEr_UB, zpf_UB, zpe_UB, zpc_UB, Dmom, mul_sum]; refine scg fun _ _ => scg fun _ _ => ?_
  --> x✝² : x✝³ < zk_UB a + zk_UB b + 1;  x✝ : x✝¹ < zk_UB c + zk_UB d + 1  ⊢ (long)
  generalize mom _ _ _ = m; generalize exp _ = e; generalize √_ = s; /-> m e s : ℝ  ⊢ π / s * e * (qm_product (za_UB a) (zR_UB a) (zk_UB a) (za_UB b) (zR_UB b) (zk_UB b) x✝³ * ((-1) ^ x✝¹ * qm_product (za_UB c) (zR_UB c) (zk_UB c) (za_UB d) (zR_UB d) (zk_UB d) x✝¹ * m)) = qm_product (za_UB a) (zR_UB a) (zk_UB a) (za_UB b) (zR_UB b) (zk_UB b) x✝³ * ((-1) ^ x✝¹ * qm_product (za_UB c) (zR_UB c) (zk_UB c) (za_UB d) (zR_UB d) (zk_UB d) x✝¹ * (π / s * (m * e))) -/ ring
lemma zE_m_UB (a b c d g) : zE_UB a b c d g = zEr_UB a b c d g := by
  have s0 (a b c d g) : zEr_UB a b c d g = zEr_UB b a c d g := by simp only [zE_r_UB]; /-> ⊢ L4 |fb_UB g| (zl_UB a) (zl_UB b) (zl_UB c) (zl_UB d) = L4 |fb_UB g| (zl_UB b) (zl_UB a) (zl_UB c) (zl_UB d) -/ exact L4_l ..
  have s1 (a b c d g) : zEr_UB a b c d g = zEr_UB a b d c g := by simp only [zE_r_UB]; /-> ⊢ L4 |fb_UB g| (zl_UB a) (zl_UB b) (zl_UB c) (zl_UB d) = L4 |fb_UB g| (zl_UB a) (zl_UB b) (zl_UB d) (zl_UB c) -/ exact L4_r ..
  have s2 (a b c d g) : zEr_UB a b c d g = zEr_UB c d a b g := by simp only [zE_r_UB]; /-> ⊢ L4 |fb_UB g| (zl_UB a) (zl_UB b) (zl_UB c) (zl_UB d) = L4 |fb_UB g| (zl_UB c) (zl_UB d) (zl_UB a) (zl_UB b) -/ exact L4_s (abs_nonneg _) (zT_UB _) (zT_UB _) (zT_UB _) (zT_UB _)
  unfold zE_UB; extract_lets u i P Q; split_ifs with h; swap; /-> u i P Q : ℕ;  h : ¬((zBf_UB P = a ∧ zBg_UB P = b ∨ zBf_UB P = b ∧ zBg_UB P = a) ∧ (zBf_UB Q = c ∧ zBg_UB Q = d ∨ zBf_UB Q = d ∧ zBg_UB Q = c) ∨ (zBf_UB P = c ∧ zBg_UB P = d ∨ zBf_UB P = d ∧ zBg_UB P = c) ∧ (zBf_UB Q = a ∧ zBg_UB Q = b ∨ zBf_UB Q = b ∧ zBg_UB Q = a))  ⊢ zEr_UB a b c d g = zEr_UB a b c d g -/ rfl
  --> u i P Q : ℕ
  --> h : (zBf_UB P = a ∧ zBg_UB P = b ∨ zBf_UB P = b ∧ zBg_UB P = a) ∧ (zBf_UB Q = c ∧ zBg_UB Q = d ∨ zBf_UB Q = d ∧ zBg_UB Q = c) ∨ (zBf_UB P = c ∧ zBg_UB P = d ∨ zBf_UB P = d ∧ zBg_UB P = c) ∧ (zBf_UB Q = a ∧ zBg_UB Q = b ∨ zBf_UB Q = b ∧ zBg_UB Q = a)
  --> ⊢ zEt_UB i g = zEr_UB a b c d g
  unfold zEt_UB; simp only [P,Q] at h; clear_value i; generalize zEr_UB = F at *
  --> F : ℕ → ℕ → ℕ → ℕ → ℕ → ℝ;  s0 : ∀ (a b c d g : ℕ), F a b c d g = F b a c d g
  --> s1 : ∀ (a b c d g : ℕ), F a b c d g = F a b d c g;  s2 : ∀ (a b c d g : ℕ), F a b c d g = F c d a b g
  --> ⊢ F (zBf_UB (zEw_UB (i / 32))) (zBg_UB (zEw_UB (i / 32))) (zBf_UB (zEq_UB i)) (zBg_UB (zEq_UB i)) g = F a b c d g
  casesm* _ ∨ _, _ ∧ _ <;> grind
def vv_UB := pot nS_UB av_UB qs_UB Rn_UB
lemma wv_UB : Weight vv_UB := wpot
def b3_UB (i j k : ℕ) := sp3 (xl_UB i) (xl_UB j) (zl_UB k)
def w3_UB (i j k : ℕ) := cmb (nS_UB+3) (fun _ => 1) fun s => sp3 (xop_UB (if s = 0 then 1 else if s < 3 then 0 else s-1) i) (xop_UB (if s = 1 then 1 else if s < 3 then 0 else s-1) j) (zop_UB (s-1) k)
lemma Tb_UB (i j k) : Trial (b3_UB i j k) := trial_sp3 (xT_UB _) (xT_UB _) (zT_UB _)
lemma Rb_UB (i j k) : Rl vv_UB (b3_UB i j k) (w3_UB i j k) := by
  have : w3_UB i j k = fun x => sp3 (dd (xa_UB i) (xR_UB i) (xk_UB i)) (xl_UB j) (zl_UB k) x + sp3 (xl_UB i) (dd (xa_UB j) (xR_UB j) (xk_UB j)) (zl_UB k) x + sp3 (xl_UB i) (xl_UB j) (dd (za_UB k) (zR_UB k) (zk_UB k)) x + vv_UB x * b3_UB i j k x := by
    ext x; rw [w3_UB, cmb, add_comm, sum_range_add]; refine congrArg₂ _ ?_ ?_
    --> x : Space
    --> ⊢ ∑ x_1 ∈ range 3, 1 * sp3 (xop_UB (if x_1 = 0 then 1 else if x_1 < 3 then 0 else x_1 - 1) i) (xop_UB (if x_1 = 1 then 1 else if x_1 < 3 then 0 else x_1 - 1) j) (zop_UB (x_1 - 1) k) x = …
    · simp [sum_range_succ, xop0_UB, xop1_UB, zop0_UB, zop1_UB]
    --> x : Space
    --> ⊢ ∑ x_1 ∈ range nS_UB, 1 * sp3 (xop_UB (if 3 + x_1 = 0 then 1 else if 3 + x_1 < 3 then 0 else 3 + x_1 - 1) i) (xop_UB (if 3 + x_1 = 1 then 1 else if 3 + x_1 < 3 then 0 else 3 + x_1 - 1) j) (zop_UB (3 + x_1 - 1) k) x = vv_UB x * b3_UB i j k x
    · rw [vv_UB, pot, sum_comm, sum_mul]; refine scg fun s _ => ?_
      --> s : ℕ;  x✝ : s < nS_UB
      --> ⊢ 1 * sp3 (xop_UB (if 3 + s = 0 then 1 else if 3 + s < 3 then 0 else 3 + s - 1) i) (xop_UB (if 3 + s = 1 then 1 else if 3 + s < 3 then 0 else 3 + s - 1) j) (zop_UB (3 + s - 1) k) x = (∑ x_1 ∈ range 3, qs_UB x_1 s * rexp (-|av_UB s| * ‖x - ctr (Rn_UB x_1)‖ ^ 2)) * b3_UB i j k x
      simp (disch := omega) only [if_neg, show 3+s-1 = s+2 by omega, b3_UB, sp3, xop2_UB, zop2_UB, mul_sum, sum_mul, nctr, mul_add, exp_add]
      exact scg fun c _ => by ring
  rw [this]; /-> ⊢ Rl vv_UB (b3_UB i j k) fun x => sp3 (dd (xa_UB i) (xR_UB i) (xk_UB i)) (xl_UB j) (zl_UB k) x + sp3 (xl_UB i) (dd (xa_UB j) (xR_UB j) (xk_UB j)) (zl_UB k) x + sp3 (xl_UB i) (xl_UB j) (dd (za_UB k) (zR_UB k) (zk_UB k)) x + vv_UB x * b3_UB i j k x -/ exact rel_sp3 (v := vv_UB) (temp_pot ..) ..
lemma Sb_e_UB (i j k p q r) : Sb_UB i j k p q r = ip (b3_UB i j k) (b3_UB p q r) := by simp only [Sb_UB, b3_UB, ip_sp3, xL_e_UB, zL_e_UB, xop0_UB, zop0_UB]
lemma Hb_e_UB (i j k p q r) : Hb_UB i j k p q r = ip (w3_UB i j k) (b3_UB p q r) := by
  rw [w3_UB, ip_l (fun _ => trial_sp3 (xTo_UB ..) (xTo_UB ..) (zTo_UB ..)) (Tb_UB ..)]; /-> ⊢ Hb_UB i j k p q r = ∑ i_1 ∈ range (nS_UB + 3), 1 * ip (sp3 (xop_UB (if i_1 = 0 then 1 else if i_1 < 3 then 0 else i_1 - 1) i) (xop_UB (if i_1 = 1 then 1 else if i_1 < 3 then 0 else i_1 - 1) j) (zop_UB (i_1 - 1) k)) (b3_UB p q r) -/ simp only [Hb_UB, b3_UB, ip_sp3, xL_e_UB, zL_e_UB, xop0_UB, zop0_UB, one_mul]
lemma Gb_e_UB (i j k p q r) : Gb_UB i j k p q r = ip (w3_UB i j k) (w3_UB p q r) := by
  rw [w3_UB, w3_UB, ip_cc (fun _ => trial_sp3 (xTo_UB ..) (xTo_UB ..) (zTo_UB ..)) (fun _ => trial_sp3 (xTo_UB ..) (xTo_UB ..) (zTo_UB ..))]; /-> ⊢ Gb_UB i j k p q r = ∑ i_1 ∈ range (nS_UB + 3), 1 * ∑ j_1 ∈ range (nS_UB + 3), 1 * ip (sp3 (xop_UB (if i_1 = 0 then 1 else if i_1 < 3 then 0 else i_1 - 1) i) (xop_UB (if i_1 = 1 then 1 else if i_1 < 3 then 0 else i_1 - 1) j) (zop_UB (i_1 - 1) k)) (sp3 (xop_UB (if j_1 = 0 then 1 else if j_1 < 3 then 0 else j_1 - 1) p) (xop_UB (if j_1 = 1 then 1 else if j_1 < 3 then 0 else j_1 - 1) q) (zop_UB (j_1 - 1) r)) -/ simp only [Gb_UB, Tm_UB, ip_sp3, xL_e_UB, zL_e_UB, one_mul]
def prm_UB (a : ℕ) := cmb (tn_UB (pt_UB a)) (tc_UB (pt_UB a)) fun i => b3_UB (ti_UB (pt_UB a) i) (tj_UB (pt_UB a) i) (pz_UB a)
def prw_UB (a : ℕ) := cmb (tn_UB (pt_UB a)) (tc_UB (pt_UB a)) fun i => w3_UB (ti_UB (pt_UB a) i) (tj_UB (pt_UB a) i) (pz_UB a)
lemma Rpr_UB (a) : Rl vv_UB (prm_UB a) (prw_UB a) := rel_cmb wv_UB fun _ => Rb_UB ..
lemma Tp_UB (a) : Trial (prm_UB a) := (Rpr_UB a).1
lemma Sp_e_UB (a b) : Sp_UB a b = ip (prm_UB a) (prm_UB b) := by rw [prm_UB, prm_UB, ip_cc (fun _ => Tb_UB ..) (fun _ => Tb_UB ..)]; /-> ⊢ Sp_UB a b = ∑ i ∈ range (tn_UB (pt_UB a)), tc_UB (pt_UB a) i * ∑ j ∈ range (tn_UB (pt_UB b)), tc_UB (pt_UB b) j * ip (b3_UB (ti_UB (pt_UB a) i) (tj_UB (pt_UB a) i) (pz_UB a)) (b3_UB (ti_UB (pt_UB b) j) (tj_UB (pt_UB b) j) (pz_UB b)) -/ simp only [Sp_UB, Sb_e_UB]
lemma Hp_e_UB (a b) : Hp_UB a b = ip (prw_UB a) (prm_UB b) := by rw [prw_UB, prm_UB, ip_cc (fun _ => (Rb_UB ..).2.1) (fun _ => Tb_UB ..)]; /-> ⊢ Hp_UB a b = ∑ i ∈ range (tn_UB (pt_UB a)), tc_UB (pt_UB a) i * ∑ j ∈ range (tn_UB (pt_UB b)), tc_UB (pt_UB b) j * ip (w3_UB (ti_UB (pt_UB a) i) (tj_UB (pt_UB a) i) (pz_UB a)) (b3_UB (ti_UB (pt_UB b) j) (tj_UB (pt_UB b) j) (pz_UB b)) -/ simp only [Hp_UB, Hb_e_UB]
lemma TT_r_UB (a b c d g) : TTr_UB a b c d g = fc_UB g * ∑ v ∈ range (tn_UB d) ×ˢ range (tn_UB c), ∑ u ∈ range (tn_UB b) ×ˢ range (tn_UB a), tc_UB d v.1 * (tc_UB c v.2 * (tc_UB b u.1 * (tc_UB a u.2 * (L4 |fb_UB g| (xl_UB (ti_UB a u.2)) (xl_UB (ti_UB b u.1)) (xl_UB (ti_UB c v.2)) (xl_UB (ti_UB d v.1)) * L4 |fb_UB g| (xl_UB (tj_UB a u.2)) (xl_UB (tj_UB b u.1)) (xl_UB (tj_UB c v.2)) (xl_UB (tj_UB d v.1)))))) := by
  simp only [TTr_UB, xE_m_UB, xE_r_UB, sum_product, mul_sum]
lemma TT_m_UB (a b c d g) : TT_UB a b c d g = TTr_UB a b c d g := by
  have s0 (a b c d g) : TTr_UB a b c d g = TTr_UB b a c d g := by simp only [TT_r_UB]; exact congrArg _ (sum_congr rfl fun v _ => by rw [sum_product, sum_product_right]; /-> v : ℕ × ℕ;  x✝ : v ∈ range (tn_UB d) ×ˢ range (tn_UB c)  ⊢ (long) -/ exact scg fun _ _ => scg fun _ _ => by dsimp only; rw [L4_l _ (xl_UB (ti_UB a _)), L4_l _ (xl_UB (tj_UB a _))]; /-> x✝² : x✝³ < tn_UB b;  x✝ : x✝¹ < tn_UB a  ⊢ (long) -/ ring)
  have s1 (a b c d g) : TTr_UB a b c d g = TTr_UB a b d c g := by simp only [TT_r_UB]; exact congrArg _ (by rw [sum_product, sum_product_right (s := range (tn_UB c))]; exact scg fun _ _ => scg fun _ _ => sum_congr rfl fun _ _ => by dsimp only; rw [L4_r _ _ _ (xl_UB (ti_UB c _)), L4_r _ _ _ (xl_UB (tj_UB c _))]; /-> x✝⁴ : x✝⁵ < tn_UB d;  x✝² : x✝³ < tn_UB c;  x✝¹ : ℕ × ℕ;  x✝ : x✝¹ ∈ range (tn_UB b) ×ˢ range (tn_UB a)  ⊢ (long) -/ ring)
  have s2 (a b c d g) : TTr_UB a b c d g = TTr_UB c d a b g := by simp only [TT_r_UB]; exact congrArg _ (by rw [sum_comm]; exact sum_congr rfl fun _ _ => sum_congr rfl fun _ _ => by rw [L4_s (abs_nonneg _) (xT_UB (ti_UB a _)) (xT_UB _) (xT_UB _) (xT_UB _), L4_s (abs_nonneg _) (xT_UB (tj_UB a _)) (xT_UB _) (xT_UB _) (xT_UB _)]; /-> x✝³ : ℕ × ℕ;  x✝² : x✝³ ∈ range (tn_UB b) ×ˢ range (tn_UB a);  x✝¹ : ℕ × ℕ;  x✝ : x✝¹ ∈ range (tn_UB d) ×ˢ range (tn_UB c)  ⊢ (long) -/ ring)
  unfold TT_UB; extract_lets u i P Q; split_ifs with h; swap; /-> u i P Q : ℕ;  h : ¬((tBf_UB P = a ∧ tBg_UB P = b ∨ tBf_UB P = b ∧ tBg_UB P = a) ∧ (tBf_UB Q = c ∧ tBg_UB Q = d ∨ tBf_UB Q = d ∧ tBg_UB Q = c) ∨ (tBf_UB P = c ∧ tBg_UB P = d ∨ tBf_UB P = d ∧ tBg_UB P = c) ∧ (tBf_UB Q = a ∧ tBg_UB Q = b ∨ tBf_UB Q = b ∧ tBg_UB Q = a))  ⊢ TTr_UB a b c d g = TTr_UB a b c d g -/ rfl
  --> u i P Q : ℕ
  --> h : (tBf_UB P = a ∧ tBg_UB P = b ∨ tBf_UB P = b ∧ tBg_UB P = a) ∧ (tBf_UB Q = c ∧ tBg_UB Q = d ∨ tBf_UB Q = d ∧ tBg_UB Q = c) ∨ (tBf_UB P = c ∧ tBg_UB P = d ∨ tBf_UB P = d ∧ tBg_UB P = c) ∧ (tBf_UB Q = a ∧ tBg_UB Q = b ∨ tBf_UB Q = b ∧ tBg_UB Q = a)
  --> ⊢ TTt_UB i g = TTr_UB a b c d g
  unfold TTt_UB; simp only [P,Q] at h; clear_value i; generalize TTr_UB = F at *
  --> F : ℕ → ℕ → ℕ → ℕ → ℕ → ℝ;  s0 : ∀ (a b c d g : ℕ), F a b c d g = F b a c d g
  --> s1 : ∀ (a b c d g : ℕ), F a b c d g = F a b d c g;  s2 : ∀ (a b c d g : ℕ), F a b c d g = F c d a b g
  --> ⊢ F (tBf_UB (TTw_UB (i / 32))) (tBg_UB (TTw_UB (i / 32))) (tBf_UB (TTq_UB i)) (tBg_UB (TTq_UB i)) g = F a b c d g
  casesm* _ ∨ _, _ ∧ _ <;> grind
lemma AO_r_UB (a b c d) : AOr_UB a b c d = I4 (gk nG_UB fc_UB fb_UB) (prm_UB a) (prm_UB b) (prm_UB c) (prm_UB d) := by
  conv_rhs => rw [prm_UB.eq_1 d, I4_4 w_gk (Tp_UB _) (Tp_UB _) (Tp_UB _) fun _ => Tb_UB ..]
  --> ⊢ AOr_UB a b c d = ∑ i ∈ range (tn_UB (pt_UB d)), tc_UB (pt_UB d) i * I4 (gk nG_UB fc_UB fb_UB) (prm_UB a) (prm_UB b) (prm_UB c) (b3_UB (ti_UB (pt_UB d) i) (tj_UB (pt_UB d) i) (pz_UB d))
  have k {p : Prop} [Decidable p] {x y : ℝ} (h : (if p then 1 else 0 : ℕ) = 1) : x = if p then x else y := by by_cases e : p <;> simp_all
  have : AOr_UB a b c d = ∑ g ∈ range nG_UB, TT_UB (pt_UB a) (pt_UB b) (pt_UB c) (pt_UB d) g*zE_UB (pz_UB a) (pz_UB b) (pz_UB c) (pz_UB d) g := by
    unfold AOr_UB; dsimp only; split_ifs with h; swap; /-> h : ¬(TTk_UB (pt_UB a) (pt_UB b) (pt_UB c) (pt_UB d) = 1 ∧ zEk_UB (pz_UB a) (pz_UB b) (pz_UB c) (pz_UB d) = 1)  ⊢ … = ∑ g ∈ range nG_UB, TT_UB (pt_UB a) (pt_UB b) (pt_UB c) (pt_UB d) g * zE_UB (pz_UB a) (pz_UB b) (pz_UB c) (pz_UB d) g -/ rfl
    --> h : TTk_UB (pt_UB a) (pt_UB b) (pt_UB c) (pt_UB d) = 1 ∧ zEk_UB (pz_UB a) (pz_UB b) (pz_UB c) (pz_UB d) = 1
    --> ⊢ ∑ g ∈ range nG_UB, TTt_UB (TTx_UB (pt_UB a) (pt_UB b) (pt_UB c) (pt_UB d)) g * zEt_UB (zEx_UB (pz_UB a) (pz_UB b) (pz_UB c) (pz_UB d)) g = …
    exact scg fun g _ => congrArg₂ _ (k h.1) (k h.2)
  simp only [this, TT_m_UB, TTr_UB, xE_m_UB, xE_r_UB, zE_m_UB, zE_r_UB, mul_sum, sum_mul]
  rw [sum_comm]; refine scg fun l _ => ?_
  --> l : ℕ;  x✝ : l < tn_UB (pt_UB d)  ⊢ (long)
  rw [prm_UB.eq_1 c, I4_3 w_gk (Tp_UB _) (Tp_UB _) (fun _ => Tb_UB ..) (Tb_UB ..), mul_sum, sum_comm]; refine scg fun k _ => ?_
  --> k : ℕ;  x✝ : k < tn_UB (pt_UB c)  ⊢ (long)
  rw [prm_UB.eq_1 b, I4_2 (Tp_UB _) (fun _ => Tb_UB ..) (Tb_UB ..) (Tb_UB ..), sum_comm]; simp only [mul_sum]; refine scg fun j _ => ?_
  --> j : ℕ;  x✝ : j < tn_UB (pt_UB b)  ⊢ (long)
  rw [prm_UB.eq_1 a, I4_1 (fun _ => Tb_UB ..) (Tb_UB ..) (Tb_UB ..) (Tb_UB ..), sum_comm]; simp only [mul_sum]; refine scg fun i _ => ?_
  --> i : ℕ;  x✝ : i < tn_UB (pt_UB a)  ⊢ (long)
  rw [I4_gk (Tb_UB ..) (Tb_UB ..) (Tb_UB ..) (Tb_UB ..)]; simp only [mul_sum, b3_UB, I4_sp]; exact scg fun _ _ => by ring
lemma AO_m_UB (a b c d) : AO_UB a b c d = AOr_UB a b c d := by
  have s0 (a b c d) : AOr_UB a b c d = AOr_UB b a c d := by simp only [AO_r_UB]; /-> ⊢ I4 (gk nG_UB fc_UB fb_UB) (prm_UB a) (prm_UB b) (prm_UB c) (prm_UB d) = I4 (gk nG_UB fc_UB fb_UB) (prm_UB b) (prm_UB a) (prm_UB c) (prm_UB d) -/ exact I4_l ..
  have s1 (a b c d) : AOr_UB a b c d = AOr_UB a b d c := by simp only [AO_r_UB]; /-> ⊢ I4 (gk nG_UB fc_UB fb_UB) (prm_UB a) (prm_UB b) (prm_UB c) (prm_UB d) = I4 (gk nG_UB fc_UB fb_UB) (prm_UB a) (prm_UB b) (prm_UB d) (prm_UB c) -/ exact I4_r ..
  have s2 (a b c d) : AOr_UB a b c d = AOr_UB c d a b := by simp only [AO_r_UB]; /-> ⊢ I4 (gk nG_UB fc_UB fb_UB) (prm_UB a) (prm_UB b) (prm_UB c) (prm_UB d) = I4 (gk nG_UB fc_UB fb_UB) (prm_UB c) (prm_UB d) (prm_UB a) (prm_UB b) -/ exact I4_s (Tp_UB _) (Tp_UB _) (Tp_UB _) (Tp_UB _)
  unfold AO_UB; extract_lets u i P Q; split_ifs with h; swap; /-> u i P Q : ℕ;  h : ¬((ppf_UB P = a ∧ ppg_UB P = b ∨ ppf_UB P = b ∧ ppg_UB P = a) ∧ (ppf_UB Q = c ∧ ppg_UB Q = d ∨ ppf_UB Q = d ∧ ppg_UB Q = c) ∨ (ppf_UB P = c ∧ ppg_UB P = d ∨ ppf_UB P = d ∧ ppg_UB P = c) ∧ (ppf_UB Q = a ∧ ppg_UB Q = b ∨ ppf_UB Q = b ∧ ppg_UB Q = a))  ⊢ AOr_UB a b c d = AOr_UB a b c d -/ rfl
  --> u i P Q : ℕ
  --> h : (ppf_UB P = a ∧ ppg_UB P = b ∨ ppf_UB P = b ∧ ppg_UB P = a) ∧ (ppf_UB Q = c ∧ ppg_UB Q = d ∨ ppf_UB Q = d ∧ ppg_UB Q = c) ∨ (ppf_UB P = c ∧ ppg_UB P = d ∨ ppf_UB P = d ∧ ppg_UB P = c) ∧ (ppf_UB Q = a ∧ ppg_UB Q = b ∨ ppf_UB Q = b ∧ ppg_UB Q = a)
  --> ⊢ AOt_UB i = AOr_UB a b c d
  unfold AOt_UB; simp only [P,Q] at h; clear_value i; generalize AOr_UB = F at *
  --> F : ℕ → ℕ → ℕ → ℕ → ℝ;  s0 : ∀ (a b c d : ℕ), F a b c d = F b a c d
  --> s1 : ∀ (a b c d : ℕ), F a b c d = F a b d c;  s2 : ∀ (a b c d : ℕ), F a b c d = F c d a b
  --> ⊢ F (ppf_UB (AOw_UB (i / 32))) (ppg_UB (AOw_UB (i / 32))) (ppf_UB (AOq_UB i)) (ppg_UB (AOq_UB i)) = F a b c d
  casesm* _ ∨ _, _ ∧ _ <;> grind
def orb_UB (l : ℕ) := cmb (ol_UB l) (OC_UB l) fun j => prm_UB (opr_UB l j)
lemma To_UB (l) : Trial (orb_UB l) := trial_cmb fun _ => Tp_UB _
lemma QA_r_UB (a b c d) : QAr_UB a b c d = I4 (gk nG_UB fc_UB fb_UB) (prm_UB a) (prm_UB b) (prm_UB c) (orb_UB d) := by
  rw [orb_UB, I4_4 w_gk (Tp_UB _) (Tp_UB _) (Tp_UB _) fun _ => Tp_UB _]; /-> ⊢ QAr_UB a b c d = ∑ i ∈ range (ol_UB d), OC_UB d i * I4 (gk nG_UB fc_UB fb_UB) (prm_UB a) (prm_UB b) (prm_UB c) (prm_UB (opr_UB d i)) -/ simp only [QAr_UB, AO_m_UB, AO_r_UB]
lemma QA_m_UB (a b c d) : QA_UB a b c d = QAr_UB a b c d := by
  have s0 (a b c d) : QAr_UB a b c d = QAr_UB b a c d := by simp only [QA_r_UB]; /-> ⊢ I4 (gk nG_UB fc_UB fb_UB) (prm_UB a) (prm_UB b) (prm_UB c) (orb_UB d) = I4 (gk nG_UB fc_UB fb_UB) (prm_UB b) (prm_UB a) (prm_UB c) (orb_UB d) -/ exact I4_l ..
  unfold QA_UB; extract_lets u i P Q; split_ifs with h; swap; /-> u i P Q : ℕ;  h : ¬((ppf_UB P = a ∧ ppg_UB P = b ∨ ppf_UB P = b ∧ ppg_UB P = a) ∧ pof_UB Q = c ∧ pog_UB Q = d)  ⊢ QAr_UB a b c d = QAr_UB a b c d -/ rfl
  --> u i P Q : ℕ
  --> h : (ppf_UB P = a ∧ ppg_UB P = b ∨ ppf_UB P = b ∧ ppg_UB P = a) ∧ pof_UB Q = c ∧ pog_UB Q = d
  --> ⊢ QAt_UB i = QAr_UB a b c d
  unfold QAt_UB; simp only [P,Q] at h; clear_value i; generalize QAr_UB = F at *
  --> h : (ppf_UB (QAw_UB (i / 32)) = a ∧ ppg_UB (QAw_UB (i / 32)) = b ∨ ppf_UB (QAw_UB (i / 32)) = b ∧ ppg_UB (QAw_UB (i / 32)) = a) ∧ pof_UB (QAq_UB i) = c ∧ pog_UB (QAq_UB i) = d
  --> F : ℕ → ℕ → ℕ → ℕ → ℝ;  s0 : ∀ (a b c d : ℕ), F a b c d = F b a c d
  --> ⊢ F (ppf_UB (QAw_UB (i / 32))) (ppg_UB (QAw_UB (i / 32))) (pof_UB (QAq_UB i)) (pog_UB (QAq_UB i)) = F a b c d
  casesm* _ ∨ _, _ ∧ _ <;> grind
lemma QB_r_UB (a b c d) : QBr_UB a b c d = I4 (gk nG_UB fc_UB fb_UB) (prm_UB a) (prm_UB b) (orb_UB c) (orb_UB d) := by
  rw [orb_UB, I4_3 w_gk (Tp_UB _) (Tp_UB _) (fun _ => Tp_UB _) (To_UB _)]; /-> ⊢ QBr_UB a b c d = ∑ i ∈ range (ol_UB c), OC_UB c i * I4 (gk nG_UB fc_UB fb_UB) (prm_UB a) (prm_UB b) (prm_UB (opr_UB c i)) (orb_UB d) -/ simp only [QBr_UB, QA_m_UB, QA_r_UB]
lemma QB_m_UB (a b c d) : QB_UB a b c d = QBr_UB a b c d := by
  have s0 (a b c d) : QBr_UB a b c d = QBr_UB b a c d := by simp only [QB_r_UB]; /-> ⊢ I4 (gk nG_UB fc_UB fb_UB) (prm_UB a) (prm_UB b) (orb_UB c) (orb_UB d) = I4 (gk nG_UB fc_UB fb_UB) (prm_UB b) (prm_UB a) (orb_UB c) (orb_UB d) -/ exact I4_l ..
  have s1 (a b c d) : QBr_UB a b c d = QBr_UB a b d c := by simp only [QB_r_UB]; /-> ⊢ I4 (gk nG_UB fc_UB fb_UB) (prm_UB a) (prm_UB b) (orb_UB c) (orb_UB d) = I4 (gk nG_UB fc_UB fb_UB) (prm_UB a) (prm_UB b) (orb_UB d) (orb_UB c) -/ exact I4_r ..
  unfold QB_UB; extract_lets u i P Q; split_ifs with h; swap; /-> u i P Q : ℕ;  h : ¬((ppf_UB P = a ∧ ppg_UB P = b ∨ ppf_UB P = b ∧ ppg_UB P = a) ∧ (oof_UB Q = c ∧ oog_UB Q = d ∨ oof_UB Q = d ∧ oog_UB Q = c))  ⊢ QBr_UB a b c d = QBr_UB a b c d -/ rfl
  --> u i P Q : ℕ
  --> h : (ppf_UB P = a ∧ ppg_UB P = b ∨ ppf_UB P = b ∧ ppg_UB P = a) ∧ (oof_UB Q = c ∧ oog_UB Q = d ∨ oof_UB Q = d ∧ oog_UB Q = c)
  --> ⊢ QBt_UB i = QBr_UB a b c d
  unfold QBt_UB; simp only [P,Q] at h; clear_value i; generalize QBr_UB = F at *
  --> h : (ppf_UB (QBw_UB (i / 32)) = a ∧ ppg_UB (QBw_UB (i / 32)) = b ∨ ppf_UB (QBw_UB (i / 32)) = b ∧ ppg_UB (QBw_UB (i / 32)) = a) ∧ (oof_UB (QBq_UB i) = c ∧ oog_UB (QBq_UB i) = d ∨ oof_UB (QBq_UB i) = d ∧ oog_UB (QBq_UB i) = c)
  --> F : ℕ → ℕ → ℕ → ℕ → ℝ;  s0 : ∀ (a b c d : ℕ), F a b c d = F b a c d
  --> s1 : ∀ (a b c d : ℕ), F a b c d = F a b d c
  --> ⊢ F (ppf_UB (QBw_UB (i / 32))) (ppg_UB (QBw_UB (i / 32))) (oof_UB (QBq_UB i)) (oog_UB (QBq_UB i)) = F a b c d
  casesm* _ ∨ _, _ ∧ _ <;> grind
lemma QC_r_UB (a b c d) : QCr_UB a b c d = I4 (gk nG_UB fc_UB fb_UB) (prm_UB c) (orb_UB d) (orb_UB a) (orb_UB b) := by
  rw [orb_UB, I4_2 (Tp_UB _) (fun _ => Tp_UB _) (To_UB _) (To_UB _)]; /-> ⊢ QCr_UB a b c d = ∑ i ∈ range (ol_UB d), OC_UB d i * I4 (gk nG_UB fc_UB fb_UB) (prm_UB c) (prm_UB (opr_UB d i)) (orb_UB a) (orb_UB b) -/ simp only [QCr_UB, QB_m_UB, QB_r_UB]
lemma QC_m_UB (a b c d) : QC_UB a b c d = QCr_UB a b c d := by
  have s0 (a b c d) : QCr_UB a b c d = QCr_UB b a c d := by simp only [QC_r_UB]; /-> ⊢ I4 (gk nG_UB fc_UB fb_UB) (prm_UB c) (orb_UB d) (orb_UB a) (orb_UB b) = I4 (gk nG_UB fc_UB fb_UB) (prm_UB c) (orb_UB d) (orb_UB b) (orb_UB a) -/ exact I4_r ..
  unfold QC_UB; extract_lets u i P Q; split_ifs with h; swap; /-> u i P Q : ℕ;  h : ¬((oof_UB P = a ∧ oog_UB P = b ∨ oof_UB P = b ∧ oog_UB P = a) ∧ pof_UB Q = c ∧ pog_UB Q = d)  ⊢ QCr_UB a b c d = QCr_UB a b c d -/ rfl
  --> u i P Q : ℕ
  --> h : (oof_UB P = a ∧ oog_UB P = b ∨ oof_UB P = b ∧ oog_UB P = a) ∧ pof_UB Q = c ∧ pog_UB Q = d
  --> ⊢ QCt_UB i = QCr_UB a b c d
  unfold QCt_UB; simp only [P,Q] at h; clear_value i; generalize QCr_UB = F at *
  --> h : (oof_UB (QCw_UB (i / 32)) = a ∧ oog_UB (QCw_UB (i / 32)) = b ∨ oof_UB (QCw_UB (i / 32)) = b ∧ oog_UB (QCw_UB (i / 32)) = a) ∧ pof_UB (QCq_UB i) = c ∧ pog_UB (QCq_UB i) = d
  --> F : ℕ → ℕ → ℕ → ℕ → ℝ;  s0 : ∀ (a b c d : ℕ), F a b c d = F b a c d
  --> ⊢ F (oof_UB (QCw_UB (i / 32))) (oog_UB (QCw_UB (i / 32))) (pof_UB (QCq_UB i)) (pog_UB (QCq_UB i)) = F a b c d
  casesm* _ ∨ _, _ ∧ _ <;> grind
lemma QD_r_UB (a b c d) : QDr_UB a b c d = I4 (gk nG_UB fc_UB fb_UB) (orb_UB a) (orb_UB b) (orb_UB c) (orb_UB d) := by
  rw [orb_UB, I4_1 (fun _ => Tp_UB _) (To_UB _) (To_UB _) (To_UB _)]; /-> ⊢ QDr_UB a b c d = ∑ i ∈ range (ol_UB a), OC_UB a i * I4 (gk nG_UB fc_UB fb_UB) (prm_UB (opr_UB a i)) (orb_UB b) (orb_UB c) (orb_UB d) -/ simp only [QDr_UB, QC_m_UB, QC_r_UB]
lemma QD_m_UB (a b c d) : QD_UB a b c d = QDr_UB a b c d := by
  have s0 (a b c d) : QDr_UB a b c d = QDr_UB b a c d := by simp only [QD_r_UB]; /-> ⊢ I4 (gk nG_UB fc_UB fb_UB) (orb_UB a) (orb_UB b) (orb_UB c) (orb_UB d) = I4 (gk nG_UB fc_UB fb_UB) (orb_UB b) (orb_UB a) (orb_UB c) (orb_UB d) -/ exact I4_l ..
  have s1 (a b c d) : QDr_UB a b c d = QDr_UB a b d c := by simp only [QD_r_UB]; /-> ⊢ I4 (gk nG_UB fc_UB fb_UB) (orb_UB a) (orb_UB b) (orb_UB c) (orb_UB d) = I4 (gk nG_UB fc_UB fb_UB) (orb_UB a) (orb_UB b) (orb_UB d) (orb_UB c) -/ exact I4_r ..
  have s2 (a b c d) : QDr_UB a b c d = QDr_UB c d a b := by simp only [QD_r_UB]; /-> ⊢ I4 (gk nG_UB fc_UB fb_UB) (orb_UB a) (orb_UB b) (orb_UB c) (orb_UB d) = I4 (gk nG_UB fc_UB fb_UB) (orb_UB c) (orb_UB d) (orb_UB a) (orb_UB b) -/ exact I4_s (To_UB _) (To_UB _) (To_UB _) (To_UB _)
  unfold QD_UB; extract_lets u i P Q; split_ifs with h; swap; /-> u i P Q : ℕ;  h : ¬((oof_UB P = a ∧ oog_UB P = b ∨ oof_UB P = b ∧ oog_UB P = a) ∧ (oof_UB Q = c ∧ oog_UB Q = d ∨ oof_UB Q = d ∧ oog_UB Q = c) ∨ (oof_UB P = c ∧ oog_UB P = d ∨ oof_UB P = d ∧ oog_UB P = c) ∧ (oof_UB Q = a ∧ oog_UB Q = b ∨ oof_UB Q = b ∧ oog_UB Q = a))  ⊢ QDr_UB a b c d = QDr_UB a b c d -/ rfl
  --> u i P Q : ℕ
  --> h : (oof_UB P = a ∧ oog_UB P = b ∨ oof_UB P = b ∧ oog_UB P = a) ∧ (oof_UB Q = c ∧ oog_UB Q = d ∨ oof_UB Q = d ∧ oog_UB Q = c) ∨ (oof_UB P = c ∧ oog_UB P = d ∨ oof_UB P = d ∧ oog_UB P = c) ∧ (oof_UB Q = a ∧ oog_UB Q = b ∨ oof_UB Q = b ∧ oog_UB Q = a)
  --> ⊢ QDt_UB i = QDr_UB a b c d
  unfold QDt_UB; simp only [P,Q] at h; clear_value i; generalize QDr_UB = F at *
  --> F : ℕ → ℕ → ℕ → ℕ → ℝ;  s0 : ∀ (a b c d : ℕ), F a b c d = F b a c d
  --> s1 : ∀ (a b c d : ℕ), F a b c d = F a b d c;  s2 : ∀ (a b c d : ℕ), F a b c d = F c d a b
  --> ⊢ F (oof_UB (QDw_UB (i / 32))) (oog_UB (QDw_UB (i / 32))) (oof_UB (QDq_UB i)) (oog_UB (QDq_UB i)) = F a b c d
  casesm* _ ∨ _, _ ∧ _ <;> grind
lemma Pb_UB {i j k c} (h : xk_UB i%2+2*(xk_UB j%2) = c) : Par c (b3_UB i j k) := par_sp3 h
lemma Po_UB (h : CoreUB.Facts) (l) (hl : l < nO_UB) : Par (ocl_UB l) (orb_UB l) := par_cmb fun j hj => par_cmb fun i hi => Pb_UB ((h.1 l hl).2 j hj i hi)
end
end

-- Module UpUB
def UpUB.Facts : Prop :=
  (((14 : ℕ) ≤ Numerics.«MM_UB») ∧ (((0 : ℝ) < (Numerics.«eps_UB»)) ∧ ((((1 : ℝ) + ((104 : ℝ) * (Numerics.«eps_UB»))) ≤ (Numerics.«kap_UB»)) ∧ ((0 : ℝ) < Numerics.«Rze_UB»)))) ∧
  (∀ «p» : ℕ, «p» < Numerics.«MM_UB» → (∀ «q» : ℕ, «q» < Numerics.«MM_UB» → (∀ «r» : ℕ, «r» < … (the rest restates the numerics in Lean)
section
open QM Numerics Finset Real QM.Gaussian
noncomputable section
set_option maxHeartbeats 300000
lemma orth_UB (C : CoreUB.Facts) (h : UpUB.Facts) : Orbitals nO_UB orb_UB := by
  obtain ⟨-,-,h3,h4,-⟩ := h
  --> h3 : ∀ c < 4, ∀ i < cno_UB c, 0 < GW_UB c i i
  --> h4 : ∀ p < nO_UB, opl_UB p < cno_UB (ocl_UB p) ∧ ∀ q < nO_UB, p = q ∨ ocl_UB p ≠ ocl_UB q ∨ opl_UB p ≠ opl_UB q
  refine ⟨fun _ _ => To_UB _, fun p hp q hq => ?_⟩
  --> p : ℕ;  hp : p < nO_UB;  q : ℕ;  hq : q < nO_UB
  --> ⊢ ∫ (y : Space), orb_UB p y * orb_UB q y = if p = q then 1 else 0
  by_cases e : ocl_UB p = ocl_UB q
  --> e : ocl_UB p = ocl_UB q
  · have := (orbitals_of_gramSchmidt (M := cnp_UB (ocl_UB p)) (n := cno_UB (ocl_UB p)) (b := fun j => prm_UB (cpr_UB (ocl_UB p) j)) (U := GV_UB (ocl_UB p)) (fun _ _ => Tp_UB _) (fun a b => Sp_UB (cpr_UB (ocl_UB p) a) (cpr_UB (ocl_UB p) b)) (Cz_UB (ocl_UB p)) (GW_UB (ocl_UB p)) (fun _ _ _ _ => (Sp_e_UB ..).symm) (fun j hj i hi => by rw [GW_UB, if_pos ⟨hi,hj⟩]) (fun i a => by rw [GV_UB]) (h3 _ (C.1 p hp).1)).overlap _ (h4 p hp).1 _ (e ▸ (h4 q hq).1)
    --> this : ∫ (y : Space), combine (cnp_UB (ocl_UB p)) (fun j => prm_UB (cpr_UB (ocl_UB p) j)) (GV_UB (ocl_UB p)) (opl_UB p) y * combine (cnp_UB (ocl_UB p)) (fun j => prm_UB (cpr_UB (ocl_UB p) j)) (GV_UB (ocl_UB p)) (opl_UB q) y = if opl_UB p = opl_UB q then 1 else 0
    have k : opl_UB p = opl_UB q ↔ p = q := by have := (h4 p hp).2 q hq; /-> this : p = q ∨ ocl_UB p ≠ ocl_UB q ∨ opl_UB p ≠ opl_UB q -/ grind
    simpa only [k, orb_UB, cmb, combine, ol_UB, OC_UB, opr_UB, ← e] using this
  --> e : ¬ocl_UB p = ocl_UB q
  · rw [if_neg (by rintro rfl; exact e rfl)]; /-> ⊢ ∫ (y : Space), orb_UB p y * orb_UB q y = 0 -/ exact (Po_UB C p hp).ip0 (Po_UB C q hq) (C.1 p hp).1 (C.1 q hq).1 e
lemma fin_UB (C : CoreUB.Facts) (h : UpUB.Facts) : (molecule 14 7 geometryB).groundEnergy < Bnd_UB := by
  have O : CI.SpinOrbitals MM_UB _ _ := CI.SpinOrbitals.interleave (φ := fun _ => orb_UB) fun _ _ => orth_UB C h
  --> O : CI.SpinOrbitals MM_UB (fun x => x % 2) fun p => orb_UB (p / 2)
  obtain ⟨⟨hM,he,hk,h0⟩,A,-,-,h5,h6,-⟩ := h
  --> hM : 14 ≤ MM_UB;  he : 0 < eps_UB;  hk : 1 + 104 * eps_UB ≤ kap_UB;  h0 : 0 < Rze_UB
  --> A : ∀ p < MM_UB, ∀ q < MM_UB, ∀ r < MM_UB, ∀ s < MM_UB, tau_UB p q r s = -tau_UB q p r s ∧ tau_UB p q r s = -tau_UB p r q s ∧ tau_UB p q r s = -tau_UB p q s r
  --> h5 : ∀ c < 3, ∀ i < 9400, 0 ≤ Pn_UB c (msh i) (msh (i + 1)) 0 + ∑ k ∈ range 6, min 0 (Pn_UB c (msh i) (msh (i + 1)) (k + 1))
  --> h6 : ∀ i < 9400, 0 ≤ Pe_UB (msh i) (msh (i + 1)) 0 + ∑ k ∈ range 6, min 0 (Pe_UB (msh i) (msh (i + 1)) (k + 1))
  have ty : ∀ p < MM_UB, ∀ q < MM_UB, ∀ r < MM_UB, ∀ s < MM_UB, CID.ty p+CID.ty q+CID.ty r+CID.ty s = 40 ∨ tau_UB p q r s = 0 := fun p _ q _ r _ s _ => or_iff_not_imp_left.2 fun h => if_pos h
  have sec := CID.sect hM ty
  --> sec : CID.Φ + CID.W4 MM_UB tau_UB ∈ CI.sector MM_UB (fun x => x % 2) 7 7
  obtain ⟨d0,d1,d2⟩ := CID.rdms (t := tau_UB) A hM rfl
  --> d0 : ((CI.dot MM_UB) (CID.Φ + CID.W4 MM_UB tau_UB)) (CID.Φ + CID.W4 MM_UB tau_UB) = CID.R0 MM_UB tau_UB
  --> d1 : ∀ p < MM_UB, ∀ q < MM_UB, ((CI.dot MM_UB) ((CI.ann p) (CID.Φ + CID.W4 MM_UB tau_UB))) ((CI.ann q) (CID.Φ + CID.W4 MM_UB tau_UB)) = CID.R0 MM_UB tau_UB * CID.De p q + CID.Gn MM_UB tau_UB p q
  --> d2 : ∀ p < MM_UB, ∀ r < MM_UB, ∀ q < MM_UB, ∀ s < MM_UB, ((CI.dot MM_UB) ((CI.ann r) ((CI.ann p) (CID.Φ + CID.W4 MM_UB tau_UB)))) ((CI.ann s) ((CI.ann q) (CID.Φ + CID.W4 MM_UB tau_UB))) = CID.Gm MM_UB tau_UB p r q s
  generalize CID.Φ + CID.W4 MM_UB tau_UB = v at *
  --> v : CI.Vec;  sec : v ∈ CI.sector MM_UB (fun x => x % 2) 7 7
  --> d0 : ((CI.dot MM_UB) v) v = CID.R0 MM_UB tau_UB
  --> d1 : ∀ p < MM_UB, ∀ q < MM_UB, ((CI.dot MM_UB) ((CI.ann p) v)) ((CI.ann q) v) = …
  --> d2 : ∀ p < MM_UB, ∀ r < MM_UB, ∀ q < MM_UB, ∀ s < MM_UB, ((CI.dot MM_UB) ((CI.ann r) ((CI.ann p) v))) ((CI.ann s) ((CI.ann q) v)) = CID.Gm MM_UB tau_UB p r q s
  have e2 {p q r s} (hp : p < MM_UB) (hq : q < MM_UB) : CID.R2 MM_UB tau_UB p q r s = Rtw_UB p q r s := CID.R2f A hM ty hp hq
  have e1 {p q} (hp : p < MM_UB) : CID.R1 MM_UB tau_UB p q = Ron_UB p q := by rw [CID.R1, Ron_UB, scg fun r hr => e2 hp hr]
  have e0 : CID.R0 MM_UB tau_UB = Rze_UB := by rw [CID.R0, Rze_UB, scg fun r hr => e1 hr]
  have eg {p q} (hp : p < MM_UB) (hq : q < MM_UB) : CID.Gn MM_UB tau_UB p q = Gnn_UB p q := by rw [CID.Gn, Gnn_UB, e1 hp, e1 hq]
  have ed : CID.De = Den_UB := rfl
  have tb := tbU (K := gk nG_UB fc_UB fb_UB) wv_UB w_gk (fun x y => by simp only [gk, norm_sub_rev x]) (enn Zn_UB Rn_UB/kap_UB)
  --> tb : TwoBody (SU vv_UB (gk nG_UB fc_UB fb_UB) (enn Zn_UB Rn_UB / kap_UB)).potential (enn Zn_UB Rn_UB / kap_UB) vv_UB fun x y => gk nG_UB fc_UB fb_UB (x - y)
  rw [geo_UB]; refine up_en tb.weight he.le hk (fun x hx => ?_) (fun z hz => ?_) (CI.trial_wave (N := 14) (up := 7) (v := v) O) CI.pauli_wave ?_
  --> x : Space;  hx : ∀ (c : ℕ), 0 < ‖x - ctr (Rn_UB c)‖
  --> ⊢ -∑ c ∈ range 3, Zn_UB c / ‖x - ctr (Rn_UB c)‖ ≤ kap_UB * vv_UB x
  · have := sum_nonneg fun c hc => mle ((minorant_poles 0 (Zn_UB c) (.inr ⟨rfl, by unfold Zn_UB; split_ifs <;> norm_num⟩)).add (.sum fun s _ => mgb (kap_UB*qs_UB c s) (av_UB s))) (h5 c (mem_range.1 hc)) (hx c)
    --> this : 0 ≤ ∑ i ∈ range 3, (0 / ‖x - ctr (Rn_UB i)‖ ^ 2 + Zn_UB i / ‖x - ctr (Rn_UB i)‖ + ∑ j ∈ range nS_UB, kap_UB * qs_UB i j * rexp (-|av_UB j| * ‖x - ctr (Rn_UB i)‖ ^ 2))
    simp only [zero_div, zero_add, sum_add_distrib, mul_assoc kap_UB, ← mul_sum] at this; unfold vv_UB pot; /-> this : 0 ≤ ∑ x_1 ∈ range 3, Zn_UB x_1 / ‖x - ctr (Rn_UB x_1)‖ + kap_UB * ∑ i ∈ range 3, ∑ i_1 ∈ range nS_UB, qs_UB i i_1 * rexp (-|av_UB i_1| * ‖x - ctr (Rn_UB i)‖ ^ 2)  ⊢ … ≤ kap_UB * ∑ c ∈ range 3, ∑ s ∈ range nS_UB, qs_UB c s * rexp (-|av_UB s| * ‖x - ctr (Rn_UB c)‖ ^ 2) -/ linarith
  --> z : Space;  hz : 0 < ‖z‖  ⊢ 1 / ‖z‖ ≤ kap_UB * gk nG_UB fc_UB fb_UB z + eps_UB * (1 / ‖z‖ ^ 2)
  · have := mle ((minorant_poles eps_UB (-1) (.inl he)).add (.sum fun s _ => mgb (kap_UB*fc_UB s) (fb_UB s))) h6 hz
    --> this : 0 ≤ eps_UB / ‖z‖ ^ 2 + -1 / ‖z‖ + ∑ j ∈ range nG_UB, kap_UB * fc_UB j * rexp (-|fb_UB j| * ‖z‖ ^ 2)
    simp only [mul_assoc kap_UB, ← mul_sum] at this; unfold gk; /-> this : 0 ≤ eps_UB / ‖z‖ ^ 2 + -1 / ‖z‖ + kap_UB * ∑ i ∈ range nG_UB, fc_UB i * rexp (-|fb_UB i| * ‖z‖ ^ 2)  ⊢ 1 / ‖z‖ ≤ kap_UB * ∑ g ∈ range nG_UB, fc_UB g * rexp (-|fb_UB g| * ‖z‖ ^ 2) + eps_UB * (1 / ‖z‖ ^ 2) -/ linear_combination this
  --> ⊢ kap_UB * (SU vv_UB (gk nG_UB fc_UB fb_UB) (enn Zn_UB Rn_UB / kap_UB)).energy (CI.wave 14 7 MM_UB (fun x => x % 2) (fun p => orb_UB (p / 2)) v) < Bnd_UB * ∫ (x : Fin 14 → Space), CI.wave 14 7 MM_UB (fun x => x % 2) (fun p => orb_UB (p / 2)) v x ^ 2
  simp only [sq]; rw [← form_self, CI.element_wave (elements_form (fun _ => rfl) tb) O rfl sec sec, CI.overlap_wave O rfl sec sec, d0, e0]
  --> ⊢ kap_UB * CI.element MM_UB (fun x => x % 2) (enn Zn_UB Rn_UB / kap_UB) (fun p q => form₁ vv_UB (orb_UB (p / 2)) (orb_UB (q / 2))) (fun p q r s => ∫ (y : Space) (z : Space), (orb_UB (p / 2) * orb_UB (q / 2)) y * (orb_UB (r / 2) * orb_UB (s / 2)) z * gk nG_UB fc_UB fb_UB (y - z)) v v < Bnd_UB * Rze_UB
  refine lt_of_eq_of_lt (b := kap_UB*Etot_UB) (congrArg _ ?_) (by rw [Bnd_UB, add_mul, div_mul_cancel₀ _ h0.ne']; /-> ⊢ kap_UB * Etot_UB < kap_UB * Etot_UB + 1e-7 * Rze_UB -/ linarith)
  --> ⊢ … = Etot_UB
  rw [CI.element, Etot_UB, d0, e0]
  refine congrArg₂ _ (congrArg₂ _ rfl (scg fun p hp => scg fun q hq => ?_)) (congrArg (· / (2:ℝ)) (scg fun p hp => scg fun q hq => scg fun r hr => scg fun s hs => ?_))
  --> p : ℕ;  hp : p < MM_UB;  q : ℕ;  hq : q < MM_UB
  --> ⊢ (if p % 2 = q % 2 then … else 0) * ((CI.dot MM_UB) ((CI.ann p) v)) ((CI.ann q) v) = (if p % 2 = q % 2 then hor_UB (p / 2) (q / 2) else 0) * (Rze_UB * Den_UB p q + Gnn_UB p q)
  · have this (a b : ℕ) : form₁ vv_UB (orb_UB a) (orb_UB b) = hor_UB a b := by
      rw [orb_UB, (rel_cmb wv_UB fun _ => Rpr_UB _).2.2 _ (To_UB _), orb_UB, ip_cc (fun _ => (Rpr_UB _).2.1) fun _ => Tp_UB _]; /-> ⊢ ∑ i ∈ range (ol_UB a), OC_UB a i * ∑ j ∈ range (ol_UB b), OC_UB b j * ip (prw_UB (opr_UB a i)) (prm_UB (opr_UB b j)) = hor_UB a b -/ simp only [hor_UB, Hp_e_UB]
    rw [d1 p hp q hq, e0, eg hp hq, ed, this]
  --> p : ℕ;  hp : p < MM_UB;  q : ℕ;  hq : q < MM_UB;  r : ℕ;  hr : r < MM_UB;  s : ℕ;  hs : s < MM_UB
  --> ⊢ (if p % 2 = q % 2 ∧ r % 2 = s % 2 then … else 0) * ((CI.dot MM_UB) ((CI.ann r) ((CI.ann p) v))) ((CI.ann s) ((CI.ann q) v)) = if (p % 2 = q % 2 ∧ r % 2 = s % 2) ∧ xo (ocl_UB (p / 2)) (ocl_UB (q / 2)) = xo (ocl_UB (r / 2)) (ocl_UB (s / 2)) then QD_UB (p / 2) (q / 2) (r / 2) (s / 2) * Gmn_UB p r q s else 0
  · have : CID.Gm MM_UB tau_UB p r q s = Gmn_UB p r q s := by simp (disch := assumption) only [CID.Gm, Gmn_UB, e0, eg, e2, ed]
    have P {p} (hp : p < MM_UB) := Po_UB C (p/2) (by unfold MM_UB at hp; /-> hp✝ : p✝ < MM_UB;  this : CID.Gm MM_UB tau_UB p✝ r q s = Gmn_UB p✝ r q s;  hp : p < 2 * nO_UB  ⊢ p / 2 < nO_UB -/ omega)
    --> P : ∀ {p : ℕ}, p < MM_UB → Par (ocl_UB (p / 2)) (orb_UB (p / 2))
    rw [d2 p hp r hr q hq s hs, this, QD_m_UB, QD_r_UB]; change (if _ then I4 (gk nG_UB fc_UB fb_UB) (orb_UB (p/2)) (orb_UB (q/2)) (orb_UB (r/2)) (orb_UB (s/2)) else 0) * _ = _
    --> ⊢ (if p % 2 = q % 2 ∧ r % 2 = s % 2 then I4 (gk nG_UB fc_UB fb_UB) (orb_UB (p / 2)) (orb_UB (q / 2)) (orb_UB (r / 2)) (orb_UB (s / 2)) else 0) * Gmn_UB p r q s = if … then I4 (gk nG_UB fc_UB fb_UB) (orb_UB (p / 2)) (orb_UB (q / 2)) (orb_UB (r / 2)) (orb_UB (s / 2)) * Gmn_UB p r q s else 0
    by_cases e : xo (ocl_UB (p/2)) (ocl_UB (q/2)) = xo (ocl_UB (r/2)) (ocl_UB (s/2))
    --> e : xo (ocl_UB (p / 2)) (ocl_UB (q / 2)) = xo (ocl_UB (r / 2)) (ocl_UB (s / 2))
    · simp only [e, and_true, ite_mul, zero_mul]
    --> e : ¬xo (ocl_UB (p / 2)) (ocl_UB (q / 2)) = xo (ocl_UB (r / 2)) (ocl_UB (s / 2))
    · simp only [I4_par (P hp) (P hq) (P hr) (P hs) e, ite_self, zero_mul]
end
end

-- Module CoreLA
def CoreLA.Facts : Prop :=
  (∀ «l» : ℕ, «l» < (Numerics.«nO_LA») → (((Numerics.«ocl_LA» «l») < (4 : ℕ)) ∧ (∀ «j» : ℕ, «j» < (Numerics.«ol_LA» «l») → (∀ «i» : ℕ, «i» < (Numerics.«tn_LA» (Numerics.«pt_LA» (Numerics.«opr_LA» «l» «j»))) → ((((Numerics.«xk_LA» (Numerics.«ti_LA» (Numerics.«pt_LA» (Numerics.«opr_LA» «l» «j»)) «i»)) % (2 : ℕ)) + ((2 : ℕ) * ((Numerics.«xk_LA» (Numerics.«tj_LA» (Numerics.«pt_LA» (Numerics.«opr_LA» «l» «j»)) «i»)) % (2 : ℕ)))) = (Numerics.«ocl_LA» «l»)))))) ∧
  True
section
open QM Numerics Finset Real QM.Gaussian
noncomputable section
set_option maxHeartbeats 300000
lemma og0_LA (o) : 0 ≤ og_LA o := by unfold og_LA; /-> ⊢ 0 ≤ if o < 2 then 0 else |av_LA (o - 2)| -/ split_ifs <;> simp
lemma geo_LA : geometryA = nucs Zn_LA Rn_LA := by simp [geometryA, nucs, Zn_LA, Rn_LA, ctr]
def xl_LA (p : ℕ) := line (xa_LA p) (xR_LA p) (xk_LA p)
lemma xap_LA (p) : 0 < xa_LA p := posi_pos _
lemma xT_LA (p) : Trial (xl_LA p) := trial_line (xap_LA p) _ _
def xop_LA (o p : ℕ) (x : ℝ) := ∑ j ∈ range (xol_LA o), xoc_LA o p j * (line (xa_LA p) (xR_LA p) (xow_LA o p j) x * exp (-og_LA o*(x-xoC_LA j)^2))
lemma xTo_LA (o p) : Trial (xop_LA o p) := Trial.sum _ fun j _ => ((trial_line (xap_LA p) _ _).mul_tempered (temp_g (og0_LA o) _)).const_mul _
lemma xraw_e_LA (o u p q) : xraw_LA o u p q = ∫ x, xop_LA o p x * xop_LA u q x := by
  unfold xop_LA xraw_LA; rw [integral_sum_mul_sum _ _ _ _ fun i _ j _ => (((trial_line (xap_LA p) _ _).mul_tempered (temp_g (og0_LA o) _)).mul_tempered ((trial_line (xap_LA q) _ _).mul_tempered (temp_g (og0_LA u) _)).tempered).integrable]
  simp only [gfour_eq (show 0 < xa_LA p+xa_LA q+og_LA o+og_LA u by linarith [xap_LA p, xap_LA q, og0_LA o, og0_LA u])]
lemma xop0_LA (p) : xop_LA 0 p = xl_LA p := by ext x; /-> x : ℝ  ⊢ xop_LA 0 p x = xl_LA p x -/ simp [xop_LA, xol_LA, xoc_LA, xow_LA, og_LA, xl_LA]
lemma xop1_LA (p) : xop_LA 1 p = dd (xa_LA p) (xR_LA p) (xk_LA p) := by
  ext x; simp [xop_LA, xol_LA, xoc_LA, xow_LA, og_LA, dd, line', sum_range_succ]
  --> x : ℝ  ⊢ (long)
  rcases xk_LA p with _|_|k <;> simp <;> ring_nf
lemma xop2_LA (s p x) : xop_LA (s+2) p x = xl_LA p x * exp (-|av_LA s| *x^2) := by
  simp [xop_LA, xol_LA, xoc_LA, xow_LA, og_LA, xl_LA, xoC_LA, mul_sum, mul_left_comm]
lemma xM_r_LA (a b c d) : xMr_LA a b c d = ∫ x, xop_LA (c+2) a x * xop_LA (d+2) b x := xraw_e_LA ..
lemma xM_m_LA (a b c d) : xM_LA a b c d = xMr_LA a b c d := by
  have s0 (a b c d) : xMr_LA a b c d = xMr_LA b a c d := by simp only [xM_r_LA]; /-> ⊢ ∫ (x : ℝ), xop_LA (c + 2) a x * xop_LA (d + 2) b x = ∫ (x : ℝ), xop_LA (c + 2) b x * xop_LA (d + 2) a x -/ exact congrArg _ (funext fun x => by simp only [xop2_LA]; /-> x : ℝ  ⊢ xl_LA a x * rexp (-|av_LA c| * x ^ 2) * (xl_LA b x * rexp (-|av_LA d| * x ^ 2)) = xl_LA b x * rexp (-|av_LA c| * x ^ 2) * (xl_LA a x * rexp (-|av_LA d| * x ^ 2)) -/ ring)
  have s1 (a b c d) : xMr_LA a b c d = xMr_LA a b d c := by simp only [xM_r_LA]; /-> ⊢ ∫ (x : ℝ), xop_LA (c + 2) a x * xop_LA (d + 2) b x = ∫ (x : ℝ), xop_LA (d + 2) a x * xop_LA (c + 2) b x -/ exact congrArg _ (funext fun x => by simp only [xop2_LA]; /-> x : ℝ  ⊢ xl_LA a x * rexp (-|av_LA c| * x ^ 2) * (xl_LA b x * rexp (-|av_LA d| * x ^ 2)) = xl_LA a x * rexp (-|av_LA d| * x ^ 2) * (xl_LA b x * rexp (-|av_LA c| * x ^ 2)) -/ ring)
  unfold xM_LA; extract_lets u i P Q; split_ifs with h; swap; /-> u i P Q : ℕ;  h : ¬((xAf_LA P = a ∧ xAg_LA P = b ∨ xAf_LA P = b ∧ xAg_LA P = a) ∧ (ssf_LA Q = c ∧ ssg_LA Q = d ∨ ssf_LA Q = d ∧ ssg_LA Q = c))  ⊢ xMr_LA a b c d = xMr_LA a b c d -/ rfl
  --> u i P Q : ℕ
  --> h : (xAf_LA P = a ∧ xAg_LA P = b ∨ xAf_LA P = b ∧ xAg_LA P = a) ∧ (ssf_LA Q = c ∧ ssg_LA Q = d ∨ ssf_LA Q = d ∧ ssg_LA Q = c)
  --> ⊢ xMt_LA i = xMr_LA a b c d
  unfold xMt_LA; simp only [P,Q] at h; clear_value i; generalize xMr_LA = F at *
  --> h : (xAf_LA (xMw_LA (i / 32)) = a ∧ xAg_LA (xMw_LA (i / 32)) = b ∨ xAf_LA (xMw_LA (i / 32)) = b ∧ xAg_LA (xMw_LA (i / 32)) = a) ∧ (ssf_LA (xMq_LA i) = c ∧ ssg_LA (xMq_LA i) = d ∨ ssf_LA (xMq_LA i) = d ∧ ssg_LA (xMq_LA i) = c)
  --> F : ℕ → ℕ → ℕ → ℕ → ℝ;  s0 : ∀ (a b c d : ℕ), F a b c d = F b a c d
  --> s1 : ∀ (a b c d : ℕ), F a b c d = F a b d c
  --> ⊢ F (xAf_LA (xMw_LA (i / 32))) (xAg_LA (xMw_LA (i / 32))) (ssf_LA (xMq_LA i)) (ssg_LA (xMq_LA i)) = F a b c d
  casesm* _ ∨ _, _ ∧ _ <;> grind
lemma xL_e_LA (o u p q) : xL_LA o u p q = ∫ x, xop_LA o p x * xop_LA u q x := by
  unfold xL_LA xone_LA; split_ifs
  --> h✝ : o < 2  ⊢ xraw_LA o u p q = ∫ (x : ℝ), xop_LA o p x * xop_LA u q x
  · exact xraw_e_LA ..
  --> h✝¹ : ¬o < 2;  h✝ : u < 2  ⊢ xraw_LA u o q p = ∫ (x : ℝ), xop_LA o p x * xop_LA u q x
  · simp only [xraw_e_LA, mul_comm]
  --> h✝¹ : ¬o < 2;  h✝ : ¬u < 2  ⊢ xM_LA p q (o - 2) (u - 2) = ∫ (x : ℝ), xop_LA o p x * xop_LA u q x
  · rw [xM_m_LA, xM_r_LA, Nat.sub_add_cancel (by omega), Nat.sub_add_cancel (by omega)]
lemma xE_r_LA (a b c d g) : xEr_LA a b c d g = L4 |fb_LA g| (xl_LA a) (xl_LA b) (xl_LA c) (xl_LA d) := by
  have p := add_pos (xap_LA a) (xap_LA b); have q := add_pos (xap_LA c) (xap_LA d)
  --> p : 0 < xa_LA a + xa_LA b;  q : 0 < xa_LA c + xa_LA d
  unfold xl_LA; rw [L4_eq (abs_nonneg _) p q (line_mul p.ne') (line_mul q.ne')]
  simp only [xEr_LA, xpf_LA, xpe_LA, xpc_LA, Dmom, mul_sum]; refine scg fun _ _ => scg fun _ _ => ?_
  --> x✝² : x✝³ < xk_LA a + xk_LA b + 1;  x✝ : x✝¹ < xk_LA c + xk_LA d + 1  ⊢ (long)
  generalize mom _ _ _ = m; generalize exp _ = e; generalize √_ = s; /-> m e s : ℝ  ⊢ π / s * e * (qm_product (xa_LA a) (xR_LA a) (xk_LA a) (xa_LA b) (xR_LA b) (xk_LA b) x✝³ * ((-1) ^ x✝¹ * qm_product (xa_LA c) (xR_LA c) (xk_LA c) (xa_LA d) (xR_LA d) (xk_LA d) x✝¹ * m)) = qm_product (xa_LA a) (xR_LA a) (xk_LA a) (xa_LA b) (xR_LA b) (xk_LA b) x✝³ * ((-1) ^ x✝¹ * qm_product (xa_LA c) (xR_LA c) (xk_LA c) (xa_LA d) (xR_LA d) (xk_LA d) x✝¹ * (π / s * (m * e))) -/ ring
lemma xE_m_LA (a b c d g) : xE_LA a b c d g = xEr_LA a b c d g := by
  have s0 (a b c d g) : xEr_LA a b c d g = xEr_LA b a c d g := by simp only [xE_r_LA]; /-> ⊢ L4 |fb_LA g| (xl_LA a) (xl_LA b) (xl_LA c) (xl_LA d) = L4 |fb_LA g| (xl_LA b) (xl_LA a) (xl_LA c) (xl_LA d) -/ exact L4_l ..
  have s1 (a b c d g) : xEr_LA a b c d g = xEr_LA a b d c g := by simp only [xE_r_LA]; /-> ⊢ L4 |fb_LA g| (xl_LA a) (xl_LA b) (xl_LA c) (xl_LA d) = L4 |fb_LA g| (xl_LA a) (xl_LA b) (xl_LA d) (xl_LA c) -/ exact L4_r ..
  have s2 (a b c d g) : xEr_LA a b c d g = xEr_LA c d a b g := by simp only [xE_r_LA]; /-> ⊢ L4 |fb_LA g| (xl_LA a) (xl_LA b) (xl_LA c) (xl_LA d) = L4 |fb_LA g| (xl_LA c) (xl_LA d) (xl_LA a) (xl_LA b) -/ exact L4_s (abs_nonneg _) (xT_LA _) (xT_LA _) (xT_LA _) (xT_LA _)
  unfold xE_LA; extract_lets u i P Q; split_ifs with h; swap; /-> u i P Q : ℕ;  h : ¬((xBf_LA P = a ∧ xBg_LA P = b ∨ xBf_LA P = b ∧ xBg_LA P = a) ∧ (xBf_LA Q = c ∧ xBg_LA Q = d ∨ xBf_LA Q = d ∧ xBg_LA Q = c) ∨ (xBf_LA P = c ∧ xBg_LA P = d ∨ xBf_LA P = d ∧ xBg_LA P = c) ∧ (xBf_LA Q = a ∧ xBg_LA Q = b ∨ xBf_LA Q = b ∧ xBg_LA Q = a))  ⊢ xEr_LA a b c d g = xEr_LA a b c d g -/ rfl
  --> u i P Q : ℕ
  --> h : (xBf_LA P = a ∧ xBg_LA P = b ∨ xBf_LA P = b ∧ xBg_LA P = a) ∧ (xBf_LA Q = c ∧ xBg_LA Q = d ∨ xBf_LA Q = d ∧ xBg_LA Q = c) ∨ (xBf_LA P = c ∧ xBg_LA P = d ∨ xBf_LA P = d ∧ xBg_LA P = c) ∧ (xBf_LA Q = a ∧ xBg_LA Q = b ∨ xBf_LA Q = b ∧ xBg_LA Q = a)
  --> ⊢ xEt_LA i g = xEr_LA a b c d g
  unfold xEt_LA; simp only [P,Q] at h; clear_value i; generalize xEr_LA = F at *
  --> F : ℕ → ℕ → ℕ → ℕ → ℕ → ℝ;  s0 : ∀ (a b c d g : ℕ), F a b c d g = F b a c d g
  --> s1 : ∀ (a b c d g : ℕ), F a b c d g = F a b d c g;  s2 : ∀ (a b c d g : ℕ), F a b c d g = F c d a b g
  --> ⊢ F (xBf_LA (xEw_LA (i / 32))) (xBg_LA (xEw_LA (i / 32))) (xBf_LA (xEq_LA i)) (xBg_LA (xEq_LA i)) g = F a b c d g
  casesm* _ ∨ _, _ ∧ _ <;> grind
def zl_LA (p : ℕ) := line (za_LA p) (zR_LA p) (zk_LA p)
lemma zap_LA (p) : 0 < za_LA p := posi_pos _
lemma zT_LA (p) : Trial (zl_LA p) := trial_line (zap_LA p) _ _
def zop_LA (o p : ℕ) (x : ℝ) := ∑ j ∈ range (zol_LA o), zoc_LA o p j * (line (za_LA p) (zR_LA p) (zow_LA o p j) x * exp (-og_LA o*(x-zoC_LA j)^2))
lemma zTo_LA (o p) : Trial (zop_LA o p) := Trial.sum _ fun j _ => ((trial_line (zap_LA p) _ _).mul_tempered (temp_g (og0_LA o) _)).const_mul _
lemma zraw_e_LA (o u p q) : zraw_LA o u p q = ∫ x, zop_LA o p x * zop_LA u q x := by
  unfold zop_LA zraw_LA; rw [integral_sum_mul_sum _ _ _ _ fun i _ j _ => (((trial_line (zap_LA p) _ _).mul_tempered (temp_g (og0_LA o) _)).mul_tempered ((trial_line (zap_LA q) _ _).mul_tempered (temp_g (og0_LA u) _)).tempered).integrable]
  simp only [gfour_eq (show 0 < za_LA p+za_LA q+og_LA o+og_LA u by linarith [zap_LA p, zap_LA q, og0_LA o, og0_LA u])]
lemma zop0_LA (p) : zop_LA 0 p = zl_LA p := by ext x; /-> x : ℝ  ⊢ zop_LA 0 p x = zl_LA p x -/ simp [zop_LA, zol_LA, zoc_LA, zow_LA, og_LA, zl_LA]
lemma zop1_LA (p) : zop_LA 1 p = dd (za_LA p) (zR_LA p) (zk_LA p) := by
  ext x; simp [zop_LA, zol_LA, zoc_LA, zow_LA, og_LA, dd, line', sum_range_succ]
  --> x : ℝ  ⊢ (long)
  rcases zk_LA p with _|_|k <;> simp <;> ring_nf
lemma zop2_LA (s p x) : zop_LA (s+2) p x = zl_LA p x * ∑ c ∈ range 3, qs_LA c s * exp (-|av_LA s| *(x-Rn_LA c)^2) := by
  simp [zop_LA, zol_LA, zoc_LA, zow_LA, og_LA, zl_LA, zoC_LA, mul_sum, mul_left_comm]
lemma zM_r_LA (a b c d) : zMr_LA a b c d = ∫ x, zop_LA (c+2) a x * zop_LA (d+2) b x := zraw_e_LA ..
lemma zM_m_LA (a b c d) : zM_LA a b c d = zMr_LA a b c d := by
  have s0 (a b c d) : zMr_LA a b c d = zMr_LA b a c d := by simp only [zM_r_LA]; /-> ⊢ ∫ (x : ℝ), zop_LA (c + 2) a x * zop_LA (d + 2) b x = ∫ (x : ℝ), zop_LA (c + 2) b x * zop_LA (d + 2) a x -/ exact congrArg _ (funext fun x => by simp only [zop2_LA]; /-> x : ℝ  ⊢ (zl_LA a x * ∑ c_1 ∈ range 3, qs_LA c_1 c * rexp (-|av_LA c| * (x - Rn_LA c_1) ^ 2)) * (zl_LA b x * ∑ c ∈ range 3, qs_LA c d * rexp (-|av_LA d| * (x - Rn_LA c) ^ 2)) = (zl_LA b x * ∑ c_1 ∈ range 3, qs_LA c_1 c * rexp (-|av_LA c| * (x - Rn_LA c_1) ^ 2)) * (zl_LA a x * ∑ c ∈ range 3, qs_LA c d * rexp (-|av_LA d| * (x - Rn_LA c) ^ 2)) -/ ring)
  have s1 (a b c d) : zMr_LA a b c d = zMr_LA a b d c := by simp only [zM_r_LA]; /-> ⊢ ∫ (x : ℝ), zop_LA (c + 2) a x * zop_LA (d + 2) b x = ∫ (x : ℝ), zop_LA (d + 2) a x * zop_LA (c + 2) b x -/ exact congrArg _ (funext fun x => by simp only [zop2_LA]; /-> x : ℝ  ⊢ (zl_LA a x * ∑ c_1 ∈ range 3, qs_LA c_1 c * rexp (-|av_LA c| * (x - Rn_LA c_1) ^ 2)) * (zl_LA b x * ∑ c ∈ range 3, qs_LA c d * rexp (-|av_LA d| * (x - Rn_LA c) ^ 2)) = (zl_LA a x * ∑ c ∈ range 3, qs_LA c d * rexp (-|av_LA d| * (x - Rn_LA c) ^ 2)) * (zl_LA b x * ∑ c_1 ∈ range 3, qs_LA c_1 c * rexp (-|av_LA c| * (x - Rn_LA c_1) ^ 2)) -/ ring)
  unfold zM_LA; extract_lets u i P Q; split_ifs with h; swap; /-> u i P Q : ℕ;  h : ¬((zAf_LA P = a ∧ zAg_LA P = b ∨ zAf_LA P = b ∧ zAg_LA P = a) ∧ (ssf_LA Q = c ∧ ssg_LA Q = d ∨ ssf_LA Q = d ∧ ssg_LA Q = c))  ⊢ zMr_LA a b c d = zMr_LA a b c d -/ rfl
  --> u i P Q : ℕ
  --> h : (zAf_LA P = a ∧ zAg_LA P = b ∨ zAf_LA P = b ∧ zAg_LA P = a) ∧ (ssf_LA Q = c ∧ ssg_LA Q = d ∨ ssf_LA Q = d ∧ ssg_LA Q = c)
  --> ⊢ zMt_LA i = zMr_LA a b c d
  unfold zMt_LA; simp only [P,Q] at h; clear_value i; generalize zMr_LA = F at *
  --> h : (zAf_LA (zMw_LA (i / 32)) = a ∧ zAg_LA (zMw_LA (i / 32)) = b ∨ zAf_LA (zMw_LA (i / 32)) = b ∧ zAg_LA (zMw_LA (i / 32)) = a) ∧ (ssf_LA (zMq_LA i) = c ∧ ssg_LA (zMq_LA i) = d ∨ ssf_LA (zMq_LA i) = d ∧ ssg_LA (zMq_LA i) = c)
  --> F : ℕ → ℕ → ℕ → ℕ → ℝ;  s0 : ∀ (a b c d : ℕ), F a b c d = F b a c d
  --> s1 : ∀ (a b c d : ℕ), F a b c d = F a b d c
  --> ⊢ F (zAf_LA (zMw_LA (i / 32))) (zAg_LA (zMw_LA (i / 32))) (ssf_LA (zMq_LA i)) (ssg_LA (zMq_LA i)) = F a b c d
  casesm* _ ∨ _, _ ∧ _ <;> grind
lemma zL_e_LA (o u p q) : zL_LA o u p q = ∫ x, zop_LA o p x * zop_LA u q x := by
  unfold zL_LA zone_LA; split_ifs
  --> h✝ : o < 2  ⊢ zraw_LA o u p q = ∫ (x : ℝ), zop_LA o p x * zop_LA u q x
  · exact zraw_e_LA ..
  --> h✝¹ : ¬o < 2;  h✝ : u < 2  ⊢ zraw_LA u o q p = ∫ (x : ℝ), zop_LA o p x * zop_LA u q x
  · simp only [zraw_e_LA, mul_comm]
  --> h✝¹ : ¬o < 2;  h✝ : ¬u < 2  ⊢ zM_LA p q (o - 2) (u - 2) = ∫ (x : ℝ), zop_LA o p x * zop_LA u q x
  · rw [zM_m_LA, zM_r_LA, Nat.sub_add_cancel (by omega), Nat.sub_add_cancel (by omega)]
lemma zE_r_LA (a b c d g) : zEr_LA a b c d g = L4 |fb_LA g| (zl_LA a) (zl_LA b) (zl_LA c) (zl_LA d) := by
  have p := add_pos (zap_LA a) (zap_LA b); have q := add_pos (zap_LA c) (zap_LA d)
  --> p : 0 < za_LA a + za_LA b;  q : 0 < za_LA c + za_LA d
  unfold zl_LA; rw [L4_eq (abs_nonneg _) p q (line_mul p.ne') (line_mul q.ne')]
  simp only [zEr_LA, zpf_LA, zpe_LA, zpc_LA, Dmom, mul_sum]; refine scg fun _ _ => scg fun _ _ => ?_
  --> x✝² : x✝³ < zk_LA a + zk_LA b + 1;  x✝ : x✝¹ < zk_LA c + zk_LA d + 1  ⊢ (long)
  generalize mom _ _ _ = m; generalize exp _ = e; generalize √_ = s; /-> m e s : ℝ  ⊢ π / s * e * (qm_product (za_LA a) (zR_LA a) (zk_LA a) (za_LA b) (zR_LA b) (zk_LA b) x✝³ * ((-1) ^ x✝¹ * qm_product (za_LA c) (zR_LA c) (zk_LA c) (za_LA d) (zR_LA d) (zk_LA d) x✝¹ * m)) = qm_product (za_LA a) (zR_LA a) (zk_LA a) (za_LA b) (zR_LA b) (zk_LA b) x✝³ * ((-1) ^ x✝¹ * qm_product (za_LA c) (zR_LA c) (zk_LA c) (za_LA d) (zR_LA d) (zk_LA d) x✝¹ * (π / s * (m * e))) -/ ring
lemma zE_m_LA (a b c d g) : zE_LA a b c d g = zEr_LA a b c d g := by
  have s0 (a b c d g) : zEr_LA a b c d g = zEr_LA b a c d g := by simp only [zE_r_LA]; /-> ⊢ L4 |fb_LA g| (zl_LA a) (zl_LA b) (zl_LA c) (zl_LA d) = L4 |fb_LA g| (zl_LA b) (zl_LA a) (zl_LA c) (zl_LA d) -/ exact L4_l ..
  have s1 (a b c d g) : zEr_LA a b c d g = zEr_LA a b d c g := by simp only [zE_r_LA]; /-> ⊢ L4 |fb_LA g| (zl_LA a) (zl_LA b) (zl_LA c) (zl_LA d) = L4 |fb_LA g| (zl_LA a) (zl_LA b) (zl_LA d) (zl_LA c) -/ exact L4_r ..
  have s2 (a b c d g) : zEr_LA a b c d g = zEr_LA c d a b g := by simp only [zE_r_LA]; /-> ⊢ L4 |fb_LA g| (zl_LA a) (zl_LA b) (zl_LA c) (zl_LA d) = L4 |fb_LA g| (zl_LA c) (zl_LA d) (zl_LA a) (zl_LA b) -/ exact L4_s (abs_nonneg _) (zT_LA _) (zT_LA _) (zT_LA _) (zT_LA _)
  unfold zE_LA; extract_lets u i P Q; split_ifs with h; swap; /-> u i P Q : ℕ;  h : ¬((zBf_LA P = a ∧ zBg_LA P = b ∨ zBf_LA P = b ∧ zBg_LA P = a) ∧ (zBf_LA Q = c ∧ zBg_LA Q = d ∨ zBf_LA Q = d ∧ zBg_LA Q = c) ∨ (zBf_LA P = c ∧ zBg_LA P = d ∨ zBf_LA P = d ∧ zBg_LA P = c) ∧ (zBf_LA Q = a ∧ zBg_LA Q = b ∨ zBf_LA Q = b ∧ zBg_LA Q = a))  ⊢ zEr_LA a b c d g = zEr_LA a b c d g -/ rfl
  --> u i P Q : ℕ
  --> h : (zBf_LA P = a ∧ zBg_LA P = b ∨ zBf_LA P = b ∧ zBg_LA P = a) ∧ (zBf_LA Q = c ∧ zBg_LA Q = d ∨ zBf_LA Q = d ∧ zBg_LA Q = c) ∨ (zBf_LA P = c ∧ zBg_LA P = d ∨ zBf_LA P = d ∧ zBg_LA P = c) ∧ (zBf_LA Q = a ∧ zBg_LA Q = b ∨ zBf_LA Q = b ∧ zBg_LA Q = a)
  --> ⊢ zEt_LA i g = zEr_LA a b c d g
  unfold zEt_LA; simp only [P,Q] at h; clear_value i; generalize zEr_LA = F at *
  --> F : ℕ → ℕ → ℕ → ℕ → ℕ → ℝ;  s0 : ∀ (a b c d g : ℕ), F a b c d g = F b a c d g
  --> s1 : ∀ (a b c d g : ℕ), F a b c d g = F a b d c g;  s2 : ∀ (a b c d g : ℕ), F a b c d g = F c d a b g
  --> ⊢ F (zBf_LA (zEw_LA (i / 32))) (zBg_LA (zEw_LA (i / 32))) (zBf_LA (zEq_LA i)) (zBg_LA (zEq_LA i)) g = F a b c d g
  casesm* _ ∨ _, _ ∧ _ <;> grind
def vv_LA := pot nS_LA av_LA qs_LA Rn_LA
lemma wv_LA : Weight vv_LA := wpot
def b3_LA (i j k : ℕ) := sp3 (xl_LA i) (xl_LA j) (zl_LA k)
def w3_LA (i j k : ℕ) := cmb (nS_LA+3) (fun _ => 1) fun s => sp3 (xop_LA (if s = 0 then 1 else if s < 3 then 0 else s-1) i) (xop_LA (if s = 1 then 1 else if s < 3 then 0 else s-1) j) (zop_LA (s-1) k)
lemma Tb_LA (i j k) : Trial (b3_LA i j k) := trial_sp3 (xT_LA _) (xT_LA _) (zT_LA _)
lemma Rb_LA (i j k) : Rl vv_LA (b3_LA i j k) (w3_LA i j k) := by
  have : w3_LA i j k = fun x => sp3 (dd (xa_LA i) (xR_LA i) (xk_LA i)) (xl_LA j) (zl_LA k) x + sp3 (xl_LA i) (dd (xa_LA j) (xR_LA j) (xk_LA j)) (zl_LA k) x + sp3 (xl_LA i) (xl_LA j) (dd (za_LA k) (zR_LA k) (zk_LA k)) x + vv_LA x * b3_LA i j k x := by
    ext x; rw [w3_LA, cmb, add_comm, sum_range_add]; refine congrArg₂ _ ?_ ?_
    --> x : Space
    --> ⊢ ∑ x_1 ∈ range 3, 1 * sp3 (xop_LA (if x_1 = 0 then 1 else if x_1 < 3 then 0 else x_1 - 1) i) (xop_LA (if x_1 = 1 then 1 else if x_1 < 3 then 0 else x_1 - 1) j) (zop_LA (x_1 - 1) k) x = …
    · simp [sum_range_succ, xop0_LA, xop1_LA, zop0_LA, zop1_LA]
    --> x : Space
    --> ⊢ ∑ x_1 ∈ range nS_LA, 1 * sp3 (xop_LA (if 3 + x_1 = 0 then 1 else if 3 + x_1 < 3 then 0 else 3 + x_1 - 1) i) (xop_LA (if 3 + x_1 = 1 then 1 else if 3 + x_1 < 3 then 0 else 3 + x_1 - 1) j) (zop_LA (3 + x_1 - 1) k) x = vv_LA x * b3_LA i j k x
    · rw [vv_LA, pot, sum_comm, sum_mul]; refine scg fun s _ => ?_
      --> s : ℕ;  x✝ : s < nS_LA
      --> ⊢ 1 * sp3 (xop_LA (if 3 + s = 0 then 1 else if 3 + s < 3 then 0 else 3 + s - 1) i) (xop_LA (if 3 + s = 1 then 1 else if 3 + s < 3 then 0 else 3 + s - 1) j) (zop_LA (3 + s - 1) k) x = (∑ x_1 ∈ range 3, qs_LA x_1 s * rexp (-|av_LA s| * ‖x - ctr (Rn_LA x_1)‖ ^ 2)) * b3_LA i j k x
      simp (disch := omega) only [if_neg, show 3+s-1 = s+2 by omega, b3_LA, sp3, xop2_LA, zop2_LA, mul_sum, sum_mul, nctr, mul_add, exp_add]
      exact scg fun c _ => by ring
  rw [this]; /-> ⊢ Rl vv_LA (b3_LA i j k) fun x => sp3 (dd (xa_LA i) (xR_LA i) (xk_LA i)) (xl_LA j) (zl_LA k) x + sp3 (xl_LA i) (dd (xa_LA j) (xR_LA j) (xk_LA j)) (zl_LA k) x + sp3 (xl_LA i) (xl_LA j) (dd (za_LA k) (zR_LA k) (zk_LA k)) x + vv_LA x * b3_LA i j k x -/ exact rel_sp3 (v := vv_LA) (temp_pot ..) ..
lemma Sb_e_LA (i j k p q r) : Sb_LA i j k p q r = ip (b3_LA i j k) (b3_LA p q r) := by simp only [Sb_LA, b3_LA, ip_sp3, xL_e_LA, zL_e_LA, xop0_LA, zop0_LA]
lemma Hb_e_LA (i j k p q r) : Hb_LA i j k p q r = ip (w3_LA i j k) (b3_LA p q r) := by
  rw [w3_LA, ip_l (fun _ => trial_sp3 (xTo_LA ..) (xTo_LA ..) (zTo_LA ..)) (Tb_LA ..)]; /-> ⊢ Hb_LA i j k p q r = ∑ i_1 ∈ range (nS_LA + 3), 1 * ip (sp3 (xop_LA (if i_1 = 0 then 1 else if i_1 < 3 then 0 else i_1 - 1) i) (xop_LA (if i_1 = 1 then 1 else if i_1 < 3 then 0 else i_1 - 1) j) (zop_LA (i_1 - 1) k)) (b3_LA p q r) -/ simp only [Hb_LA, b3_LA, ip_sp3, xL_e_LA, zL_e_LA, xop0_LA, zop0_LA, one_mul]
lemma Gb_e_LA (i j k p q r) : Gb_LA i j k p q r = ip (w3_LA i j k) (w3_LA p q r) := by
  rw [w3_LA, w3_LA, ip_cc (fun _ => trial_sp3 (xTo_LA ..) (xTo_LA ..) (zTo_LA ..)) (fun _ => trial_sp3 (xTo_LA ..) (xTo_LA ..) (zTo_LA ..))]; /-> ⊢ Gb_LA i j k p q r = ∑ i_1 ∈ range (nS_LA + 3), 1 * ∑ j_1 ∈ range (nS_LA + 3), 1 * ip (sp3 (xop_LA (if i_1 = 0 then 1 else if i_1 < 3 then 0 else i_1 - 1) i) (xop_LA (if i_1 = 1 then 1 else if i_1 < 3 then 0 else i_1 - 1) j) (zop_LA (i_1 - 1) k)) (sp3 (xop_LA (if j_1 = 0 then 1 else if j_1 < 3 then 0 else j_1 - 1) p) (xop_LA (if j_1 = 1 then 1 else if j_1 < 3 then 0 else j_1 - 1) q) (zop_LA (j_1 - 1) r)) -/ simp only [Gb_LA, Tm_LA, ip_sp3, xL_e_LA, zL_e_LA, one_mul]
def prm_LA (a : ℕ) := cmb (tn_LA (pt_LA a)) (tc_LA (pt_LA a)) fun i => b3_LA (ti_LA (pt_LA a) i) (tj_LA (pt_LA a) i) (pz_LA a)
def prw_LA (a : ℕ) := cmb (tn_LA (pt_LA a)) (tc_LA (pt_LA a)) fun i => w3_LA (ti_LA (pt_LA a) i) (tj_LA (pt_LA a) i) (pz_LA a)
lemma Rpr_LA (a) : Rl vv_LA (prm_LA a) (prw_LA a) := rel_cmb wv_LA fun _ => Rb_LA ..
lemma Tp_LA (a) : Trial (prm_LA a) := (Rpr_LA a).1
lemma Sp_e_LA (a b) : Sp_LA a b = ip (prm_LA a) (prm_LA b) := by rw [prm_LA, prm_LA, ip_cc (fun _ => Tb_LA ..) (fun _ => Tb_LA ..)]; /-> ⊢ Sp_LA a b = ∑ i ∈ range (tn_LA (pt_LA a)), tc_LA (pt_LA a) i * ∑ j ∈ range (tn_LA (pt_LA b)), tc_LA (pt_LA b) j * ip (b3_LA (ti_LA (pt_LA a) i) (tj_LA (pt_LA a) i) (pz_LA a)) (b3_LA (ti_LA (pt_LA b) j) (tj_LA (pt_LA b) j) (pz_LA b)) -/ simp only [Sp_LA, Sb_e_LA]
lemma Hp_e_LA (a b) : Hp_LA a b = ip (prw_LA a) (prm_LA b) := by rw [prw_LA, prm_LA, ip_cc (fun _ => (Rb_LA ..).2.1) (fun _ => Tb_LA ..)]; /-> ⊢ Hp_LA a b = ∑ i ∈ range (tn_LA (pt_LA a)), tc_LA (pt_LA a) i * ∑ j ∈ range (tn_LA (pt_LA b)), tc_LA (pt_LA b) j * ip (w3_LA (ti_LA (pt_LA a) i) (tj_LA (pt_LA a) i) (pz_LA a)) (b3_LA (ti_LA (pt_LA b) j) (tj_LA (pt_LA b) j) (pz_LA b)) -/ simp only [Hp_LA, Hb_e_LA]
lemma TT_r_LA (a b c d g) : TTr_LA a b c d g = fc_LA g * ∑ v ∈ range (tn_LA d) ×ˢ range (tn_LA c), ∑ u ∈ range (tn_LA b) ×ˢ range (tn_LA a), tc_LA d v.1 * (tc_LA c v.2 * (tc_LA b u.1 * (tc_LA a u.2 * (L4 |fb_LA g| (xl_LA (ti_LA a u.2)) (xl_LA (ti_LA b u.1)) (xl_LA (ti_LA c v.2)) (xl_LA (ti_LA d v.1)) * L4 |fb_LA g| (xl_LA (tj_LA a u.2)) (xl_LA (tj_LA b u.1)) (xl_LA (tj_LA c v.2)) (xl_LA (tj_LA d v.1)))))) := by
  simp only [TTr_LA, xE_m_LA, xE_r_LA, sum_product, mul_sum]
lemma TT_m_LA (a b c d g) : TT_LA a b c d g = TTr_LA a b c d g := by
  have s0 (a b c d g) : TTr_LA a b c d g = TTr_LA b a c d g := by simp only [TT_r_LA]; exact congrArg _ (sum_congr rfl fun v _ => by rw [sum_product, sum_product_right]; /-> v : ℕ × ℕ;  x✝ : v ∈ range (tn_LA d) ×ˢ range (tn_LA c)  ⊢ (long) -/ exact scg fun _ _ => scg fun _ _ => by dsimp only; rw [L4_l _ (xl_LA (ti_LA a _)), L4_l _ (xl_LA (tj_LA a _))]; /-> x✝² : x✝³ < tn_LA b;  x✝ : x✝¹ < tn_LA a  ⊢ (long) -/ ring)
  have s1 (a b c d g) : TTr_LA a b c d g = TTr_LA a b d c g := by simp only [TT_r_LA]; exact congrArg _ (by rw [sum_product, sum_product_right (s := range (tn_LA c))]; exact scg fun _ _ => scg fun _ _ => sum_congr rfl fun _ _ => by dsimp only; rw [L4_r _ _ _ (xl_LA (ti_LA c _)), L4_r _ _ _ (xl_LA (tj_LA c _))]; /-> x✝⁴ : x✝⁵ < tn_LA d;  x✝² : x✝³ < tn_LA c;  x✝¹ : ℕ × ℕ;  x✝ : x✝¹ ∈ range (tn_LA b) ×ˢ range (tn_LA a)  ⊢ (long) -/ ring)
  have s2 (a b c d g) : TTr_LA a b c d g = TTr_LA c d a b g := by simp only [TT_r_LA]; exact congrArg _ (by rw [sum_comm]; exact sum_congr rfl fun _ _ => sum_congr rfl fun _ _ => by rw [L4_s (abs_nonneg _) (xT_LA (ti_LA a _)) (xT_LA _) (xT_LA _) (xT_LA _), L4_s (abs_nonneg _) (xT_LA (tj_LA a _)) (xT_LA _) (xT_LA _) (xT_LA _)]; /-> x✝³ : ℕ × ℕ;  x✝² : x✝³ ∈ range (tn_LA b) ×ˢ range (tn_LA a);  x✝¹ : ℕ × ℕ;  x✝ : x✝¹ ∈ range (tn_LA d) ×ˢ range (tn_LA c)  ⊢ (long) -/ ring)
  unfold TT_LA; extract_lets u i P Q; split_ifs with h; swap; /-> u i P Q : ℕ;  h : ¬((tBf_LA P = a ∧ tBg_LA P = b ∨ tBf_LA P = b ∧ tBg_LA P = a) ∧ (tBf_LA Q = c ∧ tBg_LA Q = d ∨ tBf_LA Q = d ∧ tBg_LA Q = c) ∨ (tBf_LA P = c ∧ tBg_LA P = d ∨ tBf_LA P = d ∧ tBg_LA P = c) ∧ (tBf_LA Q = a ∧ tBg_LA Q = b ∨ tBf_LA Q = b ∧ tBg_LA Q = a))  ⊢ TTr_LA a b c d g = TTr_LA a b c d g -/ rfl
  --> u i P Q : ℕ
  --> h : (tBf_LA P = a ∧ tBg_LA P = b ∨ tBf_LA P = b ∧ tBg_LA P = a) ∧ (tBf_LA Q = c ∧ tBg_LA Q = d ∨ tBf_LA Q = d ∧ tBg_LA Q = c) ∨ (tBf_LA P = c ∧ tBg_LA P = d ∨ tBf_LA P = d ∧ tBg_LA P = c) ∧ (tBf_LA Q = a ∧ tBg_LA Q = b ∨ tBf_LA Q = b ∧ tBg_LA Q = a)
  --> ⊢ TTt_LA i g = TTr_LA a b c d g
  unfold TTt_LA; simp only [P,Q] at h; clear_value i; generalize TTr_LA = F at *
  --> F : ℕ → ℕ → ℕ → ℕ → ℕ → ℝ;  s0 : ∀ (a b c d g : ℕ), F a b c d g = F b a c d g
  --> s1 : ∀ (a b c d g : ℕ), F a b c d g = F a b d c g;  s2 : ∀ (a b c d g : ℕ), F a b c d g = F c d a b g
  --> ⊢ F (tBf_LA (TTw_LA (i / 32))) (tBg_LA (TTw_LA (i / 32))) (tBf_LA (TTq_LA i)) (tBg_LA (TTq_LA i)) g = F a b c d g
  casesm* _ ∨ _, _ ∧ _ <;> grind
lemma AO_r_LA (a b c d) : AOr_LA a b c d = I4 (gk nG_LA fc_LA fb_LA) (prm_LA a) (prm_LA b) (prm_LA c) (prm_LA d) := by
  conv_rhs => rw [prm_LA.eq_1 d, I4_4 w_gk (Tp_LA _) (Tp_LA _) (Tp_LA _) fun _ => Tb_LA ..]
  --> ⊢ AOr_LA a b c d = ∑ i ∈ range (tn_LA (pt_LA d)), tc_LA (pt_LA d) i * I4 (gk nG_LA fc_LA fb_LA) (prm_LA a) (prm_LA b) (prm_LA c) (b3_LA (ti_LA (pt_LA d) i) (tj_LA (pt_LA d) i) (pz_LA d))
  have k {p : Prop} [Decidable p] {x y : ℝ} (h : (if p then 1 else 0 : ℕ) = 1) : x = if p then x else y := by by_cases e : p <;> simp_all
  have : AOr_LA a b c d = ∑ g ∈ range nG_LA, TT_LA (pt_LA a) (pt_LA b) (pt_LA c) (pt_LA d) g*zE_LA (pz_LA a) (pz_LA b) (pz_LA c) (pz_LA d) g := by
    unfold AOr_LA; dsimp only; split_ifs with h; swap; /-> h : ¬(TTk_LA (pt_LA a) (pt_LA b) (pt_LA c) (pt_LA d) = 1 ∧ zEk_LA (pz_LA a) (pz_LA b) (pz_LA c) (pz_LA d) = 1)  ⊢ … = ∑ g ∈ range nG_LA, TT_LA (pt_LA a) (pt_LA b) (pt_LA c) (pt_LA d) g * zE_LA (pz_LA a) (pz_LA b) (pz_LA c) (pz_LA d) g -/ rfl
    --> h : TTk_LA (pt_LA a) (pt_LA b) (pt_LA c) (pt_LA d) = 1 ∧ zEk_LA (pz_LA a) (pz_LA b) (pz_LA c) (pz_LA d) = 1
    --> ⊢ ∑ g ∈ range nG_LA, TTt_LA (TTx_LA (pt_LA a) (pt_LA b) (pt_LA c) (pt_LA d)) g * zEt_LA (zEx_LA (pz_LA a) (pz_LA b) (pz_LA c) (pz_LA d)) g = …
    exact scg fun g _ => congrArg₂ _ (k h.1) (k h.2)
  simp only [this, TT_m_LA, TTr_LA, xE_m_LA, xE_r_LA, zE_m_LA, zE_r_LA, mul_sum, sum_mul]
  rw [sum_comm]; refine scg fun l _ => ?_
  --> l : ℕ;  x✝ : l < tn_LA (pt_LA d)  ⊢ (long)
  rw [prm_LA.eq_1 c, I4_3 w_gk (Tp_LA _) (Tp_LA _) (fun _ => Tb_LA ..) (Tb_LA ..), mul_sum, sum_comm]; refine scg fun k _ => ?_
  --> k : ℕ;  x✝ : k < tn_LA (pt_LA c)  ⊢ (long)
  rw [prm_LA.eq_1 b, I4_2 (Tp_LA _) (fun _ => Tb_LA ..) (Tb_LA ..) (Tb_LA ..), sum_comm]; simp only [mul_sum]; refine scg fun j _ => ?_
  --> j : ℕ;  x✝ : j < tn_LA (pt_LA b)  ⊢ (long)
  rw [prm_LA.eq_1 a, I4_1 (fun _ => Tb_LA ..) (Tb_LA ..) (Tb_LA ..) (Tb_LA ..), sum_comm]; simp only [mul_sum]; refine scg fun i _ => ?_
  --> i : ℕ;  x✝ : i < tn_LA (pt_LA a)  ⊢ (long)
  rw [I4_gk (Tb_LA ..) (Tb_LA ..) (Tb_LA ..) (Tb_LA ..)]; simp only [mul_sum, b3_LA, I4_sp]; exact scg fun _ _ => by ring
lemma AO_m_LA (a b c d) : AO_LA a b c d = AOr_LA a b c d := by
  have s0 (a b c d) : AOr_LA a b c d = AOr_LA b a c d := by simp only [AO_r_LA]; /-> ⊢ I4 (gk nG_LA fc_LA fb_LA) (prm_LA a) (prm_LA b) (prm_LA c) (prm_LA d) = I4 (gk nG_LA fc_LA fb_LA) (prm_LA b) (prm_LA a) (prm_LA c) (prm_LA d) -/ exact I4_l ..
  have s1 (a b c d) : AOr_LA a b c d = AOr_LA a b d c := by simp only [AO_r_LA]; /-> ⊢ I4 (gk nG_LA fc_LA fb_LA) (prm_LA a) (prm_LA b) (prm_LA c) (prm_LA d) = I4 (gk nG_LA fc_LA fb_LA) (prm_LA a) (prm_LA b) (prm_LA d) (prm_LA c) -/ exact I4_r ..
  have s2 (a b c d) : AOr_LA a b c d = AOr_LA c d a b := by simp only [AO_r_LA]; /-> ⊢ I4 (gk nG_LA fc_LA fb_LA) (prm_LA a) (prm_LA b) (prm_LA c) (prm_LA d) = I4 (gk nG_LA fc_LA fb_LA) (prm_LA c) (prm_LA d) (prm_LA a) (prm_LA b) -/ exact I4_s (Tp_LA _) (Tp_LA _) (Tp_LA _) (Tp_LA _)
  unfold AO_LA; extract_lets u i P Q; split_ifs with h; swap; /-> u i P Q : ℕ;  h : ¬((ppf_LA P = a ∧ ppg_LA P = b ∨ ppf_LA P = b ∧ ppg_LA P = a) ∧ (ppf_LA Q = c ∧ ppg_LA Q = d ∨ ppf_LA Q = d ∧ ppg_LA Q = c) ∨ (ppf_LA P = c ∧ ppg_LA P = d ∨ ppf_LA P = d ∧ ppg_LA P = c) ∧ (ppf_LA Q = a ∧ ppg_LA Q = b ∨ ppf_LA Q = b ∧ ppg_LA Q = a))  ⊢ AOr_LA a b c d = AOr_LA a b c d -/ rfl
  --> u i P Q : ℕ
  --> h : (ppf_LA P = a ∧ ppg_LA P = b ∨ ppf_LA P = b ∧ ppg_LA P = a) ∧ (ppf_LA Q = c ∧ ppg_LA Q = d ∨ ppf_LA Q = d ∧ ppg_LA Q = c) ∨ (ppf_LA P = c ∧ ppg_LA P = d ∨ ppf_LA P = d ∧ ppg_LA P = c) ∧ (ppf_LA Q = a ∧ ppg_LA Q = b ∨ ppf_LA Q = b ∧ ppg_LA Q = a)
  --> ⊢ AOt_LA i = AOr_LA a b c d
  unfold AOt_LA; simp only [P,Q] at h; clear_value i; generalize AOr_LA = F at *
  --> F : ℕ → ℕ → ℕ → ℕ → ℝ;  s0 : ∀ (a b c d : ℕ), F a b c d = F b a c d
  --> s1 : ∀ (a b c d : ℕ), F a b c d = F a b d c;  s2 : ∀ (a b c d : ℕ), F a b c d = F c d a b
  --> ⊢ F (ppf_LA (AOw_LA (i / 32))) (ppg_LA (AOw_LA (i / 32))) (ppf_LA (AOq_LA i)) (ppg_LA (AOq_LA i)) = F a b c d
  casesm* _ ∨ _, _ ∧ _ <;> grind
def orb_LA (l : ℕ) := cmb (ol_LA l) (OC_LA l) fun j => prm_LA (opr_LA l j)
lemma To_LA (l) : Trial (orb_LA l) := trial_cmb fun _ => Tp_LA _
lemma QA_r_LA (a b c d) : QAr_LA a b c d = I4 (gk nG_LA fc_LA fb_LA) (prm_LA a) (prm_LA b) (prm_LA c) (orb_LA d) := by
  rw [orb_LA, I4_4 w_gk (Tp_LA _) (Tp_LA _) (Tp_LA _) fun _ => Tp_LA _]; /-> ⊢ QAr_LA a b c d = ∑ i ∈ range (ol_LA d), OC_LA d i * I4 (gk nG_LA fc_LA fb_LA) (prm_LA a) (prm_LA b) (prm_LA c) (prm_LA (opr_LA d i)) -/ simp only [QAr_LA, AO_m_LA, AO_r_LA]
lemma QA_m_LA (a b c d) : QA_LA a b c d = QAr_LA a b c d := by
  have s0 (a b c d) : QAr_LA a b c d = QAr_LA b a c d := by simp only [QA_r_LA]; /-> ⊢ I4 (gk nG_LA fc_LA fb_LA) (prm_LA a) (prm_LA b) (prm_LA c) (orb_LA d) = I4 (gk nG_LA fc_LA fb_LA) (prm_LA b) (prm_LA a) (prm_LA c) (orb_LA d) -/ exact I4_l ..
  unfold QA_LA; extract_lets u i P Q; split_ifs with h; swap; /-> u i P Q : ℕ;  h : ¬((ppf_LA P = a ∧ ppg_LA P = b ∨ ppf_LA P = b ∧ ppg_LA P = a) ∧ pof_LA Q = c ∧ pog_LA Q = d)  ⊢ QAr_LA a b c d = QAr_LA a b c d -/ rfl
  --> u i P Q : ℕ
  --> h : (ppf_LA P = a ∧ ppg_LA P = b ∨ ppf_LA P = b ∧ ppg_LA P = a) ∧ pof_LA Q = c ∧ pog_LA Q = d
  --> ⊢ QAt_LA i = QAr_LA a b c d
  unfold QAt_LA; simp only [P,Q] at h; clear_value i; generalize QAr_LA = F at *
  --> h : (ppf_LA (QAw_LA (i / 32)) = a ∧ ppg_LA (QAw_LA (i / 32)) = b ∨ ppf_LA (QAw_LA (i / 32)) = b ∧ ppg_LA (QAw_LA (i / 32)) = a) ∧ pof_LA (QAq_LA i) = c ∧ pog_LA (QAq_LA i) = d
  --> F : ℕ → ℕ → ℕ → ℕ → ℝ;  s0 : ∀ (a b c d : ℕ), F a b c d = F b a c d
  --> ⊢ F (ppf_LA (QAw_LA (i / 32))) (ppg_LA (QAw_LA (i / 32))) (pof_LA (QAq_LA i)) (pog_LA (QAq_LA i)) = F a b c d
  casesm* _ ∨ _, _ ∧ _ <;> grind
lemma QB_r_LA (a b c d) : QBr_LA a b c d = I4 (gk nG_LA fc_LA fb_LA) (prm_LA a) (prm_LA b) (orb_LA c) (orb_LA d) := by
  rw [orb_LA, I4_3 w_gk (Tp_LA _) (Tp_LA _) (fun _ => Tp_LA _) (To_LA _)]; /-> ⊢ QBr_LA a b c d = ∑ i ∈ range (ol_LA c), OC_LA c i * I4 (gk nG_LA fc_LA fb_LA) (prm_LA a) (prm_LA b) (prm_LA (opr_LA c i)) (orb_LA d) -/ simp only [QBr_LA, QA_m_LA, QA_r_LA]
lemma QB_m_LA (a b c d) : QB_LA a b c d = QBr_LA a b c d := by
  have s0 (a b c d) : QBr_LA a b c d = QBr_LA b a c d := by simp only [QB_r_LA]; /-> ⊢ I4 (gk nG_LA fc_LA fb_LA) (prm_LA a) (prm_LA b) (orb_LA c) (orb_LA d) = I4 (gk nG_LA fc_LA fb_LA) (prm_LA b) (prm_LA a) (orb_LA c) (orb_LA d) -/ exact I4_l ..
  have s1 (a b c d) : QBr_LA a b c d = QBr_LA a b d c := by simp only [QB_r_LA]; /-> ⊢ I4 (gk nG_LA fc_LA fb_LA) (prm_LA a) (prm_LA b) (orb_LA c) (orb_LA d) = I4 (gk nG_LA fc_LA fb_LA) (prm_LA a) (prm_LA b) (orb_LA d) (orb_LA c) -/ exact I4_r ..
  unfold QB_LA; extract_lets u i P Q; split_ifs with h; swap; /-> u i P Q : ℕ;  h : ¬((ppf_LA P = a ∧ ppg_LA P = b ∨ ppf_LA P = b ∧ ppg_LA P = a) ∧ (oof_LA Q = c ∧ oog_LA Q = d ∨ oof_LA Q = d ∧ oog_LA Q = c))  ⊢ QBr_LA a b c d = QBr_LA a b c d -/ rfl
  --> u i P Q : ℕ
  --> h : (ppf_LA P = a ∧ ppg_LA P = b ∨ ppf_LA P = b ∧ ppg_LA P = a) ∧ (oof_LA Q = c ∧ oog_LA Q = d ∨ oof_LA Q = d ∧ oog_LA Q = c)
  --> ⊢ QBt_LA i = QBr_LA a b c d
  unfold QBt_LA; simp only [P,Q] at h; clear_value i; generalize QBr_LA = F at *
  --> h : (ppf_LA (QBw_LA (i / 32)) = a ∧ ppg_LA (QBw_LA (i / 32)) = b ∨ ppf_LA (QBw_LA (i / 32)) = b ∧ ppg_LA (QBw_LA (i / 32)) = a) ∧ (oof_LA (QBq_LA i) = c ∧ oog_LA (QBq_LA i) = d ∨ oof_LA (QBq_LA i) = d ∧ oog_LA (QBq_LA i) = c)
  --> F : ℕ → ℕ → ℕ → ℕ → ℝ;  s0 : ∀ (a b c d : ℕ), F a b c d = F b a c d
  --> s1 : ∀ (a b c d : ℕ), F a b c d = F a b d c
  --> ⊢ F (ppf_LA (QBw_LA (i / 32))) (ppg_LA (QBw_LA (i / 32))) (oof_LA (QBq_LA i)) (oog_LA (QBq_LA i)) = F a b c d
  casesm* _ ∨ _, _ ∧ _ <;> grind
lemma QC_r_LA (a b c d) : QCr_LA a b c d = I4 (gk nG_LA fc_LA fb_LA) (prm_LA c) (orb_LA d) (orb_LA a) (orb_LA b) := by
  rw [orb_LA, I4_2 (Tp_LA _) (fun _ => Tp_LA _) (To_LA _) (To_LA _)]; /-> ⊢ QCr_LA a b c d = ∑ i ∈ range (ol_LA d), OC_LA d i * I4 (gk nG_LA fc_LA fb_LA) (prm_LA c) (prm_LA (opr_LA d i)) (orb_LA a) (orb_LA b) -/ simp only [QCr_LA, QB_m_LA, QB_r_LA]
lemma QC_m_LA (a b c d) : QC_LA a b c d = QCr_LA a b c d := by
  have s0 (a b c d) : QCr_LA a b c d = QCr_LA b a c d := by simp only [QC_r_LA]; /-> ⊢ I4 (gk nG_LA fc_LA fb_LA) (prm_LA c) (orb_LA d) (orb_LA a) (orb_LA b) = I4 (gk nG_LA fc_LA fb_LA) (prm_LA c) (orb_LA d) (orb_LA b) (orb_LA a) -/ exact I4_r ..
  unfold QC_LA; extract_lets u i P Q; split_ifs with h; swap; /-> u i P Q : ℕ;  h : ¬((oof_LA P = a ∧ oog_LA P = b ∨ oof_LA P = b ∧ oog_LA P = a) ∧ pof_LA Q = c ∧ pog_LA Q = d)  ⊢ QCr_LA a b c d = QCr_LA a b c d -/ rfl
  --> u i P Q : ℕ
  --> h : (oof_LA P = a ∧ oog_LA P = b ∨ oof_LA P = b ∧ oog_LA P = a) ∧ pof_LA Q = c ∧ pog_LA Q = d
  --> ⊢ QCt_LA i = QCr_LA a b c d
  unfold QCt_LA; simp only [P,Q] at h; clear_value i; generalize QCr_LA = F at *
  --> h : (oof_LA (QCw_LA (i / 32)) = a ∧ oog_LA (QCw_LA (i / 32)) = b ∨ oof_LA (QCw_LA (i / 32)) = b ∧ oog_LA (QCw_LA (i / 32)) = a) ∧ pof_LA (QCq_LA i) = c ∧ pog_LA (QCq_LA i) = d
  --> F : ℕ → ℕ → ℕ → ℕ → ℝ;  s0 : ∀ (a b c d : ℕ), F a b c d = F b a c d
  --> ⊢ F (oof_LA (QCw_LA (i / 32))) (oog_LA (QCw_LA (i / 32))) (pof_LA (QCq_LA i)) (pog_LA (QCq_LA i)) = F a b c d
  casesm* _ ∨ _, _ ∧ _ <;> grind
lemma QD_r_LA (a b c d) : QDr_LA a b c d = I4 (gk nG_LA fc_LA fb_LA) (orb_LA a) (orb_LA b) (orb_LA c) (orb_LA d) := by
  rw [orb_LA, I4_1 (fun _ => Tp_LA _) (To_LA _) (To_LA _) (To_LA _)]; /-> ⊢ QDr_LA a b c d = ∑ i ∈ range (ol_LA a), OC_LA a i * I4 (gk nG_LA fc_LA fb_LA) (prm_LA (opr_LA a i)) (orb_LA b) (orb_LA c) (orb_LA d) -/ simp only [QDr_LA, QC_m_LA, QC_r_LA]
lemma QD_m_LA (a b c d) : QD_LA a b c d = QDr_LA a b c d := by
  have s0 (a b c d) : QDr_LA a b c d = QDr_LA b a c d := by simp only [QD_r_LA]; /-> ⊢ I4 (gk nG_LA fc_LA fb_LA) (orb_LA a) (orb_LA b) (orb_LA c) (orb_LA d) = I4 (gk nG_LA fc_LA fb_LA) (orb_LA b) (orb_LA a) (orb_LA c) (orb_LA d) -/ exact I4_l ..
  have s1 (a b c d) : QDr_LA a b c d = QDr_LA a b d c := by simp only [QD_r_LA]; /-> ⊢ I4 (gk nG_LA fc_LA fb_LA) (orb_LA a) (orb_LA b) (orb_LA c) (orb_LA d) = I4 (gk nG_LA fc_LA fb_LA) (orb_LA a) (orb_LA b) (orb_LA d) (orb_LA c) -/ exact I4_r ..
  have s2 (a b c d) : QDr_LA a b c d = QDr_LA c d a b := by simp only [QD_r_LA]; /-> ⊢ I4 (gk nG_LA fc_LA fb_LA) (orb_LA a) (orb_LA b) (orb_LA c) (orb_LA d) = I4 (gk nG_LA fc_LA fb_LA) (orb_LA c) (orb_LA d) (orb_LA a) (orb_LA b) -/ exact I4_s (To_LA _) (To_LA _) (To_LA _) (To_LA _)
  unfold QD_LA; extract_lets u i P Q; split_ifs with h; swap; /-> u i P Q : ℕ;  h : ¬((oof_LA P = a ∧ oog_LA P = b ∨ oof_LA P = b ∧ oog_LA P = a) ∧ (oof_LA Q = c ∧ oog_LA Q = d ∨ oof_LA Q = d ∧ oog_LA Q = c) ∨ (oof_LA P = c ∧ oog_LA P = d ∨ oof_LA P = d ∧ oog_LA P = c) ∧ (oof_LA Q = a ∧ oog_LA Q = b ∨ oof_LA Q = b ∧ oog_LA Q = a))  ⊢ QDr_LA a b c d = QDr_LA a b c d -/ rfl
  --> u i P Q : ℕ
  --> h : (oof_LA P = a ∧ oog_LA P = b ∨ oof_LA P = b ∧ oog_LA P = a) ∧ (oof_LA Q = c ∧ oog_LA Q = d ∨ oof_LA Q = d ∧ oog_LA Q = c) ∨ (oof_LA P = c ∧ oog_LA P = d ∨ oof_LA P = d ∧ oog_LA P = c) ∧ (oof_LA Q = a ∧ oog_LA Q = b ∨ oof_LA Q = b ∧ oog_LA Q = a)
  --> ⊢ QDt_LA i = QDr_LA a b c d
  unfold QDt_LA; simp only [P,Q] at h; clear_value i; generalize QDr_LA = F at *
  --> F : ℕ → ℕ → ℕ → ℕ → ℝ;  s0 : ∀ (a b c d : ℕ), F a b c d = F b a c d
  --> s1 : ∀ (a b c d : ℕ), F a b c d = F a b d c;  s2 : ∀ (a b c d : ℕ), F a b c d = F c d a b
  --> ⊢ F (oof_LA (QDw_LA (i / 32))) (oog_LA (QDw_LA (i / 32))) (oof_LA (QDq_LA i)) (oog_LA (QDq_LA i)) = F a b c d
  casesm* _ ∨ _, _ ∧ _ <;> grind
lemma Pb_LA {i j k c} (h : xk_LA i%2+2*(xk_LA j%2) = c) : Par c (b3_LA i j k) := par_sp3 h
lemma Po_LA (h : CoreLA.Facts) (l) (hl : l < nO_LA) : Par (ocl_LA l) (orb_LA l) := par_cmb fun j hj => par_cmb fun i hi => Pb_LA ((h.1 l hl).2 j hj i hi)
end
end

-- Module G6
section
open QM Numerics Finset Real QM.Gaussian
noncomputable section
set_option maxHeartbeats 400000
lemma cellcs {u : ℝ → ℝ} (hu : ContDiff ℝ 1 u) {a b x : ℝ} (h : a < b) (hx : x ∈ Set.Icc a b) : (u x - u a)^2 ≤ (b-a) * ∫ r in a..b, deriv u r^2 := …  -- left out, as it's proved elsewhere
lemma amg {c e s : ℝ} (h : |c| ≤ e) (hs : 0 < s) (x y : ℝ) : -(e*(s*x^2+y^2/s)) ≤ 2*c*x*y := by
  obtain ⟨a,b⟩ := abs_le.1 h
  --> a : -e ≤ c;  b : c ≤ e
  have : 0 ≤ ((e+c)*(s*x+y)^2+(e-c)*(s*x-y)^2)/(2*s) := by have : 0 ≤ e+c := (by linarith); have : 0 ≤ e-c := (by linarith); positivity
  rw [← sub_nonneg]; refine this.trans_eq ?_; field_simp; /-> ⊢ (e + c) * (s * x + y) ^ 2 + (e - c) * (s * x - y) ^ 2 = 2 * (c * s * x * y * 2 - -(e * (s ^ 2 * x ^ 2 + y ^ 2))) -/ ring
structure Rad (N J l : ℕ) (θ pT : ℝ) (v : ℝ → ℝ) (r p η a lam s t A B D : ℕ → ℝ) (lo hi : ℕ → ℕ → ℝ) : Prop where
  base : 0 ≤ θ ∧ r 0 = 0 ∧ 0 < r N ∧ J ≤ 10 ∧ 0 < pT
  cell : ∀ i < N, 0 ≤ r i ∧ r i < r (i+1) ∧ 0 < η i ∧ 0 < B i
  fn : ∀ k < J, 0 < a k ∧ 0 < s k ∧ 0 < t k ∧ 0 < lam k ∧ 0 < D k ∧ (l:ℝ)+2 ≤ 2*a k*r N^2
  ps : psd N fun j j' => (if j = j' then B j else 0) + (∑ i ∈ range N, if max j j' < i then A i else 0) + ∑ k ∈ range J, 1/D k * ((∑ i ∈ range N, if j < i then (r (i+1)-r i)*((lo k i+hi k i)/2) else 0) * (∑ i ∈ range N, if j' < i then (r (i+1)-r i)*((lo k i+hi k i)/2) else 0))
  hp : ∀ i x, 0 ≤ r i → r i ≤ x → x ≤ r (i+1) → p i ≤ v x + θ*l*(l+1)/2/r (i+1)^2
  hT : ∀ x, 0 ≤ r N → r N ≤ x → pT ≤ v x
  elo : ∀ k i, lo k i = r i^(l+1) * exp (-a k*r (i+1)^2) := by intros; rfl
  ehi : ∀ k i, hi k i = r (i+1)^(l+1) * exp (-a k*r i^2) := by intros; rfl
  eA : ∀ i, A i = (r (i+1)-r i)*(p i - η i*|p i| - ∑ k ∈ range J, (hi k i-lo k i)/2/s k) := by intros; rfl
  eB : ∀ i, B i = θ/2/(r (i+1)-r i) - (r (i+1)-r i)*(|p i| *(1+1/η i) + ∑ k ∈ range J, hi k i/t k) := by intros; rfl
  eD : ∀ k, D k = 1/lam k + ∑ i ∈ range N, (r (i+1)-r i)*(s k*((hi k i-lo k i)/2)+t k*hi k i) + 10*(r N^(l+2)*exp (-a k*r N^2))^2/pT/r N := by intros; rfl
lemma Rad.ok {N J l θ pT v r p η a lam s t A B D lo hi} (H : Rad N J l θ pT v r p η a lam s t A B D lo hi) (hv : Continuous v) (R : ℝ → ℝ) (hR : Test R) :
    0 ≤ radialEnergy (fun _ => θ) v l R + ∑ k ∈ range J, lam k * (∫ x in Set.Ioi 0, x^2 * (x^l * exp (-a k*x^2) * R x))^2 := by
  obtain ⟨hθ,r0,hL,hJ,hT⟩ := H.base
  --> hθ : 0 ≤ θ;  r0 : r 0 = 0;  hL : 0 < r N;  hJ : J ≤ 10;  hT : 0 < pT
  have c1 : ContDiff ℝ 1 R := hR.smooth.of_le (by simp)
  have cR := c1.continuous
  --> cR : Continuous R
  have cR' := c1.continuous_deriv le_rfl
  --> cR' : Continuous (deriv R)
  have dR (x) := (c1.differentiable (by simp) x).hasDerivAt
  --> dR : ∀ (x : ℝ), HasDerivAt R (deriv R x) x
  obtain ⟨u,hu⟩ : ∃ u : ℝ → ℝ, ∀ x, u x = x*R x := ⟨_, fun _ => rfl⟩
  have cu : ContDiff ℝ 1 u := by rw [funext hu]; /-> ⊢ ContDiff ℝ 1 fun x => x * R x -/ fun_prop
  have du (x) : deriv u x = R x + x*deriv R x := by rw [funext hu, ((hasDerivAt_id' x).fun_mul (dR x)).deriv, one_mul]
  have cu0 := cu.continuous
  --> cu0 : Continuous u
  have cu' := cu.continuous_deriv le_rfl
  --> cu' : Continuous (deriv u)
  have I {f : ℝ → ℝ} (c : Continuous f) (h : ∀ x, R x = 0 → deriv R x = 0 → f x = 0) : Integrable f := c.integrable_of_hasCompactSupport (.intro hR.compact fun x hx => h x (image_eq_zero_of_notMem_tsupport hx) (deriv_of_notMem_tsupport hx))
  obtain ⟨m,hm⟩ : ∃ m : ℕ → ℝ, ∀ k, m k = ∑ i ∈ range N, (r (i+1)-r i)*((lo k i+hi k i)/2) * u (r i) := ⟨_, fun _ => rfl⟩
  obtain ⟨y,hy⟩ : ∃ y : ℕ → ℝ, ∀ k, y k = m k/D k := ⟨_, fun _ => rfl⟩
  let G (x : ℝ) := v x*u x^2 + θ*l*(l+1)/2*R x^2 + ∑ k ∈ range J, 2*y k*(x^(l+1)*exp (-a k*x^2))*u x
  have cG : Continuous G := by fun_prop
  let F (x) := θ/2*deriv u x^2 + G x
  have iF : Integrable F := I (by fun_prop) fun x a b => by simp [F,G,du,hu,a,b]
  have e1 : ∫ x in Set.Ioi 0, F x = radialEnergy (fun _ => θ) v l R + ∑ k ∈ range J, 2*y k * ∫ x in Set.Ioi 0, x^2 * (x^l * exp (-a k*x^2) * R x) := by
    have i1 : Integrable fun x => R x^2+2*x*R x*deriv R x := I (by fun_prop) (by simp +contextual)
    have z : ∫ x in Set.Ioi 0, (R x^2+2*x*R x*deriv R x) = 0 := by
      have := HasCompactSupport.integral_Ioi_deriv_eq (f := fun x => x*R x*R x) (by fun_prop) (hR.compact.mul_left) 0
      --> this : ∫ (x : ℝ) in Set.Ioi 0, deriv (fun x => x * R x * R x) x = -(0 * R 0 * R 0)
      simp only [fun x => (((hasDerivAt_id' x).fun_mul (dR x)).fun_mul (dR x)).deriv] at this
      --> this : ∫ (x : ℝ) in Set.Ioi 0, (1 * R x + x * deriv R x) * R x + x * R x * deriv R x = -(0 * R 0 * R 0)
      refine Eq.trans ?_ (this.trans (by simp)); congr 1; ext x; /-> x : ℝ  ⊢ R x ^ 2 + 2 * x * R x * deriv R x = (1 * R x + x * deriv R x) * R x + x * R x * deriv R x -/ ring
    have i2 (k) : Integrable fun x : ℝ => 2*y k*(x^2 * (x^l * exp (-a k*x^2) * R x)) := I (by fun_prop) (by simp +contextual)
    trans ∫ x in Set.Ioi 0, (F x - θ/2*(R x^2+2*x*R x*deriv R x))
    --> ⊢ ∫ (x : ℝ) in Set.Ioi 0, F x = ∫ (x : ℝ) in Set.Ioi 0, F x - θ / 2 * (R x ^ 2 + 2 * x * R x * deriv R x)
    · rw [integral_sub iF.restrict (i1.const_mul _).restrict, integral_const_mul, z]; /-> ⊢ ∫ (x : ℝ) in Set.Ioi 0, F x = (∫ (a : ℝ) in Set.Ioi 0, F a) - θ / 2 * 0 -/ simp
    --> ⊢ ∫ (x : ℝ) in Set.Ioi 0, F x - θ / 2 * (R x ^ 2 + 2 * x * R x * deriv R x) = …
    simp only [← integral_const_mul]
    --> ⊢ … = radialEnergy (fun x => θ) v l R + ∑ x ∈ range J, ∫ (a_1 : ℝ) in Set.Ioi 0, 2 * y x * (a_1 ^ 2 * (a_1 ^ l * rexp (-a x * a_1 ^ 2) * R a_1))
    rw [radialEnergy, ← integral_finsetSum _ fun k _ => (i2 k).restrict, ← integral_add (I (by fun_prop) (by simp +contextual)).restrict (integrable_finsetSum _ fun k _ => (i2 k).restrict)]
    --> ⊢ … = ∫ (a_1 : ℝ) in Set.Ioi 0, θ * ((a_1 ^ 2 * deriv R a_1 ^ 2 + ↑l * (↑l + 1) * R a_1 ^ 2) / 2) + a_1 ^ 2 * v a_1 * R a_1 ^ 2 + ∑ i ∈ range J, 2 * y i * (a_1 ^ 2 * (a_1 ^ l * rexp (-a i * a_1 ^ 2) * R a_1))
    congr 1; ext x; simp only [F,G,du,hu]
    --> x : ℝ
    --> ⊢ θ / 2 * (R x + x * deriv R x) ^ 2 + (v x * (x * R x) ^ 2 + θ * ↑l * (↑l + 1) / 2 * R x ^ 2 + ∑ x_1 ∈ range J, 2 * y x_1 * (x ^ (l + 1) * rexp (-a x_1 * x ^ 2)) * (x * R x)) - … = θ * ((x ^ 2 * deriv R x ^ 2 + ↑l * (↑l + 1) * R x ^ 2) / 2) + x ^ 2 * v x * R x ^ 2 + ∑ i ∈ range J, 2 * y i * (x ^ 2 * (x ^ l * rexp (-a i * x ^ 2) * R x))
    rw [sum_congr rfl (g := fun k => 2*y k*(x^2 * (x^l * exp (-a k*x^2) * R x))) fun k _ => by ring]; /-> ⊢ θ / 2 * (R x + x * deriv R x) ^ 2 + (… + ∑ k ∈ range J, 2 * y k * (x ^ 2 * (x ^ l * rexp (-a k * x ^ 2) * R x))) - … = … -/ ring
  --> e1 : ∫ (x : ℝ) in Set.Ioi 0, F x = radialEnergy (fun x => θ) v l R + ∑ k ∈ range J, 2 * y k * ∫ (x : ℝ) in Set.Ioi 0, x ^ 2 * (x ^ l * rexp (-a k * x ^ 2) * R x)
  have e2 : ∫ x in Set.Ioi 0, F x = (∑ i ∈ range N, ∫ x in r i..r (i+1), F x) + ∫ x in Set.Ioi (r N), F x := by
    rw [intervalIntegral.sum_integral_adjacent_intervals fun _ _ => iF.intervalIntegrable, r0, intervalIntegral.integral_interval_add_Ioi iF.integrableOn iF.integrableOn]
  have e3 : -(∑ k ∈ range J, y k^2*(10*(r N^(l+2)*exp (-a k*r N^2))^2/pT)) / r N ≤ ∫ x in Set.Ioi (r N), F x := by
    refine le_of_eq_of_le ?_ (setIntegral_mono_on ((integrableOn_Ioi_rpow_of_lt (a := -2) (by norm_num) hL).const_mul (-(∑ k ∈ range J, y k^2*(10*(r N^(l+2)*exp (-a k*r N^2))^2/pT)))) iF.integrableOn measurableSet_Ioi fun x (hx : r N < x) => ?_)
    --> ⊢ … = ∫ (x : ℝ) in Set.Ioi (r N), (-∑ k ∈ range J, y k ^ 2 * (10 * (r N ^ (l + 2) * rexp (-a k * r N ^ 2)) ^ 2 / pT)) * x ^ (-2)
    · rw [integral_const_mul, integral_Ioi_rpow_of_lt (by norm_num) hL]; norm_num [rpow_neg_one]; /-> ⊢ (-∑ x ∈ range J, y x ^ 2 * (10 * (r N ^ (l + 2) * rexp (-(a x * r N ^ 2))) ^ 2 / pT)) / r N = -((∑ x ∈ range J, y x ^ 2 * (10 * (r N ^ (l + 2) * rexp (-(a x * r N ^ 2))) ^ 2 / pT)) * (r N)⁻¹) -/ ring
    --> x : ℝ;  hx : r N < x
    --> ⊢ (-∑ k ∈ range J, y k ^ 2 * (10 * (r N ^ (l + 2) * rexp (-a k * r N ^ 2)) ^ 2 / pT)) * x ^ (-2) ≤ F x
    have x0 := hL.trans hx
    --> x0 : 0 < x
    have k : ∀ k ∈ range J, -(y k^2*(10*(r N^(l+2)*exp (-a k*r N^2))^2/pT) * x^(-2:ℝ)) - pT/10*u x^2 ≤ 2*y k*(x^(l+1)*exp (-a k*x^2))*u x := fun k hk => by
      --> k : ℕ;  hk : k ∈ range J
      --> ⊢ -(… * x ^ (-2)) - pT / 10 * u x ^ 2 ≤ 2 * y k * (x ^ (l + 1) * rexp (-a k * x ^ 2)) * u x
      obtain ⟨a0,-,-,-,-,b⟩ := H.fn k (mem_range.1 hk)
      --> a0 : 0 < a k;  b : ↑l + 2 ≤ 2 * a k * r N ^ 2
      generalize r N = L at *
      --> L : ℝ;  hL : 0 < L
      --> e2 : ∫ (x : ℝ) in Set.Ioi 0, F x = (∑ i ∈ range N, ∫ (x : ℝ) in r i..r (i + 1), F x) + ∫ (x : ℝ) in Set.Ioi L, F x
      --> hx : L < x;  b : ↑l + 2 ≤ 2 * a k * L ^ 2
      --> ⊢ -(y k ^ 2 * (10 * (L ^ (l + 2) * rexp (-a k * L ^ 2)) ^ 2 / pT) * x ^ (-2)) - pT / 10 * u x ^ 2 ≤ …
      obtain ⟨w,rfl⟩ : ∃ w, x = L*(w+1) := ⟨x/L-1, by field_simp; /-> ⊢ x = x - L + L -/ ring⟩
      --> ⊢ -(… * (L * (w + 1)) ^ (-2)) - pT / 10 * u (L * (w + 1)) ^ 2 ≤ 2 * y k * ((L * (w + 1)) ^ (l + 1) * rexp (-a k * (L * (w + 1)) ^ 2)) * u (L * (w + 1))
      have w0 : 0 < w := by by_contra! h; /-> h : w ≤ 0  ⊢ False -/ nlinarith only [h,hx,hL]
      have : (L*(w+1))^(l+2)*exp (-a k*(L*(w+1))^2) ≤ L^(l+2)*exp (-a k*L^2) := calc
        _ ≤ (L*exp w)^(l+2)*exp (-a k*(L*(w+1))^2) := by gcongr (_ * ?_) ^ _ * _; /-> ⊢ w + 1 ≤ rexp w -/ exact add_one_le_exp _
        _ ≤ _ := by rw [mul_pow, mul_assoc, ← exp_nat_mul, ← exp_add]; gcongr _ * exp ?_; push_cast; /-> ⊢ (↑l + 2) * w + -a k * (L * (w + 1)) ^ 2 ≤ -a k * L ^ 2 -/ nlinarith only [b,w0, show 0 ≤ a k*L^2*w^2 by positivity]
      generalize L*(w+1) = x at *
      --> x0 : 0 < x;  hx : L < x;  this : x ^ (l + 2) * rexp (-a k * x ^ 2) ≤ L ^ (l + 2) * rexp (-a k * L ^ 2)
      --> ⊢ -(… * x ^ (-2)) - pT / 10 * u x ^ 2 ≤ 2 * y k * (x ^ (l + 1) * rexp (-a k * x ^ 2)) * u x
      trans -(y k^2*(10*(x^(l+2)*exp (-a k*x^2))^2/pT) * x^(-2:ℝ)) - pT/10*u x^2
      --> ⊢ … ≤ -(y k ^ 2 * (10 * (x ^ (l + 2) * rexp (-a k * x ^ 2)) ^ 2 / pT) * x ^ (-2)) - pT / 10 * u x ^ 2
      · gcongr -(_*(_*?_^2/_)*_) - _
      --> ⊢ -(y k ^ 2 * (10 * (x ^ (l + 2) * rexp (-a k * x ^ 2)) ^ 2 / pT) * x ^ (-2)) - pT / 10 * u x ^ 2 ≤ …
      have : 0 ≤ (10*y k*(x^(l+1)*exp (-a k*x^2))+pT*u x)^2/(10*pT) := by positivity
      rw [← sub_nonneg, rpow_neg x0.le, rpow_two]; refine this.trans_eq ?_; generalize exp _ = e; field_simp; /-> e : ℝ  ⊢ (10 * y k * x ^ (l + 1) * e + pT * u x) ^ 2 * x ^ 2 = 10 * y k * x ^ (l + 1) * e * pT * u x * 2 * x ^ 2 - (-(10 ^ 2 * y k ^ 2 * e ^ 2 * (x ^ (l + 2)) ^ 2) - pT ^ 2 * u x ^ 2 * x ^ 2) -/ ring
    have k := sum_le_sum k
    --> k : ∑ i ∈ range J, (-(y i ^ 2 * (10 * (r N ^ (l + 2) * rexp (-a i * r N ^ 2)) ^ 2 / pT) * x ^ (-2)) - pT / 10 * u x ^ 2) ≤ ∑ i ∈ range J, 2 * y i * (x ^ (l + 1) * rexp (-a i * x ^ 2)) * u x
    rw [sum_sub_distrib, sum_neg_distrib, ← sum_mul, sum_const, card_range, nsmul_eq_mul] at k
    --> k : -((∑ i ∈ range J, …) * x ^ (-2)) - ↑J * (pT / 10 * u x ^ 2) ≤ …
    simp only [F,G]
    --> ⊢ … ≤ θ / 2 * deriv u x ^ 2 + (v x * u x ^ 2 + θ * ↑l * (↑l + 1) / 2 * R x ^ 2 + ∑ k ∈ range J, 2 * y k * (x ^ (l + 1) * rexp (-a k * x ^ 2)) * u x)
    linarith [mul_le_mul_of_nonneg_right (H.hT x hL.le hx.le) (sq_nonneg (u x)), mul_le_mul_of_nonneg_right (show (J:ℝ) ≤ 10 from mod_cast hJ) (show 0 ≤ pT/10*u x^2 by positivity), show 0 ≤ θ/2*deriv u x^2+θ*l*(l+1)/2*R x^2 by positivity]
  have e4 : ∀ i ∈ range N, B i*(u (r (i+1))-u (r i))^2 + A i*u (r i)^2 + ∑ k ∈ range J, (2*y k*((r (i+1)-r i)*((lo k i+hi k i)/2) * u (r i)) - y k^2*((r (i+1)-r i)*(s k*((hi k i-lo k i)/2)+t k*hi k i))) ≤ ∫ x in r i..r (i+1), F x := fun i hi' => by
    --> i : ℕ;  hi' : i ∈ range N
    --> ⊢ B i * (u (r (i + 1)) - u (r i)) ^ 2 + A i * u (r i) ^ 2 + ∑ k ∈ range J, (2 * y k * ((r (i + 1) - r i) * ((lo k i + hi k i) / 2) * u (r i)) - y k ^ 2 * ((r (i + 1) - r i) * (s k * ((hi k i - lo k i) / 2) + t k * hi k i))) ≤ ∫ (x : ℝ) in r i..r (i + 1), F x
    obtain ⟨a0,ab,η0,B0⟩ := H.cell i (mem_range.1 hi')
    --> a0 : 0 ≤ r i;  ab : r i < r (i + 1);  η0 : 0 < η i;  B0 : 0 < B i
    have cs {x} := cellcs (x := x) cu ab
    --> cs : ∀ {x : ℝ}, x ∈ Set.Icc (r i) (r (i + 1)) → (u x - u (r i)) ^ 2 ≤ (r (i + 1) - r i) * ∫ (r : ℝ) in r i..r (i + 1), deriv u r ^ 2
    rw [intervalIntegral.integral_add (Continuous.intervalIntegrable (by fun_prop) _ _) (cG.intervalIntegrable _ _), intervalIntegral.integral_const_mul]
    --> ⊢ … ≤ (θ / 2 * ∫ (x : ℝ) in r i..r (i + 1), deriv u x ^ 2) + ∫ (x : ℝ) in r i..r (i + 1), G x
    generalize (∫ x in r i..r (i+1), deriv u x^2) = K at *
    --> K : ℝ;  cs : ∀ {x : ℝ}, x ∈ Set.Icc (r i) (r (i + 1)) → (u x - u (r i)) ^ 2 ≤ (r (i + 1) - r i) * K
    --> ⊢ … ≤ θ / 2 * K + ∫ (x : ℝ) in r i..r (i + 1), G x
    have := intervalIntegral.integral_mono_on (μ := volume) ab.le (intervalIntegrable_const (c := (p i-η i*|p i|)*u (r i)^2 - |p i| *(1+1/η i)*((r (i+1)-r i)*K) + ∑ k ∈ range J, ((2*y k*((lo k i+hi k i)/2 * u (r i)) - y k^2*(s k*((hi k i-lo k i)/2)+t k*hi k i)) - (hi k i-lo k i)/2/s k*u (r i)^2 - hi k i/t k*((r (i+1)-r i)*K)))) (cG.intervalIntegrable _ _) fun x hx => by
      --> x : ℝ;  hx : x ∈ Set.Icc (r i) (r (i + 1))
      --> ⊢ (p i - η i * |p i|) * u (r i) ^ 2 - |p i| * (1 + 1 / η i) * ((r (i + 1) - r i) * K) + ∑ k ∈ range J, (2 * y k * ((lo k i + hi k i) / 2 * u (r i)) - y k ^ 2 * … - (hi k i - lo k i) / 2 / s k * u (r i) ^ 2 - hi k i / t k * ((r (i + 1) - r i) * K)) ≤ G x
      have c := cs hx
      --> c : (u x - u (r i)) ^ 2 ≤ (r (i + 1) - r i) * K
      obtain ⟨x1,x2⟩ := hx
      --> x1 : r i ≤ x;  x2 : x ≤ r (i + 1)
      have x0 := a0.trans x1
      --> x0 : 0 ≤ x
      have b0 := a0.trans_lt ab
      --> b0 : 0 < r (i + 1)
      refine add_le_add ?_ (sum_le_sum fun k hk => ?_)
      --> ⊢ … ≤ v x * u x ^ 2 + θ * ↑l * (↑l + 1) / 2 * R x ^ 2
      · have q : u x^2/r (i+1)^2 ≤ R x^2 := by rw [div_le_iff₀' (by positivity), hu, mul_pow]; /-> ⊢ x ^ 2 * R x ^ 2 ≤ r (i + 1) ^ 2 * R x ^ 2 -/ gcongr
        linear_combination mul_le_mul_of_nonneg_right (H.hp i x a0 x1 x2) (sq_nonneg (u x)) + mul_le_mul_of_nonneg_left q (show 0 ≤ θ*l*(l+1)/2 by positivity) + amg (le_refl |p i|) η0 (u (r i)) (u x-u (r i)) + mul_le_mul_of_nonneg_left c (show 0 ≤ |p i| *(1+1/η i) by positivity) + mul_le_mul_of_nonneg_right (neg_abs_le (p i)) (sq_nonneg (u x-u (r i)))
      --> k : ℕ;  hk : k ∈ range J  ⊢ … - … ≤ 2 * y k * (x ^ (l + 1) * rexp (-a k * x ^ 2)) * u x
      · obtain ⟨a1,s0,t0,-⟩ := H.fn k (mem_range.1 hk)
        --> a1 : 0 < a k;  s0 : 0 < s k;  t0 : 0 < t k
        have g0 : 0 ≤ x^(l+1)*exp (-a k*x^2) := by positivity
        have g1 : lo k i ≤ x^(l+1)*exp (-a k*x^2) := by rw [H.elo]; simp only [neg_mul]; /-> ⊢ r i ^ (l + 1) * rexp (-(a k * r (i + 1) ^ 2)) ≤ x ^ (l + 1) * rexp (-(a k * x ^ 2)) -/ gcongr
        have g2 : x^(l+1)*exp (-a k*x^2) ≤ hi k i := by rw [H.ehi]; simp only [neg_mul]; /-> ⊢ x ^ (l + 1) * rexp (-(a k * x ^ 2)) ≤ r (i + 1) ^ (l + 1) * rexp (-(a k * r i ^ 2)) -/ gcongr
        generalize x^(l+1)*exp (-a k*x^2) = g at *
        --> g : ℝ;  g0 : 0 ≤ g;  g1 : lo k i ≤ g;  g2 : g ≤ hi k i  ⊢ … ≤ 2 * y k * g * u x
        linear_combination amg (c := g-(lo k i+hi k i)/2) (e := (hi k i-lo k i)/2) (abs_le.2 ⟨by linarith only [g1], by linarith only [g2]⟩) s0 (y k) (u (r i)) + amg ((abs_of_nonneg g0).trans_le g2) t0 (y k) (u x-u (r i)) + mul_le_mul_of_nonneg_left c (div_nonneg (g0.trans g2) t0.le)
    --> this : ∫ (u_1 : ℝ) in r i..r (i + 1), (p i - η i * |p i|) * u (r i) ^ 2 - |p i| * (1 + 1 / η i) * ((r (i + 1) - r i) * K) + ∑ k ∈ range J, (2 * y k * ((lo k i + hi k i) / 2 * u (r i)) - y k ^ 2 * (s k * ((hi k i - lo k i) / 2) + t k * hi k i) - (hi k i - lo k i) / 2 / s k * u (r i) ^ 2 - hi k i / t k * ((r (i + 1) - r i) * K)) ≤ ∫ (u : ℝ) in r i..r (i + 1), G u
    rw [intervalIntegral.integral_const, smul_eq_mul, sum_sub_distrib, sum_sub_distrib, ← sum_mul, ← sum_mul] at this
    --> this : (r (i + 1) - r i) * (… + (∑ x ∈ range J, (2 * y x * ((lo x i + hi x i) / 2 * u (r i)) - y x ^ 2 * (s x * ((hi x i - lo x i) / 2) + t x * hi x i)) - (∑ i_1 ∈ range J, (hi i_1 i - lo i_1 i) / 2 / s i_1) * u (r i) ^ 2 - (∑ i_1 ∈ range J, hi i_1 i / t i_1) * ((r (i + 1) - r i) * K))) ≤ ∫ (u : ℝ) in r i..r (i + 1), G u
    have q := mul_le_mul_of_nonneg_left (cs ⟨ab.le,le_rfl⟩) B0.le
    --> q : B i * (u (r (i + 1)) - u (r i)) ^ 2 ≤ B i * ((r (i + 1) - r i) * K)
    rw [H.eA, sum_congr rfl (f := fun k => 2*y k*_ - _) (g := fun k => (r (i+1)-r i)*(2*y k*((lo k i+hi k i)/2 * u (r i)) - y k^2*(s k*((hi k i-lo k i)/2)+t k*hi k i))) fun k _ => by ring, ← mul_sum]
    --> ⊢ B i * (u (r (i + 1)) - u (r i)) ^ 2 + (r (i + 1) - r i) * (p i - η i * |p i| - ∑ k ∈ range J, (hi k i - lo k i) / 2 / s k) * u (r i) ^ 2 + (r (i + 1) - r i) * ∑ i_1 ∈ range J, (2 * y i_1 * ((lo i_1 i + hi i_1 i) / 2 * u (r i)) - y i_1 ^ 2 * (s i_1 * ((hi i_1 i - lo i_1 i) / 2) + t i_1 * hi i_1 i)) ≤ …
    linear_combination this + q + (r (i+1)-r i)*K*H.eB i + θ/2*K*inv_mul_cancel₀ (sub_pos.2 ab).ne'
  replace e4 := sum_le_sum e4
  --> e4 : ∑ i ∈ range N, (… + …) ≤ ∑ i ∈ range N, ∫ (x : ℝ) in r i..r (i + 1), F x
  rw [sum_add_distrib, sum_add_distrib, sum_comm] at e4
  --> e4 : ∑ x ∈ range N, B x * (u (r (x + 1)) - u (r x)) ^ 2 + ∑ x ∈ range N, A x * u (r x) ^ 2 + ∑ y_1 ∈ range J, ∑ x ∈ range N, (2 * y y_1 * ((r (x + 1) - r x) * ((lo y_1 x + hi y_1 x) / 2) * u (r x)) - y y_1 ^ 2 * ((r (x + 1) - r x) * (s y_1 * ((hi y_1 x - lo y_1 x) / 2) + t y_1 * hi y_1 x))) ≤ …
  simp only [sum_sub_distrib, ← mul_sum, ← hm] at e4
  --> e4 : … + (∑ x ∈ range J, 2 * y x * m x - ∑ x ∈ range J, y x ^ 2 * ∑ i ∈ range N, (r (i + 1) - r i) * (s x * ((hi x i - lo x i) / 2) + t x * hi x i)) ≤ …
  obtain ⟨z,hz⟩ : ∃ z : ℕ → ℝ, ∀ i, u (r (i+1))-u (r i) = z i := ⟨_, fun _ => rfl⟩
  have tel (i) (h : i ∈ range N) : ∑ j ∈ range N, (if j < i then z j else 0) = u (r i) := by
    rw [← sum_filter, show (range N).filter (· < i) = range i by ext; simp at h ⊢; omega]; simp only [← hz]; rw [sum_range_sub (fun i => u (r i)), r0, hu 0]; /-> ⊢ u (r i) - 0 * R 0 = u (r i) -/ simp
  have qo (w : ℕ → ℝ) : QM.quad N (fun i j => w i*w j) z = (∑ i ∈ range N, z i*w i)^2 := by rw [sq, sum_mul_sum]; /-> ⊢ quad N (fun i j => w i * w j) z = ∑ i ∈ range N, ∑ j ∈ range N, z i * w i * (z j * w j) -/ exact sum_congr rfl fun _ _ => sum_congr rfl fun _ _ => by ring
  have q1 : QM.quad N (fun j j' => if j = j' then B j else 0) z = ∑ i ∈ range N, B i*z i^2 := sum_congr rfl fun i h => by simp [mem_range.1 h]; /-> i : ℕ;  h : i ∈ range N  ⊢ z i * B i * z i = B i * z i ^ 2 -/ ring
  have q2 : ∑ i ∈ range N, QM.quad N (fun j j' => if max j j' < i then A i else 0) z = ∑ i ∈ range N, A i*u (r i)^2 := sum_congr rfl fun i h => by
    --> i : ℕ;  h : i ∈ range N  ⊢ quad N (fun j j' => if max j j' < i then A i else 0) z = A i * u (r i) ^ 2
    rw [← tel i h, sq, sum_mul_sum]; simp only [mul_sum]; refine sum_congr rfl fun j _ => sum_congr rfl fun k _ => ?_
    --> j : ℕ;  x✝¹ : j ∈ range N;  k : ℕ;  x✝ : k ∈ range N
    --> ⊢ z j * … j k * z k = A i * ((if j < i then z j else 0) * if k < i then z k else 0)
    by_cases a : j < i <;> by_cases b : k < i <;> simp [a,b]; /-> H : Rad N J l θ pT v r p η a✝ lam s t A B D lo hi;  e1 : ∫ (x : ℝ) in Set.Ioi 0, F x = radialEnergy (fun x => θ) v l R + ∑ k ∈ range J, 2 * y k * ∫ (x : ℝ) in Set.Ioi 0, x ^ 2 * (x ^ l * rexp (-a✝ k * x ^ 2) * R x);  e3 : (-∑ k ∈ range J, y k ^ 2 * (10 * (r N ^ (l + 2) * rexp (-a✝ k * r N ^ 2)) ^ 2 / pT)) / r N ≤ ∫ (x : ℝ) in Set.Ioi (r N), F x;  a : j < i;  b : k < i  ⊢ z j * A i * z k = A i * (z j * z k) -/ ring
  have q3 (k) : ∑ j ∈ range N, z j * (∑ i ∈ range N, if j < i then (r (i+1)-r i)*((lo k i+hi k i)/2) else 0) = m k := by
    simp only [hm, mul_sum]; rw [sum_comm]; refine sum_congr rfl fun i h => ?_
    --> i : ℕ;  h : i ∈ range N
    --> ⊢ (∑ x ∈ range N, z x * if x < i then … else 0) = (r (i + 1) - r i) * ((lo k i + hi k i) / 2) * u (r i)
    rw [← tel i h, mul_sum]; refine sum_congr rfl fun j _ => ?_; /-> j : ℕ;  x✝ : j ∈ range N  ⊢ (z j * if j < i then … else 0) = … * if j < i then z j else 0 -/ split_ifs <;> ring
  have P : 0 ≤ QM.quad N _ z := H.ps z
  --> P : 0 ≤ quad N (fun j j' => ((if j = j' then B j else 0) + ∑ i ∈ range N, if max j j' < i then A i else 0) + ∑ k ∈ range J, 1 / D k * ((∑ i ∈ range N, if j < i then (r (i + 1) - r i) * ((lo k i + hi k i) / 2) else 0) * ∑ i ∈ range N, if j' < i then (r (i + 1) - r i) * ((lo k i + hi k i) / 2) else 0)) z
  simp only [quad_add, quad_sum, quad_mul] at P; simp only [q1, q2, qo, q3] at P
  --> P : 0 ≤ ∑ i ∈ range N, B i * z i ^ 2 + ∑ i ∈ range N, A i * u (r i) ^ 2 + ∑ x ∈ range J, 1 / D x * m x ^ 2
  have e5 : ∀ k ∈ range J, 2*y k*(∫ x in Set.Ioi 0, x^2 * (x^l * exp (-a k*x^2) * R x)) + 1/D k*m k^2 + y k^2*(10*(r N^(l+2)*exp (-a k*r N^2))^2/pT)/r N + y k^2*∑ i ∈ range N, (r (i+1)-r i)*(s k*((hi k i-lo k i)/2)+t k*hi k i) ≤ lam k*(∫ x in Set.Ioi 0, x^2 * (x^l * exp (-a k*x^2) * R x))^2 + 2*y k*m k := fun k hk => by
    --> k : ℕ;  hk : k ∈ range J
    --> ⊢ (2 * y k * ∫ (x : ℝ) in Set.Ioi 0, …) + 1 / D k * m k ^ 2 + y k ^ 2 * (10 * (r N ^ (l + 2) * rexp (-a k * r N ^ 2)) ^ 2 / pT) / r N + y k ^ 2 * ∑ i ∈ range N, (r (i + 1) - r i) * (s k * ((hi k i - lo k i) / 2) + t k * hi k i) ≤ lam k * (∫ (x : ℝ) in Set.Ioi 0, x ^ 2 * (x ^ l * rexp (-a k * x ^ 2) * R x)) ^ 2 + 2 * y k * m k
    obtain ⟨-,-,-,l0,D0,-⟩ := H.fn k (mem_range.1 hk)
    --> l0 : 0 < lam k;  D0 : 0 < D k
    have : 1/D k*m k^2 + y k^2*D k = 2*y k*m k := by rw [hy]; field_simp; /-> ⊢ m k ^ 2 * (1 + 1) = m k ^ 2 * 2 -/ ring
    generalize (∫ x in Set.Ioi 0, x^2 * (x^l * exp (-a k*x^2) * R x)) = w
    --> w : ℝ  ⊢ 2 * y k * w + 1 / D k * m k ^ 2 + … + … ≤ lam k * w ^ 2 + 2 * y k * m k
    linear_combination this - y k^2*H.eD k + amg (c := -1) (e := 1) (by simp) l0 w (y k)
  replace e5 := sum_le_sum e5
  --> e5 : ∑ i ∈ range J, ((2 * y i * ∫ (x : ℝ) in Set.Ioi 0, x ^ 2 * (x ^ l * rexp (-a i * x ^ 2) * R x)) + 1 / D i * m i ^ 2 + y i ^ 2 * (10 * (r N ^ (l + 2) * rexp (-a i * r N ^ 2)) ^ 2 / pT) / r N + y i ^ 2 * ∑ i_1 ∈ range N, (r (i_1 + 1) - r i_1) * (s i * ((hi i i_1 - lo i i_1) / 2) + t i * hi i i_1)) ≤ ∑ i ∈ range J, (lam i * (∫ (x : ℝ) in Set.Ioi 0, x ^ 2 * (x ^ l * rexp (-a i * x ^ 2) * R x)) ^ 2 + 2 * y i * m i)
  simp only [sum_add_distrib, ← sum_div] at e5
  --> e5 : (∑ x ∈ range J, 2 * y x * ∫ (x_1 : ℝ) in Set.Ioi 0, x_1 ^ 2 * (x_1 ^ l * rexp (-a x * x_1 ^ 2) * R x_1)) + ∑ x ∈ range J, 1 / D x * m x ^ 2 + (∑ i ∈ range J, …) / r N + ∑ x ∈ range J, y x ^ 2 * ∑ i ∈ range N, (r (i + 1) - r i) * (s x * ((hi x i - lo x i) / 2) + t x * hi x i) ≤ ∑ x ∈ range J, lam x * (∫ (x_1 : ℝ) in Set.Ioi 0, x_1 ^ 2 * (x_1 ^ l * rexp (-a x * x_1 ^ 2) * R x_1)) ^ 2 + ∑ x ∈ range J, 2 * y x * m x
  simp only [hz] at e4; rw [neg_div] at e3; /-> e3 : -((∑ k ∈ range J, …) / r N) ≤ ∫ (x : ℝ) in Set.Ioi (r N), F x;  e4 : ∑ x ∈ range N, B x * z x ^ 2 + ∑ x ∈ range N, A x * u (r x) ^ 2 + … ≤ … -/ linarith
def hfun (l m : ℕ) (a R : ℝ) (x : Space) := exp (-a*‖x-ctr R‖^2) * solidHarmonic l (m-l) (x-ctr R)
lemma centre {θ R : ℝ} {v : ℝ → ℝ} {J : ℕ → ℕ} {lam a : ℕ → ℕ → ℝ} (hθ : 0 ≤ θ) (hv : Continuous v) (h5 : J 5 = 0)
    (h : ∀ l < 6, ∀ u, Test u → 0 ≤ radialEnergy (fun _ => θ) v l u + ∑ k ∈ range (J l), lam l k * (∫ x in Set.Ioi 0, x^2 * (x^l * exp (-a l k*x^2) * u x))^2) {f} (hf : Test f) :
    0 ≤ (∫ x, θ*(gradSq f x/2) + v ‖x-ctr R‖*f x^2) + ∑ l ∈ range 5, ∑ m ∈ range (2*l+1), ∑ k ∈ range (J l), lam l k * ip (hfun l m (a l k) R) f^2 := by
  refine le_trans ?_ (add_le_add (sum_radialEnergy_le (w := fun _ => θ) (v := v) (ctr R) 5 hf (fun _ _ => hθ) continuous_const.locallyIntegrable (Continuous.locallyIntegrable (by fun_prop)) measurable_const hv.measurable fun u hu => by simpa [h5] using h 5 (by simp) u hu) le_rfl)
  --> ⊢ 0 ≤ ∑ l ∈ range 5, ∑ m ∈ Icc (-↑l) ↑l, radialEnergy (fun x => θ) v l (partialWave (ctr R) l m f) + …
  rw [← sum_add_distrib]; refine sum_nonneg fun l hl => ?_
  --> l : ℕ;  hl : l ∈ range 5
  --> ⊢ 0 ≤ ∑ m ∈ Icc (-↑l) ↑l, radialEnergy (fun x => θ) v l (partialWave (ctr R) l m f) + ∑ m ∈ range (2 * l + 1), ∑ k ∈ range (J l), lam l k * ip (hfun l m (a l k) R) f ^ 2
  rw [show Icc (-l:ℤ) l = (range (2*l+1)).image (fun m : ℕ => (m:ℤ)-l) by ext x; simp; exact ⟨fun _ => ⟨(x+l).toNat, by omega⟩, by omega⟩, sum_image (fun _ _ _ _ h => by simpa using h), ← sum_add_distrib]
  --> ⊢ 0 ≤ ∑ x ∈ range (2 * l + 1), (radialEnergy (fun x => θ) v l (partialWave (ctr R) l (↑x - ↑l) f) + ∑ k ∈ range (J l), lam l k * ip (hfun l x (a l k) R) f ^ 2)
  refine sum_nonneg fun m hm => (h l (by simp at hl; omega) _ (test_partialWave hf (ctr R) l (m-l))).trans_eq (congrArg _ (sum_congr rfl fun k _ => ?_))
  --> m : ℕ;  hm : m ∈ range (2 * l + 1);  k : ℕ;  x✝ : k ∈ range (J l)
  --> ⊢ lam l k * (∫ (x : ℝ) in Set.Ioi 0, x ^ 2 * (x ^ l * rexp (-a l k * x ^ 2) * partialWave (ctr R) l (↑m - ↑l) f x)) ^ 2 = lam l k * ip (hfun l m (a l k) R) f ^ 2
  have e := timesHarmonic_pow_mul (l := l) (m := m-l) (by simp at hm ⊢; omega) (fun r => exp (-a l k*r^2))
  --> e : ∀ (x : Space), timesHarmonic (fun r => r ^ l * rexp (-a l k * r ^ 2)) l (↑m - ↑l) x = rexp (-a l k * ‖x‖ ^ 2) * solidHarmonic l (↑m - ↑l) x
  rw [← integral_timesHarmonic_mul (R := fun x => x^l*exp (-a l k*x^2))] <;> simp only [e, ip, hfun]
  --> ⊢ Integrable (fun x => rexp (-a l k * ‖x - ctr R‖ ^ 2) * solidHarmonic l (↑m - ↑l) (x - ctr R) * f x) volume
  have : Continuous fun x => solidHarmonic l (m-l) x := Tempered.continuous (by fun_prop)
  exact hf.integrable_mul (Continuous.mul (by fun_prop) (this.comp (by fun_prop)))
lemma glo_le {q a r R x : ℝ} (h0 : 0 ≤ r) (h : r ≤ x) (k : x ≤ R) : glo q a r R ≤ q*exp (-|a| *x^2) := by
  have := h0.trans h
  --> this : 0 ≤ x
  unfold glo; simp only [neg_mul]; split_ifs with p
  --> p : 0 < q  ⊢ q * rexp (-(|a| * R ^ 2)) ≤ q * rexp (-(|a| * x ^ 2))
  · gcongr
  --> p : ¬0 < q  ⊢ q * rexp (-(|a| * r ^ 2)) ≤ q * rexp (-(|a| * x ^ 2))
  · exact mul_le_mul_of_nonpos_left (by gcongr) (not_lt.1 p)
lemma gtl_le {q a r x : ℝ} (h0 : 0 ≤ r) (h : r ≤ x) : gtl q a r ≤ q*exp (-|a| *x^2) := by
  unfold gtl; simp only [neg_mul]; split_ifs with p
  --> p : a = 0  ⊢ q ≤ q * rexp (-(|a| * x ^ 2))
  · simp [p]
  --> p : ¬a = 0  ⊢ min q 0 * rexp (-(|a| * r ^ 2)) ≤ q * rexp (-(|a| * x ^ 2))
  · exact (mul_le_mul_of_nonpos_left (by gcongr) (min_le_right q 0)).trans (mul_le_mul_of_nonneg_right (min_le_left _ _) (exp_pos _).le)
set_option maxHeartbeats 2000000 in
lemma hfun_eq {l m} (hl : l < 5) (hm : m < 2*l+1) (a R x) : hfun l m a R x = ∑ i ∈ range (hlen l m), hcoef l m i * sp3 (line a 0 (hcode l m i/5%5)) (line a 0 (hcode l m i%5)) (line a R (l-hcode l m i/5%5-hcode l m i%5)) x := by
  have k (x y z : ℝ) : legendreFactor ((m-l)+(l-m)) z (x^2+y^2+z^2) (l-((m-l)+(l-m))) * ((if l ≤ m then 1 else -Complex.I)*(x+y*Complex.I)^((m-l)+(l-m))).re = ∑ i ∈ range (hlen l m), (((hcode l m i/25:ℕ):ℝ)-10000)/8 * x^(hcode l m i/5%5) * y^(hcode l m i%5) * z^(l-hcode l m i/5%5-hcode l m i%5) := by
    interval_cases l <;> interval_cases m <;> simp [hlen, hcode, sum_range_succ, prod_range_succ, legendreFactor, pow_succ, -mul_eq_mul_right_iff, -mul_eq_mul_left_iff] <;> ring
  have e : ((m:ℤ)-l).natAbs = (m-l)+(l-m) := by omega
  have c : (x-ctr R) 0 = x 0 ∧ (x-ctr R) 1 = x 1 ∧ (x-ctr R) 2 = x 2-R := by simp [ctr]
  simp only [hfun, solidHarmonic, e, nctr, c, sub_nonneg, Nat.cast_le, sub_eq_zero, Nat.cast_inj, k, mul_sum]
  refine sum_congr rfl fun i _ => ?_
  --> i : ℕ;  x✝ : i ∈ range (hlen l m)  ⊢ (long)
  simp only [hcoef, sp3, line, mul_add (-a), exp_add, sub_zero, Nat.cast_ite, Nat.cast_ofNat]; ring
end
end

-- Module OneLA
def OneLA.Facts : Prop :=
  (((∑ «c» ∈ Finset.range (3 : ℕ), (Numerics.«th_LA» «c»)) ≤ (1 : ℝ)) ∧ (∀ «c» : ℕ, «c» < (3 : ℕ) → ((Numerics.«fJ_LA» «c» (5 : ℕ)) = (0 : ℕ)))) ∧
  (∀ «c» : ℕ, «c» < (3 : ℕ) → (∀ «l» : ℕ, «l» < (6 : ℕ) → ((((0 : ℝ) ≤ (Numerics.«th_LA» «c»)) ∧ (((Numerics.«rm_LA» (0 : ℕ)) … (the rest restates the numerics in Lean)
section
open QM Numerics Finset Real QM.Gaussian
noncomputable section
set_option maxHeartbeats 300000
def bf_LA (c i : ℕ) := b3_LA (bx_LA c i) (bY_LA c i) (bz_LA c i)
def wf_LA (c i : ℕ) := w3_LA (bx_LA c i) (bY_LA c i) (bz_LA c i)
def ff_LA (k : ℕ) := cmb (nf_LA (kc_LA k)) (Cf_LA k) (bf_LA (kc_LA k))
lemma Tf_LA (k) : Trial (ff_LA k) := trial_cmb fun _ => Tb_LA ..
lemma rough_LA (h : OneLA.Facts) (g) (hg : Trial g) : 0 ≤ form₁ vv_LA g g + ∑ k ∈ range nK_LA, Lam_LA k * ip (ff_LA k) g^2 := by
  obtain ⟨⟨t1,t2⟩,h2,-,-,h5,-⟩ := h
  --> t1 : ∑ c ∈ range 3, th_LA c ≤ 1;  t2 : ∀ c < 3, fJ_LA c 5 = 0
  have := hg.le_form₁ (s := range nK_LA) (u := ff_LA) (c := Lam_LA) (e := 0) wv_LA (fun a _ => by have := Tf_LA a; fun_prop) fun f hf => by
    --> f : Space → ℝ;  hf : Test f
    --> ⊢ (0 * ∫ (x : Space), f x ^ 2) - ∑ a ∈ range nK_LA, Lam_LA a * (∫ (x : Space), ff_LA a x * f x) ^ 2 ≤ form₁ vv_LA f f
    have k (c) (hc : c < 3) := centre (θ := th_LA c) (R := Rn_LA c) (v := fun r => ∑ s ∈ range nS_LA, qs_LA c s*exp (-|av_LA s| *r^2)) (J := fJ_LA c) (lam := fl_LA c) (a := fa_LA c) (h2 c hc 0 (by simp)).1.1 (by fun_prop) (t2 c hc) (fun l hl =>
      have H := h2 c hc l hl
      Rad.ok (N := nR_LA) (r := rm_LA) (p := rp_LA c l) (η := eta_LA c l) (s := fs_LA c l) (t := ft_LA c l) (A := rA_LA c l) (B := rB_LA c l) (D := rD_LA c l) (lo := rlo_LA c l) (hi := rhi_LA c l)
        { base := H.1, cell := H.2.1, fn := H.2.2.1, ps := H.2.2.2, hp := fun i x a b d => (min_le_left _ _).trans (add_le_add (sum_le_sum fun _ _ => glo_le a b d) le_rfl), hT := fun x a b => sum_le_sum fun _ _ => gtl_le a b } (by fun_prop)) hf
    --> k : ∀ c < 3, 0 ≤ (∫ (x : Space), th_LA c * (gradSq f x / 2) + (∑ s ∈ range nS_LA, qs_LA c s * rexp (-|av_LA s| * ‖x - ctr (Rn_LA c)‖ ^ 2)) * f x ^ 2) + ∑ l ∈ range 5, ∑ m ∈ range (2 * l + 1), ∑ k ∈ range (fJ_LA c l), fl_LA c l k * ip (hfun l m (fa_LA c l k) (Rn_LA c)) f ^ 2
    have k := sum_nonneg fun c hc => k c (mem_range.1 hc)
    --> k : 0 ≤ ∑ i ∈ range 3, ((∫ (x : Space), th_LA i * (gradSq f x / 2) + (∑ s ∈ range nS_LA, qs_LA i s * rexp (-|av_LA s| * ‖x - ctr (Rn_LA i)‖ ^ 2)) * f x ^ 2) + ∑ l ∈ range 5, ∑ m ∈ range (2 * l + 1), ∑ k ∈ range (fJ_LA i l), fl_LA i l k * ip (hfun l m (fa_LA i l k) (Rn_LA i)) f ^ 2)
    have e : Sc nK_LA (fun k => ip (ff_LA k) f^2) Lam_LA (∑ c ∈ range 3, ∑ l ∈ range 5, ∑ m ∈ range (2*l+1), ∑ j ∈ range (fJ_LA c l), fl_LA c l j * ip (hfun l m (fa_LA c l j) (Rn_LA c)) f^2) := by
      unfold Lam_LA; refine Sc.sum fun c hc => Sc.sum fun l hl => Sc.sum fun m hm => Sc.sum fun j hj => ?_
      --> c : ℕ;  hc : c < 3;  l : ℕ;  hl : l < 5;  m : ℕ;  hm : m < 2 * l + 1;  j : ℕ;  hj : j < fJ_LA c l
      --> ⊢ Sc nK_LA (fun k => ip (ff_LA k) f ^ 2) (fun k => if kid_LA c l m j = k then fl_LA c l j else 0) (fl_LA c l j * …)
      obtain ⟨a,b,e1,e2,e3⟩ := h5 c hc l hl m hm j hj
      --> a : kid_LA c l m j < nK_LA;  b : nO_LA ≤ kid_LA c l m j;  e1 : ml_LA (kid_LA c l m j) = l
      --> e2 : mm_LA (kid_LA c l m j) = m
      generalize kid_LA c l m j = k at *
      --> k : ℕ;  a : k < nK_LA;  b : nO_LA ≤ k;  e1 : ml_LA k = l;  e2 : mm_LA k = m
      --> ⊢ Sc nK_LA (fun k => ip (ff_LA k) f ^ 2) (fun k_1 => if k = k_1 then fl_LA c l j else 0) …
      have : ff_LA k = hfun l m (fa_LA c l j) (Rn_LA c) := by
        ext x; rw [hfun_eq hl hm]; unfold ff_LA Cf_LA; simp only [if_neg (not_lt.2 b), e1, e2]
        --> x : Space
        --> ⊢ cmb (nf_LA (kc_LA k)) (fun i => ∑ x ∈ range (hlen l m), if hid_LA k x = i then hcoef l m x else 0) (bf_LA (kc_LA k)) x = ∑ i ∈ range (hlen l m), hcoef l m i * sp3 (line (fa_LA c l j) 0 (hcode l m i / 5 % 5)) (line (fa_LA c l j) 0 (hcode l m i % 5)) (line (fa_LA c l j) (Rn_LA c) (l - hcode l m i / 5 % 5 - hcode l m i % 5)) x
        refine Rp.sum (fun i hi => Rp.one (.inr ⟨(e3 i hi).1, ?_⟩)) x
        --> i : ℕ;  hi : i < hlen l m  ⊢ bf_LA (kc_LA k) (hid_LA k i) = sp3 … … …
        simp only [bf_LA, b3_LA, xl_LA, zl_LA, xR_LA, zR_LA, (e3 i hi).2]
      simp [Sc, a, this]
    have I (c) : Integrable fun x => (∑ s ∈ range nS_LA, qs_LA c s*exp (-|av_LA s| *‖x-ctr (Rn_LA c)‖^2))*f x^2 := by fun_prop (disch := positivity)
    have J (c) : Integrable fun x => th_LA c*(gradSq f x/2) := by fun_prop
    unfold Sc at e
    --> e : ∑ k ∈ range nK_LA, Lam_LA k * (fun k => ip (ff_LA k) f ^ 2) k = ∑ c ∈ range 3, …
    rw [sum_add_distrib, ← e] at k
    --> k : 0 ≤ (∑ x ∈ range 3, ∫ (x_1 : Space), th_LA x * (gradSq f x_1 / 2) + (∑ s ∈ range nS_LA, qs_LA x s * rexp (-|av_LA s| * ‖x_1 - ctr (Rn_LA x)‖ ^ 2)) * f x_1 ^ 2) + ∑ k ∈ range nK_LA, Lam_LA k * (fun k => ip (ff_LA k) f ^ 2) k
    simp only [integral_add (J _) (I _), sum_add_distrib, integral_const_mul, integral_div] at k
    --> k : 0 ≤ (∑ x ∈ range 3, th_LA x * ((∫ (a : Space), gradSq f a) / 2) + ∑ x ∈ range 3, ∫ (a : Space), (∑ s ∈ range nS_LA, qs_LA x s * rexp (-|av_LA s| * ‖a - ctr (Rn_LA x)‖ ^ 2)) * f a ^ 2) + ∑ x ∈ range nK_LA, Lam_LA x * ip (ff_LA x) f ^ 2
    rw [← integral_finsetSum _ fun c _ => I c] at k; simp only [← sum_mul, ip] at k
    --> k : 0 ≤ ((∑ i ∈ range 3, th_LA i) * ((∫ (a : Space), gradSq f a) / 2) + ∫ (a : Space), (∑ i ∈ range 3, ∑ s ∈ range nS_LA, qs_LA i s * rexp (-|av_LA s| * ‖a - ctr (Rn_LA i)‖ ^ 2)) * f a ^ 2) + ∑ x ∈ range nK_LA, Lam_LA x * (∫ (x_1 : Space), ff_LA x x_1 * f x_1) ^ 2
    rw [form₁_self wv_LA hf.trial]; unfold vv_LA pot
    --> ⊢ … ≤ (∫ (x : Space), gradSq f x) / 2 + ∫ (x : Space), (∑ c ∈ range 3, ∑ s ∈ range nS_LA, qs_LA c s * rexp (-|av_LA s| * ‖x - ctr (Rn_LA c)‖ ^ 2)) * f x ^ 2
    linarith [mul_le_mul_of_nonneg_right t1 (show 0 ≤ ∫ x, gradSq f x by unfold gradSq; /-> ⊢ 0 ≤ ∫ (x : Space), ∑ k, pd (unit k) f x ^ 2 -/ positivity)]
  --> this : (0 * ∫ (x : Space), g x ^ 2) - ∑ a ∈ range nK_LA, Lam_LA a * (∫ (x : Space), ff_LA a x * g x) ^ 2 ≤ form₁ vv_LA g g
  unfold ip; /-> ⊢ 0 ≤ form₁ vv_LA g g + ∑ k ∈ range nK_LA, Lam_LA k * (∫ (x : Space), ff_LA k x * g x) ^ 2 -/ linarith
lemma Pw_LA {i j k c} (h : xk_LA i%2+2*(xk_LA j%2) = c) : Par c (w3_LA i j k) := par_cmb fun s _ => by
  --> ⊢ Par c (sp3 (xop_LA (if s = 0 then 1 else if s < 3 then 0 else s - 1) i) (xop_LA (if s = 1 then 1 else if s < 3 then 0 else s - 1) j) (zop_LA (s - 1) k))
  have e (o p x) : xop_LA o p (-x) = (-1)^xk_LA p*xop_LA o p x := by
    rcases o with _|_|o
    --> ⊢ xop_LA 0 p (-x) = (-1) ^ xk_LA p * xop_LA 0 p x
    · simp [xop0_LA, xl_LA, xR_LA, line, neg_pow x]; /-> ⊢ (-1) ^ xk_LA p * x ^ xk_LA p * rexp (-(xa_LA p * x ^ 2)) = (-1) ^ xk_LA p * (x ^ xk_LA p * rexp (-(xa_LA p * x ^ 2))) -/ ring
    --> ⊢ xop_LA (0 + 1) p (-x) = (-1) ^ xk_LA p * xop_LA (0 + 1) p x
    · simp only [zero_add, xop1_LA, xR_LA, dd, line', line]; rcases xk_LA p with _|_|k <;> simp [neg_pow x] <;> ring
    --> ⊢ xop_LA (o + 1 + 1) p (-x) = (-1) ^ xk_LA p * xop_LA (o + 1 + 1) p x
    · simp [xop2_LA, xl_LA, xR_LA, line, neg_pow x]; /-> ⊢ (-1) ^ xk_LA p * x ^ xk_LA p * rexp (-(xa_LA p * x ^ 2)) * rexp (-(|av_LA o| * x ^ 2)) = (-1) ^ xk_LA p * (x ^ xk_LA p * rexp (-(xa_LA p * x ^ 2)) * rexp (-(|av_LA o| * x ^ 2))) -/ ring
  constructor <;> intro x <;> simp only [sp3, rf_ap, Fin.reduceEq, if_true, if_false, e]
  --> x : Space
  --> ⊢ (-1) ^ xk_LA i * xop_LA … i (x.ofLp 0) * xop_LA … j (x.ofLp 1) * zop_LA (s - 1) k (x.ofLp 2) = (-1) ^ c * (xop_LA (if s = 0 then 1 else if s < 3 then 0 else s - 1) i (x.ofLp 0) * xop_LA (if s = 1 then 1 else if s < 3 then 0 else s - 1) j (x.ofLp 1) * zop_LA (s - 1) k (x.ofLp 2))
  · rw [np_eq (a := c) (b := xk_LA i) (by omega)]; /-> ⊢ … = (-1) ^ xk_LA i * … -/ ring
  --> x : Space
  --> ⊢ xop_LA … i (x.ofLp 0) * ((-1) ^ xk_LA j * xop_LA … j (x.ofLp 1)) * zop_LA (s - 1) k (x.ofLp 2) = (-1) ^ (c / 2) * (xop_LA (if s = 0 then 1 else if s < 3 then 0 else s - 1) i (x.ofLp 0) * xop_LA (if s = 1 then 1 else if s < 3 then 0 else s - 1) j (x.ofLp 1) * zop_LA (s - 1) k (x.ofLp 2))
  · rw [np_eq (a := c/2) (b := xk_LA j) (by omega)]; /-> ⊢ … = (-1) ^ xk_LA j * … -/ ring
lemma oneb_LA (h : OneLA.Facts) (ψ) (hψ : Trial ψ) : QM.quad nO_LA hP_LA (fun k => ip (orb_LA k) ψ) ≤ form₁ vv_LA ψ ψ + dl_LA * ∫ x, ψ x^2 := by
  have R := rough_LA h
  --> R : ∀ (g : Space → ℝ), Trial g → 0 ≤ form₁ vv_LA g g + ∑ k ∈ range nK_LA, Lam_LA k * ip (ff_LA k) g ^ 2
  obtain ⟨-,-,⟨le,d0,hk,hb⟩,h4,-,h6,-⟩ := h
  --> le : nO_LA ≤ nK_LA;  d0 : 0 < dl_LA
  --> hk : ∀ k < nK_LA, kc_LA k < 4 ∧ ∀ l < nK_LA, kc_LA l = kc_LA k ∨ VV_LA k l = 0
  --> hb : ∀ c < 4, nf_LA c ≤ nb_LA c ∧ ∀ i < nb_LA c, xk_LA (bx_LA c i) % 2 + 2 * (xk_LA (bY_LA c i) % 2) = c
  --> h4 : ∀ k < nO_LA, ∀ j < ol_LA k, ∀ a < tn_LA (pt_LA (opr_LA k j)), oid_LA k j a < nf_LA (kc_LA k) ∧ bx_LA (kc_LA k) (oid_LA k j a) = ti_LA (pt_LA (opr_LA k j)) a ∧ bY_LA (kc_LA k) (oid_LA k j a) = tj_LA (pt_LA (opr_LA k j)) a ∧ bz_LA (kc_LA k) (oid_LA k j a) = pz_LA (opr_LA k j)
  --> h6 : psd nK_LA fun k l => (2 * VV_LA k l - if kc_LA k = kc_LA l then ∑ i ∈ range (nb_LA (kc_LA l)), UU_LA k i * HUu_LA l i + (∑ i ∈ range (nb_LA (kc_LA l)), UU_LA k i * GUu_LA l i - 2 * ∑ i ∈ range (nb_LA (kc_LA l)), UU_LA k i * HWw_LA l i + ∑ i ∈ range (nf_LA (kc_LA l)), Wc_LA k i * SWw_LA l i) / dl_LA else 0) - ∑ m ∈ range nK_LA, Lam_LA m * (FU_LA m k * FU_LA m l) - if k < nO_LA ∧ l < nO_LA then hP_LA k l else 0
  have T1 (c i) : Trial (bf_LA c i) := Tb_LA ..
  have T2 (c i) : Trial (wf_LA c i) := (Rb_LA ..).2.1
  have ez (k) (h : k < nK_LA) : cmb nK_LA (VV_LA k) ff_LA = cmb (nf_LA (kc_LA k)) (Wc_LA k) (bf_LA (kc_LA k)) := by
    ext x; simp only [cmb, Wc_LA, sum_mul]; rw [sum_comm]; refine scg fun l hl => ?_
    --> x : Space;  l : ℕ;  hl : l < nK_LA
    --> ⊢ VV_LA k l * ff_LA l x = ∑ x_1 ∈ range (nf_LA (kc_LA k)), VV_LA k l * Cf_LA l x_1 * bf_LA (kc_LA k) x_1 x
    rcases (hk k h).2 l hl with e|e <;> simp [ff_LA, cmb, e, mul_sum, mul_assoc]
  have P1 {k y} (h : k < nK_LA) : Par (kc_LA k) (cmb (nb_LA (kc_LA k)) y (bf_LA (kc_LA k))) := par_cmb fun i hi => Pb_LA ((hb _ (hk k h).1).2 i hi)
  have P2 {k y} (h : k < nK_LA) : Par (kc_LA k) (cmb (nb_LA (kc_LA k)) y (wf_LA (kc_LA k))) := par_cmb fun i hi => Pw_LA ((hb _ (hk k h).1).2 i hi)
  have P3 {k y} (h : k < nK_LA) : Par (kc_LA k) (cmb (nf_LA (kc_LA k)) y (bf_LA (kc_LA k))) := par_cmb fun i hi => Pb_LA ((hb _ (hk k h).1).2 i (hi.trans_le (hb _ (hk k h).1).1))
  have eF (m k) (a : m < nK_LA) (b : k < nK_LA) : FU_LA m k = (if m = k then 1 else 0) - ip (ff_LA m) (cmb (nb_LA (kc_LA k)) (UU_LA k) (bf_LA (kc_LA k))) := by
    unfold FU_LA dlt ff_LA; refine congrArg _ ?_; split_ifs with e
    --> e : kc_LA m = kc_LA k
    --> ⊢ ∑ i ∈ range (nf_LA (kc_LA k)), Cf_LA m i * SUu_LA k i = ip (cmb (nf_LA (kc_LA m)) (Cf_LA m) (bf_LA (kc_LA m))) …
    · rw [e, ip_cc (T1 _) (T1 _)]; /-> ⊢ … = ∑ i ∈ range (nf_LA (kc_LA k)), Cf_LA m i * ∑ j ∈ range (nb_LA (kc_LA k)), UU_LA k j * ip (bf_LA (kc_LA k) i) (bf_LA (kc_LA k) j) -/ simp only [SUu_LA, Sm_LA, Sb_e_LA, bf_LA]
    --> e : ¬kc_LA m = kc_LA k
    --> ⊢ 0 = ip (cmb (nf_LA (kc_LA m)) (Cf_LA m) (bf_LA (kc_LA m))) (cmb (nb_LA (kc_LA k)) (UU_LA k) (bf_LA (kc_LA k)))
    · exact ((P3 a).ip0 (P1 b) (hk _ a).1 (hk _ b).1 e).symm
  refine le_of_eq_of_le ?_ (lehm (K := nK_LA) (V := VV_LA) (M := fun k l => if k < nO_LA ∧ l < nO_LA then hP_LA k l else 0) (u := fun k => cmb (nb_LA (kc_LA k)) (UU_LA k) (bf_LA (kc_LA k))) (w := fun k => cmb (nb_LA (kc_LA k)) (UU_LA k) (wf_LA (kc_LA k))) wv_LA d0 Tf_LA (fun k => rel_cmb wv_LA fun _ => Rb_LA ..) (fun _ => rfl) R (psd_congr h6 fun k a l b => ?_) hψ)
  --> ⊢ … = quad nK_LA (fun k l => if k < nO_LA ∧ l < nO_LA then hP_LA k l else 0) fun k => ip (ff_LA k) ψ
  · have e (k) (h : k < nO_LA) : ff_LA k = orb_LA k := by
      ext x; unfold ff_LA Cf_LA; simp only [if_pos h]
      --> x : Space
      --> ⊢ cmb (nf_LA (kc_LA k)) (fun i => ∑ j ∈ range (ol_LA k), ∑ a ∈ range (tn_LA (pt_LA (opr_LA k j))), if oid_LA k j a = i then OC_LA k j * tc_LA (pt_LA (opr_LA k j)) a else 0) (bf_LA (kc_LA k)) x = orb_LA k x
      refine (Rp.sum (fun j hj => Rp.sum fun a ha => Rp.one (f := b3_LA (ti_LA (pt_LA (opr_LA k j)) a) (tj_LA (pt_LA (opr_LA k j)) a) (pz_LA (opr_LA k j))) (.inr ⟨(h4 k h j hj a ha).1, by simp only [bf_LA, (h4 k h j hj a ha).2]⟩)) x).trans ?_
      --> ⊢ (fun x => ∑ j ∈ range (ol_LA k), ∑ j_1 ∈ range (tn_LA (pt_LA (opr_LA k j))), OC_LA k j * tc_LA (pt_LA (opr_LA k j)) j_1 * b3_LA (ti_LA (pt_LA (opr_LA k j)) j_1) (tj_LA (pt_LA (opr_LA k j)) j_1) (pz_LA (opr_LA k j)) x) x = orb_LA k x
      simp only [orb_LA, prm_LA, cmb, mul_sum, mul_assoc]
    refine sum_subset_zero_on_sdiff (range_mono le) (fun i hi => ?_) fun i hi => sum_subset_zero_on_sdiff (range_mono le) (fun j hj => ?_) fun j hj => ?_ <;> simp only [mem_sdiff, mem_range] at hi
    --> i : ℕ;  hi : i < nK_LA ∧ ¬i < nO_LA
    --> ⊢ ∑ j ∈ range nK_LA, (fun k => ip (ff_LA k) ψ) i * … i j * (fun k => ip (ff_LA k) ψ) j = 0
    · simp only [hi.2, false_and, if_false, mul_zero, zero_mul, sum_const_zero]
    --> i j : ℕ;  hj : j ∈ range nK_LA \ range nO_LA;  hi : i < nO_LA
    --> ⊢ (fun k => ip (ff_LA k) ψ) i * … i j * (fun k => ip (ff_LA k) ψ) j = 0
    · simp only [mem_sdiff, mem_range] at hj; /-> hj : j < nK_LA ∧ ¬j < nO_LA -/ simp only [hj.2, and_false, if_false, mul_zero, zero_mul]
    --> i j : ℕ;  hj : j ∈ range nO_LA;  hi : i < nO_LA
    --> ⊢ (fun k => ip (orb_LA k) ψ) i * hP_LA i j * (fun k => ip (orb_LA k) ψ) j = (fun k => ip (ff_LA k) ψ) i * … i j * (fun k => ip (ff_LA k) ψ) j
    · simp only [mem_range] at hj; /-> hj : j < nO_LA -/ simp only [hi, hj, e, and_self, if_true]
  --> k : ℕ;  a : k < nK_LA;  l : ℕ;  b : l < nK_LA  ⊢ (long)
  refine congrArg₂ _ (congrArg₂ _ ?_ (scg fun m hm => by rw [eF _ _ hm a, eF _ _ hm b])) rfl
  rw [ez k a, ez l b, sub_sub]; refine congrArg _ ?_; split_ifs with e
  --> e : kc_LA k = kc_LA l  ⊢ (long)
  · have : ∑ i ∈ range (nb_LA (kc_LA l)), UU_LA k i*GUu_LA l i = ∑ i ∈ range (nb_LA (kc_LA l)), UU_LA k i*∑ j ∈ range (nb_LA (kc_LA l)), UU_LA l j*ip (wf_LA (kc_LA l) i) (wf_LA (kc_LA l) j) := scg fun i hi => congrArg _ (scg fun j hj => by
      --> i : ℕ;  hi : i < nb_LA (kc_LA l);  j : ℕ;  hj : j < nb_LA (kc_LA l)
      --> ⊢ (UU_LA l j * if j ≤ i then Gt_LA (kc_LA l) i j else Gt_LA (kc_LA l) j i) = UU_LA l j * ip (wf_LA (kc_LA l) i) (wf_LA (kc_LA l) j)
      split_ifs with o
      --> o : j ≤ i  ⊢ UU_LA l j * Gt_LA (kc_LA l) i j = UU_LA l j * ip (wf_LA (kc_LA l) i) (wf_LA (kc_LA l) j)
      · rw [Gt_LA, if_pos ⟨o,hi⟩, Gb_e_LA]; /-> ⊢ UU_LA l j * ip (w3_LA (bx_LA (kc_LA l) i) (bY_LA (kc_LA l) i) (bz_LA (kc_LA l) i)) (w3_LA (bx_LA (kc_LA l) j) (bY_LA (kc_LA l) j) (bz_LA (kc_LA l) j)) = … -/ rfl
      --> o : ¬j ≤ i
      --> ⊢ UU_LA l j * Gt_LA (kc_LA l) j i = UU_LA l j * ip (wf_LA (kc_LA l) i) (wf_LA (kc_LA l) j)
      · rw [Gt_LA, if_pos ⟨by omega,hj⟩, Gb_e_LA, ip_comm]; rfl)
    rw [this, e]; simp only [ip_cc (T1 _) (T1 _), ip_cc (T2 _) (T1 _), ip_cc (T2 _) (T2 _)]; simp only [HUu_LA, HWw_LA, SWw_LA, Sm_LA, Hm_LA, Sb_e_LA, Hb_e_LA, bf_LA, wf_LA]
  --> e : ¬kc_LA k = kc_LA l  ⊢ (long)
  · have x := (hk _ a).1; have y := (hk _ b).1
    --> x : kc_LA k < 4;  y : kc_LA l < 4  ⊢ (long)
    rw [(P2 a).ip0 (P1 b) x y e, (P2 a).ip0 (P2 b) x y e, (P2 a).ip0 (P3 b) x y e, (P3 a).ip0 (P3 b) x y e]; /-> ⊢ 0 = 0 + (0 - 2 * 0 + 0) / dl_LA -/ simp
end
end

-- Module G3
section
open QM Numerics Finset Real
noncomputable section
set_option maxHeartbeats 60000
def S2 (n : ℕ) (f : ℕ → ℕ → ℝ) := ∑ p ∈ range n, ∑ q ∈ range n, f p q
def S4 (n : ℕ) (f : ℕ → ℕ → ℕ → ℕ → ℝ) := ∑ p ∈ range n, ∑ q ∈ range n, ∑ r ∈ range n, ∑ s ∈ range n, f p q r s
lemma S4c {n f g} (h : ∀ p < n, ∀ q < n, ∀ r < n, ∀ s < n, f p q r s = g p q r s) : S4 n f = S4 n g := by
  unfold S4; congr! 4; apply h <;> simp_all
lemma S2c {n f g} (h : ∀ p < n, ∀ q < n, f p q = g p q) : S2 n f = S2 n g := by
  unfold S2; congr! 2; apply h <;> simp_all
lemma S4a (n f) : S4 n f = S4 n fun p q r s => f q p r s := sum_comm
lemma S4b (n f) : S4 n f = S4 n fun p q r s => f p r q s := sum_congr rfl fun _ _ => sum_comm
lemma S4d (n f) : S4 n f = S4 n fun p q r s => f p q s r := sum_congr rfl fun _ _ => sum_congr rfl fun _ _ => sum_comm
lemma blk {n : ℕ} {F Ft X Xt : ℕ → ℕ → ℝ} {η : ℝ} (hη : 0 < η) (h0 : psd n F) (h1 : psd n fun i j => Ft i j - F i j - if i = j then η else 0)
    (h2 : psd n fun i j => Xt i j - X i j) (h3 : psd n fun i j => Ft i j - ∑ k ∈ range n, Ft i k * ∑ l ∈ range n, Ft j l * Xt k l) (c : ℕ → ℝ) :
    ∃ y : ℕ → ℝ, QM.quad n X c ≤ 2 * ∑ i ∈ range n, y i * c i - QM.quad n F y := by
  have a (y) : η * ∑ i ∈ range n, y i^2 ≤ QM.quad n Ft y - QM.quad n F y := by
    have := quad_le h1 y
    --> this : quad n (fun i j => if i = j then η else 0) y ≤ quad n (fun i j => Ft i j - F i j) y
    rw [quad_sub] at this; refine le_of_eq_of_le ?_ this
    --> this : quad n (fun i j => if i = j then η else 0) y ≤ quad n Ft y - quad n F y
    --> ⊢ η * ∑ i ∈ range n, y i ^ 2 = quad n (fun i j => if i = j then η else 0) y
    simp only [QM.quad, mul_sum]; refine sum_congr rfl fun i hi => ?_; simp [mem_range.1 hi]; /-> i : ℕ;  hi : i ∈ range n  ⊢ η * y i ^ 2 = y i * η * y i -/ ring
  have b (y c : ℕ → ℝ) (h : ∀ k ∈ range n, ∑ i ∈ range n, y i * Ft i k = c k) : QM.quad n Ft y = ∑ i ∈ range n, y i * c i := by
    rw [QM.quad, sum_comm]; refine sum_congr rfl fun k hk => ?_; /-> k : ℕ;  hk : k ∈ range n  ⊢ ∑ x ∈ range n, y x * Ft x k * y k = y k * c k -/ rw [← sum_mul, h k hk, mul_comm]
  let L := Matrix.vecMulLinear (Matrix.of fun i j : Fin n => Ft i j)
  let e (y : Fin n → ℝ) (i : ℕ) := if h : i < n then y ⟨i,h⟩ else 0
  have he (y k) (hk : k ∈ range n) : ∑ i ∈ range n, e y i * Ft i k = L y ⟨k, mem_range.1 hk⟩ := by
    simp [sum_range, e, L, Matrix.vecMul, dotProduct]
  have : Function.Injective L := (injective_iff_map_eq_zero L).2 fun y hy => by
    --> y : Fin n → ℝ;  hy : L y = 0  ⊢ y = 0
    have h := a (e y); rw [b (e y) 0 fun k hk => by rw [he y k hk, hy]; rfl] at h
    --> h : η * ∑ i ∈ range n, e y i ^ 2 ≤ ∑ i ∈ range n, e y i * 0 i - quad n F (e y)
    have p : 0 ≤ QM.quad n F (e y) := h0 _
    simp at h; ext i
    --> h : η * ∑ i ∈ range n, e y i ^ 2 ≤ -quad n F (e y);  i : Fin n  ⊢ y i = 0 i
    have := single_le_sum (f := fun i => e y i^2) (fun _ _ => sq_nonneg _) (mem_range.2 i.2)
    --> this : e y ↑i ^ 2 ≤ ∑ x ∈ range n, e y x ^ 2
    have : e y i^2 ≤ 0 := by nlinarith
    simpa [e] using this
  obtain ⟨y,hy⟩ := LinearMap.surjective_of_injective this fun i => c i
  --> y : Fin n → ℝ;  hy : L y = fun i => c ↑i
  have hc (k) (hk : k ∈ range n) : ∑ i ∈ range n, e y i * Ft i k = c k := by rw [he y k hk, hy]
  generalize e y = z at hc; use z
  --> z : ℕ → ℝ;  hc : ∀ k ∈ range n, ∑ i ∈ range n, z i * Ft i k = c k
  --> ⊢ quad n X c ≤ 2 * ∑ i ∈ range n, z i * c i - quad n F z
  have : QM.quad n Xt c = QM.quad n (fun i j => ∑ k ∈ range n, Ft i k * ∑ l ∈ range n, Ft j l * Xt k l) z := by
    trans QM.quad n Xt fun k => ∑ i ∈ range n, z i * Ft i k
    --> ⊢ quad n Xt c = quad n Xt fun k => ∑ i ∈ range n, z i * Ft i k
    · unfold QM.quad; refine sum_congr rfl fun i hi => sum_congr rfl fun j hj => ?_; /-> i : ℕ;  hi : i ∈ range n;  j : ℕ;  hj : j ∈ range n  ⊢ c i * Xt i j * c j = (fun k => ∑ i ∈ range n, z i * Ft i k) i * Xt i j * (fun k => ∑ i ∈ range n, z i * Ft i k) j -/ simp only [hc i hi, hc j hj]
    --> ⊢ (quad n Xt fun k => ∑ i ∈ range n, z i * Ft i k) = …
    · rw [quad_conj, QM.quad]; congr! 5; rw [mul_sum]; congr! 1; /-> a✝³ : x✝³ ∈ range n;  a✝² : x✝² ∈ range n;  a✝¹ : x✝¹ ∈ range n;  a✝ : x✝ ∈ range n  ⊢ Ft x✝³ x✝¹ * Xt x✝¹ x✝ * Ft x✝² x✝ = Ft x✝³ x✝¹ * (Ft x✝² x✝ * Xt x✝¹ x✝) -/ ring
  linarith [quad_le h2 c, quad_le h3 z, a z, b z c hc, show 0 ≤ η * ∑ i ∈ range n, z i^2 by positivity]
lemma bazley {ι : Type} (I : Finset ι) {K W u : Config 2 → ℝ} {G : ι → Config 2 → ℝ} (hK : Weight K) (hW : Weight W) (hu : Trial u) (hG : ∀ a, Trial (G a))
    (h : ∀ᵐ x, 0 < K x ∧ 1 ≤ K x * W x) (y : ι → ℝ) :
    0 ≤ ∑ a ∈ I, ∑ b ∈ I, y a * (∫ x, K x * (G a x * G b x)) * y b ∧
    2 * ∑ a ∈ I, y a * (∫ x, G a x * u x) - ∑ a ∈ I, ∑ b ∈ I, y a * (∫ x, K x * (G a x * G b x)) * y b ≤ ∫ x, W x * u x^2 := by
  have e := integral_sum_mul_sum (μ := volume) (u := fun a x => K x * G a x) (w := G) I I y y fun a _ b _ => by have := hG a; have := hG b; /-> a : ι;  x✝¹ : a ∈ I;  b : ι;  x✝ : b ∈ I;  this✝ : Trial (G a);  this : Trial (G b)  ⊢ Integrable (fun x => K x * G a x * G b x) volume -/ fun_prop
  --> e : ∫ (x : Config 2), (∑ i ∈ I, y i * (K x * G i x)) * ∑ j ∈ I, y j * G j x = ∑ i ∈ I, ∑ j ∈ I, (y i * ∫ (x : Config 2), K x * G i x * G j x) * y j
  have e2 : ∑ a ∈ I, y a * (∫ x, G a x * u x) = ∫ x, (∑ a ∈ I, y a * G a x) * u x := by
    simp only [sum_mul, mul_assoc]; rw [integral_finsetSum _ fun a _ => by fun_prop]; /-> ⊢ ∑ a ∈ I, y a * ∫ (x : Config 2), G a x * u x = ∑ i ∈ I, ∫ (a : Config 2), y i * (G i a * u a) -/ simp only [integral_const_mul]
  simp only [mul_left_comm (y _) (K _), ← mul_sum, mul_assoc (K _)] at e
  --> e : ∫ (x : Config 2), K x * ((∑ i ∈ I, y i * G i x) * ∑ j ∈ I, y j * G j x) = ∑ x ∈ I, ∑ x_1 ∈ I, (y x * ∫ (x_2 : Config 2), K x_2 * (G x x_2 * G x_1 x_2)) * y x_1
  rw [← e, e2]
  --> ⊢ 0 ≤ ∫ (x : Config 2), K x * ((∑ i ∈ I, y i * G i x) * ∑ j ∈ I, y j * G j x) ∧ (2 * ∫ (x : Config 2), (∑ a ∈ I, y a * G a x) * u x) - ∫ (x : Config 2), K x * ((∑ i ∈ I, y i * G i x) * ∑ j ∈ I, y j * G j x) ≤ ∫ (x : Config 2), W x * u x ^ 2
  obtain ⟨g,T,hg⟩ : ∃ g, Trial g ∧ ∀ x, ∑ a ∈ I, y a * G a x = g x := ⟨_, Trial.sum I fun a _ => (hG a).const_mul (y a), fun _ => rfl⟩
  simp only [hg]
  --> ⊢ 0 ≤ ∫ (x : Config 2), K x * (g x * g x) ∧ (2 * ∫ (x : Config 2), g x * u x) - ∫ (x : Config 2), K x * (g x * g x) ≤ ∫ (x : Config 2), W x * u x ^ 2
  refine ⟨integral_nonneg_of_ae (h.mono fun x h => mul_nonneg h.1.le (mul_self_nonneg _)), ?_⟩
  --> ⊢ (2 * ∫ (x : Config 2), g x * u x) - ∫ (x : Config 2), K x * (g x * g x) ≤ ∫ (x : Config 2), W x * u x ^ 2
  rw [← integral_const_mul, ← integral_sub (by fun_prop) (by fun_prop)]
  --> ⊢ ∫ (a : Config 2), 2 * (g a * u a) - K a * (g a * g a) ≤ ∫ (x : Config 2), W x * u x ^ 2
  refine integral_mono_ae (by fun_prop) (by fun_prop) (h.mono fun x h => le_of_mul_le_mul_left ?_ h.1)
  --> x : Config 2;  h : 0 < K x ∧ 1 ≤ K x * W x
  --> ⊢ K x * (fun a => 2 * (g a * u a) - K a * (g a * g a)) x ≤ K x * (fun x => W x * u x ^ 2) x
  nlinarith [sq_nonneg (K x*g x-u x), mul_le_mul_of_nonneg_right h.2 (sq_nonneg (u x))]
lemma twob {n : ℕ} {φ : ℕ → Space → ℝ} {K : Space → ℝ} {W u : Config 2 → ℝ} {cl np : ℕ → ℕ} {f g w : ℕ → ℕ → ℕ} {X : ℕ → ℕ → ℕ → ℕ → ℝ}
    (hK : ∃ a b c, K = gk a b c) (hW : Weight W) (hu : Trial u) (T : ∀ p, Trial (φ p)) (hP : ∀ p < n, Par (cl p) (φ p))
    (h : ∀ᵐ x : Config 2, 0 < K (x 0-x 1) ∧ 1 ≤ K (x 0-x 1) * W x)
    (hl : ∀ c < 4, ∀ P < np c, f c P < n ∧ g c P < n ∧ xo (cl (f c P)) (cl (g c P)) = c)
    (hc : ∀ p < n, ∀ q < n, ∑ c ∈ range 4, ∑ P ∈ range (np c), ((if f c P = p ∧ g c P = q then w c P else 0) + (if g c P = p ∧ f c P = q then w c P else 0)) = 2)
    (hX : ∀ p q r s, X p q r s = X q p s r) (hX0 : ∀ p q r s, xo (cl p) (cl q) ≠ xo (cl r) (cl s) → X p q r s = 0)
    (hb : ∀ c < 4, ∀ s < 2, ∀ F : ℕ → ℕ → ℝ, F = (fun P Q => 2 * (I4 K (φ (f c P)) (φ (f c Q)) (φ (g c P)) (φ (g c Q)) + (-1)^s * I4 K (φ (f c P)) (φ (g c Q)) (φ (g c P)) (φ (f c Q)))) → psd (np c) F → ∀ d : ℕ → ℝ, ∃ y : ℕ → ℝ,
      QM.quad (np c) (fun P Q => ((w c P * w c Q : ℕ):ℝ) * 0.125 * (X (f c P) (g c P) (f c Q) (g c Q) + (-1)^s * X (f c P) (g c P) (g c Q) (f c Q))) d ≤ 2 * ∑ i ∈ range (np c), y i * d i - QM.quad (np c) F y) :
    S4 n (fun p q r s => X p q r s * ((∫ y, φ p (y 0) * φ q (y 1) * u y) * ∫ y, φ r (y 0) * φ s (y 1) * u y)) ≤ ∫ x, W x * u x^2 := by
  have wK : Weight K := by obtain ⟨a,b,c,rfl⟩ := hK; /-> a : ℕ;  b c : ℕ → ℝ;  h : ∀ᵐ (x : Config 2), 0 < gk a b c (x 0 - x 1) ∧ 1 ≤ gk a b c (x 0 - x 1) * W x  ⊢ Weight (gk a b c) -/ exact w_gk
  have wK2 : Weight fun x : Config 2 => K (x 0-x 1) := wK.comp (Onto.pair 0 1)
  have xc (a b) : xo a b = xo b a := by unfold xo; /-> ⊢ (a + b) % 2 + 2 * ((a / 2 + b / 2) % 2) = (b + a) % 2 + 2 * ((b / 2 + a / 2) % 2) -/ omega
  obtain ⟨pr,hpr⟩ : ∃ pr : ℕ → ℕ → Config 2 → ℝ, ∀ p q y, φ p (y 0) * φ q (y 1) = pr p q y := ⟨_, fun _ _ _ => rfl⟩
  have Tp (p q) : Trial (pr p q) := by simpa only [hpr] using (T p).pair (T q)
  have e (p q r s) : ∫ x, K (x 0-x 1) * (pr p q x * pr r s x) = I4 K (φ p) (φ r) (φ q) (φ s) := by
    rw [I4_prod wK (T _) (T _) (T _) (T _)]; refine Eq.trans ?_ ((volume_preserving_finTwoArrow Space).integral_comp' _)
    --> ⊢ … = ∫ (x : Fin 2 → Space), φ p (MeasurableEquiv.finTwoArrow x).1 * φ r (MeasurableEquiv.finTwoArrow x).1 * (φ q (MeasurableEquiv.finTwoArrow x).2 * φ s (MeasurableEquiv.finTwoArrow x).2) * K ((MeasurableEquiv.finTwoArrow x).1 - (MeasurableEquiv.finTwoArrow x).2)
    congr! 2; simp [← hpr]; /-> x✝ : Config 2  ⊢ K (x✝ 0 - x✝ 1) * (φ p (x✝ 0) * φ q (x✝ 1) * (φ r (x✝ 0) * φ s (x✝ 1))) = φ p (x✝ 0) * φ r (x✝ 0) * (φ q (x✝ 1) * φ s (x✝ 1)) * K (x✝ 0 - x✝ 1) -/ ring
  let G (c s P : ℕ) (x) := pr (f c P) (g c P) x + (-1)^s * pr (g c P) (f c P) x
  have TG (c s P) : Trial (G c s P) := (Tp _ _).add ((Tp _ _).const_mul _)
  have eG (c s P d t Q) : ∫ x, K (x 0-x 1) * (G c s P x * G d t Q x) = (1+(-1)^s*(-1)^t) * I4 K (φ (f c P)) (φ (f d Q)) (φ (g c P)) (φ (g d Q)) + ((-1)^s+(-1)^t) * I4 K (φ (f c P)) (φ (g d Q)) (φ (g c P)) (φ (f d Q)) := by
    have (k a b c d s t : ℝ) : k*((a+s*b)*(c+t*d)) = k*(a*c)+s*(k*(b*c))+t*(k*(a*d))+(s*t)*(k*(b*d)) := by ring
    simp only [G, this]; simp (disch := fun_prop) only [integral_add, integral_const_mul, e]
    --> ⊢ … + (-1) ^ s * I4 K (φ (g c P)) (φ (f d Q)) (φ (f c P)) (φ (g d Q)) + (-1) ^ t * … + (-1) ^ s * (-1) ^ t * I4 K (φ (g c P)) (φ (g d Q)) (φ (f c P)) (φ (f d Q)) = (1 + (-1) ^ s * (-1) ^ t) * I4 K (φ (f c P)) (φ (f d Q)) (φ (g c P)) (φ (g d Q)) + ((-1) ^ s + (-1) ^ t) * I4 K (φ (f c P)) (φ (g d Q)) (φ (g c P)) (φ (f d Q))
    obtain ⟨_,_,_,rfl⟩ := hK
    --> w✝¹ w✝ : ℕ → ℝ
    --> h : ∀ᵐ (x : Config 2), 0 < gk w✝² w✝¹ w✝ (x 0 - x 1) ∧ 1 ≤ gk w✝² w✝¹ w✝ (x 0 - x 1) * W x
    --> hb : ∀ c < 4, ∀ s < 2, ∀ (F : ℕ → ℕ → ℝ), (F = fun P Q => 2 * (I4 (gk w✝² w✝¹ w✝) (φ (f c P)) (φ (f c Q)) (φ (g c P)) (φ (g c Q)) + (-1) ^ s * I4 (gk w✝² w✝¹ w✝) (φ (f c P)) (φ (g c Q)) (φ (g c P)) (φ (f c Q)))) → …
    --> wK : Weight (gk w✝² w✝¹ w✝);  wK2 : Weight fun x => gk w✝² w✝¹ w✝ (x 0 - x 1)
    --> e : ∀ (p q r s : ℕ), ∫ (x : Config 2), gk w✝² w✝¹ w✝ (x 0 - x 1) * (pr p q x * pr r s x) = I4 (gk w✝² w✝¹ w✝) (φ p) (φ r) (φ q) (φ s)
    --> ⊢ (long)
    simp only [I4_s (T (g c P)) (T _) (T (f c P)) (T _)]; ring
  let F (c s P Q : ℕ) := 2 * (I4 K (φ (f c P)) (φ (f c Q)) (φ (g c P)) (φ (g c Q)) + (-1)^s * I4 K (φ (f c P)) (φ (g c Q)) (φ (g c P)) (φ (f c Q)))
  have eF (c s P Q) : ∫ x, K (x 0-x 1) * (G c s P x * G c s Q x) = F c s P Q := by rw [eG, ← mul_pow]; simp [F]; /-> ⊢ (1 + 1) * I4 K (φ (f c P)) (φ (f c Q)) (φ (g c P)) (φ (g c Q)) + ((-1) ^ s + (-1) ^ s) * I4 K (φ (f c P)) (φ (g c Q)) (φ (g c P)) (φ (f c Q)) = 2 * (I4 K (φ (f c P)) (φ (f c Q)) (φ (g c P)) (φ (g c Q)) + (-1) ^ s * I4 K (φ (f c P)) (φ (g c Q)) (φ (g c P)) (φ (f c Q))) -/ ring
  have := fun c hc s hs => hb c hc s hs (F c s) rfl (fun y => by simpa only [eF] using (bazley (range (np c)) wK2 hW hu (TG c s) h y).1) fun P => ∫ x, G c s P x * u x
  --> this : ∀ c < 4, ∀ s < 2, ∃ y, (quad (np c) (fun P Q => ↑(w c P * w c Q) * 0.125 * (X (f c P) (g c P) (f c Q) (g c Q) + (-1) ^ s * X (f c P) (g c P) (g c Q) (f c Q))) fun P => ∫ (x : Config 2), G c s P x * u x) ≤ (2 * ∑ i ∈ range (np c), y i * ∫ (x : Config 2), G c s i x * u x) - quad (np c) (F c s) y
  choose! y hy using this
  --> y : ℕ → ℕ → ℕ → ℝ
  --> hy : ∀ c < 4, ∀ s < 2, (quad (np c) (fun P Q => ↑(w c P * w c Q) * 0.125 * (X (f c P) (g c P) (f c Q) (g c Q) + (-1) ^ s * X (f c P) (g c P) (g c Q) (f c Q))) fun P => ∫ (x : Config 2), G c s P x * u x) ≤ (2 * ∑ i ∈ range (np c), y c s i * ∫ (x : Config 2), G c s i x * u x) - quad (np c) (F c s) (y c s)
  have B := (bazley ((range 4).sigma fun c => range 2 ×ˢ range (np c)) wK2 hW hu (fun a => TG a.1 a.2.1 a.2.2) h fun a => y a.1 a.2.1 a.2.2).2
  simp only [sum_sigma, sum_product] at B
  --> B : (2 * ∑ x ∈ range 4, ∑ x_1 ∈ range 2, ∑ x_2 ∈ range (np x), y x x_1 x_2 * ∫ (x_3 : Config 2), G x x_1 x_2 x_3 * u x_3) - ∑ x ∈ range 4, ∑ x_1 ∈ range 2, ∑ x_2 ∈ range (np x), ∑ x_3 ∈ range 4, ∑ x_4 ∈ range 2, ∑ x_5 ∈ range (np x_3), (y x x_1 x_2 * ∫ (x_6 : Config 2), K (x_6 0 - x_6 1) * (G x x_1 x_2 x_6 * G x_3 x_4 x_5 x_6)) * y x_3 x_4 x_5 ≤ ∫ (x : Config 2), W x * u x ^ 2
  refine le_trans (le_of_eq ?_) (le_trans (sum_le_sum fun c hc => sum_le_sum fun s hs => hy c (mem_range.1 hc) s (mem_range.1 hs)) (le_of_eq_of_le ?_ B))
  --> ⊢ … = ∑ i ∈ range 4, ∑ i_1 ∈ range 2, quad (np i) (fun P Q => ↑(w i P * w i Q) * 0.125 * (X (f i P) (g i P) (f i Q) (g i Q) + (-1) ^ i_1 * X (f i P) (g i P) (g i Q) (f i Q))) fun P => ∫ (x : Config 2), G i i_1 P x * u x
  · have cov (A : ℕ → ℕ → ℝ) : ∑ p ∈ range n, ∑ q ∈ range n, A p q = ∑ c ∈ range 4, ∑ P ∈ range (np c), w c P / 2 * (A (f c P) (g c P) + A (g c P) (f c P)) := by
      trans ∑ z ∈ range n ×ˢ range n, ∑ c ∈ range 4, ∑ P ∈ range (np c), (((if f c P = z.1 ∧ g c P = z.2 then w c P else 0) + (if g c P = z.1 ∧ f c P = z.2 then w c P else 0) : ℕ):ℝ) * (A z.1 z.2/2)
      --> ⊢ ∑ p ∈ range n, ∑ q ∈ range n, A p q = ∑ z ∈ range n ×ˢ range n, ∑ c ∈ range 4, ∑ P ∈ range (np c), ↑((if f c P = z.1 ∧ g c P = z.2 then w c P else 0) + if g c P = z.1 ∧ f c P = z.2 then w c P else 0) * (A z.1 z.2 / 2)
      · rw [sum_product]; refine sum_congr rfl fun p hp => sum_congr rfl fun q hq => ?_
        --> p : ℕ;  hp : p ∈ range n;  q : ℕ;  hq : q ∈ range n
        --> ⊢ A p q = ∑ c ∈ range 4, ∑ P ∈ range (np c), ↑((if f c P = (p, q).1 ∧ g c P = (p, q).2 then w c P else 0) + if g c P = (p, q).1 ∧ f c P = (p, q).2 then w c P else 0) * (A (p, q).1 (p, q).2 / 2)
        simp only [← sum_mul, ← Nat.cast_sum, hc p (mem_range.1 hp) q (mem_range.1 hq)]; push_cast; /-> ⊢ A p q = 2 * (A p q / 2) -/ ring
      --> ⊢ ∑ z ∈ range n ×ˢ range n, ∑ c ∈ range 4, ∑ P ∈ range (np c), ↑((if f c P = z.1 ∧ g c P = z.2 then w c P else 0) + if g c P = z.1 ∧ f c P = z.2 then w c P else 0) * (A z.1 z.2 / 2) = …
      · rw [sum_comm]; refine sum_congr rfl fun c hc => ?_; rw [sum_comm]; refine sum_congr rfl fun P hP => ?_
        --> c : ℕ;  hc : c ∈ range 4;  P : ℕ;  hP : P ∈ range (np c)
        --> ⊢ ∑ x ∈ range n ×ˢ range n, ↑((if f c P = x.1 ∧ g c P = x.2 then w c P else 0) + if g c P = x.1 ∧ f c P = x.2 then w c P else 0) * (A x.1 x.2 / 2) = …
        obtain ⟨a,b,-⟩ := hl c (mem_range.1 hc) P (mem_range.1 hP)
        --> a : f c P < n;  b : g c P < n
        simp [sum_product, add_mul, sum_add_distrib, ite_and, a, b]; /-> ⊢ ↑(w c P) * (A (f c P) (g c P) / 2) + ↑(w c P) * (A (g c P) (f c P) / 2) = … -/ ring
    have ed (c s P) : ∫ x, G c s P x * u x = (∫ x, pr (f c P) (g c P) x * u x) + (-1)^s * ∫ x, pr (g c P) (f c P) x * u x := by
      simp (disch := fun_prop) only [G, add_mul, mul_assoc, integral_add, integral_const_mul]
    rw [S4, cov]; refine sum_congr rfl fun c hc => ?_
    --> c : ℕ;  hc : c ∈ range 4  ⊢ (long)
    simp only [QM.quad]; rw [sum_comm (s := range 2)]; refine sum_congr rfl fun P hP => ?_
    --> P : ℕ;  hP : P ∈ range (np c)  ⊢ (long)
    simp only [← sum_add_distrib]; rw [cov, sum_eq_single_of_mem c hc, mul_sum, sum_comm (s := range 2)]
    · refine sum_congr rfl fun Q _ => ?_
      --> Q : ℕ;  x✝ : Q ∈ range (np c)  ⊢ (long)
      simp only [ed, hpr, sum_range_succ, sum_range_zero, hX (g c P) (f c P)]; push_cast; ring
    · intro d hd ne; refine sum_eq_zero fun Q hQ => ?_
      --> d : ℕ;  hd : d ∈ range 4;  ne : d ≠ c;  Q : ℕ;  hQ : Q ∈ range (np d)  ⊢ (long)
      have a := (hl c (mem_range.1 hc) P (mem_range.1 hP)).2.2
      --> a : xo (cl (f c P)) (cl (g c P)) = c  ⊢ (long)
      have b := (hl d (mem_range.1 hd) Q (mem_range.1 hQ)).2.2
      --> b : xo (cl (f d Q)) (cl (g d Q)) = d  ⊢ (long)
      simp only [hX (g c P) (f c P)]; rw [hX0 _ _ _ _ (by omega), hX0 _ _ _ _ (by rw [xc] at b; omega)]; simp
  · simp only [sum_sub_distrib, ← mul_sum, QM.quad]; refine congrArg₂ _ rfl ?_
    --> ⊢ ∑ x ∈ range 4, ∑ x_1 ∈ range 2, ∑ i ∈ range (np x), ∑ j ∈ range (np x), y x x_1 i * F x x_1 i j * y x x_1 j = ∑ x ∈ range 4, ∑ x_1 ∈ range 2, ∑ x_2 ∈ range (np x), ∑ x_3 ∈ range 4, ∑ x_4 ∈ range 2, ∑ x_5 ∈ range (np x_3), (y x x_1 x_2 * ∫ (x_6 : Config 2), K (x_6 0 - x_6 1) * (G x x_1 x_2 x_6 * G x_3 x_4 x_5 x_6)) * y x_3 x_4 x_5
    refine sum_congr rfl fun c hc => sum_congr rfl fun s hs => sum_congr rfl fun P hP' => ?_
    --> c : ℕ;  hc : c ∈ range 4;  s : ℕ;  hs : s ∈ range 2;  P : ℕ;  hP' : P ∈ range (np c)
    --> ⊢ ∑ j ∈ range (np c), y c s P * F c s P j * y c s j = ∑ x ∈ range 4, ∑ x_1 ∈ range 2, ∑ x_2 ∈ range (np x), (y c s P * ∫ (x_3 : Config 2), K (x_3 0 - x_3 1) * (G c s P x_3 * G x x_1 x_2 x_3)) * y x x_1 x_2
    rw [sum_eq_single_of_mem c hc, sum_eq_single_of_mem s hs]
    --> ⊢ … = ∑ x ∈ range (np c), (y c s P * ∫ (x_1 : Config 2), K (x_1 0 - x_1 1) * (G c s P x_1 * G c s x x_1)) * y c s x
    · simp only [eF]
    --> ⊢ ∀ b ∈ range 2, b ≠ s → ∑ x ∈ range (np c), (y c s P * ∫ (x_1 : Config 2), K (x_1 0 - x_1 1) * (G c s P x_1 * G c b x x_1)) * y c b x = 0
    · intro t ht ne; have : s = 0 ∧ t = 1 ∨ s = 1 ∧ t = 0 := by rw [mem_range] at hs ht; /-> hs : s < 2;  t : ℕ;  ht : t < 2;  ne : t ≠ s -/ omega
      --> t : ℕ;  ht : t ∈ range 2;  ne : t ≠ s
      --> ⊢ ∑ x ∈ range (np c), (y c s P * ∫ (x_1 : Config 2), K (x_1 0 - x_1 1) * (G c s P x_1 * G c t x x_1)) * y c t x = 0
      rcases this with ⟨rfl,rfl⟩|⟨rfl,rfl⟩ <;> simp [eG]
    --> ⊢ ∀ b ∈ range 4, b ≠ c → ∑ x ∈ range 2, ∑ x_1 ∈ range (np b), (y c s P * ∫ (x_2 : Config 2), K (x_2 0 - x_2 1) * (G c s P x_2 * G b x x_1 x_2)) * y b x x_1 = 0
    · intro d hd ne; refine sum_eq_zero fun t _ => sum_eq_zero fun Q hQ => ?_
      --> d : ℕ;  hd : d ∈ range 4;  ne : d ≠ c;  t : ℕ;  x✝ : t ∈ range 2;  Q : ℕ;  hQ : Q ∈ range (np d)
      --> ⊢ (y c s P * ∫ (x : Config 2), K (x 0 - x 1) * (G c s P x * G d t Q x)) * y d t Q = 0
      obtain ⟨a1,a2,a⟩ := hl c (mem_range.1 hc) P (mem_range.1 hP')
      --> a1 : f c P < n;  a2 : g c P < n;  a : xo (cl (f c P)) (cl (g c P)) = c
      obtain ⟨b1,b2,b⟩ := hl d (mem_range.1 hd) Q (mem_range.1 hQ)
      --> b1 : f d Q < n;  b2 : g d Q < n;  b : xo (cl (f d Q)) (cl (g d Q)) = d
      obtain ⟨_,_,_,rfl⟩ := hK
      --> w✝¹ w✝ : ℕ → ℝ
      --> h : ∀ᵐ (x : Config 2), 0 < gk w✝² w✝¹ w✝ (x 0 - x 1) ∧ 1 ≤ gk w✝² w✝¹ w✝ (x 0 - x 1) * W x
      --> hb : ∀ c < 4, ∀ s < 2, ∀ (F : ℕ → ℕ → ℝ), (F = fun P Q => 2 * (I4 (gk w✝² w✝¹ w✝) (φ (f c P)) (φ (f c Q)) (φ (g c P)) (φ (g c Q)) + (-1) ^ s * I4 (gk w✝² w✝¹ w✝) (φ (f c P)) (φ (g c Q)) (φ (g c P)) (φ (f c Q)))) → …
      --> wK : Weight (gk w✝² w✝¹ w✝);  wK2 : Weight fun x => gk w✝² w✝¹ w✝ (x 0 - x 1)
      --> e : ∀ (p q r s : ℕ), ∫ (x : Config 2), gk w✝² w✝¹ w✝ (x 0 - x 1) * (pr p q x * pr r s x) = I4 (gk w✝² w✝¹ w✝) (φ p) (φ r) (φ q) (φ s)
      --> eG : ∀ (c s P d t Q : ℕ), ∫ (x : Config 2), gk w✝² w✝¹ w✝ (x 0 - x 1) * (G c s P x * G d t Q x) = (1 + (-1) ^ s * (-1) ^ t) * I4 (gk w✝² w✝¹ w✝) (φ (f c P)) (φ (f d Q)) (φ (g c P)) (φ (g d Q)) + ((-1) ^ s + (-1) ^ t) * I4 (gk w✝² w✝¹ w✝) (φ (f c P)) (φ (g d Q)) (φ (g c P)) (φ (f d Q))
      --> eF : ∀ (c s P Q : ℕ), ∫ (x : Config 2), gk w✝² w✝¹ w✝ (x 0 - x 1) * (G c s P x * G c s Q x) = F c s P Q
      --> B : … - ∑ x ∈ range 4, ∑ x_1 ∈ range 2, ∑ x_2 ∈ range (np x), ∑ x_3 ∈ range 4, ∑ x_4 ∈ range 2, ∑ x_5 ∈ range (np x_3), (y x x_1 x_2 * ∫ (x_6 : Config 2), gk w✝² w✝¹ w✝ (x_6 0 - x_6 1) * …) * y x_3 x_4 x_5 ≤ ∫ (x : Config 2), W x * u x ^ 2
      --> ⊢ (y c s P * ∫ (x : Config 2), gk w✝² w✝¹ w✝ (x 0 - x 1) * (G c s P x * G d t Q x)) * y d t Q = 0
      have k (a b c d) : xo a b ≠ xo c d → xo a c ≠ xo b d := xo_ne
      rw [eG, I4_par (hP _ a1) (hP _ b1) (hP _ a2) (hP _ b2) (k _ _ _ _ (by omega)), I4_par (hP _ a1) (hP _ b2) (hP _ a2) (hP _ b1) (k _ _ _ _ (by rw [xc] at b; omega))]; /-> ⊢ y c s P * ((1 + (-1) ^ s * (-1) ^ t) * 0 + ((-1) ^ s + (-1) ^ t) * 0) * y d t Q = 0 -/ simp
end
end

-- Module G4
section
open QM Numerics Finset Real
noncomputable section
set_option maxHeartbeats 60000
open SpinOrbitals (δ)
def PK (n : ℕ) (A : ℕ → ℕ → ℕ → ℕ → ℝ) := ∀ v : ℕ → ℕ → Fock, 0 ≤ S4 n fun p q r s => A p q r s * inner ℝ (v p q) (v r s)
lemma pk_gram (n : ℕ) (c : ℕ → ℕ → ℕ) (hc : ∀ p q, c p q < 4) (K : ℕ → ℕ) (L : ℕ → ℕ → ℕ → ℝ) :
    PK n fun p q r s => if c p q = c r s then ∑ k ∈ range (K (c p q)), L p q k * L r s k else 0 := fun v => by
  --> ⊢ 0 ≤ S4 n fun p q r s => (fun p q r s => if c p q = c r s then ∑ k ∈ range (K (c p q)), L p q k * L r s k else 0) p q r s * inner ℝ (v p q) (v r s)
  have := sum_nonneg (s := (range 4).sigma fun d => range (K d)) fun a _ => real_inner_self_nonneg (x := ∑ p ∈ range n, ∑ q ∈ range n, (if c p q = a.1 then L p q a.2 else 0) • v p q)
  --> this : 0 ≤ ∑ i ∈ (range 4).sigma fun d => range (K d), inner ℝ (∑ p ∈ range n, ∑ q ∈ range n, (if c p q = i.fst then L p q i.snd else 0) • v p q) (∑ p ∈ range n, ∑ q ∈ range n, (if c p q = i.fst then L p q i.snd else 0) • v p q)
  refine this.trans_eq ?_
  --> ⊢ ∑ i ∈ (range 4).sigma fun d => range (K d), inner ℝ (∑ p ∈ range n, ∑ q ∈ range n, (if c p q = i.fst then L p q i.snd else 0) • v p q) (∑ p ∈ range n, ∑ q ∈ range n, (if c p q = i.fst then L p q i.snd else 0) • v p q) = …
  simp only [sum_inner]; simp only [inner_sum, S4, real_inner_smul_left, real_inner_smul_right]
  --> ⊢ ∑ x ∈ …, ∑ x_1 ∈ range n, ∑ x_2 ∈ range n, ∑ x_3 ∈ range n, ∑ x_4 ∈ range n, (if c x_3 x_4 = x.fst then L x_3 x_4 x.snd else 0) * ((if c x_1 x_2 = x.fst then L x_1 x_2 x.snd else 0) * inner ℝ (v x_1 x_2) (v x_3 x_4)) = ∑ x ∈ range n, ∑ x_1 ∈ range n, ∑ x_2 ∈ range n, ∑ x_3 ∈ range n, (if c x x_1 = c x_2 x_3 then ∑ k ∈ range (K (c x x_1)), L x x_1 k * L x_2 x_3 k else 0) * inner ℝ (v x x_1) (v x_2 x_3)
  iterate 4 (rw [sum_comm]; refine sum_congr rfl fun _ _ => ?_)
  --> x✝⁶ : x✝⁷ ∈ range n;  x✝⁴ : x✝⁵ ∈ range n;  x✝² : x✝³ ∈ range n;  x✝ : x✝¹ ∈ range n
  --> ⊢ ∑ x ∈ …, (if c x✝³ x✝¹ = x.fst then L x✝³ x✝¹ x.snd else 0) * ((if c x✝⁷ x✝⁵ = x.fst then L x✝⁷ x✝⁵ x.snd else 0) * inner ℝ (v x✝⁷ x✝⁵) (v x✝³ x✝¹)) = (if c x✝⁷ x✝⁵ = c x✝³ x✝¹ then ∑ k ∈ range (K (c x✝⁷ x✝⁵)), L x✝⁷ x✝⁵ k * L x✝³ x✝¹ k else 0) * inner ℝ (v x✝⁷ x✝⁵) (v x✝³ x✝¹)
  rename_i p _ q _ r _ s _
  --> p : ℕ;  x✝³ : p ∈ range n;  q : ℕ;  x✝² : q ∈ range n;  r : ℕ;  x✝¹ : r ∈ range n;  s : ℕ
  --> x✝ : s ∈ range n
  --> ⊢ ∑ x ∈ …, (if c r s = x.fst then L r s x.snd else 0) * ((if c p q = x.fst then L p q x.snd else 0) * inner ℝ (v p q) (v r s)) = (if c p q = c r s then ∑ k ∈ range (K (c p q)), L p q k * L r s k else 0) * inner ℝ (v p q) (v r s)
  rw [sum_sigma, sum_eq_single_of_mem (c p q) (mem_range.2 (hc p q)) fun d _ h => by simp [h.symm]]
  --> ⊢ ∑ s_1 ∈ range (K (c p q)), (if c r s = ⟨c p q, s_1⟩.fst then L r s ⟨c p q, s_1⟩.snd else 0) * ((if c p q = ⟨c p q, s_1⟩.fst then L p q ⟨c p q, s_1⟩.snd else 0) * inner ℝ (v p q) (v r s)) = …
  by_cases h : c p q = c r s
  --> h : c p q = c r s
  · simp only [h, if_true, sum_mul]; congr! 1; /-> a✝ : x✝ ∈ range (K (c r s))  ⊢ L r s x✝ * (L p q x✝ * inner ℝ (v p q) (v r s)) = L p q x✝ * L r s x✝ * inner ℝ (v p q) (v r s) -/ ring
  --> h : ¬c p q = c r s
  · simp [h, Ne.symm h]
abbrev SO := SpinOrbitals (· % 2) (spinCount 14 7)
def r1 (m : SO) (p q : ℕ) := ∑ a ∈ range 2, m.γ (2*p+a) (2*q+a)
def r2 (m : SO) (p q r s : ℕ) := ∑ a ∈ range 2, ∑ b ∈ range 2, m.Γ (2*p+a) (2*q+b) (2*r+a) (2*s+b)
lemma dl0 (p q) : δ (2*p) (2*q) = δ p q ∧ δ (2*p+1) (2*q+1) = δ p q ∧ δ (2*p) (2*q+1) = 0 ∧ δ (2*p+1) (2*q) = 0 := by
  simp [δ]; omega
lemma s2x (f : ℕ → ℝ) : ∑ a ∈ range 2, f a = f 0 + f 1 := by simp [sum_range_succ]
lemma S4add (n f g) : S4 n f + S4 n g = S4 n fun p q r s => f p q r s + g p q r s := by simp [S4, sum_add_distrib]
lemma S4mul (n f) (c : ℝ) : c * S4 n f = S4 n fun p q r s => c * f p q r s := by simp [S4, mul_sum]
lemma S4del (n) (A : ℕ → ℕ → ℕ → ℕ → ℝ) (x : ℕ → ℕ → ℝ) : S4 n (fun p q r s => A p q r s * (δ r s * x p q)) = S2 n fun p q => (∑ r ∈ range n, A p q r r) * x p q := by
  simp only [S4,S2,sum_mul]; refine sum_congr rfl fun p _ => sum_congr rfl fun q _ => sum_congr rfl fun r hr => ?_
  simp [δ, mem_range.1 hr]
lemma S2del (n) (A : ℕ → ℕ → ℝ) : S2 n (fun p q => A p q * δ p q) = ∑ p ∈ range n, A p p := sum_congr rfl fun r hr => by simp [δ, mem_range.1 hr]
lemma r2s (m : SO) (p q r s) : r2 m q p s r = r2 m p q r s := by
  unfold r2; rw [sum_comm]; congr! 2; /-> a✝¹ : x✝¹ ∈ range 2;  a✝ : x✝ ∈ range 2  ⊢ SpinOrbitals.Γ m (2 * q + x✝) (2 * p + x✝¹) (2 * s + x✝) (2 * r + x✝¹) = SpinOrbitals.Γ m (2 * p + x✝¹) (2 * q + x✝) (2 * r + x✝¹) (2 * s + x✝) -/ rw [m.Γ_swap_left, m.Γ_swap_right, neg_neg]
lemma cert (m : SO) {n : ℕ} {G T Q : ℕ → ℕ → ℕ → ℕ → ℝ} {Y H M : ℕ → ℕ → ℝ} {ν : ℕ → ℝ} {μ : ℝ} (hG : PK n G) (hT : PK n T) (hQ : PK n Q)
    (hY : psd n Y) (hH : psd n H) (hμ : 0 ≤ μ)
    (hM : psd n fun p q => M p q + H p q + μ * δ p q - 13 * Y p q - ∑ r ∈ range n, (G p r q r - ν r * (G p q r r + G r r p q) + 3 * T p r q r - 2 * (Q p r q r + Q r p r q) + Q p r r q + Q r p q r)) :
    0 ≤ S2 n (fun p q => M p q * r1 m p q) + S4 n (fun p q r s => (G p r s q - T p r s q - 2 * T p s r q + Q p q r s - δ q s * Y p r) * r2 m p q r s)
      + (14*μ + 2 * ∑ p ∈ range n, H p p + S2 n fun p q => ν p * ν q * G p p q q + 4 * Q p q p q - 2 * Q p q q p) := by
  have g := hG fun p q => m.c (2*q) (m.a (2*p) m.Ψ) + m.c (2*q+1) (m.a (2*p+1) m.Ψ) - (δ p q * ν p) • m.Ψ
  --> g : 0 ≤ S4 n fun p q r s => G p q r s * inner ℝ ((m.c (2 * q)) ((m.a (2 * p)) m.Ψ) + (m.c (2 * q + 1)) ((m.a (2 * p + 1)) m.Ψ) - (δ p q * ν p) • m.Ψ) ((m.c (2 * s)) ((m.a (2 * r)) m.Ψ) + (m.c (2 * s + 1)) ((m.a (2 * r + 1)) m.Ψ) - (δ r s * ν r) • m.Ψ)
  have g0 (p q) : inner ℝ (m.c q (m.a p m.Ψ)) m.Ψ = m.γ p q := m.adjoint ..
  have g1 (p q) : inner ℝ m.Ψ (m.c q (m.a p m.Ψ)) = m.γ p q := by rw [real_inner_comm, g0]
  replace g : 0 ≤ S4 n (fun p q r s => G p q r s * r2 m p s q r) + S4 n (fun p q r s => G p q r s * (δ q s * r1 m p r)) + S4 n (fun p q r s => (-ν r * G p q r s) * (δ r s * r1 m p q)) + S4 n (fun p q r s => (-ν p * G p q r s) * (δ p q * r1 m r s)) + S4 n (fun p q r s => (ν p * ν r * G p q r s) * (δ r s * δ p q)) := by
    simp only [S4add]; refine g.trans_eq (S4c fun p _ q _ r _ s _ => ?_)
    --> p : ℕ;  x✝³ : p < n;  q : ℕ;  x✝² : q < n;  r : ℕ;  x✝¹ : r < n;  s : ℕ;  x✝ : s < n
    --> ⊢ G p q r s * inner ℝ ((m.c (2 * q)) ((m.a (2 * p)) m.Ψ) + (m.c (2 * q + 1)) ((m.a (2 * p + 1)) m.Ψ) - (δ p q * ν p) • m.Ψ) ((m.c (2 * s)) ((m.a (2 * r)) m.Ψ) + (m.c (2 * s + 1)) ((m.a (2 * r + 1)) m.Ψ) - (δ r s * ν r) • m.Ψ) = G p q r s * r2 m p s q r + G p q r s * (δ q s * r1 m p r) + … + … + …
    simp only [inner_add_left, inner_add_right, inner_sub_left, inner_sub_right, real_inner_smul_left, real_inner_smul_right, m.G, g0, g1, m.normal, dl0, r1, r2, s2x, add_zero, m.Γ_swap_right _ _ (2*q), m.Γ_swap_right _ _ (2*q+1)]; ring
  have t : 0 ≤ S4 n (fun p q r s => -T p q r s * r2 m p s q r) + S4 n (fun p q r s => -2*T p q r s * r2 m p s r q) + S4 n (fun p q r s => 3*T p q r s * (δ q s * r1 m p r)) := by
    refine (add_nonneg (hT fun p q => m.c (2*q) (m.a (2*p) m.Ψ) - m.c (2*q+1) (m.a (2*p+1) m.Ψ)) (mul_nonneg zero_le_two (add_nonneg (hT fun p q => m.c (2*q+1) (m.a (2*p) m.Ψ)) (hT fun p q => m.c (2*q) (m.a (2*p+1) m.Ψ))))).trans_eq ?_
    simp only [S4add, S4mul]; refine S4c fun p _ q _ r _ s _ => ?_
    --> p : ℕ;  x✝³ : p < n;  q : ℕ;  x✝² : q < n;  r : ℕ;  x✝¹ : r < n;  s : ℕ;  x✝ : s < n  ⊢ (long)
    simp only [inner_sub_left, inner_sub_right, m.G, dl0, r1, r2, s2x, add_zero, m.Γ_swap_right _ _ (2*q), m.Γ_swap_right _ _ (2*q+1)]; ring
  have q : 0 ≤ S4 n (fun p q r s => Q p q r s * r2 m p q r s) + S4 n (fun p q r s => -2*Q p q r s * (δ q s * r1 m p r)) + S4 n (fun p q r s => -2*Q p q r s * (δ p r * r1 m q s)) + S4 n (fun p q r s => Q p q r s * (δ q r * r1 m p s)) + S4 n (fun p q r s => Q p q r s * (δ p s * r1 m q r)) + S4 n (fun p q r s => 4*Q p q r s * (δ q s * δ p r)) + S4 n (fun p q r s => -2*Q p q r s * (δ q r * δ p s)) := by
    have k (a b) := hQ fun p q => m.c (2*p+a) (m.c (2*q+b) m.Ψ)
    --> k : ∀ (a b : ℕ), 0 ≤ S4 n fun p q r s => Q p q r s * inner ℝ ((m.c (2 * p + a)) ((m.c (2 * q + b)) m.Ψ)) ((m.c (2 * r + a)) ((m.c (2 * s + b)) m.Ψ))
    refine (add_nonneg (add_nonneg (k 0 0) (k 0 1)) (add_nonneg (k 1 0) (k 1 1))).trans_eq ?_
    simp only [S4add]; refine S4c fun p _ q _ r _ s _ => ?_
    --> p : ℕ;  x✝³ : p < n;  q : ℕ;  x✝² : q < n;  r : ℕ;  x✝¹ : r < n;  s : ℕ;  x✝ : s < n  ⊢ (long)
    simp only [m.Q, dl0, r1, r2, s2x, add_zero, m.Γ_comm (2*r), m.Γ_comm (2*r+1), m.γ_comm (2*r), m.γ_comm (2*r+1), m.γ_comm (2*s), m.γ_comm (2*s+1)]; ring
  have d1 (A : ℕ → ℕ → ℕ → ℕ → ℝ) (x : ℕ → ℕ → ℝ) : S4 n (fun p q r s => A p q r s * (δ q s * x p r)) = S2 n fun p q => (∑ r ∈ range n, A p r q r) * x p q := by rw [S4b, S4del]
  have d2 (A : ℕ → ℕ → ℕ → ℕ → ℝ) (x : ℕ → ℕ → ℝ) : S4 n (fun p q r s => A p q r s * (δ p q * x r s)) = S2 n fun p q => (∑ r ∈ range n, A r r p q) * x p q := by rw [S4b, S4a, S4d, d1]
  have d3 (A : ℕ → ℕ → ℕ → ℕ → ℝ) (x : ℕ → ℕ → ℝ) : S4 n (fun p q r s => A p q r s * (δ p r * x q s)) = S2 n fun p q => (∑ r ∈ range n, A r p r q) * x p q := by rw [S4a, S4d, d1]
  have d4 (A : ℕ → ℕ → ℕ → ℕ → ℝ) (x : ℕ → ℕ → ℝ) : S4 n (fun p q r s => A p q r s * (δ q r * x p s)) = S2 n fun p q => (∑ r ∈ range n, A p r r q) * x p q := by rw [S4d, d1]
  have d5 (A : ℕ → ℕ → ℕ → ℕ → ℝ) (x : ℕ → ℕ → ℝ) : S4 n (fun p q r s => A p q r s * (δ p s * x q r)) = S2 n fun p q => (∑ r ∈ range n, A r p q r) * x p q := by rw [S4a, d1]
  rw [d1, d2, S4del, S4del, S2del, S4d, S4b] at g
  --> g : 0 ≤ ((((S4 n fun p q r s => G p r s q * r2 m p q r s) + S2 n fun p q => (∑ r ∈ range n, G p r q r) * r1 m p q) + S2 n fun p q => (∑ r ∈ range n, -ν r * G p q r r) * r1 m p q) + S2 n fun p q => (∑ r ∈ range n, -ν r * G r r p q) * r1 m p q) + ∑ p ∈ range n, ∑ r ∈ range n, ν p * ν r * G p p r r
  rw [d1, S4d, S4b, S4d n (fun p q r s => -2*T p q r s * r2 m p s r q), S4b n (fun p q r s => -2*T p q s r * r2 m p r s q), S4d n (fun p q r s => -2*T p r s q * r2 m p q s r)] at t
  --> t : 0 ≤ ((S4 n fun p q r s => -T p r s q * r2 m p q r s) + S4 n fun p q r s => -2 * T p s r q * r2 m p q r s) + S2 n fun p q => (∑ r ∈ range n, 3 * T p r q r) * r1 m p q
  rw [d1, d1, d3, d4, d4, d5, S2del, S2del] at q
  --> q : 0 ≤ ((((… + S2 n fun p q => (∑ r ∈ range n, -2 * Q p r q r) * r1 m p q) + S2 n fun p q => (∑ r ∈ range n, -2 * Q r p r q) * r1 m p q) + S2 n fun p q => (∑ r ∈ range n, Q p r r q) * r1 m p q) + S2 n fun p q => (∑ r ∈ range n, Q r p q r) * r1 m p q) + ∑ p ∈ range n, ∑ r ∈ range n, 4 * Q p r p r + ∑ p ∈ range n, ∑ r ∈ range n, -2 * Q p r r p
  have hI (s) (hs : s < 2) : ∀ r ∈ (range n).image (fun r => 2*r+s), r%2 = s := by simp only [mem_image]; rintro _ ⟨r,_,rfl⟩; /-> r : ℕ;  left✝ : r ∈ range n  ⊢ (2 * r + s) % 2 = s -/ omega
  have im (s) (f : ℕ → ℝ) : ∑ r ∈ (range n).image (fun r => 2*r+s), f r = ∑ r ∈ range n, f (2*r+s) := sum_image fun a _ b _ h => by simpa using h
  have y : 0 ≤ S2 n (fun p q => 13 * Y p q * r1 m p q) + S4 n (fun p q r s => -(δ q s * Y p r) * r2 m p q r s) := by
    have k (a b) (hb : b < 2) := psd_trace hY (m.psd_contraction (hI := hI b hb) (n := n) (e := fun p => 2*p+a)) fun i _ j _ => by
      --> a b : ℕ;  hb : b < 2;  i : ℕ;  x✝¹ : i < n;  j : ℕ;  x✝ : j < n
      --> ⊢ (↑(spinCount 14 7 b) - δ ((2 * j + a) % 2) b) * SpinOrbitals.γ m (2 * i + a) (2 * j + a) - ∑ r ∈ image (fun r => 2 * r + b) (range n), SpinOrbitals.Γ m (2 * i + a) r (2 * j + a) r = (↑(spinCount 14 7 b) - δ ((2 * i + a) % 2) b) * SpinOrbitals.γ m (2 * j + a) (2 * i + a) - ∑ r ∈ image (fun r => 2 * r + b) (range n), SpinOrbitals.Γ m (2 * j + a) r (2 * i + a) r
      simp only [Nat.mul_add_mod, m.γ_comm (2*i+a), m.Γ_comm (2*i+a)]
    --> k : ∀ (a b : ℕ), b < 2 → 0 ≤ ∑ i ∈ range n, ∑ j ∈ range n, Y i j * ((↑(spinCount 14 7 b) - δ ((2 * j + a) % 2) b) * SpinOrbitals.γ m (2 * i + a) (2 * j + a) - ∑ r ∈ image (fun r => 2 * r + b) (range n), SpinOrbitals.Γ m (2 * i + a) r (2 * j + a) r)
    refine (add_nonneg (add_nonneg (k 0 0 (by simp)) (k 0 1 (by simp))) (add_nonneg (k 1 0 (by simp)) (k 1 1 (by simp)))).trans_eq ?_
    rw [S4b]; simp only [S2, S4, im, ← sum_add_distrib]; refine sum_congr rfl fun p _ => sum_congr rfl fun q _ => ?_
    --> p : ℕ;  x✝¹ : p ∈ range n;  q : ℕ;  x✝ : q ∈ range n  ⊢ (long)
    have : ∑ r ∈ range n, ∑ s ∈ range n, -(δ r s * Y p q) * r2 m p r q s = -Y p q * ∑ r ∈ range n, r2 m p r q r := by
      rw [mul_sum]; refine sum_congr rfl fun r hr => ?_; /-> r : ℕ;  hr : r ∈ range n  ⊢ ∑ s ∈ range n, -(δ r s * Y p q) * r2 m p r q s = -Y p q * r2 m p r q r -/ simp [δ, mem_range.1 hr]
    rw [this]; simp [r1, r2, s2x, sum_add_distrib, δ, spinCount]; ring
  have h : 0 ≤ 2 * S2 n (fun p q => H p q * δ p q) + S2 n (fun p q => -H p q * r1 m p q) := by
    refine (add_nonneg (Fock.sum_inner_nonneg hH fun p => m.c (2*p) m.Ψ) (Fock.sum_inner_nonneg hH fun p => m.c (2*p+1) m.Ψ)).trans_eq ?_
    --> ⊢ ∑ i ∈ range n, ∑ j ∈ range n, H i j * inner ℝ ((m.c (2 * i)) m.Ψ) ((m.c (2 * j)) m.Ψ) + ∑ i ∈ range n, ∑ j ∈ range n, H i j * inner ℝ ((m.c (2 * i + 1)) m.Ψ) ((m.c (2 * j + 1)) m.Ψ) = …
    simp only [S2, mul_sum, ← sum_add_distrib]; refine sum_congr rfl fun p _ => sum_congr rfl fun q _ => ?_
    --> p : ℕ;  x✝¹ : p ∈ range n;  q : ℕ;  x✝ : q ∈ range n
    --> ⊢ H p q * inner ℝ ((m.c (2 * p)) m.Ψ) ((m.c (2 * q)) m.Ψ) + H p q * inner ℝ ((m.c (2 * p + 1)) m.Ψ) ((m.c (2 * q + 1)) m.Ψ) = 2 * (H p q * δ p q) + -H p q * r1 m p q
    simp only [m.inner_c, m.normal, dl0, r1, s2x, add_zero, m.γ_comm (2*p), m.γ_comm (2*p+1)]; simp only [SpinOrbitals.γ]; /-> ⊢ H p q * (δ p q * 1 - inner ℝ ((m.a (2 * q)) m.Ψ) ((m.a (2 * p)) m.Ψ)) + H p q * (δ p q * 1 - inner ℝ ((m.a (2 * q + 1)) m.Ψ) ((m.a (2 * p + 1)) m.Ψ)) = 2 * (H p q * δ p q) + -H p q * (inner ℝ ((m.a (2 * q)) m.Ψ) ((m.a (2 * p)) m.Ψ) + inner ℝ ((m.a (2 * q + 1)) m.Ψ) ((m.a (2 * p + 1)) m.Ψ)) -/ ring
  rw [S2del] at h
  --> h : 0 ≤ 2 * ∑ p ∈ range n, H p p + S2 n fun p q => -H p q * r1 m p q
  have tr : S2 n (fun p q => μ * r1 m p q * δ p q) ≤ 14*μ := by
    have := add_le_add (m.trace_le (hI := hI 0 (by simp))) (m.trace_le (hI := hI 1 (by simp)))
    --> this : ∑ r ∈ image (fun r => 2 * r + 0) (range n), SpinOrbitals.γ m r r + ∑ r ∈ image (fun r => 2 * r + 1) (range n), SpinOrbitals.γ m r r ≤ ↑(spinCount 14 7 0) + ↑(spinCount 14 7 1)
    simp only [im] at this; rw [S2del, ← mul_sum]; simp [spinCount, r1, s2x, sum_add_distrib] at this ⊢; /-> this : ∑ x ∈ range n, SpinOrbitals.γ m (2 * x) (2 * x) + ∑ r ∈ range n, SpinOrbitals.γ m (2 * r + 1) (2 * r + 1) ≤ 7 + 7  ⊢ μ * (∑ x ∈ range n, SpinOrbitals.γ m (2 * x) (2 * x) + ∑ x ∈ range n, SpinOrbitals.γ m (2 * x + 1) (2 * x + 1)) ≤ 14 * μ -/ nlinarith
  have o := add_nonneg (Fock.sum_inner_nonneg hM fun p => m.a (2*p) m.Ψ) (Fock.sum_inner_nonneg hM fun p => m.a (2*p+1) m.Ψ)
  have e (p q) : inner ℝ (m.a (2*p) m.Ψ) (m.a (2*q) m.Ψ) + inner ℝ (m.a (2*p+1) m.Ψ) (m.a (2*q+1) m.Ψ) = r1 m p q := by simp [r1, s2x, SpinOrbitals.γ]
  simp only [← sum_add_distrib, ← mul_add, e] at o
  --> o : 0 ≤ ∑ x ∈ range n, ∑ x_1 ∈ range n, (M x x_1 + H x x_1 + μ * δ x x_1 - 13 * Y x x_1 - ∑ r ∈ range n, (G x r x_1 r - ν r * (G x x_1 r r + G r r x x_1) + 3 * T x r x_1 r - 2 * (Q x r x_1 r + Q r x r x_1) + Q x r r x_1 + Q r x x_1 r)) * r1 m x x_1
  simp only [S2, S4, sub_mul, add_mul, mul_add, neg_mul, mul_assoc, sum_add_distrib, sum_sub_distrib, sum_neg_distrib, ← mul_sum] at g t q y h o ⊢
  --> g : 0 ≤ ∑ x ∈ range n, ∑ x_1 ∈ range n, ∑ x_2 ∈ range n, ∑ x_3 ∈ range n, G x x_2 x_3 x_1 * r2 m x x_1 x_2 x_3 + ∑ x ∈ range n, ∑ x_1 ∈ range n, (∑ r ∈ range n, G x r x_1 r) * r1 m x x_1 + -∑ x ∈ range n, ∑ x_1 ∈ range n, (∑ x_2 ∈ range n, ν x_2 * G x x_1 x_2 x_2) * r1 m x x_1 + -∑ x ∈ range n, ∑ x_1 ∈ range n, (∑ x_2 ∈ range n, ν x_2 * G x_2 x_2 x x_1) * r1 m x x_1 + ∑ x ∈ range n, ν x * ∑ i ∈ range n, ν i * G x x i i
  --> t : 0 ≤ -∑ x ∈ range n, ∑ x_1 ∈ range n, ∑ x_2 ∈ range n, ∑ x_3 ∈ range n, T x x_2 x_3 x_1 * r2 m x x_1 x_2 x_3 + -(2 * ∑ i ∈ range n, ∑ i_1 ∈ range n, ∑ i_2 ∈ range n, ∑ i_3 ∈ range n, T i i_3 i_2 i_1 * r2 m i i_1 i_2 i_3) + 3 * ∑ i ∈ range n, ∑ i_1 ∈ range n, (∑ i_2 ∈ range n, T i i_2 i_1 i_2) * r1 m i i_1
  --> y : 0 ≤ 13 * ∑ i ∈ range n, ∑ i_1 ∈ range n, Y i i_1 * r1 m i i_1 + -∑ x ∈ range n, ∑ x_1 ∈ range n, ∑ x_2 ∈ range n, ∑ x_3 ∈ range n, δ x_1 x_3 * (Y x x_2 * r2 m x x_1 x_2 x_3)
  --> h : 0 ≤ 2 * ∑ p ∈ range n, H p p + -∑ x ∈ range n, ∑ x_1 ∈ range n, H x x_1 * r1 m x x_1  ⊢ (long)
  have tr' : μ * ∑ p ∈ range n, ∑ q ∈ range n, δ p q * r1 m p q ≤ 14*μ := by
    refine le_of_eq_of_le ?_ tr; simp only [S2, mul_sum]; congr! 2; /-> a✝¹ : x✝¹ ∈ range n;  a✝ : x✝ ∈ range n  ⊢ μ * (δ x✝¹ x✝ * r1 m x✝¹ x✝) = μ * r1 m x✝¹ x✝ * δ x✝¹ x✝ -/ ring
  linarith
lemma lifts {n : ℕ} {φ : ℕ → Space → ℝ} {ψ : Config 14 → ℝ} (T : ∀ p, Trial (φ p)) (hψ : Test ψ) (hP : Pauli 7 ψ) (h1 : ∫ x, ψ x^2 = 1)
    (hS : psd n fun p q => δ p q - ip (φ p) (φ q)) {v : Space → ℝ} {W : Space → ℝ} {d : ℝ} {M : ℕ → ℕ → ℝ} {X : ℕ → ℕ → ℕ → ℕ → ℝ} (hv : Weight v) (hW : Weight W) (Ws : ∀ x y, W (x-y) = W (y-x))
    (o : ∀ u, Trial u → QM.quad n M (fun k => ip (φ k) u) ≤ form₁ v u u + d * ∫ x, u x^2)
    (t : ∀ u : Config 2 → ℝ, Trial u → S4 n (fun p q r s => (X p q r s + X q p s r) * ((∫ y, φ p (y 0) * φ q (y 1) * u y) * ∫ y, φ r (y 0) * φ s (y 1) * u y)) ≤ ∫ x, W (x 0-x 1) * u x^2) :
    ∃ m : SO, S2 n (fun p q => M p q * r1 m p q) ≤ ∑ i, ((∫ x, gradSqOf i ψ x)/2 + ∫ x, v (x i) * ψ x^2) + 14*d ∧
      S4 n (fun p q r s => X p q r s * r2 m p q r s) ≤ ∑ i, ∑ j ∈ Iio i, ∫ x, W (x i-x j) * ψ x^2 := by
  obtain ⟨m,m1,m2⟩ := exists_spinOrbitals (n := 2*n) (· % 2) (f := fun p => φ (p/2)) (by norm_num) hP hψ.trial.rapid h1 (fun p _ => (T _).rapid)
    (psd_congr (psd_of_blocks (m := 2) (size := fun _ => n) (fun _ _ => hS) (· % 2) (· / 2) fun i hi => by omega) fun i _ j _ => by
      --> i : ℕ;  x✝¹ : i < 2 * n;  j : ℕ;  x✝ : j < 2 * n
      --> ⊢ (if i % 2 = j % 2 then δ (i / 2) (j / 2) - ip (φ (i / 2)) (φ (j / 2)) else 0) = δ i j - δ (i % 2) (j % 2) * ∫ (y : Space), φ (i / 2) y * φ (j / 2) y
      simp only [δ, ip]; /-> ⊢ (if i % 2 = j % 2 then (if i / 2 = j / 2 then 1 else 0) - ∫ (x : Space), φ (i / 2) x * φ (j / 2) x else 0) = (if i = j then 1 else 0) - (if i % 2 = j % 2 then 1 else 0) * ∫ (x : Space), φ (i / 2) x * φ (j / 2) x -/ split_ifs <;> first | omega | simp)
  --> m : SpinOrbitals (fun x => x % 2) (spinCount 14 7)
  --> m1 : ∀ p < 2 * n, ∀ q < 2 * n, p % 2 = q % 2 → m.γ p q = spinRdm₁ 7 ψ (p % 2) (φ (p / 2)) (φ (q / 2))
  --> m2 : ∀ p < 2 * n, ∀ q < 2 * n, ∀ r < 2 * n, ∀ s < 2 * n, p % 2 = r % 2 → q % 2 = s % 2 → m.Γ p q r s = spinRdm₂ 7 ψ (p % 2) (q % 2) (φ (p / 2)) (φ (q / 2)) (φ (r / 2)) (φ (s / 2))
  have dv (p a) (h : a ∈ range 2) : (2*p+a)/2 = p ∧ (2*p+a)%2 = a := by rw [mem_range] at h; /-> h : a < 2 -/ omega
  have lt {p a} (h : a ∈ range 2) (hp : p < n) : 2*p+a < 2*n := by rw [mem_range] at h; omega
  refine ⟨m, ?_, ?_⟩
  --> ⊢ (S2 n fun p q => M p q * r1 m p q) ≤ ∑ i, ((∫ (x : Config 14), gradSqOf i ψ x) / 2 + ∫ (x : Config 14), v (x i) * ψ x ^ 2) + 14 * d
  · have k (i) := lift₁ (t := range n) (M := fun p q => -M p q) (e := -d) (f := φ) hψ i hv (fun a _ => by have := T a; fun_prop) fun u hu => by
      --> i : Fin 14;  u : Space → ℝ;  hu : Test u
      --> ⊢ -d * ∫ (y : Space), u y ^ 2 ≤ form₁ v u u + ∑ a ∈ range n, ∑ b ∈ range n, -M a b * ((∫ (y : Space), φ a y * u y) * ∫ (y : Space), φ b y * u y)
      have := o u hu.trial; simp only [QM.quad, ip, mul_comm _ (M _ _), mul_assoc] at this
      --> this : ∑ x ∈ range n, ∑ j ∈ range n, M x j * ((∫ (x_1 : Space), φ x x_1 * u x_1) * ∫ (x : Space), φ j x * u x) ≤ form₁ v u u + d * ∫ (x : Space), u x ^ 2
      simp only [neg_mul, sum_neg_distrib]; /-> ⊢ -(d * ∫ (y : Space), u y ^ 2) ≤ form₁ v u u + -∑ x ∈ range n, ∑ x_1 ∈ range n, M x x_1 * ((∫ (y : Space), φ x y * u y) * ∫ (y : Space), φ x_1 y * u y) -/ linarith
    --> k : ∀ (i : Fin 14), -d * ∫ (x : Config 14), ψ x ^ 2 ≤ ((∫ (x : Config 14), gradSqOf i ψ x) / 2 + ∫ (x : Config 14), v (x i) * ψ x ^ 2) + ∑ a ∈ range n, ∑ b ∈ range n, -M a b * rdm₁ ψ i (φ a) (φ b)
    have := sum_le_sum (s := univ) fun i _ => k i
    --> this : ∑ i, -d * ∫ (x : Config 14), ψ x ^ 2 ≤ ∑ i, (((∫ (x : Config 14), gradSqOf i ψ x) / 2 + ∫ (x : Config 14), v (x i) * ψ x ^ 2) + ∑ a ∈ range n, ∑ b ∈ range n, -M a b * rdm₁ ψ i (φ a) (φ b))
    have e : S2 n (fun p q => M p q * r1 m p q) = ∑ i, ∑ p ∈ range n, ∑ q ∈ range n, M p q * rdm₁ ψ i (φ p) (φ q) := by
      rw [S2, sum_comm (s := univ)]; refine sum_congr rfl fun p hp => ?_; rw [sum_comm]; refine sum_congr rfl fun q hq => ?_
      --> p : ℕ;  hp : p ∈ range n;  q : ℕ;  hq : q ∈ range n
      --> ⊢ M p q * r1 m p q = ∑ x, M p q * rdm₁ ψ x (φ p) (φ q)
      rw [← mul_sum, sum_by_spin 7, r1]; congr 1; refine sum_congr rfl fun a ha => ?_
      --> a : ℕ;  ha : a ∈ range 2  ⊢ m.γ (2 * p + a) (2 * q + a) = ∑ i with spin 7 i = a, rdm₁ ψ i (φ p) (φ q)
      rw [m1 _ (lt ha (mem_range.1 hp)) _ (lt ha (mem_range.1 hq)) (by simp)]; simp only [dv _ a ha]; /-> ⊢ spinRdm₁ 7 ψ a (φ p) (φ q) = ∑ i with spin 7 i = a, rdm₁ ψ i (φ p) (φ q) -/ rfl
    rw [sum_add_distrib] at this; simp [h1] at this; /-> this : ∑ x, ∑ x_1 ∈ range n, ∑ x_2 ∈ range n, M x_1 x_2 * rdm₁ ψ x (φ x_1) (φ x_2) ≤ 14 * d + ∑ x, ((∫ (x_1 : Config 14), gradSqOf x ψ x_1) / 2 + ∫ (x_1 : Config 14), v (x_1 x) * ψ x_1 ^ 2) -/ linarith
  --> ⊢ (S4 n fun p q r s => X p q r s * r2 m p q r s) ≤ ∑ i, ∑ j < i, ∫ (x : Config 14), W (x i - x j) * ψ x ^ 2
  · have k (a b) := lift_pairs (I := range n ×ˢ range n) (M := fun a b => X a.1 a.2 b.1 b.2 + X a.2 a.1 b.2 b.1) (f := fun a => φ a.1) (g := fun a => φ a.2) (w := fun x => W (x 0-x 1)) a b hP hψ (hW.comp (Onto.pair 0 1)) (fun _ _ => ⟨(T _).rapid, (T _).rapid⟩) fun u hu _ => by
      --> a b : ℕ;  u : (Fin 2 → Space) → ℝ;  hu : Test u;  x✝ : a = b → Pauli 2 u
      --> ⊢ ∑ a ∈ range n ×ˢ range n, ∑ b ∈ range n ×ˢ range n, (X a.1 a.2 b.1 b.2 + X a.2 a.1 b.2 b.1) * ((∫ (y : Fin 2 → Space), φ a.1 (y 0) * φ a.2 (y 1) * u y) * ∫ (y : Fin 2 → Space), φ b.1 (y 0) * φ b.2 (y 1) * u y) ≤ ∫ (y : Config 2), W (y 0 - y 1) * u y ^ 2
      simpa only [sum_product, S4] using t u hu.trial
    --> k : ∀ (a b : ℕ), ∑ a_1 ∈ range n ×ˢ range n, ∑ b_1 ∈ range n ×ˢ range n, (X a_1.1 a_1.2 b_1.1 b_1.2 + X a_1.2 a_1.1 b_1.2 b_1.1) * spinRdm₂ 7 ψ a b (φ a_1.1) (φ a_1.2) (φ b_1.1) (φ b_1.2) ≤ ∑ i with spin 7 i = a, ∑ j with spin 7 j = b ∧ j ≠ i, ∫ (x : Config 14), W (![x i, x j] 0 - ![x i, x j] 1) * ψ x ^ 2
    have := sum_le_sum (s := range 2) fun a _ => sum_le_sum (s := range 2) fun b _ => k a b
    --> this : ∑ i ∈ range 2, ∑ i_1 ∈ range 2, ∑ a ∈ range n ×ˢ range n, ∑ b ∈ range n ×ˢ range n, (X a.1 a.2 b.1 b.2 + X a.2 a.1 b.2 b.1) * spinRdm₂ 7 ψ i i_1 (φ a.1) (φ a.2) (φ b.1) (φ b.2) ≤ ∑ i ∈ range 2, ∑ i_1 ∈ range 2, ∑ i with spin 7 i = i, ∑ j with spin 7 j = i_1 ∧ j ≠ i, ∫ (x : Config 14), W (![x i, x j] 0 - ![x i, x j] 1) * ψ x ^ 2
    rw [← sum_pairs_by_spin] at this
    --> this : … ≤ ∑ i, ∑ j < i, ((∫ (x : Config 14), …) + ∫ (x : Config 14), W (![x j, x i] 0 - ![x j, x i] 1) * ψ x ^ 2)
    have e (i j : Fin 14) : (∫ x, W (![x i, x j] 0 - ![x i, x j] 1) * ψ x^2) + (∫ x, W (![x j, x i] 0 - ![x j, x i] 1) * ψ x^2) = 2 * ∫ x : Config 14, W (x i-x j) * ψ x^2 := by
      rw [two_mul]; congr! 3; simp only [Matrix.cons_val_zero, Matrix.cons_val_one]; /-> x✝ : Config 14  ⊢ W (x✝ j - x✝ i) * ψ x✝ ^ 2 = W (x✝ i - x✝ j) * ψ x✝ ^ 2 -/ rw [Ws]
    simp only [e, ← mul_sum] at this
    --> this : … ≤ 2 * ∑ i, ∑ i_1 < i, ∫ (x : Config 14), W (x i - x i_1) * ψ x ^ 2
    refine le_of_mul_le_mul_left (le_of_eq_of_le ?_ this) two_pos
    --> ⊢ (2 * S4 n …) = ∑ i ∈ range 2, ∑ i_1 ∈ range 2, ∑ a ∈ range n ×ˢ range n, ∑ b ∈ range n ×ˢ range n, (X a.1 a.2 b.1 b.2 + X a.2 a.1 b.2 b.1) * spinRdm₂ 7 ψ i i_1 (φ a.1) (φ a.2) (φ b.1) (φ b.2)
    rw [two_mul]; conv_lhs => rhs; rw [S4a, S4d]
    --> ⊢ ((S4 n …) + S4 n fun p q r s => X q p s r * r2 m q p s r) = …
    rw [S4add, ← sum_product']; simp only [sum_product (range n), S4]; symm
    --> ⊢ ∑ x ∈ range 2 ×ˢ range 2, ∑ x_1 ∈ range n, ∑ x_2 ∈ range n, ∑ x_3 ∈ range n, ∑ x_4 ∈ range n, (X x_1 x_2 x_3 x_4 + X x_2 x_1 x_4 x_3) * spinRdm₂ 7 ψ x.1 x.2 (φ x_1) (φ x_2) (φ x_3) (φ x_4) = ∑ x ∈ range n, ∑ x_1 ∈ range n, ∑ x_2 ∈ range n, ∑ x_3 ∈ range n, (X x x_1 x_2 x_3 * r2 m x x_1 x_2 x_3 + X x_1 x x_3 x_2 * r2 m x_1 x x_3 x_2)
    iterate 4 (rw [sum_comm]; refine sum_congr rfl fun _ _ => ?_)
    --> x✝⁶ : x✝⁷ ∈ range n;  x✝⁴ : x✝⁵ ∈ range n;  x✝² : x✝³ ∈ range n;  x✝ : x✝¹ ∈ range n
    --> ⊢ ∑ x ∈ range 2 ×ˢ range 2, (X x✝⁷ x✝⁵ x✝³ x✝¹ + X x✝⁵ x✝⁷ x✝¹ x✝³) * spinRdm₂ 7 ψ x.1 x.2 (φ x✝⁷) (φ x✝⁵) (φ x✝³) (φ x✝¹) = X x✝⁷ x✝⁵ x✝³ x✝¹ * r2 m x✝⁷ x✝⁵ x✝³ x✝¹ + X x✝⁵ x✝⁷ x✝¹ x✝³ * r2 m x✝⁵ x✝⁷ x✝¹ x✝³
    rename_i p hp q hq r hr s hs
    --> p : ℕ;  hp : p ∈ range n;  q : ℕ;  hq : q ∈ range n;  r : ℕ;  hr : r ∈ range n;  s : ℕ
    --> hs : s ∈ range n
    --> ⊢ ∑ x ∈ range 2 ×ˢ range 2, (X p q r s + X q p s r) * spinRdm₂ 7 ψ x.1 x.2 (φ p) (φ q) (φ r) (φ s) = X p q r s * r2 m p q r s + X q p s r * r2 m q p s r
    rw [r2s m p q, ← add_mul, ← mul_sum, sum_product, r2]; congr 1
    --> ⊢ ∑ x ∈ range 2, ∑ y ∈ range 2, spinRdm₂ 7 ψ (x, y).1 (x, y).2 (φ p) (φ q) (φ r) (φ s) = ∑ a ∈ range 2, ∑ b ∈ range 2, m.Γ (2 * p + a) (2 * q + b) (2 * r + a) (2 * s + b)
    refine sum_congr rfl fun a ha => sum_congr rfl fun b hb => ?_
    --> a : ℕ;  ha : a ∈ range 2;  b : ℕ;  hb : b ∈ range 2
    --> ⊢ spinRdm₂ 7 ψ (a, b).1 (a, b).2 (φ p) (φ q) (φ r) (φ s) = m.Γ (2 * p + a) (2 * q + b) (2 * r + a) (2 * s + b)
    rw [m2 _ (lt ha (mem_range.1 hp)) _ (lt hb (mem_range.1 hq)) _ (lt ha (mem_range.1 hr)) _ (lt hb (mem_range.1 hs)) (by simp) (by simp)]; /-> ⊢ … = spinRdm₂ 7 ψ ((2 * p + a) % 2) ((2 * q + b) % 2) (φ ((2 * p + a) / 2)) (φ ((2 * q + b) / 2)) (φ ((2 * r + a) / 2)) (φ ((2 * s + b) / 2)) -/ simp only [dv _ a ha, dv _ b hb]
end
end

-- Module G9
section
open QM Numerics Finset
lemma pack {n : ℕ} (a b : ℕ → ℕ) (ha : ∀ k < n, a k < 4294967296) (hb : ∀ k < n, b k < 4294967296) :
    ∑ k ∈ range ((n+1)/2), pmu ((if 2*k < n then a (2*k) else 0) + 4294967296*(if 2*k+1 < n then a (2*k+1) else 0)) ((if 2*k < n then b (2*k) else 0) + 4294967296*(if 2*k+1 < n then b (2*k+1) else 0)) = ∑ k ∈ range n, a k*b k := by
  have p (x y u v) (h : x < 4294967296) (k : u < 4294967296) : pmu (x+4294967296*y) (u+4294967296*v) = x*u+y*v := by
    unfold pmu; /-> ⊢ (x + 4294967296 * y) % 4294967296 * ((u + 4294967296 * v) % 4294967296) + (x + 4294967296 * y) / 4294967296 * ((u + 4294967296 * v) / 4294967296) = x * u + y * v -/ rw [show (x+4294967296*y)%4294967296 = x by omega, show (x+4294967296*y)/4294967296 = y by omega, show (u+4294967296*v)%4294967296 = u by omega, show (u+4294967296*v)/4294967296 = v by omega]
  have s (f : ℕ → ℕ) (m) : ∑ k ∈ range m, (f (2*k)+f (2*k+1)) = ∑ k ∈ range (2*m), f k := by
    induction m with
    --> ⊢ ∑ k ∈ range 0, (f (2 * k) + f (2 * k + 1)) = ∑ k ∈ range (2 * 0), f k
    | zero => rfl
    --> ih : ∑ k ∈ range m, (f (2 * k) + f (2 * k + 1)) = ∑ k ∈ range (2 * m), f k
    --> ⊢ ∑ k ∈ range (m + 1), (f (2 * k) + f (2 * k + 1)) = ∑ k ∈ range (2 * (m + 1)), f k
    | succ m ih => rw [sum_range_succ, ih, Nat.mul_succ, sum_range_succ, sum_range_succ, add_assoc]
  refine Eq.trans (sum_congr rfl fun k _ => p _ _ _ _ (by split_ifs with h; exacts [ha _ h, by simp]) (by split_ifs with h; exacts [hb _ h, by simp])) ((s (fun k => (if k < n then a k else 0)*(if k < n then b k else 0)) _).trans ?_)
  --> ⊢ (∑ k ∈ range (2 * ((n + 1) / 2)), (if k < n then a k else 0) * if k < n then b k else 0) = ∑ k ∈ range n, a k * b k
  exact (sum_subset_zero_on_sdiff (range_mono (by omega)) (fun k h => by simp only [mem_sdiff, mem_range] at h; simp [h.2]) fun k h => by simp [mem_range.1 h]).symm
lemma ptri {n} {F M M' : ℕ → ℕ → ℝ} (h : psd n fun i j => F i j - if j < i then 2*M i j else if j = i then M i j else 0)
    (s : ∀ i < n, ∀ j < n, M' i j = M' j i) (e : ∀ i < n, ∀ j < n, M i j = M' i j) : psd n fun i j => F i j - M' i j := fun x => by
  have k := quad_le h x
  --> k : quad n (fun i j => if j < i then 2 * M i j else if j = i then M i j else 0) x ≤ quad n F x
  change 0 ≤ QM.quad n _ x; rw [quad_sub, sub_nonneg]; refine le_of_eq_of_le ?_ k
  --> ⊢ quad n M' x = quad n (fun i j => if j < i then 2 * M i j else if j = i then M i j else 0) x
  refine mul_left_cancel₀ (two_ne_zero' ℝ) ?_; rw [two_mul, two_mul]; unfold QM.quad
  --> ⊢ ∑ i ∈ range n, ∑ j ∈ range n, x i * M' i j * x j + ∑ i ∈ range n, ∑ j ∈ range n, x i * M' i j * x j = ∑ i ∈ range n, ∑ j ∈ range n, x i * … i j * x j + ∑ i ∈ range n, ∑ j ∈ range n, x i * (fun i j => if j < i then 2 * M i j else if j = i then M i j else 0) i j * x j
  conv_rhs => rhs; rw [sum_comm]
  --> ⊢ … = … + ∑ y ∈ range n, ∑ x_1 ∈ range n, x x_1 * … x_1 y * x y
  simp only [← sum_add_distrib]; refine scg fun i hi => scg fun j hj => ?_
  --> i : ℕ;  hi : i < n;  j : ℕ;  hj : j < n
  --> ⊢ x i * M' i j * x j + x i * M' i j * x j = (x i * …) * x j + (x j * if i < j then 2 * M j i else if i = j then M j i else 0) * x i
  rw [e i hi j hj, e j hj i hi, s j hj i hi]; /-> ⊢ … = (x i * if j < i then 2 * M' i j else if j = i then M' i j else 0) * x j + (x j * if i < j then 2 * M' i j else if i = j then M' i j else 0) * x i -/ split_ifs <;> first | omega | ring
end

-- Module TwoLA
def TwoLA.Facts : Prop :=
  (∀ «c» : ℕ, «c» < (4 : ℕ) → (∀ «P» : ℕ, «P» < (Numerics.«npr_LA» «c») → (((Numerics.«pA_LA» «c» «P») < (Numerics.«nO_LA»)) ∧ (((Numerics.«pB_LA» «c» «P») < (Numerics.«nO_LA»)) ∧ ((Numerics.«xo» (Numerics.«ocl_LA» (Numerics.«pA_LA» «c» «P»)) (Numerics.«ocl_LA» … (the rest restates the numerics in Lean)
section
open QM Numerics Finset Real QM.Gaussian
noncomputable section
set_option maxHeartbeats 300000
lemma gaP_r_LA (a b c d) : gaPr_LA a b c d = if pcl_LA a b = pcl_LA c d then ∑ k ∈ range (gaK_LA (pcl_LA a b)), gaL_LA (a*nO_LA+b) k*gaL_LA (c*nO_LA+d) k + gaK_LA (pcl_LA a b)*oL_LA*oL_LA else 0 := by
  have l (P k) : gaL_LA P k < 4294967296 := Nat.mod_lt _ (by simp)
  unfold gaPr_LA; dsimp only; split_ifs with h e
  --> h : pcl_LA a b = pcl_LA c d
  --> e : pcl_LA ((a * nO_LA + b) / nO_LA) ((a * nO_LA + b) % nO_LA) = pcl_LA a b ∧ pcl_LA ((c * nO_LA + d) / nO_LA) ((c * nO_LA + d) % nO_LA) = pcl_LA a b
  --> ⊢ ∑ k ∈ range ((gaK_LA (pcl_LA a b) + 1) / 2), pmu (gaZ_LA (a * nO_LA + b) k) (gaZ_LA (c * nO_LA + d) k) + gaK_LA (pcl_LA a b) * oL_LA * oL_LA = …
  · simp only [gaZ_LA, e.1, e.2]; /-> ⊢ ∑ x ∈ …, pmu ((if 2 * x < gaK_LA (pcl_LA a b) then gaL_LA (a * nO_LA + b) (2 * x) else 0) + 4294967296 * if 2 * x + 1 < gaK_LA (pcl_LA a b) then gaL_LA (a * nO_LA + b) (2 * x + 1) else 0) ((if 2 * x < gaK_LA (pcl_LA a b) then gaL_LA (c * nO_LA + d) (2 * x) else 0) + 4294967296 * if 2 * x + 1 < gaK_LA (pcl_LA a b) then gaL_LA (c * nO_LA + d) (2 * x + 1) else 0) + gaK_LA (pcl_LA a b) * oL_LA * oL_LA = … -/ rw [pack (gaL_LA (a*nO_LA+b)) (gaL_LA (c*nO_LA+d)) (fun _ _ => l _ _) (fun _ _ => l _ _)]
  --> h : pcl_LA a b = pcl_LA c d
  --> e : ¬(pcl_LA ((a * nO_LA + b) / nO_LA) ((a * nO_LA + b) % nO_LA) = pcl_LA a b ∧ pcl_LA ((c * nO_LA + d) / nO_LA) ((c * nO_LA + d) % nO_LA) = pcl_LA a b)
  --> ⊢ … = ∑ k ∈ range (gaK_LA (pcl_LA a b)), gaL_LA (a * nO_LA + b) k * gaL_LA (c * nO_LA + d) k + gaK_LA (pcl_LA a b) * oL_LA * oL_LA
  all_goals rfl
lemma gaP_m_LA (a b c d) : gaP_LA a b c d = gaPr_LA a b c d := by
  have s (a b c d) : gaPr_LA a b c d = gaPr_LA c d a b := by (by_cases h : pcl_LA a b = pcl_LA c d); (simp only [gaP_r_LA, h, mul_comm (gaL_LA (a*nO_LA+b) _)]); /-> h : ¬pcl_LA a b = pcl_LA c d -/ simp only [gaP_r_LA, h, Ne.symm h, if_false]
  unfold gaP_LA; extract_lets u i P Q; split_ifs with h; swap; /-> u i P Q : ℕ;  h : ¬((ggf_LA P = a ∧ ggg_LA P = b) ∧ ggf_LA Q = c ∧ ggg_LA Q = d ∨ (ggf_LA P = c ∧ ggg_LA P = d) ∧ ggf_LA Q = a ∧ ggg_LA Q = b)  ⊢ gaPr_LA a b c d = gaPr_LA a b c d -/ rfl
  --> u i P Q : ℕ
  --> h : (ggf_LA P = a ∧ ggg_LA P = b) ∧ ggf_LA Q = c ∧ ggg_LA Q = d ∨ (ggf_LA P = c ∧ ggg_LA P = d) ∧ ggf_LA Q = a ∧ ggg_LA Q = b
  --> ⊢ gaPt_LA i = gaPr_LA a b c d
  unfold gaPt_LA; simp only [P,Q] at h; clear_value i; generalize gaPr_LA = F at *
  --> h : (ggf_LA (gaPw_LA (i / 32)) = a ∧ ggg_LA (gaPw_LA (i / 32)) = b) ∧ ggf_LA (gaPq_LA i) = c ∧ ggg_LA (gaPq_LA i) = d ∨ (ggf_LA (gaPw_LA (i / 32)) = c ∧ ggg_LA (gaPw_LA (i / 32)) = d) ∧ ggf_LA (gaPq_LA i) = a ∧ ggg_LA (gaPq_LA i) = b
  --> F : ℕ → ℕ → ℕ → ℕ → ℕ;  s : ∀ (a b c d : ℕ), F a b c d = F c d a b
  --> ⊢ F (ggf_LA (gaPw_LA (i / 32))) (ggg_LA (gaPw_LA (i / 32))) (ggf_LA (gaPq_LA i)) (ggg_LA (gaPq_LA i)) = F a b c d
  casesm* _ ∨ _, _ ∧ _ <;> grind
lemma gapk_LA : PK nO_LA gaG_LA := by
  have := pk_gram nO_LA pcl_LA (fun _ _ => xo_lt _ _) gaK_LA fun p q k => ((gaL_LA (p*nO_LA+q) k:ℝ)-oL_LA)*sL_LA
  --> this : PK nO_LA fun p q r s => if pcl_LA p q = pcl_LA r s then ∑ k ∈ range (gaK_LA (pcl_LA p q)), (↑(gaL_LA (p * nO_LA + q) k) - ↑oL_LA) * sL_LA * ((↑(gaL_LA (r * nO_LA + s) k) - ↑oL_LA) * sL_LA) else 0
  refine (congrArg (PK nO_LA) ?_).mp this; ext p q r s
  --> p q r s : ℕ
  --> ⊢ (if pcl_LA p q = pcl_LA r s then ∑ k ∈ range (gaK_LA (pcl_LA p q)), (↑(gaL_LA (p * nO_LA + q) k) - ↑oL_LA) * sL_LA * ((↑(gaL_LA (r * nO_LA + s) k) - ↑oL_LA) * sL_LA) else 0) = gaG_LA p q r s
  by_cases h : pcl_LA p q = pcl_LA r s
  --> h : pcl_LA p q = pcl_LA r s
  · simp only [mul_mul_mul_comm _ sL_LA, ← sum_mul, offdot, gaG_LA, gap_LA, gan_LA, gaP_m_LA, gaP_r_LA, gaS_LA, h, if_true, sLL_LA]
  --> h : ¬pcl_LA p q = pcl_LA r s
  · simp [gaG_LA, gap_LA, gan_LA, h]
lemma gtP_r_LA (a b c d) : gtPr_LA a b c d = if pcl_LA a b = pcl_LA c d then ∑ k ∈ range (gtK_LA (pcl_LA a b)), gtL_LA (a*nO_LA+b) k*gtL_LA (c*nO_LA+d) k + gtK_LA (pcl_LA a b)*oL_LA*oL_LA else 0 := by
  have l (P k) : gtL_LA P k < 4294967296 := Nat.mod_lt _ (by simp)
  unfold gtPr_LA; dsimp only; split_ifs with h e
  --> h : pcl_LA a b = pcl_LA c d
  --> e : pcl_LA ((a * nO_LA + b) / nO_LA) ((a * nO_LA + b) % nO_LA) = pcl_LA a b ∧ pcl_LA ((c * nO_LA + d) / nO_LA) ((c * nO_LA + d) % nO_LA) = pcl_LA a b
  --> ⊢ ∑ k ∈ range ((gtK_LA (pcl_LA a b) + 1) / 2), pmu (gtZ_LA (a * nO_LA + b) k) (gtZ_LA (c * nO_LA + d) k) + gtK_LA (pcl_LA a b) * oL_LA * oL_LA = …
  · simp only [gtZ_LA, e.1, e.2]; /-> ⊢ ∑ x ∈ …, pmu ((if 2 * x < gtK_LA (pcl_LA a b) then gtL_LA (a * nO_LA + b) (2 * x) else 0) + 4294967296 * if 2 * x + 1 < gtK_LA (pcl_LA a b) then gtL_LA (a * nO_LA + b) (2 * x + 1) else 0) ((if 2 * x < gtK_LA (pcl_LA a b) then gtL_LA (c * nO_LA + d) (2 * x) else 0) + 4294967296 * if 2 * x + 1 < gtK_LA (pcl_LA a b) then gtL_LA (c * nO_LA + d) (2 * x + 1) else 0) + gtK_LA (pcl_LA a b) * oL_LA * oL_LA = … -/ rw [pack (gtL_LA (a*nO_LA+b)) (gtL_LA (c*nO_LA+d)) (fun _ _ => l _ _) (fun _ _ => l _ _)]
  --> h : pcl_LA a b = pcl_LA c d
  --> e : ¬(pcl_LA ((a * nO_LA + b) / nO_LA) ((a * nO_LA + b) % nO_LA) = pcl_LA a b ∧ pcl_LA ((c * nO_LA + d) / nO_LA) ((c * nO_LA + d) % nO_LA) = pcl_LA a b)
  --> ⊢ … = ∑ k ∈ range (gtK_LA (pcl_LA a b)), gtL_LA (a * nO_LA + b) k * gtL_LA (c * nO_LA + d) k + gtK_LA (pcl_LA a b) * oL_LA * oL_LA
  all_goals rfl
lemma gtP_m_LA (a b c d) : gtP_LA a b c d = gtPr_LA a b c d := by
  have s (a b c d) : gtPr_LA a b c d = gtPr_LA c d a b := by (by_cases h : pcl_LA a b = pcl_LA c d); (simp only [gtP_r_LA, h, mul_comm (gtL_LA (a*nO_LA+b) _)]); simp only [gtP_r_LA, h, Ne.symm h, if_false]
  unfold gtP_LA; extract_lets u i P Q; split_ifs with h; swap; /-> u i P Q : ℕ;  h : ¬((ggf_LA P = a ∧ ggg_LA P = b) ∧ ggf_LA Q = c ∧ ggg_LA Q = d ∨ (ggf_LA P = c ∧ ggg_LA P = d) ∧ ggf_LA Q = a ∧ ggg_LA Q = b)  ⊢ gtPr_LA a b c d = gtPr_LA a b c d -/ rfl
  --> u i P Q : ℕ
  --> h : (ggf_LA P = a ∧ ggg_LA P = b) ∧ ggf_LA Q = c ∧ ggg_LA Q = d ∨ (ggf_LA P = c ∧ ggg_LA P = d) ∧ ggf_LA Q = a ∧ ggg_LA Q = b
  --> ⊢ gtPt_LA i = gtPr_LA a b c d
  unfold gtPt_LA; simp only [P,Q] at h; clear_value i; generalize gtPr_LA = F at *
  --> h : (ggf_LA (gtPw_LA (i / 32)) = a ∧ ggg_LA (gtPw_LA (i / 32)) = b) ∧ ggf_LA (gtPq_LA i) = c ∧ ggg_LA (gtPq_LA i) = d ∨ (ggf_LA (gtPw_LA (i / 32)) = c ∧ ggg_LA (gtPw_LA (i / 32)) = d) ∧ ggf_LA (gtPq_LA i) = a ∧ ggg_LA (gtPq_LA i) = b
  --> F : ℕ → ℕ → ℕ → ℕ → ℕ;  s : ∀ (a b c d : ℕ), F a b c d = F c d a b
  --> ⊢ F (ggf_LA (gtPw_LA (i / 32))) (ggg_LA (gtPw_LA (i / 32))) (ggf_LA (gtPq_LA i)) (ggg_LA (gtPq_LA i)) = F a b c d
  casesm* _ ∨ _, _ ∧ _ <;> grind
lemma gtpk_LA : PK nO_LA gtG_LA := by
  have := pk_gram nO_LA pcl_LA (fun _ _ => xo_lt _ _) gtK_LA fun p q k => ((gtL_LA (p*nO_LA+q) k:ℝ)-oL_LA)*sL_LA
  --> this : PK nO_LA fun p q r s => if pcl_LA p q = pcl_LA r s then ∑ k ∈ range (gtK_LA (pcl_LA p q)), (↑(gtL_LA (p * nO_LA + q) k) - ↑oL_LA) * sL_LA * ((↑(gtL_LA (r * nO_LA + s) k) - ↑oL_LA) * sL_LA) else 0
  refine (congrArg (PK nO_LA) ?_).mp this; ext p q r s
  --> p q r s : ℕ
  --> ⊢ (if pcl_LA p q = pcl_LA r s then ∑ k ∈ range (gtK_LA (pcl_LA p q)), (↑(gtL_LA (p * nO_LA + q) k) - ↑oL_LA) * sL_LA * ((↑(gtL_LA (r * nO_LA + s) k) - ↑oL_LA) * sL_LA) else 0) = gtG_LA p q r s
  by_cases h : pcl_LA p q = pcl_LA r s
  --> h : pcl_LA p q = pcl_LA r s
  · simp only [mul_mul_mul_comm _ sL_LA, ← sum_mul, offdot, gtG_LA, gtp_LA, gtn_LA, gtP_m_LA, gtP_r_LA, gtS_LA, h, if_true, sLL_LA]
  --> h : ¬pcl_LA p q = pcl_LA r s
  · simp [gtG_LA, gtp_LA, gtn_LA, h]
lemma gqP_r_LA (a b c d) : gqPr_LA a b c d = if pcl_LA a b = pcl_LA c d then ∑ k ∈ range (gqK_LA (pcl_LA a b)), gqL_LA (a*nO_LA+b) k*gqL_LA (c*nO_LA+d) k + gqK_LA (pcl_LA a b)*oL_LA*oL_LA else 0 := by
  have l (P k) : gqL_LA P k < 4294967296 := Nat.mod_lt _ (by simp)
  unfold gqPr_LA; dsimp only; split_ifs with h e
  --> h : pcl_LA a b = pcl_LA c d
  --> e : pcl_LA ((a * nO_LA + b) / nO_LA) ((a * nO_LA + b) % nO_LA) = pcl_LA a b ∧ pcl_LA ((c * nO_LA + d) / nO_LA) ((c * nO_LA + d) % nO_LA) = pcl_LA a b
  --> ⊢ ∑ k ∈ range ((gqK_LA (pcl_LA a b) + 1) / 2), pmu (gqZ_LA (a * nO_LA + b) k) (gqZ_LA (c * nO_LA + d) k) + gqK_LA (pcl_LA a b) * oL_LA * oL_LA = …
  · simp only [gqZ_LA, e.1, e.2]; /-> ⊢ ∑ x ∈ …, pmu ((if 2 * x < gqK_LA (pcl_LA a b) then gqL_LA (a * nO_LA + b) (2 * x) else 0) + 4294967296 * if 2 * x + 1 < gqK_LA (pcl_LA a b) then gqL_LA (a * nO_LA + b) (2 * x + 1) else 0) ((if 2 * x < gqK_LA (pcl_LA a b) then gqL_LA (c * nO_LA + d) (2 * x) else 0) + 4294967296 * if 2 * x + 1 < gqK_LA (pcl_LA a b) then gqL_LA (c * nO_LA + d) (2 * x + 1) else 0) + gqK_LA (pcl_LA a b) * oL_LA * oL_LA = … -/ rw [pack (gqL_LA (a*nO_LA+b)) (gqL_LA (c*nO_LA+d)) (fun _ _ => l _ _) (fun _ _ => l _ _)]
  --> h : pcl_LA a b = pcl_LA c d
  --> e : ¬(pcl_LA ((a * nO_LA + b) / nO_LA) ((a * nO_LA + b) % nO_LA) = pcl_LA a b ∧ pcl_LA ((c * nO_LA + d) / nO_LA) ((c * nO_LA + d) % nO_LA) = pcl_LA a b)
  --> ⊢ … = ∑ k ∈ range (gqK_LA (pcl_LA a b)), gqL_LA (a * nO_LA + b) k * gqL_LA (c * nO_LA + d) k + gqK_LA (pcl_LA a b) * oL_LA * oL_LA
  all_goals rfl
lemma gqP_m_LA (a b c d) : gqP_LA a b c d = gqPr_LA a b c d := by
  have s (a b c d) : gqPr_LA a b c d = gqPr_LA c d a b := by (by_cases h : pcl_LA a b = pcl_LA c d); (simp only [gqP_r_LA, h, mul_comm (gqL_LA (a*nO_LA+b) _)]); simp only [gqP_r_LA, h, Ne.symm h, if_false]
  unfold gqP_LA; extract_lets u i P Q; split_ifs with h; swap; /-> u i P Q : ℕ;  h : ¬((ggf_LA P = a ∧ ggg_LA P = b) ∧ ggf_LA Q = c ∧ ggg_LA Q = d ∨ (ggf_LA P = c ∧ ggg_LA P = d) ∧ ggf_LA Q = a ∧ ggg_LA Q = b)  ⊢ gqPr_LA a b c d = gqPr_LA a b c d -/ rfl
  --> u i P Q : ℕ
  --> h : (ggf_LA P = a ∧ ggg_LA P = b) ∧ ggf_LA Q = c ∧ ggg_LA Q = d ∨ (ggf_LA P = c ∧ ggg_LA P = d) ∧ ggf_LA Q = a ∧ ggg_LA Q = b
  --> ⊢ gqPt_LA i = gqPr_LA a b c d
  unfold gqPt_LA; simp only [P,Q] at h; clear_value i; generalize gqPr_LA = F at *
  --> h : (ggf_LA (gqPw_LA (i / 32)) = a ∧ ggg_LA (gqPw_LA (i / 32)) = b) ∧ ggf_LA (gqPq_LA i) = c ∧ ggg_LA (gqPq_LA i) = d ∨ (ggf_LA (gqPw_LA (i / 32)) = c ∧ ggg_LA (gqPw_LA (i / 32)) = d) ∧ ggf_LA (gqPq_LA i) = a ∧ ggg_LA (gqPq_LA i) = b
  --> F : ℕ → ℕ → ℕ → ℕ → ℕ;  s : ∀ (a b c d : ℕ), F a b c d = F c d a b
  --> ⊢ F (ggf_LA (gqPw_LA (i / 32))) (ggg_LA (gqPw_LA (i / 32))) (ggf_LA (gqPq_LA i)) (ggg_LA (gqPq_LA i)) = F a b c d
  casesm* _ ∨ _, _ ∧ _ <;> grind
lemma gqpk_LA : PK nO_LA gqG_LA := by
  have := pk_gram nO_LA pcl_LA (fun _ _ => xo_lt _ _) gqK_LA fun p q k => ((gqL_LA (p*nO_LA+q) k:ℝ)-oL_LA)*sL_LA
  --> this : PK nO_LA fun p q r s => if pcl_LA p q = pcl_LA r s then ∑ k ∈ range (gqK_LA (pcl_LA p q)), (↑(gqL_LA (p * nO_LA + q) k) - ↑oL_LA) * sL_LA * ((↑(gqL_LA (r * nO_LA + s) k) - ↑oL_LA) * sL_LA) else 0
  refine (congrArg (PK nO_LA) ?_).mp this; ext p q r s
  --> p q r s : ℕ
  --> ⊢ (if pcl_LA p q = pcl_LA r s then ∑ k ∈ range (gqK_LA (pcl_LA p q)), (↑(gqL_LA (p * nO_LA + q) k) - ↑oL_LA) * sL_LA * ((↑(gqL_LA (r * nO_LA + s) k) - ↑oL_LA) * sL_LA) else 0) = gqG_LA p q r s
  by_cases h : pcl_LA p q = pcl_LA r s
  --> h : pcl_LA p q = pcl_LA r s
  · simp only [mul_mul_mul_comm _ sL_LA, ← sum_mul, offdot, gqG_LA, gqp_LA, gqn_LA, gqP_m_LA, gqP_r_LA, gqS_LA, h, if_true, sLL_LA]
  --> h : ¬pcl_LA p q = pcl_LA r s
  · simp [gqG_LA, gqp_LA, gqn_LA, h]
def XX_LA (p q r s : ℕ) := gaG_LA p r s q - gtG_LA p r s q - 2*gtG_LA p s r q + gqG_LA p q r s - SpinOrbitals.δ q s*Ym_LA p r
lemma Xs_e_LA (p q r s) : XX_LA p q r s + XX_LA q p s r = Xs_LA p q r s := by
  simp only [Xs_LA, XX_LA, Xp_LA, Xm_LA, gaG_LA, gtG_LA, gqG_LA, dlt, SpinOrbitals.δ]; push_cast
  by_cases a : q = s <;> by_cases b : p = r <;> simp only [a, b, if_true, if_false, or_true, or_false] <;> ring
lemma twoo_LA (C : CoreLA.Facts) (h : TwoLA.Facts) {W : Config 2 → ℝ} (hW : Weight W) (k : ∀ᵐ x : Config 2, 0 < gk nG_LA fc_LA fb_LA (x 0-x 1) ∧ 1 ≤ gk nG_LA fc_LA fb_LA (x 0-x 1) * W x) (u) (hu : Trial u) :
    S4 nO_LA (fun p q r s => (XX_LA p q r s + XX_LA q p s r) * ((∫ y, orb_LA p (y 0) * orb_LA q (y 1) * u y) * ∫ y, orb_LA r (y 0) * orb_LA s (y 1) * u y)) ≤ ∫ x, W x * u x^2 := by
  obtain ⟨h1,h2,h3,h4,h5,h6,-⟩ := h
  --> h1 : ∀ c < 4, ∀ P < npr_LA c, pA_LA c P < nO_LA ∧ pB_LA c P < nO_LA ∧ xo (ocl_LA (pA_LA c P)) (ocl_LA (pB_LA c P)) = c
  --> h2 : ∀ p < nO_LA, ∀ q < nO_LA, ∑ c ∈ range 4, ∑ P ∈ range (npr_LA c), ((if pA_LA c P = p ∧ pB_LA c P = q then pw_LA c P else 0) + if pB_LA c P = p ∧ pA_LA c P = q then pw_LA c P else 0) = 2
  --> h3 : ∀ c < 4, ∀ s < 2, ∀ i < npr_LA c, rcl_LA (rof_LA c s + i) = c ∧ rsg_LA (rof_LA c s + i) = s ∧ ∀ k < npr_LA c, 0 < Yn_LA (rof_LA c s + i) k ∧ Yn_LA (rof_LA c s + i) k / 16777216 < 4294967296 ∧ Xn_LA (rof_LA c s + i) k = Xn_LA (rof_LA c s + k) i
  --> h4 : ∀ c < 4, ∀ s < 2, psd (npr_LA c) fun i j => (↑(Fn_LA (rof_LA c s + i) j) - ↑oF_LA) * iF_LA - Fb_LA c s i j - if i = j then 1e-6 else 0
  --> h5 : ∀ c < 4, ∀ s < 2, psd (npr_LA c) fun i j => (↑(Xn_LA (rof_LA c s + i) j) - ↑oX_LA) * iX_LA - Xb_LA c s i j
  --> h6 : ∀ c < 4, ∀ s < 2, psd (npr_LA c) fun i j => (↑(Fn_LA (rof_LA c s + i) j) - ↑oF_LA) * iF_LA - if j < i then 2 * (Mt_LA c (rof_LA c s + i) (rof_LA c s + j) * (iF_LA * iF_LA * iX_LA)) else if j = i then Mt_LA c (rof_LA c s + i) (rof_LA c s + j) * (iF_LA * iF_LA * iX_LA) else 0
  have z (p q r s) (e : xo (ocl_LA p) (ocl_LA q) ≠ xo (ocl_LA r) (ocl_LA s)) : XX_LA p q r s = 0 := by
    have d : SpinOrbitals.δ q s*Ym_LA p r = 0 := by unfold SpinOrbitals.δ Ym_LA; split_ifs with a b; exact absurd (by rw [a,b]) e; /-> a : q = s;  b : ¬ocl_LA p = ocl_LA r  ⊢ 1 * 0 = 0 -/ all_goals simp
    have a := xo_ne e; rw [xo_comm (ocl_LA q)] at a
    --> a : xo (ocl_LA p) (ocl_LA r) ≠ xo (ocl_LA s) (ocl_LA q)
    have b := xo_ne (xo_comm (ocl_LA r) _ ▸ e); rw [xo_comm (ocl_LA q)] at b
    --> b : xo (ocl_LA p) (ocl_LA s) ≠ xo (ocl_LA r) (ocl_LA q)
    simp [XX_LA, gaG_LA, gtG_LA, gqG_LA, gap_LA, gan_LA, gtp_LA, gtn_LA, gqp_LA, gqn_LA, pcl_LA, a, b, d, e]
  refine twob (X := fun p q r s => XX_LA p q r s + XX_LA q p s r) ⟨_,_,_,rfl⟩ hW hu To_LA (Po_LA C) k h1 h2 (fun _ _ _ _ => add_comm _ _) (fun p q r s e => by rw [z _ _ _ _ e, z _ _ _ _ (by rwa [xo_comm, xo_comm (ocl_LA s)]), add_zero]) fun c hc s hs F e p => ?_
  --> c : ℕ;  hc : c < 4;  s : ℕ;  hs : s < 2;  F : ℕ → ℕ → ℝ
  --> e : F = fun P Q => 2 * (I4 (gk nG_LA fc_LA fb_LA) (orb_LA (pA_LA c P)) (orb_LA (pA_LA c Q)) (orb_LA (pB_LA c P)) (orb_LA (pB_LA c Q)) + (-1) ^ s * I4 (gk nG_LA fc_LA fb_LA) (orb_LA (pA_LA c P)) (orb_LA (pB_LA c Q)) (orb_LA (pB_LA c P)) (orb_LA (pA_LA c Q)))
  --> p : psd (npr_LA c) F
  --> ⊢ ∀ (d : ℕ → ℝ), ∃ y, quad (npr_LA c) (fun P Q => ↑(pw_LA c P * pw_LA c Q) * 0.125 * (XX_LA (pA_LA c P) (pB_LA c P) (pA_LA c Q) (pB_LA c Q) + XX_LA (pB_LA c P) (pA_LA c P) (pB_LA c Q) (pA_LA c Q) + (-1) ^ s * (XX_LA (pA_LA c P) (pB_LA c P) (pB_LA c Q) (pA_LA c Q) + XX_LA (pB_LA c P) (pA_LA c P) (pA_LA c Q) (pB_LA c Q)))) d ≤ 2 * ∑ i ∈ range (npr_LA c), y i * d i - quad (npr_LA c) F y
  obtain rfl : F = Fb_LA c s := by rw [e]; ext P Q; /-> P Q : ℕ  ⊢ 2 * (I4 (gk nG_LA fc_LA fb_LA) (orb_LA (pA_LA c P)) (orb_LA (pA_LA c Q)) (orb_LA (pB_LA c P)) (orb_LA (pB_LA c Q)) + (-1) ^ s * I4 (gk nG_LA fc_LA fb_LA) (orb_LA (pA_LA c P)) (orb_LA (pB_LA c Q)) (orb_LA (pB_LA c P)) (orb_LA (pA_LA c Q))) = Fb_LA c s P Q -/ simp only [Fb_LA, QD_m_LA, QD_r_LA, sgn_LA]
  --> ⊢ ∀ (d : ℕ → ℝ), ∃ y, … ≤ … - quad (npr_LA c) (Fb_LA c s) y
  simp only [Xs_e_LA]
  --> ⊢ ∀ (d : ℕ → ℝ), ∃ y, quad (npr_LA c) (fun P Q => ↑(pw_LA c P * pw_LA c Q) * 0.125 * (Xs_LA (pA_LA c P) (pB_LA c P) (pA_LA c Q) (pB_LA c Q) + (-1) ^ s * Xs_LA (pA_LA c P) (pB_LA c P) (pB_LA c Q) (pA_LA c Q))) d ≤ …
  refine blk (X := Xb_LA c s) (η := 0.000001) (by norm_num) p (h4 c hc s hs) (h5 c hc s hs) (ptri (h6 c hc s hs) (fun i _ j _ => ?_) fun i hi j hj => ?_)
  --> i : ℕ;  x✝¹ : i < npr_LA c;  j : ℕ;  x✝ : j < npr_LA c
  --> ⊢ ∑ k ∈ range (npr_LA c), (↑(Fn_LA (rof_LA c s + i) k) - ↑oF_LA) * iF_LA * ∑ l ∈ range (npr_LA c), (↑(Fn_LA (rof_LA c s + j) l) - ↑oF_LA) * iF_LA * ((↑(Xn_LA (rof_LA c s + k) l) - ↑oX_LA) * iX_LA) = ∑ k ∈ range (npr_LA c), (↑(Fn_LA (rof_LA c s + j) k) - ↑oF_LA) * iF_LA * ∑ l ∈ range (npr_LA c), (↑(Fn_LA (rof_LA c s + i) l) - ↑oF_LA) * iF_LA * ((↑(Xn_LA (rof_LA c s + k) l) - ↑oX_LA) * iX_LA)
  · simp only [mul_sum]; rw [sum_comm]; refine scg fun k hk => scg fun l hl => ?_
    --> k : ℕ;  hk : k < npr_LA c;  l : ℕ;  hl : l < npr_LA c
    --> ⊢ … * ((↑(Fn_LA (rof_LA c s + j) k) - ↑oF_LA) * iF_LA * ((↑(Xn_LA (rof_LA c s + l) k) - ↑oX_LA) * iX_LA)) = (↑(Fn_LA (rof_LA c s + j) k) - ↑oF_LA) * iF_LA * ((↑(Fn_LA (rof_LA c s + i) l) - ↑oF_LA) * iF_LA * …)
    rw [((h3 c hc s hs k hk).2.2 l hl).2.2]; /-> ⊢ … = … * (… * ((↑(Xn_LA (rof_LA c s + l) k) - ↑oX_LA) * iX_LA)) -/ ring
  --> i : ℕ;  hi : i < npr_LA c;  j : ℕ;  hj : j < npr_LA c
  --> ⊢ Mt_LA c (rof_LA c s + i) (rof_LA c s + j) * (iF_LA * iF_LA * iX_LA) = ∑ k ∈ range (npr_LA c), (↑(Fn_LA (rof_LA c s + i) k) - ↑oF_LA) * iF_LA * ∑ l ∈ range (npr_LA c), (↑(Fn_LA (rof_LA c s + j) l) - ↑oF_LA) * iF_LA * ((↑(Xn_LA (rof_LA c s + k) l) - ↑oX_LA) * iX_LA)
  have lF (i k) : Fn_LA i k < 4294967296 := Nat.mod_lt _ (by simp)
  have lX (i k) : Xn_LA i k < 4294967296 := Nat.mod_lt _ (by simp)
  have H := h3 c hc s hs
  --> H : ∀ i < npr_LA c, rcl_LA (rof_LA c s + i) = c ∧ rsg_LA (rof_LA c s + i) = s ∧ ∀ k < npr_LA c, 0 < Yn_LA (rof_LA c s + i) k ∧ Yn_LA (rof_LA c s + i) k / 16777216 < 4294967296 ∧ Xn_LA (rof_LA c s + i) k = Xn_LA (rof_LA c s + k) i
  trans (∑ k ∈ range (npr_LA c), ((Fn_LA (rof_LA c s+i) k:ℝ)-oF_LA)*((Yn_LA (rof_LA c s+j) k:ℝ)-oY_LA))*(iF_LA*iF_LA*iX_LA)
  --> ⊢ … = (∑ k ∈ range (npr_LA c), … * (↑(Yn_LA (rof_LA c s + j) k) - ↑oY_LA)) * (iF_LA * iF_LA * iX_LA)
  · have (a b : ℕ → ℕ) : ∑ k ∈ range (npr_LA c), a k*b k = (∑ k ∈ range (npr_LA c), a k*(b k/16777216))*16777216 + ∑ k ∈ range (npr_LA c), a k*(b k%16777216) := by
      simp only [sum_mul, ← sum_add_distrib, mul_assoc, ← mul_add, Nat.div_add_mod']
    rw [offdot, this, ← pack (Fn_LA _) (fun k => Yn_LA (rof_LA c s+j) k/16777216) (fun _ _ => lF _ _) (fun k hk => ((H j hj).2.2 k hk).2.1), ← pack (Fn_LA _) (fun k => Yn_LA (rof_LA c s+j) k%16777216) (fun _ _ => lF _ _) (fun k _ => (Nat.mod_lt _ (by simp)).trans (by simp))]; simp only [FP_LA, YH_LA, YL_LA, Mt_LA, Fs_LA, Ys_LA, (H i hi).1, (H j hj).1, Nat.cast_add, Nat.cast_mul, Nat.cast_ofNat]
  --> ⊢ (∑ k ∈ range (npr_LA c), … * (↑(Yn_LA (rof_LA c s + j) k) - ↑oY_LA)) * (iF_LA * iF_LA * iX_LA) = ∑ k ∈ range (npr_LA c), (↑(Fn_LA (rof_LA c s + i) k) - ↑oF_LA) * iF_LA * …
  rw [sum_mul]; refine scg fun k hk => ?_
  --> k : ℕ;  hk : k < npr_LA c  ⊢ … * (iF_LA * iF_LA * iX_LA) = …
  have y := ((H j hj).2.2 k hk).1
  --> y : 0 < Yn_LA (rof_LA c s + j) k
  simp only [Yn_LA, FP_LA, XP_LA, pack (n := npr_LA c) (Fn_LA (rof_LA c s+j)) (Xn_LA (rof_LA c s+k)) (fun _ _ => lF _ _) (fun _ _ => lX _ _), Fs_LA, Xt_LA, (H j hj).1, (H j hj).2.1, (H k hk).1, if_pos hk] at y ⊢
  --> y : 0 < ∑ k_1 ∈ range (npr_LA c), Fn_LA (rof_LA c s + j) k_1 * Xn_LA (rof_LA c s + k) k_1 + npr_LA c * oF_LA * oX_LA + oY_LA - (oX_LA * ∑ x ∈ range (npr_LA c), Fn_LA (rof_LA c s + j) x + oF_LA * ∑ x ∈ range (npr_LA c), Xn_LA (rof_LA c s + k) x)
  --> ⊢ … * (↑(∑ k_1 ∈ range (npr_LA c), Fn_LA (rof_LA c s + j) k_1 * Xn_LA (rof_LA c s + k) k_1 + npr_LA c * oF_LA * oX_LA + oY_LA - (oX_LA * ∑ x ∈ range (npr_LA c), Fn_LA (rof_LA c s + j) x + oF_LA * ∑ x ∈ range (npr_LA c), Xn_LA (rof_LA c s + k) x)) - ↑oY_LA) * (iF_LA * iF_LA * iX_LA) = …
  rw [Nat.cast_sub (Nat.lt_of_sub_pos y).le]; simp only [mul_mul_mul_comm _ iF_LA _ iX_LA, ← sum_mul, offdot]; push_cast; ring
end
end

-- Module LowLA
def LowLA.Facts : Prop :=
  (((0 : ℕ) < (Numerics.«nM_LA»)) ∧ (((Numerics.«mg_LA» (0 : ℕ)) ≤ (0 : ℝ)) ∧ (((Numerics.«mg_LA» (((Numerics.«nM_LA») - (1 : ℕ)) + (1 : ℕ))) ≤ (Numerics.«mg_LA» ((Numerics.«nM_LA») - (1 : ℕ)))) ∧ (∀ «i» : ℕ, «i» < (Numerics.«nM_LA») → (((0 : ℝ) ≤ (Numerics.«mg_LA» «i»)) ∧ … (the rest restates the numerics in Lean)
section
open QM Numerics Finset Real QM.Gaussian
noncomputable section
set_option maxHeartbeats 300000
lemma fin_LA (C : CoreLA.Facts) (O : OneLA.Facts) (T : TwoLA.Facts) (h : LowLA.Facts) : Bnd_LA ≤ (molecule 14 7 geometryA).groundEnergy := by
  obtain ⟨⟨m0,m1,m2,m3⟩,h2,⟨k0,u0,k1⟩,h4,⟨hY,hH⟩,h6,-⟩ := h
  --> m0 : 0 < nM_LA;  m1 : mg_LA 0 ≤ 0;  m2 : mg_LA (nM_LA - 1 + 1) ≤ mg_LA (nM_LA - 1)
  --> m3 : ∀ i < nM_LA, 0 ≤ mg_LA i ∧ 0 < flo_LA i ∧ 1 ≤ flo_LA i * (Pk_LA (mg_LA i) (mg_LA (i + 1)) 0 + ∑ k ∈ range 2, min 0 (Pk_LA (mg_LA i) (mg_LA (i + 1)) (k + 1)) + ccn_LA)
  --> h2 : ∀ c < 3, ∀ i < 9400, shf_LA c ≤ Pn_LA c (msh i) (msh (i + 1)) 0 + ∑ k ∈ range 6, min 0 (Pn_LA c (msh i) (msh (i + 1)) (k + 1))
  --> k0 : 0 ≤ kap_LA;  u0 : 0 ≤ mu_LA;  k1 : kap_LA + 8 * ∑ c ∈ range 3, posi (epd_LA c) ≤ 1
  --> h4 : psd nO_LA fun p q => dlt p q - ∑ i ∈ range (ol_LA p), OC_LA p i * ∑ j ∈ range (ol_LA q), OC_LA q j * Sp_LA (opr_LA p i) (opr_LA q j)
  --> hY : psd nO_LA fun p q => Ym_LA p q;  hH : psd nO_LA fun p q => HH_LA p q
  --> h6 : psd nO_LA fun p q => kap_LA * hP_LA p q + HH_LA p q + mu_LA * dlt p q - 13 * Ym_LA p q - ∑ r ∈ range nO_LA, (gaG_LA p r q r - nu_LA r * (gaG_LA p q r r + gaG_LA r r p q) + 3 * gtG_LA p r q r - 2 * (gqG_LA p r q r + gqG_LA r p r q) + gqG_LA p r r q + gqG_LA r p q r)
  rw [geo_LA, (regular_molecule _ _ _).le_groundEnergy_iff_states]; intro ψ hs
  --> ψ : (Fin 14 → Space) → ℝ;  hs : (molecule 14 7 (nucs Zn_LA Rn_LA)).IsState ψ
  --> ⊢ Bnd_LA ≤ (molecule 14 7 (nucs Zn_LA Rn_LA)).energy ψ
  have hψ := Energy.test hs
  --> hψ : Test ψ
  have p1 (j) : 0 < kw_LA j := posi_pos _
  have p2 (j s) : 0 < kv_LA j s := posi_pos _
  have p3 (j) := one_div_nonneg.2 (add_pos (p1 j) (p1 j)).le
  --> p3 : ∀ (j : ℕ), 0 ≤ 1 / (kw_LA j + kw_LA j)
  obtain ⟨W,eW⟩ : ∃ W : Space → ℝ, ∀ z, W z = 1/‖z‖ - ∑ j ∈ range nJ_LA, kkk_LA j*cg (kw_LA j+kw_LA j) ‖z‖ + ccn_LA := ⟨_, fun _ => rfl⟩
  have hW : Weight W := by rw [funext eW]; unfold cg; /-> ⊢ Weight fun x => 1 / ‖x‖ - ∑ j ∈ range nJ_LA, kkk_LA j * (1 / √(kw_LA j + kw_LA j) ^ 3 * rexp (-(1 / (kw_LA j + kw_LA j)) * ‖x‖ ^ 2)) + ccn_LA -/ fun_prop (disch := exact p3 _)
  have E := low_en (Z := Zn_LA) (R := Rn_LA) (sh := shf_LA) (S := nS_LA) (a := av_LA) (q := qs_LA) (C := Con_LA) (U := fun c r => ∑ j ∈ range nJ_LA, ∑ s ∈ range 3, kkk_LA j*kq_LA j c s*cg (kw_LA j+kv_LA j s) r) (K := fun r => ∑ j ∈ range nJ_LA, kkk_LA j*cg (kw_LA j+kw_LA j) r) hW eW (fun c => (posi_pos (epd_LA c)).le) k1 (ons (k := kkk_LA) Rn_LA (fun _ => posi_pos _) p1 p2) (fun c hc r hr => by
    --> c : ℕ;  hc : c < 3;  r : ℝ;  hr : r > 0
    --> ⊢ shf_LA c + kap_LA * ∑ s ∈ range nS_LA, qs_LA c s * rexp (-|av_LA s| * r ^ 2) - posi (epd_LA c) * (1 / r ^ 2) ≤ ∑ j ∈ range nJ_LA, ∑ s ∈ range 3, kkk_LA j * kq_LA j c s * cg (kw_LA j + kv_LA j s) r - Zn_LA c / r
    have := mle (((minorant_poles (posi (epd_LA c)) (-Zn_LA c) (.inl (posi_pos _))).add (.sum fun j _ => .sum fun s _ => minorant_gaussian (kkk_LA j*kq_LA j c s*(1/√(kw_LA j+kv_LA j s)^3)) (one_div_nonneg.2 (add_pos (p1 j) (p2 j s)).le))).add (.sum fun s _ => mgb (-(kap_LA*qs_LA c s)) (av_LA s))) (h2 c hc) hr
    --> this : shf_LA c ≤ posi (epd_LA c) / r ^ 2 + -Zn_LA c / r + ∑ j ∈ range nJ_LA, ∑ j_1 ∈ range 3, kkk_LA j * kq_LA j c j_1 * (1 / √(kw_LA j + kv_LA j j_1) ^ 3) * rexp (-(1 / (kw_LA j + kv_LA j j_1)) * r ^ 2) + ∑ j ∈ range nS_LA, -(kap_LA * qs_LA c j) * rexp (-|av_LA j| * r ^ 2)
    simp only [cg, neg_mul, mul_assoc, sum_neg_distrib, ← mul_sum] at this ⊢; linear_combination this) hψ hs.2.2.2
  --> E : enn Zn_LA Rn_LA - Con_LA - 91 * ccn_LA + 14 * ∑ c ∈ range 3, shf_LA c + kap_LA * ∑ i, ((∫ (x : Config 14), gradSqOf i ψ x) / 2 + ∫ (x : Config 14), pot nS_LA av_LA qs_LA Rn_LA (x i) * ψ x ^ 2) + ∑ i, ∑ j < i, ∫ (x : Config 14), W (x i - x j) * ψ x ^ 2 ≤ (molecule 14 7 (nucs Zn_LA Rn_LA)).energy ψ
  have pw' (z : Space) (hz : 0 < ‖z‖) : 0 < gk nG_LA fc_LA fb_LA z ∧ 1 ≤ gk nG_LA fc_LA fb_LA z * W z := by
    obtain ⟨i,a,b,c⟩ := findc mg_LA m0 (m1.trans hz.le) m2
    --> i : ℕ;  a : i < nM_LA;  b : mg_LA i ≤ ‖z‖;  c : mg_LA i < mg_LA (i + 1) → ‖z‖ ≤ mg_LA (i + 1)
    obtain ⟨d,e,f⟩ := m3 i a
    --> d : 0 ≤ mg_LA i;  e : 0 < flo_LA i
    --> f : 1 ≤ flo_LA i * (Pk_LA (mg_LA i) (mg_LA (i + 1)) 0 + ∑ k ∈ range 2, min 0 (Pk_LA (mg_LA i) (mg_LA (i + 1)) (k + 1)) + ccn_LA)
    have x : flo_LA i ≤ gk nG_LA fc_LA fb_LA z := (Minorant.sum (J := nG_LA) (n := 2) fun s _ => mgb (fc_LA s) (fb_LA s)).le_on_cell le_rfl d hz b c
    have y := ((minorant_poles (n := 2) 0 1 (by simp)).add (.sum (J := nJ_LA) fun j _ => minorant_gaussian (Kc_LA j) (p3 j))).le_on_cell le_rfl d hz b c
    refine ⟨e.trans_le x, f.trans (mul_le_mul x ?_ (nonneg_of_mul_nonneg_right (zero_le_one.trans f) e) (e.le.trans x))⟩
    --> ⊢ Pk_LA (mg_LA i) (mg_LA (i + 1)) 0 + ∑ k ∈ range 2, min 0 (Pk_LA (mg_LA i) (mg_LA (i + 1)) (k + 1)) + ccn_LA ≤ W z
    rw [eW]; refine add_le_add (y.trans_eq ?_) le_rfl
    --> ⊢ 0 / ‖z‖ ^ 2 + 1 / ‖z‖ + ∑ j ∈ range nJ_LA, Kc_LA j * rexp (-(1 / (kw_LA j + kw_LA j)) * ‖z‖ ^ 2) = 1 / ‖z‖ - ∑ j ∈ range nJ_LA, kkk_LA j * cg (kw_LA j + kw_LA j) ‖z‖
    simp only [Kc_LA, cg, neg_mul, mul_assoc, sum_neg_distrib]; /-> ⊢ 0 / ‖z‖ ^ 2 + 1 / ‖z‖ + -∑ x ∈ range nJ_LA, kkk_LA x * (1 / √(kw_LA x + kw_LA x) ^ 3 * rexp (-(1 / (kw_LA x + kw_LA x) * ‖z‖ ^ 2))) = 1 / ‖z‖ - ∑ x ∈ range nJ_LA, kkk_LA x * (1 / √(kw_LA x + kw_LA x) ^ 3 * rexp (-(1 / (kw_LA x + kw_LA x) * ‖z‖ ^ 2))) -/ ring
  obtain ⟨m,a,b⟩ := lifts (X := XX_LA) To_LA hψ hs.2.2.1 hs.2.2.2 (psd_congr h4 fun p _ q _ => by rw [orb_LA, orb_LA, ip_cc (fun _ => Tp_LA _) fun _ => Tp_LA _]; simp only [Sp_e_LA]; rfl) wv_LA hW (fun x y => by simp only [eW, norm_sub_rev x]) (oneb_LA O)
    (twoo_LA C T (hW.comp (Onto.pair 0 1)) (ae_distinct.mono fun x hx => pw' _ (norm_pos_iff.2 (sub_ne_zero.2 (hx 0 1 (by simp))))))
  --> m : SO
  --> a : (S2 nO_LA fun p q => hP_LA p q * r1 m p q) ≤ ∑ i, ((∫ (x : Config 14), gradSqOf i ψ x) / 2 + ∫ (x : Config 14), vv_LA (x i) * ψ x ^ 2) + 14 * dl_LA
  --> b : (S4 nO_LA fun p q r s => XX_LA p q r s * r2 m p q r s) ≤ ∑ i, ∑ j < i, ∫ (x : Config 14), W (x i - x j) * ψ x ^ 2
  have c := cert m (M := fun p q => kap_LA*hP_LA p q) (ν := nu_LA) gapk_LA gtpk_LA gqpk_LA hY hH u0 h6
  --> c : 0 ≤ ((S2 nO_LA fun p q => kap_LA * hP_LA p q * r1 m p q) + S4 nO_LA fun p q r s => (gaG_LA p r s q - gtG_LA p r s q - 2 * gtG_LA p s r q + gqG_LA p q r s - SpinOrbitals.δ q s * Ym_LA p r) * r2 m p q r s) + (14 * mu_LA + 2 * ∑ p ∈ range nO_LA, HH_LA p p + S2 nO_LA fun p q => nu_LA p * nu_LA q * gaG_LA p p q q + 4 * gqG_LA p q p q - 2 * gqG_LA p q q p)
  rw [show enn Zn_LA Rn_LA = En_LA from rfl] at E
  --> E : En_LA - Con_LA - 91 * ccn_LA + 14 * ∑ c ∈ range 3, shf_LA c + … + … ≤ …
  simp only [S2, mul_assoc kap_LA, ← mul_sum, XX_LA, vv_LA] at a b c
  --> b : (S4 nO_LA fun p q r s => (gaG_LA p r s q - gtG_LA p r s q - 2 * gtG_LA p s r q + gqG_LA p q r s - SpinOrbitals.δ q s * Ym_LA p r) * r2 m p q r s) ≤ …
  --> a : ∑ x ∈ range nO_LA, ∑ x_1 ∈ range nO_LA, hP_LA x x_1 * r1 m x x_1 ≤ ∑ i, (… + ∫ (x : Config 14), pot nS_LA av_LA qs_LA Rn_LA (x i) * ψ x ^ 2) + 14 * dl_LA
  --> c : 0 ≤ (kap_LA * ∑ i ∈ range nO_LA, ∑ i_1 ∈ range nO_LA, hP_LA i i_1 * r1 m i i_1 + …) + (… + ∑ x ∈ range nO_LA, ∑ x_1 ∈ range nO_LA, (nu_LA x * nu_LA x_1 * gaG_LA x x x_1 x_1 + 4 * gqG_LA x x_1 x x_1 - 2 * gqG_LA x x_1 x_1 x))
  unfold Bnd_LA; /-> ⊢ En_LA - Con_LA - 91 * ccn_LA + 14 * ∑ c ∈ range 3, shf_LA c - 14 * kap_LA * dl_LA - (14 * mu_LA + 2 * ∑ p ∈ range nO_LA, HH_LA p p + ∑ p ∈ range nO_LA, ∑ q ∈ range nO_LA, (nu_LA p * nu_LA q * gaG_LA p p q q + 4 * gqG_LA p q p q - 2 * gqG_LA p q q p)) ≤ … -/ linear_combination E + b + c + mul_le_mul_of_nonneg_left a k0
end
end

-- Module CoreLB
def CoreLB.Facts : Prop :=
  (∀ «l» : ℕ, «l» < (Numerics.«nO_LB») → (((Numerics.«ocl_LB» «l») < (4 : ℕ)) ∧ (∀ «j» : ℕ, «j» < (Numerics.«ol_LB» «l») → (∀ «i» : ℕ, «i» < (Numerics.«tn_LB» (Numerics.«pt_LB» (Numerics.«opr_LB» «l» «j»))) → ((((Numerics.«xk_LB» (Numerics.«ti_LB» (Numerics.«pt_LB» (Numerics.«opr_LB» «l» «j»)) «i»)) % (2 : ℕ)) + ((2 : ℕ) * ((Numerics.«xk_LB» (Numerics.«tj_LB» (Numerics.«pt_LB» (Numerics.«opr_LB» «l» «j»)) «i»)) % (2 : ℕ)))) = (Numerics.«ocl_LB» «l»)))))) ∧
  True
section
open QM Numerics Finset Real QM.Gaussian
noncomputable section
set_option maxHeartbeats 300000
lemma og0_LB (o) : 0 ≤ og_LB o := by unfold og_LB; /-> ⊢ 0 ≤ if o < 2 then 0 else |av_LB (o - 2)| -/ split_ifs <;> simp
lemma geo_LB : geometryB = nucs Zn_LB Rn_LB := by simp [geometryB, nucs, Zn_LB, Rn_LB, ctr]
def xl_LB (p : ℕ) := line (xa_LB p) (xR_LB p) (xk_LB p)
lemma xap_LB (p) : 0 < xa_LB p := posi_pos _
lemma xT_LB (p) : Trial (xl_LB p) := trial_line (xap_LB p) _ _
def xop_LB (o p : ℕ) (x : ℝ) := ∑ j ∈ range (xol_LB o), xoc_LB o p j * (line (xa_LB p) (xR_LB p) (xow_LB o p j) x * exp (-og_LB o*(x-xoC_LB j)^2))
lemma xTo_LB (o p) : Trial (xop_LB o p) := Trial.sum _ fun j _ => ((trial_line (xap_LB p) _ _).mul_tempered (temp_g (og0_LB o) _)).const_mul _
lemma xraw_e_LB (o u p q) : xraw_LB o u p q = ∫ x, xop_LB o p x * xop_LB u q x := by
  unfold xop_LB xraw_LB; rw [integral_sum_mul_sum _ _ _ _ fun i _ j _ => (((trial_line (xap_LB p) _ _).mul_tempered (temp_g (og0_LB o) _)).mul_tempered ((trial_line (xap_LB q) _ _).mul_tempered (temp_g (og0_LB u) _)).tempered).integrable]
  simp only [gfour_eq (show 0 < xa_LB p+xa_LB q+og_LB o+og_LB u by linarith [xap_LB p, xap_LB q, og0_LB o, og0_LB u])]
lemma xop0_LB (p) : xop_LB 0 p = xl_LB p := by ext x; /-> x : ℝ  ⊢ xop_LB 0 p x = xl_LB p x -/ simp [xop_LB, xol_LB, xoc_LB, xow_LB, og_LB, xl_LB]
lemma xop1_LB (p) : xop_LB 1 p = dd (xa_LB p) (xR_LB p) (xk_LB p) := by
  ext x; simp [xop_LB, xol_LB, xoc_LB, xow_LB, og_LB, dd, line', sum_range_succ]
  --> x : ℝ  ⊢ (long)
  rcases xk_LB p with _|_|k <;> simp <;> ring_nf
lemma xop2_LB (s p x) : xop_LB (s+2) p x = xl_LB p x * exp (-|av_LB s| *x^2) := by
  simp [xop_LB, xol_LB, xoc_LB, xow_LB, og_LB, xl_LB, xoC_LB, mul_sum, mul_left_comm]
lemma xM_r_LB (a b c d) : xMr_LB a b c d = ∫ x, xop_LB (c+2) a x * xop_LB (d+2) b x := xraw_e_LB ..
lemma xM_m_LB (a b c d) : xM_LB a b c d = xMr_LB a b c d := by
  have s0 (a b c d) : xMr_LB a b c d = xMr_LB b a c d := by simp only [xM_r_LB]; /-> ⊢ ∫ (x : ℝ), xop_LB (c + 2) a x * xop_LB (d + 2) b x = ∫ (x : ℝ), xop_LB (c + 2) b x * xop_LB (d + 2) a x -/ exact congrArg _ (funext fun x => by simp only [xop2_LB]; /-> x : ℝ  ⊢ xl_LB a x * rexp (-|av_LB c| * x ^ 2) * (xl_LB b x * rexp (-|av_LB d| * x ^ 2)) = xl_LB b x * rexp (-|av_LB c| * x ^ 2) * (xl_LB a x * rexp (-|av_LB d| * x ^ 2)) -/ ring)
  have s1 (a b c d) : xMr_LB a b c d = xMr_LB a b d c := by simp only [xM_r_LB]; /-> ⊢ ∫ (x : ℝ), xop_LB (c + 2) a x * xop_LB (d + 2) b x = ∫ (x : ℝ), xop_LB (d + 2) a x * xop_LB (c + 2) b x -/ exact congrArg _ (funext fun x => by simp only [xop2_LB]; /-> x : ℝ  ⊢ xl_LB a x * rexp (-|av_LB c| * x ^ 2) * (xl_LB b x * rexp (-|av_LB d| * x ^ 2)) = xl_LB a x * rexp (-|av_LB d| * x ^ 2) * (xl_LB b x * rexp (-|av_LB c| * x ^ 2)) -/ ring)
  unfold xM_LB; extract_lets u i P Q; split_ifs with h; swap; /-> u i P Q : ℕ;  h : ¬((xAf_LB P = a ∧ xAg_LB P = b ∨ xAf_LB P = b ∧ xAg_LB P = a) ∧ (ssf_LB Q = c ∧ ssg_LB Q = d ∨ ssf_LB Q = d ∧ ssg_LB Q = c))  ⊢ xMr_LB a b c d = xMr_LB a b c d -/ rfl
  --> u i P Q : ℕ
  --> h : (xAf_LB P = a ∧ xAg_LB P = b ∨ xAf_LB P = b ∧ xAg_LB P = a) ∧ (ssf_LB Q = c ∧ ssg_LB Q = d ∨ ssf_LB Q = d ∧ ssg_LB Q = c)
  --> ⊢ xMt_LB i = xMr_LB a b c d
  unfold xMt_LB; simp only [P,Q] at h; clear_value i; generalize xMr_LB = F at *
  --> h : (xAf_LB (xMw_LB (i / 32)) = a ∧ xAg_LB (xMw_LB (i / 32)) = b ∨ xAf_LB (xMw_LB (i / 32)) = b ∧ xAg_LB (xMw_LB (i / 32)) = a) ∧ (ssf_LB (xMq_LB i) = c ∧ ssg_LB (xMq_LB i) = d ∨ ssf_LB (xMq_LB i) = d ∧ ssg_LB (xMq_LB i) = c)
  --> F : ℕ → ℕ → ℕ → ℕ → ℝ;  s0 : ∀ (a b c d : ℕ), F a b c d = F b a c d
  --> s1 : ∀ (a b c d : ℕ), F a b c d = F a b d c
  --> ⊢ F (xAf_LB (xMw_LB (i / 32))) (xAg_LB (xMw_LB (i / 32))) (ssf_LB (xMq_LB i)) (ssg_LB (xMq_LB i)) = F a b c d
  casesm* _ ∨ _, _ ∧ _ <;> grind
lemma xL_e_LB (o u p q) : xL_LB o u p q = ∫ x, xop_LB o p x * xop_LB u q x := by
  unfold xL_LB xone_LB; split_ifs
  --> h✝ : o < 2  ⊢ xraw_LB o u p q = ∫ (x : ℝ), xop_LB o p x * xop_LB u q x
  · exact xraw_e_LB ..
  --> h✝¹ : ¬o < 2;  h✝ : u < 2  ⊢ xraw_LB u o q p = ∫ (x : ℝ), xop_LB o p x * xop_LB u q x
  · simp only [xraw_e_LB, mul_comm]
  --> h✝¹ : ¬o < 2;  h✝ : ¬u < 2  ⊢ xM_LB p q (o - 2) (u - 2) = ∫ (x : ℝ), xop_LB o p x * xop_LB u q x
  · rw [xM_m_LB, xM_r_LB, Nat.sub_add_cancel (by omega), Nat.sub_add_cancel (by omega)]
lemma xE_r_LB (a b c d g) : xEr_LB a b c d g = L4 |fb_LB g| (xl_LB a) (xl_LB b) (xl_LB c) (xl_LB d) := by
  have p := add_pos (xap_LB a) (xap_LB b); have q := add_pos (xap_LB c) (xap_LB d)
  --> p : 0 < xa_LB a + xa_LB b;  q : 0 < xa_LB c + xa_LB d
  unfold xl_LB; rw [L4_eq (abs_nonneg _) p q (line_mul p.ne') (line_mul q.ne')]
  simp only [xEr_LB, xpf_LB, xpe_LB, xpc_LB, Dmom, mul_sum]; refine scg fun _ _ => scg fun _ _ => ?_
  --> x✝² : x✝³ < xk_LB a + xk_LB b + 1;  x✝ : x✝¹ < xk_LB c + xk_LB d + 1  ⊢ (long)
  generalize mom _ _ _ = m; generalize exp _ = e; generalize √_ = s; /-> m e s : ℝ  ⊢ π / s * e * (qm_product (xa_LB a) (xR_LB a) (xk_LB a) (xa_LB b) (xR_LB b) (xk_LB b) x✝³ * ((-1) ^ x✝¹ * qm_product (xa_LB c) (xR_LB c) (xk_LB c) (xa_LB d) (xR_LB d) (xk_LB d) x✝¹ * m)) = qm_product (xa_LB a) (xR_LB a) (xk_LB a) (xa_LB b) (xR_LB b) (xk_LB b) x✝³ * ((-1) ^ x✝¹ * qm_product (xa_LB c) (xR_LB c) (xk_LB c) (xa_LB d) (xR_LB d) (xk_LB d) x✝¹ * (π / s * (m * e))) -/ ring
lemma xE_m_LB (a b c d g) : xE_LB a b c d g = xEr_LB a b c d g := by
  have s0 (a b c d g) : xEr_LB a b c d g = xEr_LB b a c d g := by simp only [xE_r_LB]; /-> ⊢ L4 |fb_LB g| (xl_LB a) (xl_LB b) (xl_LB c) (xl_LB d) = L4 |fb_LB g| (xl_LB b) (xl_LB a) (xl_LB c) (xl_LB d) -/ exact L4_l ..
  have s1 (a b c d g) : xEr_LB a b c d g = xEr_LB a b d c g := by simp only [xE_r_LB]; /-> ⊢ L4 |fb_LB g| (xl_LB a) (xl_LB b) (xl_LB c) (xl_LB d) = L4 |fb_LB g| (xl_LB a) (xl_LB b) (xl_LB d) (xl_LB c) -/ exact L4_r ..
  have s2 (a b c d g) : xEr_LB a b c d g = xEr_LB c d a b g := by simp only [xE_r_LB]; /-> ⊢ L4 |fb_LB g| (xl_LB a) (xl_LB b) (xl_LB c) (xl_LB d) = L4 |fb_LB g| (xl_LB c) (xl_LB d) (xl_LB a) (xl_LB b) -/ exact L4_s (abs_nonneg _) (xT_LB _) (xT_LB _) (xT_LB _) (xT_LB _)
  unfold xE_LB; extract_lets u i P Q; split_ifs with h; swap; /-> u i P Q : ℕ;  h : ¬((xBf_LB P = a ∧ xBg_LB P = b ∨ xBf_LB P = b ∧ xBg_LB P = a) ∧ (xBf_LB Q = c ∧ xBg_LB Q = d ∨ xBf_LB Q = d ∧ xBg_LB Q = c) ∨ (xBf_LB P = c ∧ xBg_LB P = d ∨ xBf_LB P = d ∧ xBg_LB P = c) ∧ (xBf_LB Q = a ∧ xBg_LB Q = b ∨ xBf_LB Q = b ∧ xBg_LB Q = a))  ⊢ xEr_LB a b c d g = xEr_LB a b c d g -/ rfl
  --> u i P Q : ℕ
  --> h : (xBf_LB P = a ∧ xBg_LB P = b ∨ xBf_LB P = b ∧ xBg_LB P = a) ∧ (xBf_LB Q = c ∧ xBg_LB Q = d ∨ xBf_LB Q = d ∧ xBg_LB Q = c) ∨ (xBf_LB P = c ∧ xBg_LB P = d ∨ xBf_LB P = d ∧ xBg_LB P = c) ∧ (xBf_LB Q = a ∧ xBg_LB Q = b ∨ xBf_LB Q = b ∧ xBg_LB Q = a)
  --> ⊢ xEt_LB i g = xEr_LB a b c d g
  unfold xEt_LB; simp only [P,Q] at h; clear_value i; generalize xEr_LB = F at *
  --> F : ℕ → ℕ → ℕ → ℕ → ℕ → ℝ;  s0 : ∀ (a b c d g : ℕ), F a b c d g = F b a c d g
  --> s1 : ∀ (a b c d g : ℕ), F a b c d g = F a b d c g;  s2 : ∀ (a b c d g : ℕ), F a b c d g = F c d a b g
  --> ⊢ F (xBf_LB (xEw_LB (i / 32))) (xBg_LB (xEw_LB (i / 32))) (xBf_LB (xEq_LB i)) (xBg_LB (xEq_LB i)) g = F a b c d g
  casesm* _ ∨ _, _ ∧ _ <;> grind
def zl_LB (p : ℕ) := line (za_LB p) (zR_LB p) (zk_LB p)
lemma zap_LB (p) : 0 < za_LB p := posi_pos _
lemma zT_LB (p) : Trial (zl_LB p) := trial_line (zap_LB p) _ _
def zop_LB (o p : ℕ) (x : ℝ) := ∑ j ∈ range (zol_LB o), zoc_LB o p j * (line (za_LB p) (zR_LB p) (zow_LB o p j) x * exp (-og_LB o*(x-zoC_LB j)^2))
lemma zTo_LB (o p) : Trial (zop_LB o p) := Trial.sum _ fun j _ => ((trial_line (zap_LB p) _ _).mul_tempered (temp_g (og0_LB o) _)).const_mul _
lemma zraw_e_LB (o u p q) : zraw_LB o u p q = ∫ x, zop_LB o p x * zop_LB u q x := by
  unfold zop_LB zraw_LB; rw [integral_sum_mul_sum _ _ _ _ fun i _ j _ => (((trial_line (zap_LB p) _ _).mul_tempered (temp_g (og0_LB o) _)).mul_tempered ((trial_line (zap_LB q) _ _).mul_tempered (temp_g (og0_LB u) _)).tempered).integrable]
  simp only [gfour_eq (show 0 < za_LB p+za_LB q+og_LB o+og_LB u by linarith [zap_LB p, zap_LB q, og0_LB o, og0_LB u])]
lemma zop0_LB (p) : zop_LB 0 p = zl_LB p := by ext x; /-> x : ℝ  ⊢ zop_LB 0 p x = zl_LB p x -/ simp [zop_LB, zol_LB, zoc_LB, zow_LB, og_LB, zl_LB]
lemma zop1_LB (p) : zop_LB 1 p = dd (za_LB p) (zR_LB p) (zk_LB p) := by
  ext x; simp [zop_LB, zol_LB, zoc_LB, zow_LB, og_LB, dd, line', sum_range_succ]
  --> x : ℝ  ⊢ (long)
  rcases zk_LB p with _|_|k <;> simp <;> ring_nf
lemma zop2_LB (s p x) : zop_LB (s+2) p x = zl_LB p x * ∑ c ∈ range 3, qs_LB c s * exp (-|av_LB s| *(x-Rn_LB c)^2) := by
  simp [zop_LB, zol_LB, zoc_LB, zow_LB, og_LB, zl_LB, zoC_LB, mul_sum, mul_left_comm]
lemma zM_r_LB (a b c d) : zMr_LB a b c d = ∫ x, zop_LB (c+2) a x * zop_LB (d+2) b x := zraw_e_LB ..
lemma zM_m_LB (a b c d) : zM_LB a b c d = zMr_LB a b c d := by
  have s0 (a b c d) : zMr_LB a b c d = zMr_LB b a c d := by simp only [zM_r_LB]; /-> ⊢ ∫ (x : ℝ), zop_LB (c + 2) a x * zop_LB (d + 2) b x = ∫ (x : ℝ), zop_LB (c + 2) b x * zop_LB (d + 2) a x -/ exact congrArg _ (funext fun x => by simp only [zop2_LB]; /-> x : ℝ  ⊢ (zl_LB a x * ∑ c_1 ∈ range 3, qs_LB c_1 c * rexp (-|av_LB c| * (x - Rn_LB c_1) ^ 2)) * (zl_LB b x * ∑ c ∈ range 3, qs_LB c d * rexp (-|av_LB d| * (x - Rn_LB c) ^ 2)) = (zl_LB b x * ∑ c_1 ∈ range 3, qs_LB c_1 c * rexp (-|av_LB c| * (x - Rn_LB c_1) ^ 2)) * (zl_LB a x * ∑ c ∈ range 3, qs_LB c d * rexp (-|av_LB d| * (x - Rn_LB c) ^ 2)) -/ ring)
  have s1 (a b c d) : zMr_LB a b c d = zMr_LB a b d c := by simp only [zM_r_LB]; /-> ⊢ ∫ (x : ℝ), zop_LB (c + 2) a x * zop_LB (d + 2) b x = ∫ (x : ℝ), zop_LB (d + 2) a x * zop_LB (c + 2) b x -/ exact congrArg _ (funext fun x => by simp only [zop2_LB]; /-> x : ℝ  ⊢ (zl_LB a x * ∑ c_1 ∈ range 3, qs_LB c_1 c * rexp (-|av_LB c| * (x - Rn_LB c_1) ^ 2)) * (zl_LB b x * ∑ c ∈ range 3, qs_LB c d * rexp (-|av_LB d| * (x - Rn_LB c) ^ 2)) = (zl_LB a x * ∑ c ∈ range 3, qs_LB c d * rexp (-|av_LB d| * (x - Rn_LB c) ^ 2)) * (zl_LB b x * ∑ c_1 ∈ range 3, qs_LB c_1 c * rexp (-|av_LB c| * (x - Rn_LB c_1) ^ 2)) -/ ring)
  unfold zM_LB; extract_lets u i P Q; split_ifs with h; swap; /-> u i P Q : ℕ;  h : ¬((zAf_LB P = a ∧ zAg_LB P = b ∨ zAf_LB P = b ∧ zAg_LB P = a) ∧ (ssf_LB Q = c ∧ ssg_LB Q = d ∨ ssf_LB Q = d ∧ ssg_LB Q = c))  ⊢ zMr_LB a b c d = zMr_LB a b c d -/ rfl
  --> u i P Q : ℕ
  --> h : (zAf_LB P = a ∧ zAg_LB P = b ∨ zAf_LB P = b ∧ zAg_LB P = a) ∧ (ssf_LB Q = c ∧ ssg_LB Q = d ∨ ssf_LB Q = d ∧ ssg_LB Q = c)
  --> ⊢ zMt_LB i = zMr_LB a b c d
  unfold zMt_LB; simp only [P,Q] at h; clear_value i; generalize zMr_LB = F at *
  --> h : (zAf_LB (zMw_LB (i / 32)) = a ∧ zAg_LB (zMw_LB (i / 32)) = b ∨ zAf_LB (zMw_LB (i / 32)) = b ∧ zAg_LB (zMw_LB (i / 32)) = a) ∧ (ssf_LB (zMq_LB i) = c ∧ ssg_LB (zMq_LB i) = d ∨ ssf_LB (zMq_LB i) = d ∧ ssg_LB (zMq_LB i) = c)
  --> F : ℕ → ℕ → ℕ → ℕ → ℝ;  s0 : ∀ (a b c d : ℕ), F a b c d = F b a c d
  --> s1 : ∀ (a b c d : ℕ), F a b c d = F a b d c
  --> ⊢ F (zAf_LB (zMw_LB (i / 32))) (zAg_LB (zMw_LB (i / 32))) (ssf_LB (zMq_LB i)) (ssg_LB (zMq_LB i)) = F a b c d
  casesm* _ ∨ _, _ ∧ _ <;> grind
lemma zL_e_LB (o u p q) : zL_LB o u p q = ∫ x, zop_LB o p x * zop_LB u q x := by
  unfold zL_LB zone_LB; split_ifs
  --> h✝ : o < 2  ⊢ zraw_LB o u p q = ∫ (x : ℝ), zop_LB o p x * zop_LB u q x
  · exact zraw_e_LB ..
  --> h✝¹ : ¬o < 2;  h✝ : u < 2  ⊢ zraw_LB u o q p = ∫ (x : ℝ), zop_LB o p x * zop_LB u q x
  · simp only [zraw_e_LB, mul_comm]
  --> h✝¹ : ¬o < 2;  h✝ : ¬u < 2  ⊢ zM_LB p q (o - 2) (u - 2) = ∫ (x : ℝ), zop_LB o p x * zop_LB u q x
  · rw [zM_m_LB, zM_r_LB, Nat.sub_add_cancel (by omega), Nat.sub_add_cancel (by omega)]
lemma zE_r_LB (a b c d g) : zEr_LB a b c d g = L4 |fb_LB g| (zl_LB a) (zl_LB b) (zl_LB c) (zl_LB d) := by
  have p := add_pos (zap_LB a) (zap_LB b); have q := add_pos (zap_LB c) (zap_LB d)
  --> p : 0 < za_LB a + za_LB b;  q : 0 < za_LB c + za_LB d
  unfold zl_LB; rw [L4_eq (abs_nonneg _) p q (line_mul p.ne') (line_mul q.ne')]
  simp only [zEr_LB, zpf_LB, zpe_LB, zpc_LB, Dmom, mul_sum]; refine scg fun _ _ => scg fun _ _ => ?_
  --> x✝² : x✝³ < zk_LB a + zk_LB b + 1;  x✝ : x✝¹ < zk_LB c + zk_LB d + 1  ⊢ (long)
  generalize mom _ _ _ = m; generalize exp _ = e; generalize √_ = s; /-> m e s : ℝ  ⊢ π / s * e * (qm_product (za_LB a) (zR_LB a) (zk_LB a) (za_LB b) (zR_LB b) (zk_LB b) x✝³ * ((-1) ^ x✝¹ * qm_product (za_LB c) (zR_LB c) (zk_LB c) (za_LB d) (zR_LB d) (zk_LB d) x✝¹ * m)) = qm_product (za_LB a) (zR_LB a) (zk_LB a) (za_LB b) (zR_LB b) (zk_LB b) x✝³ * ((-1) ^ x✝¹ * qm_product (za_LB c) (zR_LB c) (zk_LB c) (za_LB d) (zR_LB d) (zk_LB d) x✝¹ * (π / s * (m * e))) -/ ring
lemma zE_m_LB (a b c d g) : zE_LB a b c d g = zEr_LB a b c d g := by
  have s0 (a b c d g) : zEr_LB a b c d g = zEr_LB b a c d g := by simp only [zE_r_LB]; /-> ⊢ L4 |fb_LB g| (zl_LB a) (zl_LB b) (zl_LB c) (zl_LB d) = L4 |fb_LB g| (zl_LB b) (zl_LB a) (zl_LB c) (zl_LB d) -/ exact L4_l ..
  have s1 (a b c d g) : zEr_LB a b c d g = zEr_LB a b d c g := by simp only [zE_r_LB]; /-> ⊢ L4 |fb_LB g| (zl_LB a) (zl_LB b) (zl_LB c) (zl_LB d) = L4 |fb_LB g| (zl_LB a) (zl_LB b) (zl_LB d) (zl_LB c) -/ exact L4_r ..
  have s2 (a b c d g) : zEr_LB a b c d g = zEr_LB c d a b g := by simp only [zE_r_LB]; /-> ⊢ L4 |fb_LB g| (zl_LB a) (zl_LB b) (zl_LB c) (zl_LB d) = L4 |fb_LB g| (zl_LB c) (zl_LB d) (zl_LB a) (zl_LB b) -/ exact L4_s (abs_nonneg _) (zT_LB _) (zT_LB _) (zT_LB _) (zT_LB _)
  unfold zE_LB; extract_lets u i P Q; split_ifs with h; swap; /-> u i P Q : ℕ;  h : ¬((zBf_LB P = a ∧ zBg_LB P = b ∨ zBf_LB P = b ∧ zBg_LB P = a) ∧ (zBf_LB Q = c ∧ zBg_LB Q = d ∨ zBf_LB Q = d ∧ zBg_LB Q = c) ∨ (zBf_LB P = c ∧ zBg_LB P = d ∨ zBf_LB P = d ∧ zBg_LB P = c) ∧ (zBf_LB Q = a ∧ zBg_LB Q = b ∨ zBf_LB Q = b ∧ zBg_LB Q = a))  ⊢ zEr_LB a b c d g = zEr_LB a b c d g -/ rfl
  --> u i P Q : ℕ
  --> h : (zBf_LB P = a ∧ zBg_LB P = b ∨ zBf_LB P = b ∧ zBg_LB P = a) ∧ (zBf_LB Q = c ∧ zBg_LB Q = d ∨ zBf_LB Q = d ∧ zBg_LB Q = c) ∨ (zBf_LB P = c ∧ zBg_LB P = d ∨ zBf_LB P = d ∧ zBg_LB P = c) ∧ (zBf_LB Q = a ∧ zBg_LB Q = b ∨ zBf_LB Q = b ∧ zBg_LB Q = a)
  --> ⊢ zEt_LB i g = zEr_LB a b c d g
  unfold zEt_LB; simp only [P,Q] at h; clear_value i; generalize zEr_LB = F at *
  --> F : ℕ → ℕ → ℕ → ℕ → ℕ → ℝ;  s0 : ∀ (a b c d g : ℕ), F a b c d g = F b a c d g
  --> s1 : ∀ (a b c d g : ℕ), F a b c d g = F a b d c g;  s2 : ∀ (a b c d g : ℕ), F a b c d g = F c d a b g
  --> ⊢ F (zBf_LB (zEw_LB (i / 32))) (zBg_LB (zEw_LB (i / 32))) (zBf_LB (zEq_LB i)) (zBg_LB (zEq_LB i)) g = F a b c d g
  casesm* _ ∨ _, _ ∧ _ <;> grind
def vv_LB := pot nS_LB av_LB qs_LB Rn_LB
lemma wv_LB : Weight vv_LB := wpot
def b3_LB (i j k : ℕ) := sp3 (xl_LB i) (xl_LB j) (zl_LB k)
def w3_LB (i j k : ℕ) := cmb (nS_LB+3) (fun _ => 1) fun s => sp3 (xop_LB (if s = 0 then 1 else if s < 3 then 0 else s-1) i) (xop_LB (if s = 1 then 1 else if s < 3 then 0 else s-1) j) (zop_LB (s-1) k)
lemma Tb_LB (i j k) : Trial (b3_LB i j k) := trial_sp3 (xT_LB _) (xT_LB _) (zT_LB _)
lemma Rb_LB (i j k) : Rl vv_LB (b3_LB i j k) (w3_LB i j k) := by
  have : w3_LB i j k = fun x => sp3 (dd (xa_LB i) (xR_LB i) (xk_LB i)) (xl_LB j) (zl_LB k) x + sp3 (xl_LB i) (dd (xa_LB j) (xR_LB j) (xk_LB j)) (zl_LB k) x + sp3 (xl_LB i) (xl_LB j) (dd (za_LB k) (zR_LB k) (zk_LB k)) x + vv_LB x * b3_LB i j k x := by
    ext x; rw [w3_LB, cmb, add_comm, sum_range_add]; refine congrArg₂ _ ?_ ?_
    --> x : Space
    --> ⊢ ∑ x_1 ∈ range 3, 1 * sp3 (xop_LB (if x_1 = 0 then 1 else if x_1 < 3 then 0 else x_1 - 1) i) (xop_LB (if x_1 = 1 then 1 else if x_1 < 3 then 0 else x_1 - 1) j) (zop_LB (x_1 - 1) k) x = …
    · simp [sum_range_succ, xop0_LB, xop1_LB, zop0_LB, zop1_LB]
    --> x : Space
    --> ⊢ ∑ x_1 ∈ range nS_LB, 1 * sp3 (xop_LB (if 3 + x_1 = 0 then 1 else if 3 + x_1 < 3 then 0 else 3 + x_1 - 1) i) (xop_LB (if 3 + x_1 = 1 then 1 else if 3 + x_1 < 3 then 0 else 3 + x_1 - 1) j) (zop_LB (3 + x_1 - 1) k) x = vv_LB x * b3_LB i j k x
    · rw [vv_LB, pot, sum_comm, sum_mul]; refine scg fun s _ => ?_
      --> s : ℕ;  x✝ : s < nS_LB
      --> ⊢ 1 * sp3 (xop_LB (if 3 + s = 0 then 1 else if 3 + s < 3 then 0 else 3 + s - 1) i) (xop_LB (if 3 + s = 1 then 1 else if 3 + s < 3 then 0 else 3 + s - 1) j) (zop_LB (3 + s - 1) k) x = (∑ x_1 ∈ range 3, qs_LB x_1 s * rexp (-|av_LB s| * ‖x - ctr (Rn_LB x_1)‖ ^ 2)) * b3_LB i j k x
      simp (disch := omega) only [if_neg, show 3+s-1 = s+2 by omega, b3_LB, sp3, xop2_LB, zop2_LB, mul_sum, sum_mul, nctr, mul_add, exp_add]
      exact scg fun c _ => by ring
  rw [this]; /-> ⊢ Rl vv_LB (b3_LB i j k) fun x => sp3 (dd (xa_LB i) (xR_LB i) (xk_LB i)) (xl_LB j) (zl_LB k) x + sp3 (xl_LB i) (dd (xa_LB j) (xR_LB j) (xk_LB j)) (zl_LB k) x + sp3 (xl_LB i) (xl_LB j) (dd (za_LB k) (zR_LB k) (zk_LB k)) x + vv_LB x * b3_LB i j k x -/ exact rel_sp3 (v := vv_LB) (temp_pot ..) ..
lemma Sb_e_LB (i j k p q r) : Sb_LB i j k p q r = ip (b3_LB i j k) (b3_LB p q r) := by simp only [Sb_LB, b3_LB, ip_sp3, xL_e_LB, zL_e_LB, xop0_LB, zop0_LB]
lemma Hb_e_LB (i j k p q r) : Hb_LB i j k p q r = ip (w3_LB i j k) (b3_LB p q r) := by
  rw [w3_LB, ip_l (fun _ => trial_sp3 (xTo_LB ..) (xTo_LB ..) (zTo_LB ..)) (Tb_LB ..)]; /-> ⊢ Hb_LB i j k p q r = ∑ i_1 ∈ range (nS_LB + 3), 1 * ip (sp3 (xop_LB (if i_1 = 0 then 1 else if i_1 < 3 then 0 else i_1 - 1) i) (xop_LB (if i_1 = 1 then 1 else if i_1 < 3 then 0 else i_1 - 1) j) (zop_LB (i_1 - 1) k)) (b3_LB p q r) -/ simp only [Hb_LB, b3_LB, ip_sp3, xL_e_LB, zL_e_LB, xop0_LB, zop0_LB, one_mul]
lemma Gb_e_LB (i j k p q r) : Gb_LB i j k p q r = ip (w3_LB i j k) (w3_LB p q r) := by
  rw [w3_LB, w3_LB, ip_cc (fun _ => trial_sp3 (xTo_LB ..) (xTo_LB ..) (zTo_LB ..)) (fun _ => trial_sp3 (xTo_LB ..) (xTo_LB ..) (zTo_LB ..))]; /-> ⊢ Gb_LB i j k p q r = ∑ i_1 ∈ range (nS_LB + 3), 1 * ∑ j_1 ∈ range (nS_LB + 3), 1 * ip (sp3 (xop_LB (if i_1 = 0 then 1 else if i_1 < 3 then 0 else i_1 - 1) i) (xop_LB (if i_1 = 1 then 1 else if i_1 < 3 then 0 else i_1 - 1) j) (zop_LB (i_1 - 1) k)) (sp3 (xop_LB (if j_1 = 0 then 1 else if j_1 < 3 then 0 else j_1 - 1) p) (xop_LB (if j_1 = 1 then 1 else if j_1 < 3 then 0 else j_1 - 1) q) (zop_LB (j_1 - 1) r)) -/ simp only [Gb_LB, Tm_LB, ip_sp3, xL_e_LB, zL_e_LB, one_mul]
def prm_LB (a : ℕ) := cmb (tn_LB (pt_LB a)) (tc_LB (pt_LB a)) fun i => b3_LB (ti_LB (pt_LB a) i) (tj_LB (pt_LB a) i) (pz_LB a)
def prw_LB (a : ℕ) := cmb (tn_LB (pt_LB a)) (tc_LB (pt_LB a)) fun i => w3_LB (ti_LB (pt_LB a) i) (tj_LB (pt_LB a) i) (pz_LB a)
lemma Rpr_LB (a) : Rl vv_LB (prm_LB a) (prw_LB a) := rel_cmb wv_LB fun _ => Rb_LB ..
lemma Tp_LB (a) : Trial (prm_LB a) := (Rpr_LB a).1
lemma Sp_e_LB (a b) : Sp_LB a b = ip (prm_LB a) (prm_LB b) := by rw [prm_LB, prm_LB, ip_cc (fun _ => Tb_LB ..) (fun _ => Tb_LB ..)]; /-> ⊢ Sp_LB a b = ∑ i ∈ range (tn_LB (pt_LB a)), tc_LB (pt_LB a) i * ∑ j ∈ range (tn_LB (pt_LB b)), tc_LB (pt_LB b) j * ip (b3_LB (ti_LB (pt_LB a) i) (tj_LB (pt_LB a) i) (pz_LB a)) (b3_LB (ti_LB (pt_LB b) j) (tj_LB (pt_LB b) j) (pz_LB b)) -/ simp only [Sp_LB, Sb_e_LB]
lemma Hp_e_LB (a b) : Hp_LB a b = ip (prw_LB a) (prm_LB b) := by rw [prw_LB, prm_LB, ip_cc (fun _ => (Rb_LB ..).2.1) (fun _ => Tb_LB ..)]; /-> ⊢ Hp_LB a b = ∑ i ∈ range (tn_LB (pt_LB a)), tc_LB (pt_LB a) i * ∑ j ∈ range (tn_LB (pt_LB b)), tc_LB (pt_LB b) j * ip (w3_LB (ti_LB (pt_LB a) i) (tj_LB (pt_LB a) i) (pz_LB a)) (b3_LB (ti_LB (pt_LB b) j) (tj_LB (pt_LB b) j) (pz_LB b)) -/ simp only [Hp_LB, Hb_e_LB]
lemma TT_r_LB (a b c d g) : TTr_LB a b c d g = fc_LB g * ∑ v ∈ range (tn_LB d) ×ˢ range (tn_LB c), ∑ u ∈ range (tn_LB b) ×ˢ range (tn_LB a), tc_LB d v.1 * (tc_LB c v.2 * (tc_LB b u.1 * (tc_LB a u.2 * (L4 |fb_LB g| (xl_LB (ti_LB a u.2)) (xl_LB (ti_LB b u.1)) (xl_LB (ti_LB c v.2)) (xl_LB (ti_LB d v.1)) * L4 |fb_LB g| (xl_LB (tj_LB a u.2)) (xl_LB (tj_LB b u.1)) (xl_LB (tj_LB c v.2)) (xl_LB (tj_LB d v.1)))))) := by
  simp only [TTr_LB, xE_m_LB, xE_r_LB, sum_product, mul_sum]
lemma TT_m_LB (a b c d g) : TT_LB a b c d g = TTr_LB a b c d g := by
  have s0 (a b c d g) : TTr_LB a b c d g = TTr_LB b a c d g := by simp only [TT_r_LB]; exact congrArg _ (sum_congr rfl fun v _ => by rw [sum_product, sum_product_right]; /-> v : ℕ × ℕ;  x✝ : v ∈ range (tn_LB d) ×ˢ range (tn_LB c)  ⊢ (long) -/ exact scg fun _ _ => scg fun _ _ => by dsimp only; rw [L4_l _ (xl_LB (ti_LB a _)), L4_l _ (xl_LB (tj_LB a _))]; /-> x✝² : x✝³ < tn_LB b;  x✝ : x✝¹ < tn_LB a  ⊢ (long) -/ ring)
  have s1 (a b c d g) : TTr_LB a b c d g = TTr_LB a b d c g := by simp only [TT_r_LB]; exact congrArg _ (by rw [sum_product, sum_product_right (s := range (tn_LB c))]; exact scg fun _ _ => scg fun _ _ => sum_congr rfl fun _ _ => by dsimp only; rw [L4_r _ _ _ (xl_LB (ti_LB c _)), L4_r _ _ _ (xl_LB (tj_LB c _))]; /-> x✝⁴ : x✝⁵ < tn_LB d;  x✝² : x✝³ < tn_LB c;  x✝¹ : ℕ × ℕ;  x✝ : x✝¹ ∈ range (tn_LB b) ×ˢ range (tn_LB a)  ⊢ (long) -/ ring)
  have s2 (a b c d g) : TTr_LB a b c d g = TTr_LB c d a b g := by simp only [TT_r_LB]; exact congrArg _ (by rw [sum_comm]; exact sum_congr rfl fun _ _ => sum_congr rfl fun _ _ => by rw [L4_s (abs_nonneg _) (xT_LB (ti_LB a _)) (xT_LB _) (xT_LB _) (xT_LB _), L4_s (abs_nonneg _) (xT_LB (tj_LB a _)) (xT_LB _) (xT_LB _) (xT_LB _)]; /-> x✝³ : ℕ × ℕ;  x✝² : x✝³ ∈ range (tn_LB b) ×ˢ range (tn_LB a);  x✝¹ : ℕ × ℕ;  x✝ : x✝¹ ∈ range (tn_LB d) ×ˢ range (tn_LB c)  ⊢ (long) -/ ring)
  unfold TT_LB; extract_lets u i P Q; split_ifs with h; swap; /-> u i P Q : ℕ;  h : ¬((tBf_LB P = a ∧ tBg_LB P = b ∨ tBf_LB P = b ∧ tBg_LB P = a) ∧ (tBf_LB Q = c ∧ tBg_LB Q = d ∨ tBf_LB Q = d ∧ tBg_LB Q = c) ∨ (tBf_LB P = c ∧ tBg_LB P = d ∨ tBf_LB P = d ∧ tBg_LB P = c) ∧ (tBf_LB Q = a ∧ tBg_LB Q = b ∨ tBf_LB Q = b ∧ tBg_LB Q = a))  ⊢ TTr_LB a b c d g = TTr_LB a b c d g -/ rfl
  --> u i P Q : ℕ
  --> h : (tBf_LB P = a ∧ tBg_LB P = b ∨ tBf_LB P = b ∧ tBg_LB P = a) ∧ (tBf_LB Q = c ∧ tBg_LB Q = d ∨ tBf_LB Q = d ∧ tBg_LB Q = c) ∨ (tBf_LB P = c ∧ tBg_LB P = d ∨ tBf_LB P = d ∧ tBg_LB P = c) ∧ (tBf_LB Q = a ∧ tBg_LB Q = b ∨ tBf_LB Q = b ∧ tBg_LB Q = a)
  --> ⊢ TTt_LB i g = TTr_LB a b c d g
  unfold TTt_LB; simp only [P,Q] at h; clear_value i; generalize TTr_LB = F at *
  --> F : ℕ → ℕ → ℕ → ℕ → ℕ → ℝ;  s0 : ∀ (a b c d g : ℕ), F a b c d g = F b a c d g
  --> s1 : ∀ (a b c d g : ℕ), F a b c d g = F a b d c g;  s2 : ∀ (a b c d g : ℕ), F a b c d g = F c d a b g
  --> ⊢ F (tBf_LB (TTw_LB (i / 32))) (tBg_LB (TTw_LB (i / 32))) (tBf_LB (TTq_LB i)) (tBg_LB (TTq_LB i)) g = F a b c d g
  casesm* _ ∨ _, _ ∧ _ <;> grind
lemma AO_r_LB (a b c d) : AOr_LB a b c d = I4 (gk nG_LB fc_LB fb_LB) (prm_LB a) (prm_LB b) (prm_LB c) (prm_LB d) := by
  conv_rhs => rw [prm_LB.eq_1 d, I4_4 w_gk (Tp_LB _) (Tp_LB _) (Tp_LB _) fun _ => Tb_LB ..]
  --> ⊢ AOr_LB a b c d = ∑ i ∈ range (tn_LB (pt_LB d)), tc_LB (pt_LB d) i * I4 (gk nG_LB fc_LB fb_LB) (prm_LB a) (prm_LB b) (prm_LB c) (b3_LB (ti_LB (pt_LB d) i) (tj_LB (pt_LB d) i) (pz_LB d))
  have k {p : Prop} [Decidable p] {x y : ℝ} (h : (if p then 1 else 0 : ℕ) = 1) : x = if p then x else y := by by_cases e : p <;> simp_all
  have : AOr_LB a b c d = ∑ g ∈ range nG_LB, TT_LB (pt_LB a) (pt_LB b) (pt_LB c) (pt_LB d) g*zE_LB (pz_LB a) (pz_LB b) (pz_LB c) (pz_LB d) g := by
    unfold AOr_LB; dsimp only; split_ifs with h; swap; /-> h : ¬(TTk_LB (pt_LB a) (pt_LB b) (pt_LB c) (pt_LB d) = 1 ∧ zEk_LB (pz_LB a) (pz_LB b) (pz_LB c) (pz_LB d) = 1)  ⊢ … = ∑ g ∈ range nG_LB, TT_LB (pt_LB a) (pt_LB b) (pt_LB c) (pt_LB d) g * zE_LB (pz_LB a) (pz_LB b) (pz_LB c) (pz_LB d) g -/ rfl
    --> h : TTk_LB (pt_LB a) (pt_LB b) (pt_LB c) (pt_LB d) = 1 ∧ zEk_LB (pz_LB a) (pz_LB b) (pz_LB c) (pz_LB d) = 1
    --> ⊢ ∑ g ∈ range nG_LB, TTt_LB (TTx_LB (pt_LB a) (pt_LB b) (pt_LB c) (pt_LB d)) g * zEt_LB (zEx_LB (pz_LB a) (pz_LB b) (pz_LB c) (pz_LB d)) g = …
    exact scg fun g _ => congrArg₂ _ (k h.1) (k h.2)
  simp only [this, TT_m_LB, TTr_LB, xE_m_LB, xE_r_LB, zE_m_LB, zE_r_LB, mul_sum, sum_mul]
  rw [sum_comm]; refine scg fun l _ => ?_
  --> l : ℕ;  x✝ : l < tn_LB (pt_LB d)  ⊢ (long)
  rw [prm_LB.eq_1 c, I4_3 w_gk (Tp_LB _) (Tp_LB _) (fun _ => Tb_LB ..) (Tb_LB ..), mul_sum, sum_comm]; refine scg fun k _ => ?_
  --> k : ℕ;  x✝ : k < tn_LB (pt_LB c)  ⊢ (long)
  rw [prm_LB.eq_1 b, I4_2 (Tp_LB _) (fun _ => Tb_LB ..) (Tb_LB ..) (Tb_LB ..), sum_comm]; simp only [mul_sum]; refine scg fun j _ => ?_
  --> j : ℕ;  x✝ : j < tn_LB (pt_LB b)  ⊢ (long)
  rw [prm_LB.eq_1 a, I4_1 (fun _ => Tb_LB ..) (Tb_LB ..) (Tb_LB ..) (Tb_LB ..), sum_comm]; simp only [mul_sum]; refine scg fun i _ => ?_
  --> i : ℕ;  x✝ : i < tn_LB (pt_LB a)  ⊢ (long)
  rw [I4_gk (Tb_LB ..) (Tb_LB ..) (Tb_LB ..) (Tb_LB ..)]; simp only [mul_sum, b3_LB, I4_sp]; exact scg fun _ _ => by ring
lemma AO_m_LB (a b c d) : AO_LB a b c d = AOr_LB a b c d := by
  have s0 (a b c d) : AOr_LB a b c d = AOr_LB b a c d := by simp only [AO_r_LB]; /-> ⊢ I4 (gk nG_LB fc_LB fb_LB) (prm_LB a) (prm_LB b) (prm_LB c) (prm_LB d) = I4 (gk nG_LB fc_LB fb_LB) (prm_LB b) (prm_LB a) (prm_LB c) (prm_LB d) -/ exact I4_l ..
  have s1 (a b c d) : AOr_LB a b c d = AOr_LB a b d c := by simp only [AO_r_LB]; /-> ⊢ I4 (gk nG_LB fc_LB fb_LB) (prm_LB a) (prm_LB b) (prm_LB c) (prm_LB d) = I4 (gk nG_LB fc_LB fb_LB) (prm_LB a) (prm_LB b) (prm_LB d) (prm_LB c) -/ exact I4_r ..
  have s2 (a b c d) : AOr_LB a b c d = AOr_LB c d a b := by simp only [AO_r_LB]; /-> ⊢ I4 (gk nG_LB fc_LB fb_LB) (prm_LB a) (prm_LB b) (prm_LB c) (prm_LB d) = I4 (gk nG_LB fc_LB fb_LB) (prm_LB c) (prm_LB d) (prm_LB a) (prm_LB b) -/ exact I4_s (Tp_LB _) (Tp_LB _) (Tp_LB _) (Tp_LB _)
  unfold AO_LB; extract_lets u i P Q; split_ifs with h; swap; /-> u i P Q : ℕ;  h : ¬((ppf_LB P = a ∧ ppg_LB P = b ∨ ppf_LB P = b ∧ ppg_LB P = a) ∧ (ppf_LB Q = c ∧ ppg_LB Q = d ∨ ppf_LB Q = d ∧ ppg_LB Q = c) ∨ (ppf_LB P = c ∧ ppg_LB P = d ∨ ppf_LB P = d ∧ ppg_LB P = c) ∧ (ppf_LB Q = a ∧ ppg_LB Q = b ∨ ppf_LB Q = b ∧ ppg_LB Q = a))  ⊢ AOr_LB a b c d = AOr_LB a b c d -/ rfl
  --> u i P Q : ℕ
  --> h : (ppf_LB P = a ∧ ppg_LB P = b ∨ ppf_LB P = b ∧ ppg_LB P = a) ∧ (ppf_LB Q = c ∧ ppg_LB Q = d ∨ ppf_LB Q = d ∧ ppg_LB Q = c) ∨ (ppf_LB P = c ∧ ppg_LB P = d ∨ ppf_LB P = d ∧ ppg_LB P = c) ∧ (ppf_LB Q = a ∧ ppg_LB Q = b ∨ ppf_LB Q = b ∧ ppg_LB Q = a)
  --> ⊢ AOt_LB i = AOr_LB a b c d
  unfold AOt_LB; simp only [P,Q] at h; clear_value i; generalize AOr_LB = F at *
  --> F : ℕ → ℕ → ℕ → ℕ → ℝ;  s0 : ∀ (a b c d : ℕ), F a b c d = F b a c d
  --> s1 : ∀ (a b c d : ℕ), F a b c d = F a b d c;  s2 : ∀ (a b c d : ℕ), F a b c d = F c d a b
  --> ⊢ F (ppf_LB (AOw_LB (i / 32))) (ppg_LB (AOw_LB (i / 32))) (ppf_LB (AOq_LB i)) (ppg_LB (AOq_LB i)) = F a b c d
  casesm* _ ∨ _, _ ∧ _ <;> grind
def orb_LB (l : ℕ) := cmb (ol_LB l) (OC_LB l) fun j => prm_LB (opr_LB l j)
lemma To_LB (l) : Trial (orb_LB l) := trial_cmb fun _ => Tp_LB _
lemma QA_r_LB (a b c d) : QAr_LB a b c d = I4 (gk nG_LB fc_LB fb_LB) (prm_LB a) (prm_LB b) (prm_LB c) (orb_LB d) := by
  rw [orb_LB, I4_4 w_gk (Tp_LB _) (Tp_LB _) (Tp_LB _) fun _ => Tp_LB _]; /-> ⊢ QAr_LB a b c d = ∑ i ∈ range (ol_LB d), OC_LB d i * I4 (gk nG_LB fc_LB fb_LB) (prm_LB a) (prm_LB b) (prm_LB c) (prm_LB (opr_LB d i)) -/ simp only [QAr_LB, AO_m_LB, AO_r_LB]
lemma QA_m_LB (a b c d) : QA_LB a b c d = QAr_LB a b c d := by
  have s0 (a b c d) : QAr_LB a b c d = QAr_LB b a c d := by simp only [QA_r_LB]; /-> ⊢ I4 (gk nG_LB fc_LB fb_LB) (prm_LB a) (prm_LB b) (prm_LB c) (orb_LB d) = I4 (gk nG_LB fc_LB fb_LB) (prm_LB b) (prm_LB a) (prm_LB c) (orb_LB d) -/ exact I4_l ..
  unfold QA_LB; extract_lets u i P Q; split_ifs with h; swap; /-> u i P Q : ℕ;  h : ¬((ppf_LB P = a ∧ ppg_LB P = b ∨ ppf_LB P = b ∧ ppg_LB P = a) ∧ pof_LB Q = c ∧ pog_LB Q = d)  ⊢ QAr_LB a b c d = QAr_LB a b c d -/ rfl
  --> u i P Q : ℕ
  --> h : (ppf_LB P = a ∧ ppg_LB P = b ∨ ppf_LB P = b ∧ ppg_LB P = a) ∧ pof_LB Q = c ∧ pog_LB Q = d
  --> ⊢ QAt_LB i = QAr_LB a b c d
  unfold QAt_LB; simp only [P,Q] at h; clear_value i; generalize QAr_LB = F at *
  --> h : (ppf_LB (QAw_LB (i / 32)) = a ∧ ppg_LB (QAw_LB (i / 32)) = b ∨ ppf_LB (QAw_LB (i / 32)) = b ∧ ppg_LB (QAw_LB (i / 32)) = a) ∧ pof_LB (QAq_LB i) = c ∧ pog_LB (QAq_LB i) = d
  --> F : ℕ → ℕ → ℕ → ℕ → ℝ;  s0 : ∀ (a b c d : ℕ), F a b c d = F b a c d
  --> ⊢ F (ppf_LB (QAw_LB (i / 32))) (ppg_LB (QAw_LB (i / 32))) (pof_LB (QAq_LB i)) (pog_LB (QAq_LB i)) = F a b c d
  casesm* _ ∨ _, _ ∧ _ <;> grind
lemma QB_r_LB (a b c d) : QBr_LB a b c d = I4 (gk nG_LB fc_LB fb_LB) (prm_LB a) (prm_LB b) (orb_LB c) (orb_LB d) := by
  rw [orb_LB, I4_3 w_gk (Tp_LB _) (Tp_LB _) (fun _ => Tp_LB _) (To_LB _)]; /-> ⊢ QBr_LB a b c d = ∑ i ∈ range (ol_LB c), OC_LB c i * I4 (gk nG_LB fc_LB fb_LB) (prm_LB a) (prm_LB b) (prm_LB (opr_LB c i)) (orb_LB d) -/ simp only [QBr_LB, QA_m_LB, QA_r_LB]
lemma QB_m_LB (a b c d) : QB_LB a b c d = QBr_LB a b c d := by
  have s0 (a b c d) : QBr_LB a b c d = QBr_LB b a c d := by simp only [QB_r_LB]; /-> ⊢ I4 (gk nG_LB fc_LB fb_LB) (prm_LB a) (prm_LB b) (orb_LB c) (orb_LB d) = I4 (gk nG_LB fc_LB fb_LB) (prm_LB b) (prm_LB a) (orb_LB c) (orb_LB d) -/ exact I4_l ..
  have s1 (a b c d) : QBr_LB a b c d = QBr_LB a b d c := by simp only [QB_r_LB]; /-> ⊢ I4 (gk nG_LB fc_LB fb_LB) (prm_LB a) (prm_LB b) (orb_LB c) (orb_LB d) = I4 (gk nG_LB fc_LB fb_LB) (prm_LB a) (prm_LB b) (orb_LB d) (orb_LB c) -/ exact I4_r ..
  unfold QB_LB; extract_lets u i P Q; split_ifs with h; swap; /-> u i P Q : ℕ;  h : ¬((ppf_LB P = a ∧ ppg_LB P = b ∨ ppf_LB P = b ∧ ppg_LB P = a) ∧ (oof_LB Q = c ∧ oog_LB Q = d ∨ oof_LB Q = d ∧ oog_LB Q = c))  ⊢ QBr_LB a b c d = QBr_LB a b c d -/ rfl
  --> u i P Q : ℕ
  --> h : (ppf_LB P = a ∧ ppg_LB P = b ∨ ppf_LB P = b ∧ ppg_LB P = a) ∧ (oof_LB Q = c ∧ oog_LB Q = d ∨ oof_LB Q = d ∧ oog_LB Q = c)
  --> ⊢ QBt_LB i = QBr_LB a b c d
  unfold QBt_LB; simp only [P,Q] at h; clear_value i; generalize QBr_LB = F at *
  --> h : (ppf_LB (QBw_LB (i / 32)) = a ∧ ppg_LB (QBw_LB (i / 32)) = b ∨ ppf_LB (QBw_LB (i / 32)) = b ∧ ppg_LB (QBw_LB (i / 32)) = a) ∧ (oof_LB (QBq_LB i) = c ∧ oog_LB (QBq_LB i) = d ∨ oof_LB (QBq_LB i) = d ∧ oog_LB (QBq_LB i) = c)
  --> F : ℕ → ℕ → ℕ → ℕ → ℝ;  s0 : ∀ (a b c d : ℕ), F a b c d = F b a c d
  --> s1 : ∀ (a b c d : ℕ), F a b c d = F a b d c
  --> ⊢ F (ppf_LB (QBw_LB (i / 32))) (ppg_LB (QBw_LB (i / 32))) (oof_LB (QBq_LB i)) (oog_LB (QBq_LB i)) = F a b c d
  casesm* _ ∨ _, _ ∧ _ <;> grind
lemma QC_r_LB (a b c d) : QCr_LB a b c d = I4 (gk nG_LB fc_LB fb_LB) (prm_LB c) (orb_LB d) (orb_LB a) (orb_LB b) := by
  rw [orb_LB, I4_2 (Tp_LB _) (fun _ => Tp_LB _) (To_LB _) (To_LB _)]; /-> ⊢ QCr_LB a b c d = ∑ i ∈ range (ol_LB d), OC_LB d i * I4 (gk nG_LB fc_LB fb_LB) (prm_LB c) (prm_LB (opr_LB d i)) (orb_LB a) (orb_LB b) -/ simp only [QCr_LB, QB_m_LB, QB_r_LB]
lemma QC_m_LB (a b c d) : QC_LB a b c d = QCr_LB a b c d := by
  have s0 (a b c d) : QCr_LB a b c d = QCr_LB b a c d := by simp only [QC_r_LB]; /-> ⊢ I4 (gk nG_LB fc_LB fb_LB) (prm_LB c) (orb_LB d) (orb_LB a) (orb_LB b) = I4 (gk nG_LB fc_LB fb_LB) (prm_LB c) (orb_LB d) (orb_LB b) (orb_LB a) -/ exact I4_r ..
  unfold QC_LB; extract_lets u i P Q; split_ifs with h; swap; /-> u i P Q : ℕ;  h : ¬((oof_LB P = a ∧ oog_LB P = b ∨ oof_LB P = b ∧ oog_LB P = a) ∧ pof_LB Q = c ∧ pog_LB Q = d)  ⊢ QCr_LB a b c d = QCr_LB a b c d -/ rfl
  --> u i P Q : ℕ
  --> h : (oof_LB P = a ∧ oog_LB P = b ∨ oof_LB P = b ∧ oog_LB P = a) ∧ pof_LB Q = c ∧ pog_LB Q = d
  --> ⊢ QCt_LB i = QCr_LB a b c d
  unfold QCt_LB; simp only [P,Q] at h; clear_value i; generalize QCr_LB = F at *
  --> h : (oof_LB (QCw_LB (i / 32)) = a ∧ oog_LB (QCw_LB (i / 32)) = b ∨ oof_LB (QCw_LB (i / 32)) = b ∧ oog_LB (QCw_LB (i / 32)) = a) ∧ pof_LB (QCq_LB i) = c ∧ pog_LB (QCq_LB i) = d
  --> F : ℕ → ℕ → ℕ → ℕ → ℝ;  s0 : ∀ (a b c d : ℕ), F a b c d = F b a c d
  --> ⊢ F (oof_LB (QCw_LB (i / 32))) (oog_LB (QCw_LB (i / 32))) (pof_LB (QCq_LB i)) (pog_LB (QCq_LB i)) = F a b c d
  casesm* _ ∨ _, _ ∧ _ <;> grind
lemma QD_r_LB (a b c d) : QDr_LB a b c d = I4 (gk nG_LB fc_LB fb_LB) (orb_LB a) (orb_LB b) (orb_LB c) (orb_LB d) := by
  rw [orb_LB, I4_1 (fun _ => Tp_LB _) (To_LB _) (To_LB _) (To_LB _)]; /-> ⊢ QDr_LB a b c d = ∑ i ∈ range (ol_LB a), OC_LB a i * I4 (gk nG_LB fc_LB fb_LB) (prm_LB (opr_LB a i)) (orb_LB b) (orb_LB c) (orb_LB d) -/ simp only [QDr_LB, QC_m_LB, QC_r_LB]
lemma QD_m_LB (a b c d) : QD_LB a b c d = QDr_LB a b c d := by
  have s0 (a b c d) : QDr_LB a b c d = QDr_LB b a c d := by simp only [QD_r_LB]; /-> ⊢ I4 (gk nG_LB fc_LB fb_LB) (orb_LB a) (orb_LB b) (orb_LB c) (orb_LB d) = I4 (gk nG_LB fc_LB fb_LB) (orb_LB b) (orb_LB a) (orb_LB c) (orb_LB d) -/ exact I4_l ..
  have s1 (a b c d) : QDr_LB a b c d = QDr_LB a b d c := by simp only [QD_r_LB]; /-> ⊢ I4 (gk nG_LB fc_LB fb_LB) (orb_LB a) (orb_LB b) (orb_LB c) (orb_LB d) = I4 (gk nG_LB fc_LB fb_LB) (orb_LB a) (orb_LB b) (orb_LB d) (orb_LB c) -/ exact I4_r ..
  have s2 (a b c d) : QDr_LB a b c d = QDr_LB c d a b := by simp only [QD_r_LB]; /-> ⊢ I4 (gk nG_LB fc_LB fb_LB) (orb_LB a) (orb_LB b) (orb_LB c) (orb_LB d) = I4 (gk nG_LB fc_LB fb_LB) (orb_LB c) (orb_LB d) (orb_LB a) (orb_LB b) -/ exact I4_s (To_LB _) (To_LB _) (To_LB _) (To_LB _)
  unfold QD_LB; extract_lets u i P Q; split_ifs with h; swap; /-> u i P Q : ℕ;  h : ¬((oof_LB P = a ∧ oog_LB P = b ∨ oof_LB P = b ∧ oog_LB P = a) ∧ (oof_LB Q = c ∧ oog_LB Q = d ∨ oof_LB Q = d ∧ oog_LB Q = c) ∨ (oof_LB P = c ∧ oog_LB P = d ∨ oof_LB P = d ∧ oog_LB P = c) ∧ (oof_LB Q = a ∧ oog_LB Q = b ∨ oof_LB Q = b ∧ oog_LB Q = a))  ⊢ QDr_LB a b c d = QDr_LB a b c d -/ rfl
  --> u i P Q : ℕ
  --> h : (oof_LB P = a ∧ oog_LB P = b ∨ oof_LB P = b ∧ oog_LB P = a) ∧ (oof_LB Q = c ∧ oog_LB Q = d ∨ oof_LB Q = d ∧ oog_LB Q = c) ∨ (oof_LB P = c ∧ oog_LB P = d ∨ oof_LB P = d ∧ oog_LB P = c) ∧ (oof_LB Q = a ∧ oog_LB Q = b ∨ oof_LB Q = b ∧ oog_LB Q = a)
  --> ⊢ QDt_LB i = QDr_LB a b c d
  unfold QDt_LB; simp only [P,Q] at h; clear_value i; generalize QDr_LB = F at *
  --> F : ℕ → ℕ → ℕ → ℕ → ℝ;  s0 : ∀ (a b c d : ℕ), F a b c d = F b a c d
  --> s1 : ∀ (a b c d : ℕ), F a b c d = F a b d c;  s2 : ∀ (a b c d : ℕ), F a b c d = F c d a b
  --> ⊢ F (oof_LB (QDw_LB (i / 32))) (oog_LB (QDw_LB (i / 32))) (oof_LB (QDq_LB i)) (oog_LB (QDq_LB i)) = F a b c d
  casesm* _ ∨ _, _ ∧ _ <;> grind
lemma Pb_LB {i j k c} (h : xk_LB i%2+2*(xk_LB j%2) = c) : Par c (b3_LB i j k) := par_sp3 h
lemma Po_LB (h : CoreLB.Facts) (l) (hl : l < nO_LB) : Par (ocl_LB l) (orb_LB l) := par_cmb fun j hj => par_cmb fun i hi => Pb_LB ((h.1 l hl).2 j hj i hi)
end
end

-- Module OneLB
def OneLB.Facts : Prop :=
  (((∑ «c» ∈ Finset.range (3 : ℕ), (Numerics.«th_LB» «c»)) ≤ (1 : ℝ)) ∧ (∀ «c» : ℕ, «c» < (3 : ℕ) → ((Numerics.«fJ_LB» «c» (5 : ℕ)) = (0 : ℕ)))) ∧
  (∀ «c» : ℕ, «c» < (3 : ℕ) → (∀ «l» : ℕ, «l» < (6 : ℕ) → ((((0 : ℝ) ≤ (Numerics.«th_LB» «c»)) ∧ (((Numerics.«rm_LB» (0 : ℕ)) … (the rest restates the numerics in Lean)
section
open QM Numerics Finset Real QM.Gaussian
noncomputable section
set_option maxHeartbeats 300000
def bf_LB (c i : ℕ) := b3_LB (bx_LB c i) (bY_LB c i) (bz_LB c i)
def wf_LB (c i : ℕ) := w3_LB (bx_LB c i) (bY_LB c i) (bz_LB c i)
def ff_LB (k : ℕ) := cmb (nf_LB (kc_LB k)) (Cf_LB k) (bf_LB (kc_LB k))
lemma Tf_LB (k) : Trial (ff_LB k) := trial_cmb fun _ => Tb_LB ..
lemma rough_LB (h : OneLB.Facts) (g) (hg : Trial g) : 0 ≤ form₁ vv_LB g g + ∑ k ∈ range nK_LB, Lam_LB k * ip (ff_LB k) g^2 := by
  obtain ⟨⟨t1,t2⟩,h2,-,-,h5,-⟩ := h
  --> t1 : ∑ c ∈ range 3, th_LB c ≤ 1;  t2 : ∀ c < 3, fJ_LB c 5 = 0
  have := hg.le_form₁ (s := range nK_LB) (u := ff_LB) (c := Lam_LB) (e := 0) wv_LB (fun a _ => by have := Tf_LB a; fun_prop) fun f hf => by
    --> f : Space → ℝ;  hf : Test f
    --> ⊢ (0 * ∫ (x : Space), f x ^ 2) - ∑ a ∈ range nK_LB, Lam_LB a * (∫ (x : Space), ff_LB a x * f x) ^ 2 ≤ form₁ vv_LB f f
    have k (c) (hc : c < 3) := centre (θ := th_LB c) (R := Rn_LB c) (v := fun r => ∑ s ∈ range nS_LB, qs_LB c s*exp (-|av_LB s| *r^2)) (J := fJ_LB c) (lam := fl_LB c) (a := fa_LB c) (h2 c hc 0 (by simp)).1.1 (by fun_prop) (t2 c hc) (fun l hl =>
      have H := h2 c hc l hl
      Rad.ok (N := nR_LB) (r := rm_LB) (p := rp_LB c l) (η := eta_LB c l) (s := fs_LB c l) (t := ft_LB c l) (A := rA_LB c l) (B := rB_LB c l) (D := rD_LB c l) (lo := rlo_LB c l) (hi := rhi_LB c l)
        { base := H.1, cell := H.2.1, fn := H.2.2.1, ps := H.2.2.2, hp := fun i x a b d => (min_le_left _ _).trans (add_le_add (sum_le_sum fun _ _ => glo_le a b d) le_rfl), hT := fun x a b => sum_le_sum fun _ _ => gtl_le a b } (by fun_prop)) hf
    --> k : ∀ c < 3, 0 ≤ (∫ (x : Space), th_LB c * (gradSq f x / 2) + (∑ s ∈ range nS_LB, qs_LB c s * rexp (-|av_LB s| * ‖x - ctr (Rn_LB c)‖ ^ 2)) * f x ^ 2) + ∑ l ∈ range 5, ∑ m ∈ range (2 * l + 1), ∑ k ∈ range (fJ_LB c l), fl_LB c l k * ip (hfun l m (fa_LB c l k) (Rn_LB c)) f ^ 2
    have k := sum_nonneg fun c hc => k c (mem_range.1 hc)
    --> k : 0 ≤ ∑ i ∈ range 3, ((∫ (x : Space), th_LB i * (gradSq f x / 2) + (∑ s ∈ range nS_LB, qs_LB i s * rexp (-|av_LB s| * ‖x - ctr (Rn_LB i)‖ ^ 2)) * f x ^ 2) + ∑ l ∈ range 5, ∑ m ∈ range (2 * l + 1), ∑ k ∈ range (fJ_LB i l), fl_LB i l k * ip (hfun l m (fa_LB i l k) (Rn_LB i)) f ^ 2)
    have e : Sc nK_LB (fun k => ip (ff_LB k) f^2) Lam_LB (∑ c ∈ range 3, ∑ l ∈ range 5, ∑ m ∈ range (2*l+1), ∑ j ∈ range (fJ_LB c l), fl_LB c l j * ip (hfun l m (fa_LB c l j) (Rn_LB c)) f^2) := by
      unfold Lam_LB; refine Sc.sum fun c hc => Sc.sum fun l hl => Sc.sum fun m hm => Sc.sum fun j hj => ?_
      --> c : ℕ;  hc : c < 3;  l : ℕ;  hl : l < 5;  m : ℕ;  hm : m < 2 * l + 1;  j : ℕ;  hj : j < fJ_LB c l
      --> ⊢ Sc nK_LB (fun k => ip (ff_LB k) f ^ 2) (fun k => if kid_LB c l m j = k then fl_LB c l j else 0) (fl_LB c l j * …)
      obtain ⟨a,b,e1,e2,e3⟩ := h5 c hc l hl m hm j hj
      --> a : kid_LB c l m j < nK_LB;  b : nO_LB ≤ kid_LB c l m j;  e1 : ml_LB (kid_LB c l m j) = l
      --> e2 : mm_LB (kid_LB c l m j) = m
      generalize kid_LB c l m j = k at *
      --> k : ℕ;  a : k < nK_LB;  b : nO_LB ≤ k;  e1 : ml_LB k = l;  e2 : mm_LB k = m
      --> ⊢ Sc nK_LB (fun k => ip (ff_LB k) f ^ 2) (fun k_1 => if k = k_1 then fl_LB c l j else 0) …
      have : ff_LB k = hfun l m (fa_LB c l j) (Rn_LB c) := by
        ext x; rw [hfun_eq hl hm]; unfold ff_LB Cf_LB; simp only [if_neg (not_lt.2 b), e1, e2]
        --> x : Space
        --> ⊢ cmb (nf_LB (kc_LB k)) (fun i => ∑ x ∈ range (hlen l m), if hid_LB k x = i then hcoef l m x else 0) (bf_LB (kc_LB k)) x = ∑ i ∈ range (hlen l m), hcoef l m i * sp3 (line (fa_LB c l j) 0 (hcode l m i / 5 % 5)) (line (fa_LB c l j) 0 (hcode l m i % 5)) (line (fa_LB c l j) (Rn_LB c) (l - hcode l m i / 5 % 5 - hcode l m i % 5)) x
        refine Rp.sum (fun i hi => Rp.one (.inr ⟨(e3 i hi).1, ?_⟩)) x
        --> i : ℕ;  hi : i < hlen l m  ⊢ bf_LB (kc_LB k) (hid_LB k i) = sp3 … … …
        simp only [bf_LB, b3_LB, xl_LB, zl_LB, xR_LB, zR_LB, (e3 i hi).2]
      simp [Sc, a, this]
    have I (c) : Integrable fun x => (∑ s ∈ range nS_LB, qs_LB c s*exp (-|av_LB s| *‖x-ctr (Rn_LB c)‖^2))*f x^2 := by fun_prop (disch := positivity)
    have J (c) : Integrable fun x => th_LB c*(gradSq f x/2) := by fun_prop
    unfold Sc at e
    --> e : ∑ k ∈ range nK_LB, Lam_LB k * (fun k => ip (ff_LB k) f ^ 2) k = ∑ c ∈ range 3, …
    rw [sum_add_distrib, ← e] at k
    --> k : 0 ≤ (∑ x ∈ range 3, ∫ (x_1 : Space), th_LB x * (gradSq f x_1 / 2) + (∑ s ∈ range nS_LB, qs_LB x s * rexp (-|av_LB s| * ‖x_1 - ctr (Rn_LB x)‖ ^ 2)) * f x_1 ^ 2) + ∑ k ∈ range nK_LB, Lam_LB k * (fun k => ip (ff_LB k) f ^ 2) k
    simp only [integral_add (J _) (I _), sum_add_distrib, integral_const_mul, integral_div] at k
    --> k : 0 ≤ (∑ x ∈ range 3, th_LB x * ((∫ (a : Space), gradSq f a) / 2) + ∑ x ∈ range 3, ∫ (a : Space), (∑ s ∈ range nS_LB, qs_LB x s * rexp (-|av_LB s| * ‖a - ctr (Rn_LB x)‖ ^ 2)) * f a ^ 2) + ∑ x ∈ range nK_LB, Lam_LB x * ip (ff_LB x) f ^ 2
    rw [← integral_finsetSum _ fun c _ => I c] at k; simp only [← sum_mul, ip] at k
    --> k : 0 ≤ ((∑ i ∈ range 3, th_LB i) * ((∫ (a : Space), gradSq f a) / 2) + ∫ (a : Space), (∑ i ∈ range 3, ∑ s ∈ range nS_LB, qs_LB i s * rexp (-|av_LB s| * ‖a - ctr (Rn_LB i)‖ ^ 2)) * f a ^ 2) + ∑ x ∈ range nK_LB, Lam_LB x * (∫ (x_1 : Space), ff_LB x x_1 * f x_1) ^ 2
    rw [form₁_self wv_LB hf.trial]; unfold vv_LB pot
    --> ⊢ … ≤ (∫ (x : Space), gradSq f x) / 2 + ∫ (x : Space), (∑ c ∈ range 3, ∑ s ∈ range nS_LB, qs_LB c s * rexp (-|av_LB s| * ‖x - ctr (Rn_LB c)‖ ^ 2)) * f x ^ 2
    linarith [mul_le_mul_of_nonneg_right t1 (show 0 ≤ ∫ x, gradSq f x by unfold gradSq; positivity)]
  --> this : (0 * ∫ (x : Space), g x ^ 2) - ∑ a ∈ range nK_LB, Lam_LB a * (∫ (x : Space), ff_LB a x * g x) ^ 2 ≤ form₁ vv_LB g g
  unfold ip; /-> ⊢ 0 ≤ form₁ vv_LB g g + ∑ k ∈ range nK_LB, Lam_LB k * (∫ (x : Space), ff_LB k x * g x) ^ 2 -/ linarith
lemma Pw_LB {i j k c} (h : xk_LB i%2+2*(xk_LB j%2) = c) : Par c (w3_LB i j k) := par_cmb fun s _ => by
  --> ⊢ Par c (sp3 (xop_LB (if s = 0 then 1 else if s < 3 then 0 else s - 1) i) (xop_LB (if s = 1 then 1 else if s < 3 then 0 else s - 1) j) (zop_LB (s - 1) k))
  have e (o p x) : xop_LB o p (-x) = (-1)^xk_LB p*xop_LB o p x := by
    rcases o with _|_|o
    --> ⊢ xop_LB 0 p (-x) = (-1) ^ xk_LB p * xop_LB 0 p x
    · simp [xop0_LB, xl_LB, xR_LB, line, neg_pow x]; /-> ⊢ (-1) ^ xk_LB p * x ^ xk_LB p * rexp (-(xa_LB p * x ^ 2)) = (-1) ^ xk_LB p * (x ^ xk_LB p * rexp (-(xa_LB p * x ^ 2))) -/ ring
    --> ⊢ xop_LB (0 + 1) p (-x) = (-1) ^ xk_LB p * xop_LB (0 + 1) p x
    · simp only [zero_add, xop1_LB, xR_LB, dd, line', line]; rcases xk_LB p with _|_|k <;> simp [neg_pow x] <;> ring
    --> ⊢ xop_LB (o + 1 + 1) p (-x) = (-1) ^ xk_LB p * xop_LB (o + 1 + 1) p x
    · simp [xop2_LB, xl_LB, xR_LB, line, neg_pow x]; /-> ⊢ (-1) ^ xk_LB p * x ^ xk_LB p * rexp (-(xa_LB p * x ^ 2)) * rexp (-(|av_LB o| * x ^ 2)) = (-1) ^ xk_LB p * (x ^ xk_LB p * rexp (-(xa_LB p * x ^ 2)) * rexp (-(|av_LB o| * x ^ 2))) -/ ring
  constructor <;> intro x <;> simp only [sp3, rf_ap, Fin.reduceEq, if_true, if_false, e]
  --> x : Space
  --> ⊢ (-1) ^ xk_LB i * xop_LB … i (x.ofLp 0) * xop_LB … j (x.ofLp 1) * zop_LB (s - 1) k (x.ofLp 2) = (-1) ^ c * (xop_LB (if s = 0 then 1 else if s < 3 then 0 else s - 1) i (x.ofLp 0) * xop_LB (if s = 1 then 1 else if s < 3 then 0 else s - 1) j (x.ofLp 1) * zop_LB (s - 1) k (x.ofLp 2))
  · rw [np_eq (a := c) (b := xk_LB i) (by omega)]; /-> ⊢ … = (-1) ^ xk_LB i * … -/ ring
  --> x : Space
  --> ⊢ xop_LB … i (x.ofLp 0) * ((-1) ^ xk_LB j * xop_LB … j (x.ofLp 1)) * zop_LB (s - 1) k (x.ofLp 2) = (-1) ^ (c / 2) * (xop_LB (if s = 0 then 1 else if s < 3 then 0 else s - 1) i (x.ofLp 0) * xop_LB (if s = 1 then 1 else if s < 3 then 0 else s - 1) j (x.ofLp 1) * zop_LB (s - 1) k (x.ofLp 2))
  · rw [np_eq (a := c/2) (b := xk_LB j) (by omega)]; /-> ⊢ … = (-1) ^ xk_LB j * … -/ ring
lemma oneb_LB (h : OneLB.Facts) (ψ) (hψ : Trial ψ) : QM.quad nO_LB hP_LB (fun k => ip (orb_LB k) ψ) ≤ form₁ vv_LB ψ ψ + dl_LB * ∫ x, ψ x^2 := by
  have R := rough_LB h
  --> R : ∀ (g : Space → ℝ), Trial g → 0 ≤ form₁ vv_LB g g + ∑ k ∈ range nK_LB, Lam_LB k * ip (ff_LB k) g ^ 2
  obtain ⟨-,-,⟨le,d0,hk,hb⟩,h4,-,h6,-⟩ := h
  --> le : nO_LB ≤ nK_LB;  d0 : 0 < dl_LB
  --> hk : ∀ k < nK_LB, kc_LB k < 4 ∧ ∀ l < nK_LB, kc_LB l = kc_LB k ∨ VV_LB k l = 0
  --> hb : ∀ c < 4, nf_LB c ≤ nb_LB c ∧ ∀ i < nb_LB c, xk_LB (bx_LB c i) % 2 + 2 * (xk_LB (bY_LB c i) % 2) = c
  --> h4 : ∀ k < nO_LB, ∀ j < ol_LB k, ∀ a < tn_LB (pt_LB (opr_LB k j)), oid_LB k j a < nf_LB (kc_LB k) ∧ bx_LB (kc_LB k) (oid_LB k j a) = ti_LB (pt_LB (opr_LB k j)) a ∧ bY_LB (kc_LB k) (oid_LB k j a) = tj_LB (pt_LB (opr_LB k j)) a ∧ bz_LB (kc_LB k) (oid_LB k j a) = pz_LB (opr_LB k j)
  --> h6 : psd nK_LB fun k l => (2 * VV_LB k l - if kc_LB k = kc_LB l then ∑ i ∈ range (nb_LB (kc_LB l)), UU_LB k i * HUu_LB l i + (∑ i ∈ range (nb_LB (kc_LB l)), UU_LB k i * GUu_LB l i - 2 * ∑ i ∈ range (nb_LB (kc_LB l)), UU_LB k i * HWw_LB l i + ∑ i ∈ range (nf_LB (kc_LB l)), Wc_LB k i * SWw_LB l i) / dl_LB else 0) - ∑ m ∈ range nK_LB, Lam_LB m * (FU_LB m k * FU_LB m l) - if k < nO_LB ∧ l < nO_LB then hP_LB k l else 0
  have T1 (c i) : Trial (bf_LB c i) := Tb_LB ..
  have T2 (c i) : Trial (wf_LB c i) := (Rb_LB ..).2.1
  have ez (k) (h : k < nK_LB) : cmb nK_LB (VV_LB k) ff_LB = cmb (nf_LB (kc_LB k)) (Wc_LB k) (bf_LB (kc_LB k)) := by
    ext x; simp only [cmb, Wc_LB, sum_mul]; rw [sum_comm]; refine scg fun l hl => ?_
    --> x : Space;  l : ℕ;  hl : l < nK_LB
    --> ⊢ VV_LB k l * ff_LB l x = ∑ x_1 ∈ range (nf_LB (kc_LB k)), VV_LB k l * Cf_LB l x_1 * bf_LB (kc_LB k) x_1 x
    rcases (hk k h).2 l hl with e|e <;> simp [ff_LB, cmb, e, mul_sum, mul_assoc]
  have P1 {k y} (h : k < nK_LB) : Par (kc_LB k) (cmb (nb_LB (kc_LB k)) y (bf_LB (kc_LB k))) := par_cmb fun i hi => Pb_LB ((hb _ (hk k h).1).2 i hi)
  have P2 {k y} (h : k < nK_LB) : Par (kc_LB k) (cmb (nb_LB (kc_LB k)) y (wf_LB (kc_LB k))) := par_cmb fun i hi => Pw_LB ((hb _ (hk k h).1).2 i hi)
  have P3 {k y} (h : k < nK_LB) : Par (kc_LB k) (cmb (nf_LB (kc_LB k)) y (bf_LB (kc_LB k))) := par_cmb fun i hi => Pb_LB ((hb _ (hk k h).1).2 i (hi.trans_le (hb _ (hk k h).1).1))
  have eF (m k) (a : m < nK_LB) (b : k < nK_LB) : FU_LB m k = (if m = k then 1 else 0) - ip (ff_LB m) (cmb (nb_LB (kc_LB k)) (UU_LB k) (bf_LB (kc_LB k))) := by
    unfold FU_LB dlt ff_LB; refine congrArg _ ?_; split_ifs with e
    --> e : kc_LB m = kc_LB k
    --> ⊢ ∑ i ∈ range (nf_LB (kc_LB k)), Cf_LB m i * SUu_LB k i = ip (cmb (nf_LB (kc_LB m)) (Cf_LB m) (bf_LB (kc_LB m))) …
    · rw [e, ip_cc (T1 _) (T1 _)]; /-> ⊢ … = ∑ i ∈ range (nf_LB (kc_LB k)), Cf_LB m i * ∑ j ∈ range (nb_LB (kc_LB k)), UU_LB k j * ip (bf_LB (kc_LB k) i) (bf_LB (kc_LB k) j) -/ simp only [SUu_LB, Sm_LB, Sb_e_LB, bf_LB]
    --> e : ¬kc_LB m = kc_LB k
    --> ⊢ 0 = ip (cmb (nf_LB (kc_LB m)) (Cf_LB m) (bf_LB (kc_LB m))) (cmb (nb_LB (kc_LB k)) (UU_LB k) (bf_LB (kc_LB k)))
    · exact ((P3 a).ip0 (P1 b) (hk _ a).1 (hk _ b).1 e).symm
  refine le_of_eq_of_le ?_ (lehm (K := nK_LB) (V := VV_LB) (M := fun k l => if k < nO_LB ∧ l < nO_LB then hP_LB k l else 0) (u := fun k => cmb (nb_LB (kc_LB k)) (UU_LB k) (bf_LB (kc_LB k))) (w := fun k => cmb (nb_LB (kc_LB k)) (UU_LB k) (wf_LB (kc_LB k))) wv_LB d0 Tf_LB (fun k => rel_cmb wv_LB fun _ => Rb_LB ..) (fun _ => rfl) R (psd_congr h6 fun k a l b => ?_) hψ)
  --> ⊢ … = quad nK_LB (fun k l => if k < nO_LB ∧ l < nO_LB then hP_LB k l else 0) fun k => ip (ff_LB k) ψ
  · have e (k) (h : k < nO_LB) : ff_LB k = orb_LB k := by
      ext x; unfold ff_LB Cf_LB; simp only [if_pos h]
      --> x : Space
      --> ⊢ cmb (nf_LB (kc_LB k)) (fun i => ∑ j ∈ range (ol_LB k), ∑ a ∈ range (tn_LB (pt_LB (opr_LB k j))), if oid_LB k j a = i then OC_LB k j * tc_LB (pt_LB (opr_LB k j)) a else 0) (bf_LB (kc_LB k)) x = orb_LB k x
      refine (Rp.sum (fun j hj => Rp.sum fun a ha => Rp.one (f := b3_LB (ti_LB (pt_LB (opr_LB k j)) a) (tj_LB (pt_LB (opr_LB k j)) a) (pz_LB (opr_LB k j))) (.inr ⟨(h4 k h j hj a ha).1, by simp only [bf_LB, (h4 k h j hj a ha).2]⟩)) x).trans ?_
      --> ⊢ (fun x => ∑ j ∈ range (ol_LB k), ∑ j_1 ∈ range (tn_LB (pt_LB (opr_LB k j))), OC_LB k j * tc_LB (pt_LB (opr_LB k j)) j_1 * b3_LB (ti_LB (pt_LB (opr_LB k j)) j_1) (tj_LB (pt_LB (opr_LB k j)) j_1) (pz_LB (opr_LB k j)) x) x = orb_LB k x
      simp only [orb_LB, prm_LB, cmb, mul_sum, mul_assoc]
    refine sum_subset_zero_on_sdiff (range_mono le) (fun i hi => ?_) fun i hi => sum_subset_zero_on_sdiff (range_mono le) (fun j hj => ?_) fun j hj => ?_ <;> simp only [mem_sdiff, mem_range] at hi
    --> i : ℕ;  hi : i < nK_LB ∧ ¬i < nO_LB
    --> ⊢ ∑ j ∈ range nK_LB, (fun k => ip (ff_LB k) ψ) i * … i j * (fun k => ip (ff_LB k) ψ) j = 0
    · simp only [hi.2, false_and, if_false, mul_zero, zero_mul, sum_const_zero]
    --> i j : ℕ;  hj : j ∈ range nK_LB \ range nO_LB;  hi : i < nO_LB
    --> ⊢ (fun k => ip (ff_LB k) ψ) i * … i j * (fun k => ip (ff_LB k) ψ) j = 0
    · simp only [mem_sdiff, mem_range] at hj; /-> hj : j < nK_LB ∧ ¬j < nO_LB -/ simp only [hj.2, and_false, if_false, mul_zero, zero_mul]
    --> i j : ℕ;  hj : j ∈ range nO_LB;  hi : i < nO_LB
    --> ⊢ (fun k => ip (orb_LB k) ψ) i * hP_LB i j * (fun k => ip (orb_LB k) ψ) j = (fun k => ip (ff_LB k) ψ) i * … i j * (fun k => ip (ff_LB k) ψ) j
    · simp only [mem_range] at hj; /-> hj : j < nO_LB -/ simp only [hi, hj, e, and_self, if_true]
  --> k : ℕ;  a : k < nK_LB;  l : ℕ;  b : l < nK_LB  ⊢ (long)
  refine congrArg₂ _ (congrArg₂ _ ?_ (scg fun m hm => by rw [eF _ _ hm a, eF _ _ hm b])) rfl
  rw [ez k a, ez l b, sub_sub]; refine congrArg _ ?_; split_ifs with e
  --> e : kc_LB k = kc_LB l  ⊢ (long)
  · have : ∑ i ∈ range (nb_LB (kc_LB l)), UU_LB k i*GUu_LB l i = ∑ i ∈ range (nb_LB (kc_LB l)), UU_LB k i*∑ j ∈ range (nb_LB (kc_LB l)), UU_LB l j*ip (wf_LB (kc_LB l) i) (wf_LB (kc_LB l) j) := scg fun i hi => congrArg _ (scg fun j hj => by
      --> i : ℕ;  hi : i < nb_LB (kc_LB l);  j : ℕ;  hj : j < nb_LB (kc_LB l)
      --> ⊢ (UU_LB l j * if j ≤ i then Gt_LB (kc_LB l) i j else Gt_LB (kc_LB l) j i) = UU_LB l j * ip (wf_LB (kc_LB l) i) (wf_LB (kc_LB l) j)
      split_ifs with o
      --> o : j ≤ i  ⊢ UU_LB l j * Gt_LB (kc_LB l) i j = UU_LB l j * ip (wf_LB (kc_LB l) i) (wf_LB (kc_LB l) j)
      · rw [Gt_LB, if_pos ⟨o,hi⟩, Gb_e_LB]; /-> ⊢ UU_LB l j * ip (w3_LB (bx_LB (kc_LB l) i) (bY_LB (kc_LB l) i) (bz_LB (kc_LB l) i)) (w3_LB (bx_LB (kc_LB l) j) (bY_LB (kc_LB l) j) (bz_LB (kc_LB l) j)) = … -/ rfl
      --> o : ¬j ≤ i
      --> ⊢ UU_LB l j * Gt_LB (kc_LB l) j i = UU_LB l j * ip (wf_LB (kc_LB l) i) (wf_LB (kc_LB l) j)
      · rw [Gt_LB, if_pos ⟨by omega,hj⟩, Gb_e_LB, ip_comm]; rfl)
    rw [this, e]; simp only [ip_cc (T1 _) (T1 _), ip_cc (T2 _) (T1 _), ip_cc (T2 _) (T2 _)]; simp only [HUu_LB, HWw_LB, SWw_LB, Sm_LB, Hm_LB, Sb_e_LB, Hb_e_LB, bf_LB, wf_LB]
  --> e : ¬kc_LB k = kc_LB l  ⊢ (long)
  · have x := (hk _ a).1; have y := (hk _ b).1
    --> x : kc_LB k < 4;  y : kc_LB l < 4  ⊢ (long)
    rw [(P2 a).ip0 (P1 b) x y e, (P2 a).ip0 (P2 b) x y e, (P2 a).ip0 (P3 b) x y e, (P3 a).ip0 (P3 b) x y e]; /-> ⊢ 0 = 0 + (0 - 2 * 0 + 0) / dl_LB -/ simp
end
end

-- Module TwoLB
def TwoLB.Facts : Prop :=
  (∀ «c» : ℕ, «c» < (4 : ℕ) → (∀ «P» : ℕ, «P» < (Numerics.«npr_LB» «c») → (((Numerics.«pA_LB» «c» «P») < (Numerics.«nO_LB»)) ∧ (((Numerics.«pB_LB» «c» «P») < (Numerics.«nO_LB»)) ∧ ((Numerics.«xo» (Numerics.«ocl_LB» (Numerics.«pA_LB» «c» «P»)) (Numerics.«ocl_LB» … (the rest restates the numerics in Lean)
section
open QM Numerics Finset Real QM.Gaussian
noncomputable section
set_option maxHeartbeats 300000
lemma gaP_r_LB (a b c d) : gaPr_LB a b c d = if pcl_LB a b = pcl_LB c d then ∑ k ∈ range (gaK_LB (pcl_LB a b)), gaL_LB (a*nO_LB+b) k*gaL_LB (c*nO_LB+d) k + gaK_LB (pcl_LB a b)*oL_LB*oL_LB else 0 := by
  have l (P k) : gaL_LB P k < 4294967296 := Nat.mod_lt _ (by simp)
  unfold gaPr_LB; dsimp only; split_ifs with h e
  --> h : pcl_LB a b = pcl_LB c d
  --> e : pcl_LB ((a * nO_LB + b) / nO_LB) ((a * nO_LB + b) % nO_LB) = pcl_LB a b ∧ pcl_LB ((c * nO_LB + d) / nO_LB) ((c * nO_LB + d) % nO_LB) = pcl_LB a b
  --> ⊢ ∑ k ∈ range ((gaK_LB (pcl_LB a b) + 1) / 2), pmu (gaZ_LB (a * nO_LB + b) k) (gaZ_LB (c * nO_LB + d) k) + gaK_LB (pcl_LB a b) * oL_LB * oL_LB = …
  · simp only [gaZ_LB, e.1, e.2]; /-> ⊢ ∑ x ∈ …, pmu ((if 2 * x < gaK_LB (pcl_LB a b) then gaL_LB (a * nO_LB + b) (2 * x) else 0) + 4294967296 * if 2 * x + 1 < gaK_LB (pcl_LB a b) then gaL_LB (a * nO_LB + b) (2 * x + 1) else 0) ((if 2 * x < gaK_LB (pcl_LB a b) then gaL_LB (c * nO_LB + d) (2 * x) else 0) + 4294967296 * if 2 * x + 1 < gaK_LB (pcl_LB a b) then gaL_LB (c * nO_LB + d) (2 * x + 1) else 0) + gaK_LB (pcl_LB a b) * oL_LB * oL_LB = … -/ rw [pack (gaL_LB (a*nO_LB+b)) (gaL_LB (c*nO_LB+d)) (fun _ _ => l _ _) (fun _ _ => l _ _)]
  --> h : pcl_LB a b = pcl_LB c d
  --> e : ¬(pcl_LB ((a * nO_LB + b) / nO_LB) ((a * nO_LB + b) % nO_LB) = pcl_LB a b ∧ pcl_LB ((c * nO_LB + d) / nO_LB) ((c * nO_LB + d) % nO_LB) = pcl_LB a b)
  --> ⊢ … = ∑ k ∈ range (gaK_LB (pcl_LB a b)), gaL_LB (a * nO_LB + b) k * gaL_LB (c * nO_LB + d) k + gaK_LB (pcl_LB a b) * oL_LB * oL_LB
  all_goals rfl
lemma gaP_m_LB (a b c d) : gaP_LB a b c d = gaPr_LB a b c d := by
  have s (a b c d) : gaPr_LB a b c d = gaPr_LB c d a b := by (by_cases h : pcl_LB a b = pcl_LB c d); (simp only [gaP_r_LB, h, mul_comm (gaL_LB (a*nO_LB+b) _)]); /-> h : ¬pcl_LB a b = pcl_LB c d -/ simp only [gaP_r_LB, h, Ne.symm h, if_false]
  unfold gaP_LB; extract_lets u i P Q; split_ifs with h; swap; /-> u i P Q : ℕ;  h : ¬((ggf_LB P = a ∧ ggg_LB P = b) ∧ ggf_LB Q = c ∧ ggg_LB Q = d ∨ (ggf_LB P = c ∧ ggg_LB P = d) ∧ ggf_LB Q = a ∧ ggg_LB Q = b)  ⊢ gaPr_LB a b c d = gaPr_LB a b c d -/ rfl
  --> u i P Q : ℕ
  --> h : (ggf_LB P = a ∧ ggg_LB P = b) ∧ ggf_LB Q = c ∧ ggg_LB Q = d ∨ (ggf_LB P = c ∧ ggg_LB P = d) ∧ ggf_LB Q = a ∧ ggg_LB Q = b
  --> ⊢ gaPt_LB i = gaPr_LB a b c d
  unfold gaPt_LB; simp only [P,Q] at h; clear_value i; generalize gaPr_LB = F at *
  --> h : (ggf_LB (gaPw_LB (i / 32)) = a ∧ ggg_LB (gaPw_LB (i / 32)) = b) ∧ ggf_LB (gaPq_LB i) = c ∧ ggg_LB (gaPq_LB i) = d ∨ (ggf_LB (gaPw_LB (i / 32)) = c ∧ ggg_LB (gaPw_LB (i / 32)) = d) ∧ ggf_LB (gaPq_LB i) = a ∧ ggg_LB (gaPq_LB i) = b
  --> F : ℕ → ℕ → ℕ → ℕ → ℕ;  s : ∀ (a b c d : ℕ), F a b c d = F c d a b
  --> ⊢ F (ggf_LB (gaPw_LB (i / 32))) (ggg_LB (gaPw_LB (i / 32))) (ggf_LB (gaPq_LB i)) (ggg_LB (gaPq_LB i)) = F a b c d
  casesm* _ ∨ _, _ ∧ _ <;> grind
lemma gapk_LB : PK nO_LB gaG_LB := by
  have := pk_gram nO_LB pcl_LB (fun _ _ => xo_lt _ _) gaK_LB fun p q k => ((gaL_LB (p*nO_LB+q) k:ℝ)-oL_LB)*sL_LB
  --> this : PK nO_LB fun p q r s => if pcl_LB p q = pcl_LB r s then ∑ k ∈ range (gaK_LB (pcl_LB p q)), (↑(gaL_LB (p * nO_LB + q) k) - ↑oL_LB) * sL_LB * ((↑(gaL_LB (r * nO_LB + s) k) - ↑oL_LB) * sL_LB) else 0
  refine (congrArg (PK nO_LB) ?_).mp this; ext p q r s
  --> p q r s : ℕ
  --> ⊢ (if pcl_LB p q = pcl_LB r s then ∑ k ∈ range (gaK_LB (pcl_LB p q)), (↑(gaL_LB (p * nO_LB + q) k) - ↑oL_LB) * sL_LB * ((↑(gaL_LB (r * nO_LB + s) k) - ↑oL_LB) * sL_LB) else 0) = gaG_LB p q r s
  by_cases h : pcl_LB p q = pcl_LB r s
  --> h : pcl_LB p q = pcl_LB r s
  · simp only [mul_mul_mul_comm _ sL_LB, ← sum_mul, offdot, gaG_LB, gap_LB, gan_LB, gaP_m_LB, gaP_r_LB, gaS_LB, h, if_true, sLL_LB]
  --> h : ¬pcl_LB p q = pcl_LB r s
  · simp [gaG_LB, gap_LB, gan_LB, h]
lemma gtP_r_LB (a b c d) : gtPr_LB a b c d = if pcl_LB a b = pcl_LB c d then ∑ k ∈ range (gtK_LB (pcl_LB a b)), gtL_LB (a*nO_LB+b) k*gtL_LB (c*nO_LB+d) k + gtK_LB (pcl_LB a b)*oL_LB*oL_LB else 0 := by
  have l (P k) : gtL_LB P k < 4294967296 := Nat.mod_lt _ (by simp)
  unfold gtPr_LB; dsimp only; split_ifs with h e
  --> h : pcl_LB a b = pcl_LB c d
  --> e : pcl_LB ((a * nO_LB + b) / nO_LB) ((a * nO_LB + b) % nO_LB) = pcl_LB a b ∧ pcl_LB ((c * nO_LB + d) / nO_LB) ((c * nO_LB + d) % nO_LB) = pcl_LB a b
  --> ⊢ ∑ k ∈ range ((gtK_LB (pcl_LB a b) + 1) / 2), pmu (gtZ_LB (a * nO_LB + b) k) (gtZ_LB (c * nO_LB + d) k) + gtK_LB (pcl_LB a b) * oL_LB * oL_LB = …
  · simp only [gtZ_LB, e.1, e.2]; /-> ⊢ ∑ x ∈ …, pmu ((if 2 * x < gtK_LB (pcl_LB a b) then gtL_LB (a * nO_LB + b) (2 * x) else 0) + 4294967296 * if 2 * x + 1 < gtK_LB (pcl_LB a b) then gtL_LB (a * nO_LB + b) (2 * x + 1) else 0) ((if 2 * x < gtK_LB (pcl_LB a b) then gtL_LB (c * nO_LB + d) (2 * x) else 0) + 4294967296 * if 2 * x + 1 < gtK_LB (pcl_LB a b) then gtL_LB (c * nO_LB + d) (2 * x + 1) else 0) + gtK_LB (pcl_LB a b) * oL_LB * oL_LB = … -/ rw [pack (gtL_LB (a*nO_LB+b)) (gtL_LB (c*nO_LB+d)) (fun _ _ => l _ _) (fun _ _ => l _ _)]
  --> h : pcl_LB a b = pcl_LB c d
  --> e : ¬(pcl_LB ((a * nO_LB + b) / nO_LB) ((a * nO_LB + b) % nO_LB) = pcl_LB a b ∧ pcl_LB ((c * nO_LB + d) / nO_LB) ((c * nO_LB + d) % nO_LB) = pcl_LB a b)
  --> ⊢ … = ∑ k ∈ range (gtK_LB (pcl_LB a b)), gtL_LB (a * nO_LB + b) k * gtL_LB (c * nO_LB + d) k + gtK_LB (pcl_LB a b) * oL_LB * oL_LB
  all_goals rfl
lemma gtP_m_LB (a b c d) : gtP_LB a b c d = gtPr_LB a b c d := by
  have s (a b c d) : gtPr_LB a b c d = gtPr_LB c d a b := by (by_cases h : pcl_LB a b = pcl_LB c d); (simp only [gtP_r_LB, h, mul_comm (gtL_LB (a*nO_LB+b) _)]); simp only [gtP_r_LB, h, Ne.symm h, if_false]
  unfold gtP_LB; extract_lets u i P Q; split_ifs with h; swap; /-> u i P Q : ℕ;  h : ¬((ggf_LB P = a ∧ ggg_LB P = b) ∧ ggf_LB Q = c ∧ ggg_LB Q = d ∨ (ggf_LB P = c ∧ ggg_LB P = d) ∧ ggf_LB Q = a ∧ ggg_LB Q = b)  ⊢ gtPr_LB a b c d = gtPr_LB a b c d -/ rfl
  --> u i P Q : ℕ
  --> h : (ggf_LB P = a ∧ ggg_LB P = b) ∧ ggf_LB Q = c ∧ ggg_LB Q = d ∨ (ggf_LB P = c ∧ ggg_LB P = d) ∧ ggf_LB Q = a ∧ ggg_LB Q = b
  --> ⊢ gtPt_LB i = gtPr_LB a b c d
  unfold gtPt_LB; simp only [P,Q] at h; clear_value i; generalize gtPr_LB = F at *
  --> h : (ggf_LB (gtPw_LB (i / 32)) = a ∧ ggg_LB (gtPw_LB (i / 32)) = b) ∧ ggf_LB (gtPq_LB i) = c ∧ ggg_LB (gtPq_LB i) = d ∨ (ggf_LB (gtPw_LB (i / 32)) = c ∧ ggg_LB (gtPw_LB (i / 32)) = d) ∧ ggf_LB (gtPq_LB i) = a ∧ ggg_LB (gtPq_LB i) = b
  --> F : ℕ → ℕ → ℕ → ℕ → ℕ;  s : ∀ (a b c d : ℕ), F a b c d = F c d a b
  --> ⊢ F (ggf_LB (gtPw_LB (i / 32))) (ggg_LB (gtPw_LB (i / 32))) (ggf_LB (gtPq_LB i)) (ggg_LB (gtPq_LB i)) = F a b c d
  casesm* _ ∨ _, _ ∧ _ <;> grind
lemma gtpk_LB : PK nO_LB gtG_LB := by
  have := pk_gram nO_LB pcl_LB (fun _ _ => xo_lt _ _) gtK_LB fun p q k => ((gtL_LB (p*nO_LB+q) k:ℝ)-oL_LB)*sL_LB
  --> this : PK nO_LB fun p q r s => if pcl_LB p q = pcl_LB r s then ∑ k ∈ range (gtK_LB (pcl_LB p q)), (↑(gtL_LB (p * nO_LB + q) k) - ↑oL_LB) * sL_LB * ((↑(gtL_LB (r * nO_LB + s) k) - ↑oL_LB) * sL_LB) else 0
  refine (congrArg (PK nO_LB) ?_).mp this; ext p q r s
  --> p q r s : ℕ
  --> ⊢ (if pcl_LB p q = pcl_LB r s then ∑ k ∈ range (gtK_LB (pcl_LB p q)), (↑(gtL_LB (p * nO_LB + q) k) - ↑oL_LB) * sL_LB * ((↑(gtL_LB (r * nO_LB + s) k) - ↑oL_LB) * sL_LB) else 0) = gtG_LB p q r s
  by_cases h : pcl_LB p q = pcl_LB r s
  --> h : pcl_LB p q = pcl_LB r s
  · simp only [mul_mul_mul_comm _ sL_LB, ← sum_mul, offdot, gtG_LB, gtp_LB, gtn_LB, gtP_m_LB, gtP_r_LB, gtS_LB, h, if_true, sLL_LB]
  --> h : ¬pcl_LB p q = pcl_LB r s
  · simp [gtG_LB, gtp_LB, gtn_LB, h]
lemma gqP_r_LB (a b c d) : gqPr_LB a b c d = if pcl_LB a b = pcl_LB c d then ∑ k ∈ range (gqK_LB (pcl_LB a b)), gqL_LB (a*nO_LB+b) k*gqL_LB (c*nO_LB+d) k + gqK_LB (pcl_LB a b)*oL_LB*oL_LB else 0 := by
  have l (P k) : gqL_LB P k < 4294967296 := Nat.mod_lt _ (by simp)
  unfold gqPr_LB; dsimp only; split_ifs with h e
  --> h : pcl_LB a b = pcl_LB c d
  --> e : pcl_LB ((a * nO_LB + b) / nO_LB) ((a * nO_LB + b) % nO_LB) = pcl_LB a b ∧ pcl_LB ((c * nO_LB + d) / nO_LB) ((c * nO_LB + d) % nO_LB) = pcl_LB a b
  --> ⊢ ∑ k ∈ range ((gqK_LB (pcl_LB a b) + 1) / 2), pmu (gqZ_LB (a * nO_LB + b) k) (gqZ_LB (c * nO_LB + d) k) + gqK_LB (pcl_LB a b) * oL_LB * oL_LB = …
  · simp only [gqZ_LB, e.1, e.2]; /-> ⊢ ∑ x ∈ …, pmu ((if 2 * x < gqK_LB (pcl_LB a b) then gqL_LB (a * nO_LB + b) (2 * x) else 0) + 4294967296 * if 2 * x + 1 < gqK_LB (pcl_LB a b) then gqL_LB (a * nO_LB + b) (2 * x + 1) else 0) ((if 2 * x < gqK_LB (pcl_LB a b) then gqL_LB (c * nO_LB + d) (2 * x) else 0) + 4294967296 * if 2 * x + 1 < gqK_LB (pcl_LB a b) then gqL_LB (c * nO_LB + d) (2 * x + 1) else 0) + gqK_LB (pcl_LB a b) * oL_LB * oL_LB = … -/ rw [pack (gqL_LB (a*nO_LB+b)) (gqL_LB (c*nO_LB+d)) (fun _ _ => l _ _) (fun _ _ => l _ _)]
  --> h : pcl_LB a b = pcl_LB c d
  --> e : ¬(pcl_LB ((a * nO_LB + b) / nO_LB) ((a * nO_LB + b) % nO_LB) = pcl_LB a b ∧ pcl_LB ((c * nO_LB + d) / nO_LB) ((c * nO_LB + d) % nO_LB) = pcl_LB a b)
  --> ⊢ … = ∑ k ∈ range (gqK_LB (pcl_LB a b)), gqL_LB (a * nO_LB + b) k * gqL_LB (c * nO_LB + d) k + gqK_LB (pcl_LB a b) * oL_LB * oL_LB
  all_goals rfl
lemma gqP_m_LB (a b c d) : gqP_LB a b c d = gqPr_LB a b c d := by
  have s (a b c d) : gqPr_LB a b c d = gqPr_LB c d a b := by (by_cases h : pcl_LB a b = pcl_LB c d); (simp only [gqP_r_LB, h, mul_comm (gqL_LB (a*nO_LB+b) _)]); simp only [gqP_r_LB, h, Ne.symm h, if_false]
  unfold gqP_LB; extract_lets u i P Q; split_ifs with h; swap; /-> u i P Q : ℕ;  h : ¬((ggf_LB P = a ∧ ggg_LB P = b) ∧ ggf_LB Q = c ∧ ggg_LB Q = d ∨ (ggf_LB P = c ∧ ggg_LB P = d) ∧ ggf_LB Q = a ∧ ggg_LB Q = b)  ⊢ gqPr_LB a b c d = gqPr_LB a b c d -/ rfl
  --> u i P Q : ℕ
  --> h : (ggf_LB P = a ∧ ggg_LB P = b) ∧ ggf_LB Q = c ∧ ggg_LB Q = d ∨ (ggf_LB P = c ∧ ggg_LB P = d) ∧ ggf_LB Q = a ∧ ggg_LB Q = b
  --> ⊢ gqPt_LB i = gqPr_LB a b c d
  unfold gqPt_LB; simp only [P,Q] at h; clear_value i; generalize gqPr_LB = F at *
  --> h : (ggf_LB (gqPw_LB (i / 32)) = a ∧ ggg_LB (gqPw_LB (i / 32)) = b) ∧ ggf_LB (gqPq_LB i) = c ∧ ggg_LB (gqPq_LB i) = d ∨ (ggf_LB (gqPw_LB (i / 32)) = c ∧ ggg_LB (gqPw_LB (i / 32)) = d) ∧ ggf_LB (gqPq_LB i) = a ∧ ggg_LB (gqPq_LB i) = b
  --> F : ℕ → ℕ → ℕ → ℕ → ℕ;  s : ∀ (a b c d : ℕ), F a b c d = F c d a b
  --> ⊢ F (ggf_LB (gqPw_LB (i / 32))) (ggg_LB (gqPw_LB (i / 32))) (ggf_LB (gqPq_LB i)) (ggg_LB (gqPq_LB i)) = F a b c d
  casesm* _ ∨ _, _ ∧ _ <;> grind
lemma gqpk_LB : PK nO_LB gqG_LB := by
  have := pk_gram nO_LB pcl_LB (fun _ _ => xo_lt _ _) gqK_LB fun p q k => ((gqL_LB (p*nO_LB+q) k:ℝ)-oL_LB)*sL_LB
  --> this : PK nO_LB fun p q r s => if pcl_LB p q = pcl_LB r s then ∑ k ∈ range (gqK_LB (pcl_LB p q)), (↑(gqL_LB (p * nO_LB + q) k) - ↑oL_LB) * sL_LB * ((↑(gqL_LB (r * nO_LB + s) k) - ↑oL_LB) * sL_LB) else 0
  refine (congrArg (PK nO_LB) ?_).mp this; ext p q r s
  --> p q r s : ℕ
  --> ⊢ (if pcl_LB p q = pcl_LB r s then ∑ k ∈ range (gqK_LB (pcl_LB p q)), (↑(gqL_LB (p * nO_LB + q) k) - ↑oL_LB) * sL_LB * ((↑(gqL_LB (r * nO_LB + s) k) - ↑oL_LB) * sL_LB) else 0) = gqG_LB p q r s
  by_cases h : pcl_LB p q = pcl_LB r s
  --> h : pcl_LB p q = pcl_LB r s
  · simp only [mul_mul_mul_comm _ sL_LB, ← sum_mul, offdot, gqG_LB, gqp_LB, gqn_LB, gqP_m_LB, gqP_r_LB, gqS_LB, h, if_true, sLL_LB]
  --> h : ¬pcl_LB p q = pcl_LB r s
  · simp [gqG_LB, gqp_LB, gqn_LB, h]
def XX_LB (p q r s : ℕ) := gaG_LB p r s q - gtG_LB p r s q - 2*gtG_LB p s r q + gqG_LB p q r s - SpinOrbitals.δ q s*Ym_LB p r
lemma Xs_e_LB (p q r s) : XX_LB p q r s + XX_LB q p s r = Xs_LB p q r s := by
  simp only [Xs_LB, XX_LB, Xp_LB, Xm_LB, gaG_LB, gtG_LB, gqG_LB, dlt, SpinOrbitals.δ]; push_cast
  by_cases a : q = s <;> by_cases b : p = r <;> simp only [a, b, if_true, if_false, or_true, or_false] <;> ring
lemma twoo_LB (C : CoreLB.Facts) (h : TwoLB.Facts) {W : Config 2 → ℝ} (hW : Weight W) (k : ∀ᵐ x : Config 2, 0 < gk nG_LB fc_LB fb_LB (x 0-x 1) ∧ 1 ≤ gk nG_LB fc_LB fb_LB (x 0-x 1) * W x) (u) (hu : Trial u) :
    S4 nO_LB (fun p q r s => (XX_LB p q r s + XX_LB q p s r) * ((∫ y, orb_LB p (y 0) * orb_LB q (y 1) * u y) * ∫ y, orb_LB r (y 0) * orb_LB s (y 1) * u y)) ≤ ∫ x, W x * u x^2 := by
  obtain ⟨h1,h2,h3,h4,h5,h6,-⟩ := h
  --> h1 : ∀ c < 4, ∀ P < npr_LB c, pA_LB c P < nO_LB ∧ pB_LB c P < nO_LB ∧ xo (ocl_LB (pA_LB c P)) (ocl_LB (pB_LB c P)) = c
  --> h2 : ∀ p < nO_LB, ∀ q < nO_LB, ∑ c ∈ range 4, ∑ P ∈ range (npr_LB c), ((if pA_LB c P = p ∧ pB_LB c P = q then pw_LB c P else 0) + if pB_LB c P = p ∧ pA_LB c P = q then pw_LB c P else 0) = 2
  --> h3 : ∀ c < 4, ∀ s < 2, ∀ i < npr_LB c, rcl_LB (rof_LB c s + i) = c ∧ rsg_LB (rof_LB c s + i) = s ∧ ∀ k < npr_LB c, 0 < Yn_LB (rof_LB c s + i) k ∧ Yn_LB (rof_LB c s + i) k / 16777216 < 4294967296 ∧ Xn_LB (rof_LB c s + i) k = Xn_LB (rof_LB c s + k) i
  --> h4 : ∀ c < 4, ∀ s < 2, psd (npr_LB c) fun i j => (↑(Fn_LB (rof_LB c s + i) j) - ↑oF_LB) * iF_LB - Fb_LB c s i j - if i = j then 1e-6 else 0
  --> h5 : ∀ c < 4, ∀ s < 2, psd (npr_LB c) fun i j => (↑(Xn_LB (rof_LB c s + i) j) - ↑oX_LB) * iX_LB - Xb_LB c s i j
  --> h6 : ∀ c < 4, ∀ s < 2, psd (npr_LB c) fun i j => (↑(Fn_LB (rof_LB c s + i) j) - ↑oF_LB) * iF_LB - if j < i then 2 * (Mt_LB c (rof_LB c s + i) (rof_LB c s + j) * (iF_LB * iF_LB * iX_LB)) else if j = i then Mt_LB c (rof_LB c s + i) (rof_LB c s + j) * (iF_LB * iF_LB * iX_LB) else 0
  have z (p q r s) (e : xo (ocl_LB p) (ocl_LB q) ≠ xo (ocl_LB r) (ocl_LB s)) : XX_LB p q r s = 0 := by
    have d : SpinOrbitals.δ q s*Ym_LB p r = 0 := by unfold SpinOrbitals.δ Ym_LB; split_ifs with a b; exact absurd (by rw [a,b]) e; /-> a : q = s;  b : ¬ocl_LB p = ocl_LB r  ⊢ 1 * 0 = 0 -/ all_goals simp
    have a := xo_ne e; rw [xo_comm (ocl_LB q)] at a
    --> a : xo (ocl_LB p) (ocl_LB r) ≠ xo (ocl_LB s) (ocl_LB q)
    have b := xo_ne (xo_comm (ocl_LB r) _ ▸ e); rw [xo_comm (ocl_LB q)] at b
    --> b : xo (ocl_LB p) (ocl_LB s) ≠ xo (ocl_LB r) (ocl_LB q)
    simp [XX_LB, gaG_LB, gtG_LB, gqG_LB, gap_LB, gan_LB, gtp_LB, gtn_LB, gqp_LB, gqn_LB, pcl_LB, a, b, d, e]
  refine twob (X := fun p q r s => XX_LB p q r s + XX_LB q p s r) ⟨_,_,_,rfl⟩ hW hu To_LB (Po_LB C) k h1 h2 (fun _ _ _ _ => add_comm _ _) (fun p q r s e => by rw [z _ _ _ _ e, z _ _ _ _ (by rwa [xo_comm, xo_comm (ocl_LB s)]), add_zero]) fun c hc s hs F e p => ?_
  --> c : ℕ;  hc : c < 4;  s : ℕ;  hs : s < 2;  F : ℕ → ℕ → ℝ
  --> e : F = fun P Q => 2 * (I4 (gk nG_LB fc_LB fb_LB) (orb_LB (pA_LB c P)) (orb_LB (pA_LB c Q)) (orb_LB (pB_LB c P)) (orb_LB (pB_LB c Q)) + (-1) ^ s * I4 (gk nG_LB fc_LB fb_LB) (orb_LB (pA_LB c P)) (orb_LB (pB_LB c Q)) (orb_LB (pB_LB c P)) (orb_LB (pA_LB c Q)))
  --> p : psd (npr_LB c) F
  --> ⊢ ∀ (d : ℕ → ℝ), ∃ y, quad (npr_LB c) (fun P Q => ↑(pw_LB c P * pw_LB c Q) * 0.125 * (XX_LB (pA_LB c P) (pB_LB c P) (pA_LB c Q) (pB_LB c Q) + XX_LB (pB_LB c P) (pA_LB c P) (pB_LB c Q) (pA_LB c Q) + (-1) ^ s * (XX_LB (pA_LB c P) (pB_LB c P) (pB_LB c Q) (pA_LB c Q) + XX_LB (pB_LB c P) (pA_LB c P) (pA_LB c Q) (pB_LB c Q)))) d ≤ 2 * ∑ i ∈ range (npr_LB c), y i * d i - quad (npr_LB c) F y
  obtain rfl : F = Fb_LB c s := by rw [e]; ext P Q; /-> P Q : ℕ  ⊢ 2 * (I4 (gk nG_LB fc_LB fb_LB) (orb_LB (pA_LB c P)) (orb_LB (pA_LB c Q)) (orb_LB (pB_LB c P)) (orb_LB (pB_LB c Q)) + (-1) ^ s * I4 (gk nG_LB fc_LB fb_LB) (orb_LB (pA_LB c P)) (orb_LB (pB_LB c Q)) (orb_LB (pB_LB c P)) (orb_LB (pA_LB c Q))) = Fb_LB c s P Q -/ simp only [Fb_LB, QD_m_LB, QD_r_LB, sgn_LB]
  --> ⊢ ∀ (d : ℕ → ℝ), ∃ y, … ≤ … - quad (npr_LB c) (Fb_LB c s) y
  simp only [Xs_e_LB]
  --> ⊢ ∀ (d : ℕ → ℝ), ∃ y, quad (npr_LB c) (fun P Q => ↑(pw_LB c P * pw_LB c Q) * 0.125 * (Xs_LB (pA_LB c P) (pB_LB c P) (pA_LB c Q) (pB_LB c Q) + (-1) ^ s * Xs_LB (pA_LB c P) (pB_LB c P) (pB_LB c Q) (pA_LB c Q))) d ≤ …
  refine blk (X := Xb_LB c s) (η := 0.000001) (by norm_num) p (h4 c hc s hs) (h5 c hc s hs) (ptri (h6 c hc s hs) (fun i _ j _ => ?_) fun i hi j hj => ?_)
  --> i : ℕ;  x✝¹ : i < npr_LB c;  j : ℕ;  x✝ : j < npr_LB c
  --> ⊢ ∑ k ∈ range (npr_LB c), (↑(Fn_LB (rof_LB c s + i) k) - ↑oF_LB) * iF_LB * ∑ l ∈ range (npr_LB c), (↑(Fn_LB (rof_LB c s + j) l) - ↑oF_LB) * iF_LB * ((↑(Xn_LB (rof_LB c s + k) l) - ↑oX_LB) * iX_LB) = ∑ k ∈ range (npr_LB c), (↑(Fn_LB (rof_LB c s + j) k) - ↑oF_LB) * iF_LB * ∑ l ∈ range (npr_LB c), (↑(Fn_LB (rof_LB c s + i) l) - ↑oF_LB) * iF_LB * ((↑(Xn_LB (rof_LB c s + k) l) - ↑oX_LB) * iX_LB)
  · simp only [mul_sum]; rw [sum_comm]; refine scg fun k hk => scg fun l hl => ?_
    --> k : ℕ;  hk : k < npr_LB c;  l : ℕ;  hl : l < npr_LB c
    --> ⊢ … * ((↑(Fn_LB (rof_LB c s + j) k) - ↑oF_LB) * iF_LB * ((↑(Xn_LB (rof_LB c s + l) k) - ↑oX_LB) * iX_LB)) = (↑(Fn_LB (rof_LB c s + j) k) - ↑oF_LB) * iF_LB * ((↑(Fn_LB (rof_LB c s + i) l) - ↑oF_LB) * iF_LB * …)
    rw [((h3 c hc s hs k hk).2.2 l hl).2.2]; /-> ⊢ … = … * (… * ((↑(Xn_LB (rof_LB c s + l) k) - ↑oX_LB) * iX_LB)) -/ ring
  --> i : ℕ;  hi : i < npr_LB c;  j : ℕ;  hj : j < npr_LB c
  --> ⊢ Mt_LB c (rof_LB c s + i) (rof_LB c s + j) * (iF_LB * iF_LB * iX_LB) = ∑ k ∈ range (npr_LB c), (↑(Fn_LB (rof_LB c s + i) k) - ↑oF_LB) * iF_LB * ∑ l ∈ range (npr_LB c), (↑(Fn_LB (rof_LB c s + j) l) - ↑oF_LB) * iF_LB * ((↑(Xn_LB (rof_LB c s + k) l) - ↑oX_LB) * iX_LB)
  have lF (i k) : Fn_LB i k < 4294967296 := Nat.mod_lt _ (by simp)
  have lX (i k) : Xn_LB i k < 4294967296 := Nat.mod_lt _ (by simp)
  have H := h3 c hc s hs
  --> H : ∀ i < npr_LB c, rcl_LB (rof_LB c s + i) = c ∧ rsg_LB (rof_LB c s + i) = s ∧ ∀ k < npr_LB c, 0 < Yn_LB (rof_LB c s + i) k ∧ Yn_LB (rof_LB c s + i) k / 16777216 < 4294967296 ∧ Xn_LB (rof_LB c s + i) k = Xn_LB (rof_LB c s + k) i
  trans (∑ k ∈ range (npr_LB c), ((Fn_LB (rof_LB c s+i) k:ℝ)-oF_LB)*((Yn_LB (rof_LB c s+j) k:ℝ)-oY_LB))*(iF_LB*iF_LB*iX_LB)
  --> ⊢ … = (∑ k ∈ range (npr_LB c), … * (↑(Yn_LB (rof_LB c s + j) k) - ↑oY_LB)) * (iF_LB * iF_LB * iX_LB)
  · have (a b : ℕ → ℕ) : ∑ k ∈ range (npr_LB c), a k*b k = (∑ k ∈ range (npr_LB c), a k*(b k/16777216))*16777216 + ∑ k ∈ range (npr_LB c), a k*(b k%16777216) := by
      simp only [sum_mul, ← sum_add_distrib, mul_assoc, ← mul_add, Nat.div_add_mod']
    rw [offdot, this, ← pack (Fn_LB _) (fun k => Yn_LB (rof_LB c s+j) k/16777216) (fun _ _ => lF _ _) (fun k hk => ((H j hj).2.2 k hk).2.1), ← pack (Fn_LB _) (fun k => Yn_LB (rof_LB c s+j) k%16777216) (fun _ _ => lF _ _) (fun k _ => (Nat.mod_lt _ (by simp)).trans (by simp))]; simp only [FP_LB, YH_LB, YL_LB, Mt_LB, Fs_LB, Ys_LB, (H i hi).1, (H j hj).1, Nat.cast_add, Nat.cast_mul, Nat.cast_ofNat]
  --> ⊢ (∑ k ∈ range (npr_LB c), … * (↑(Yn_LB (rof_LB c s + j) k) - ↑oY_LB)) * (iF_LB * iF_LB * iX_LB) = ∑ k ∈ range (npr_LB c), (↑(Fn_LB (rof_LB c s + i) k) - ↑oF_LB) * iF_LB * …
  rw [sum_mul]; refine scg fun k hk => ?_
  --> k : ℕ;  hk : k < npr_LB c  ⊢ … * (iF_LB * iF_LB * iX_LB) = …
  have y := ((H j hj).2.2 k hk).1
  --> y : 0 < Yn_LB (rof_LB c s + j) k
  simp only [Yn_LB, FP_LB, XP_LB, pack (n := npr_LB c) (Fn_LB (rof_LB c s+j)) (Xn_LB (rof_LB c s+k)) (fun _ _ => lF _ _) (fun _ _ => lX _ _), Fs_LB, Xt_LB, (H j hj).1, (H j hj).2.1, (H k hk).1, if_pos hk] at y ⊢
  --> y : 0 < ∑ k_1 ∈ range (npr_LB c), Fn_LB (rof_LB c s + j) k_1 * Xn_LB (rof_LB c s + k) k_1 + npr_LB c * oF_LB * oX_LB + oY_LB - (oX_LB * ∑ x ∈ range (npr_LB c), Fn_LB (rof_LB c s + j) x + oF_LB * ∑ x ∈ range (npr_LB c), Xn_LB (rof_LB c s + k) x)
  --> ⊢ … * (↑(∑ k_1 ∈ range (npr_LB c), Fn_LB (rof_LB c s + j) k_1 * Xn_LB (rof_LB c s + k) k_1 + npr_LB c * oF_LB * oX_LB + oY_LB - (oX_LB * ∑ x ∈ range (npr_LB c), Fn_LB (rof_LB c s + j) x + oF_LB * ∑ x ∈ range (npr_LB c), Xn_LB (rof_LB c s + k) x)) - ↑oY_LB) * (iF_LB * iF_LB * iX_LB) = …
  rw [Nat.cast_sub (Nat.lt_of_sub_pos y).le]; simp only [mul_mul_mul_comm _ iF_LB _ iX_LB, ← sum_mul, offdot]; push_cast; ring
end
end

-- Module LowLB
def LowLB.Facts : Prop :=
  (((0 : ℕ) < (Numerics.«nM_LB»)) ∧ (((Numerics.«mg_LB» (0 : ℕ)) ≤ (0 : ℝ)) ∧ (((Numerics.«mg_LB» (((Numerics.«nM_LB») - (1 : ℕ)) + (1 : ℕ))) ≤ (Numerics.«mg_LB» ((Numerics.«nM_LB») - (1 : ℕ)))) ∧ (∀ «i» : ℕ, «i» < (Numerics.«nM_LB») → (((0 : ℝ) ≤ (Numerics.«mg_LB» «i»)) ∧ … (the rest restates the numerics in Lean)
section
open QM Numerics Finset Real QM.Gaussian
noncomputable section
set_option maxHeartbeats 300000
lemma fin_LB (C : CoreLB.Facts) (O : OneLB.Facts) (T : TwoLB.Facts) (h : LowLB.Facts) : Bnd_LB ≤ (molecule 14 7 geometryB).groundEnergy := by
  obtain ⟨⟨m0,m1,m2,m3⟩,h2,⟨k0,u0,k1⟩,h4,⟨hY,hH⟩,h6,-⟩ := h
  --> m0 : 0 < nM_LB;  m1 : mg_LB 0 ≤ 0;  m2 : mg_LB (nM_LB - 1 + 1) ≤ mg_LB (nM_LB - 1)
  --> m3 : ∀ i < nM_LB, 0 ≤ mg_LB i ∧ 0 < flo_LB i ∧ 1 ≤ flo_LB i * (Pk_LB (mg_LB i) (mg_LB (i + 1)) 0 + ∑ k ∈ range 2, min 0 (Pk_LB (mg_LB i) (mg_LB (i + 1)) (k + 1)) + ccn_LB)
  --> h2 : ∀ c < 3, ∀ i < 9400, shf_LB c ≤ Pn_LB c (msh i) (msh (i + 1)) 0 + ∑ k ∈ range 6, min 0 (Pn_LB c (msh i) (msh (i + 1)) (k + 1))
  --> k0 : 0 ≤ kap_LB;  u0 : 0 ≤ mu_LB;  k1 : kap_LB + 8 * ∑ c ∈ range 3, posi (epd_LB c) ≤ 1
  --> h4 : psd nO_LB fun p q => dlt p q - ∑ i ∈ range (ol_LB p), OC_LB p i * ∑ j ∈ range (ol_LB q), OC_LB q j * Sp_LB (opr_LB p i) (opr_LB q j)
  --> hY : psd nO_LB fun p q => Ym_LB p q;  hH : psd nO_LB fun p q => HH_LB p q
  --> h6 : psd nO_LB fun p q => kap_LB * hP_LB p q + HH_LB p q + mu_LB * dlt p q - 13 * Ym_LB p q - ∑ r ∈ range nO_LB, (gaG_LB p r q r - nu_LB r * (gaG_LB p q r r + gaG_LB r r p q) + 3 * gtG_LB p r q r - 2 * (gqG_LB p r q r + gqG_LB r p r q) + gqG_LB p r r q + gqG_LB r p q r)
  rw [geo_LB, (regular_molecule _ _ _).le_groundEnergy_iff_states]; intro ψ hs
  --> ψ : (Fin 14 → Space) → ℝ;  hs : (molecule 14 7 (nucs Zn_LB Rn_LB)).IsState ψ
  --> ⊢ Bnd_LB ≤ (molecule 14 7 (nucs Zn_LB Rn_LB)).energy ψ
  have hψ := Energy.test hs
  --> hψ : Test ψ
  have p1 (j) : 0 < kw_LB j := posi_pos _
  have p2 (j s) : 0 < kv_LB j s := posi_pos _
  have p3 (j) := one_div_nonneg.2 (add_pos (p1 j) (p1 j)).le
  --> p3 : ∀ (j : ℕ), 0 ≤ 1 / (kw_LB j + kw_LB j)
  obtain ⟨W,eW⟩ : ∃ W : Space → ℝ, ∀ z, W z = 1/‖z‖ - ∑ j ∈ range nJ_LB, kkk_LB j*cg (kw_LB j+kw_LB j) ‖z‖ + ccn_LB := ⟨_, fun _ => rfl⟩
  have hW : Weight W := by rw [funext eW]; unfold cg; /-> ⊢ Weight fun x => 1 / ‖x‖ - ∑ j ∈ range nJ_LB, kkk_LB j * (1 / √(kw_LB j + kw_LB j) ^ 3 * rexp (-(1 / (kw_LB j + kw_LB j)) * ‖x‖ ^ 2)) + ccn_LB -/ fun_prop (disch := exact p3 _)
  have E := low_en (Z := Zn_LB) (R := Rn_LB) (sh := shf_LB) (S := nS_LB) (a := av_LB) (q := qs_LB) (C := Con_LB) (U := fun c r => ∑ j ∈ range nJ_LB, ∑ s ∈ range 3, kkk_LB j*kq_LB j c s*cg (kw_LB j+kv_LB j s) r) (K := fun r => ∑ j ∈ range nJ_LB, kkk_LB j*cg (kw_LB j+kw_LB j) r) hW eW (fun c => (posi_pos (epd_LB c)).le) k1 (ons (k := kkk_LB) Rn_LB (fun _ => posi_pos _) p1 p2) (fun c hc r hr => by
    --> c : ℕ;  hc : c < 3;  r : ℝ;  hr : r > 0
    --> ⊢ shf_LB c + kap_LB * ∑ s ∈ range nS_LB, qs_LB c s * rexp (-|av_LB s| * r ^ 2) - posi (epd_LB c) * (1 / r ^ 2) ≤ ∑ j ∈ range nJ_LB, ∑ s ∈ range 3, kkk_LB j * kq_LB j c s * cg (kw_LB j + kv_LB j s) r - Zn_LB c / r
    have := mle (((minorant_poles (posi (epd_LB c)) (-Zn_LB c) (.inl (posi_pos _))).add (.sum fun j _ => .sum fun s _ => minorant_gaussian (kkk_LB j*kq_LB j c s*(1/√(kw_LB j+kv_LB j s)^3)) (one_div_nonneg.2 (add_pos (p1 j) (p2 j s)).le))).add (.sum fun s _ => mgb (-(kap_LB*qs_LB c s)) (av_LB s))) (h2 c hc) hr
    --> this : shf_LB c ≤ posi (epd_LB c) / r ^ 2 + -Zn_LB c / r + ∑ j ∈ range nJ_LB, ∑ j_1 ∈ range 3, kkk_LB j * kq_LB j c j_1 * (1 / √(kw_LB j + kv_LB j j_1) ^ 3) * rexp (-(1 / (kw_LB j + kv_LB j j_1)) * r ^ 2) + ∑ j ∈ range nS_LB, -(kap_LB * qs_LB c j) * rexp (-|av_LB j| * r ^ 2)
    simp only [cg, neg_mul, mul_assoc, sum_neg_distrib, ← mul_sum] at this ⊢; linear_combination this) hψ hs.2.2.2
  --> E : enn Zn_LB Rn_LB - Con_LB - 91 * ccn_LB + 14 * ∑ c ∈ range 3, shf_LB c + kap_LB * ∑ i, ((∫ (x : Config 14), gradSqOf i ψ x) / 2 + ∫ (x : Config 14), pot nS_LB av_LB qs_LB Rn_LB (x i) * ψ x ^ 2) + ∑ i, ∑ j < i, ∫ (x : Config 14), W (x i - x j) * ψ x ^ 2 ≤ (molecule 14 7 (nucs Zn_LB Rn_LB)).energy ψ
  have pw' (z : Space) (hz : 0 < ‖z‖) : 0 < gk nG_LB fc_LB fb_LB z ∧ 1 ≤ gk nG_LB fc_LB fb_LB z * W z := by
    obtain ⟨i,a,b,c⟩ := findc mg_LB m0 (m1.trans hz.le) m2
    --> i : ℕ;  a : i < nM_LB;  b : mg_LB i ≤ ‖z‖;  c : mg_LB i < mg_LB (i + 1) → ‖z‖ ≤ mg_LB (i + 1)
    obtain ⟨d,e,f⟩ := m3 i a
    --> d : 0 ≤ mg_LB i;  e : 0 < flo_LB i
    --> f : 1 ≤ flo_LB i * (Pk_LB (mg_LB i) (mg_LB (i + 1)) 0 + ∑ k ∈ range 2, min 0 (Pk_LB (mg_LB i) (mg_LB (i + 1)) (k + 1)) + ccn_LB)
    have x : flo_LB i ≤ gk nG_LB fc_LB fb_LB z := (Minorant.sum (J := nG_LB) (n := 2) fun s _ => mgb (fc_LB s) (fb_LB s)).le_on_cell le_rfl d hz b c
    have y := ((minorant_poles (n := 2) 0 1 (by simp)).add (.sum (J := nJ_LB) fun j _ => minorant_gaussian (Kc_LB j) (p3 j))).le_on_cell le_rfl d hz b c
    refine ⟨e.trans_le x, f.trans (mul_le_mul x ?_ (nonneg_of_mul_nonneg_right (zero_le_one.trans f) e) (e.le.trans x))⟩
    --> ⊢ Pk_LB (mg_LB i) (mg_LB (i + 1)) 0 + ∑ k ∈ range 2, min 0 (Pk_LB (mg_LB i) (mg_LB (i + 1)) (k + 1)) + ccn_LB ≤ W z
    rw [eW]; refine add_le_add (y.trans_eq ?_) le_rfl
    --> ⊢ 0 / ‖z‖ ^ 2 + 1 / ‖z‖ + ∑ j ∈ range nJ_LB, Kc_LB j * rexp (-(1 / (kw_LB j + kw_LB j)) * ‖z‖ ^ 2) = 1 / ‖z‖ - ∑ j ∈ range nJ_LB, kkk_LB j * cg (kw_LB j + kw_LB j) ‖z‖
    simp only [Kc_LB, cg, neg_mul, mul_assoc, sum_neg_distrib]; /-> ⊢ 0 / ‖z‖ ^ 2 + 1 / ‖z‖ + -∑ x ∈ range nJ_LB, kkk_LB x * (1 / √(kw_LB x + kw_LB x) ^ 3 * rexp (-(1 / (kw_LB x + kw_LB x) * ‖z‖ ^ 2))) = 1 / ‖z‖ - ∑ x ∈ range nJ_LB, kkk_LB x * (1 / √(kw_LB x + kw_LB x) ^ 3 * rexp (-(1 / (kw_LB x + kw_LB x) * ‖z‖ ^ 2))) -/ ring
  obtain ⟨m,a,b⟩ := lifts (X := XX_LB) To_LB hψ hs.2.2.1 hs.2.2.2 (psd_congr h4 fun p _ q _ => by rw [orb_LB, orb_LB, ip_cc (fun _ => Tp_LB _) fun _ => Tp_LB _]; simp only [Sp_e_LB]; rfl) wv_LB hW (fun x y => by simp only [eW, norm_sub_rev x]) (oneb_LB O)
    (twoo_LB C T (hW.comp (Onto.pair 0 1)) (ae_distinct.mono fun x hx => pw' _ (norm_pos_iff.2 (sub_ne_zero.2 (hx 0 1 (by simp))))))
  --> m : SO
  --> a : (S2 nO_LB fun p q => hP_LB p q * r1 m p q) ≤ ∑ i, ((∫ (x : Config 14), gradSqOf i ψ x) / 2 + ∫ (x : Config 14), vv_LB (x i) * ψ x ^ 2) + 14 * dl_LB
  --> b : (S4 nO_LB fun p q r s => XX_LB p q r s * r2 m p q r s) ≤ ∑ i, ∑ j < i, ∫ (x : Config 14), W (x i - x j) * ψ x ^ 2
  have c := cert m (M := fun p q => kap_LB*hP_LB p q) (ν := nu_LB) gapk_LB gtpk_LB gqpk_LB hY hH u0 h6
  --> c : 0 ≤ ((S2 nO_LB fun p q => kap_LB * hP_LB p q * r1 m p q) + S4 nO_LB fun p q r s => (gaG_LB p r s q - gtG_LB p r s q - 2 * gtG_LB p s r q + gqG_LB p q r s - SpinOrbitals.δ q s * Ym_LB p r) * r2 m p q r s) + (14 * mu_LB + 2 * ∑ p ∈ range nO_LB, HH_LB p p + S2 nO_LB fun p q => nu_LB p * nu_LB q * gaG_LB p p q q + 4 * gqG_LB p q p q - 2 * gqG_LB p q q p)
  rw [show enn Zn_LB Rn_LB = En_LB from rfl] at E
  --> E : En_LB - Con_LB - 91 * ccn_LB + 14 * ∑ c ∈ range 3, shf_LB c + … + … ≤ …
  simp only [S2, mul_assoc kap_LB, ← mul_sum, XX_LB, vv_LB] at a b c
  --> b : (S4 nO_LB fun p q r s => (gaG_LB p r s q - gtG_LB p r s q - 2 * gtG_LB p s r q + gqG_LB p q r s - SpinOrbitals.δ q s * Ym_LB p r) * r2 m p q r s) ≤ …
  --> a : ∑ x ∈ range nO_LB, ∑ x_1 ∈ range nO_LB, hP_LB x x_1 * r1 m x x_1 ≤ ∑ i, (… + ∫ (x : Config 14), pot nS_LB av_LB qs_LB Rn_LB (x i) * ψ x ^ 2) + 14 * dl_LB
  --> c : 0 ≤ (kap_LB * ∑ i ∈ range nO_LB, ∑ i_1 ∈ range nO_LB, hP_LB i i_1 * r1 m i i_1 + …) + (… + ∑ x ∈ range nO_LB, ∑ x_1 ∈ range nO_LB, (nu_LB x * nu_LB x_1 * gaG_LB x x x_1 x_1 + 4 * gqG_LB x x_1 x x_1 - 2 * gqG_LB x x_1 x_1 x))
  unfold Bnd_LB; /-> ⊢ En_LB - Con_LB - 91 * ccn_LB + 14 * ∑ c ∈ range 3, shf_LB c - 14 * kap_LB * dl_LB - (14 * mu_LB + 2 * ∑ p ∈ range nO_LB, HH_LB p p + ∑ p ∈ range nO_LB, ∑ q ∈ range nO_LB, (nu_LB p * nu_LB q * gaG_LB p p q q + 4 * gqG_LB p q p q - 2 * gqG_LB p q q p)) ≤ … -/ linear_combination E + b + c + mul_le_mul_of_nonneg_left a k0
end
end

-- Module Main
def Main.Facts : Prop :=
  ((-(1.108167 : ℝ)) ≤ (Numerics.«Bnd_LA» - Numerics.«Bnd_UB»)) ∧
  ((Numerics.«Bnd_UA» - Numerics.«Bnd_LB») ≤ (1.1104893 : ℝ)) ∧
  True
theorem Facts.CoreUA (h : _root_.Facts) : CoreUA.Facts :=
  ⟨h.1, trivial⟩
theorem Facts.UpUA (h : _root_.Facts) : UpUA.Facts :=
  ⟨h.2.1, h.2.2.1, h.2.2.2.1, h.2.2.2.2.1, h.2.2.2.2.2.1, h.2.2.2.2.2.2.1, trivial⟩
theorem Facts.CoreUB (h : _root_.Facts) : CoreUB.Facts :=
  ⟨h.2.2.2.2.2.2.2.1, trivial⟩
theorem Facts.UpUB (h : _root_.Facts) : UpUB.Facts :=
  ⟨h.2.2.2.2.2.2.2.2.1, h.2.2.2.2.2.2.2.2.2.1, h.2.2.2.2.2.2.2.2.2.2.1, h.2.2.2.2.2.2.2.2.2.2.2.1, h.2.2.2.2.2.2.2.2.2.2.2.2.1, h.2.2.2.2.2.2.2.2.2.2.2.2.2.1, trivial⟩
theorem Facts.CoreLA (h : _root_.Facts) : CoreLA.Facts :=
  ⟨h.2.2.2.2.2.2.2.2.2.2.2.2.2.2.1, trivial⟩
theorem Facts.OneLA (h : _root_.Facts) : OneLA.Facts :=
  ⟨h.2.2.2.2.2.2.2.2.2.2.2.2.2.2.2.1, h.2.2.2.2.2.2.2.2.2.2.2.2.2.2.2.2.1, h.2.2.2.2.2.2.2.2.2.2.2.2.2.2.2.2.2.1, h.2.2.2.2.2.2.2.2.2.2.2.2.2.2.2.2.2.2.1, h.2.2.2.2.2.2.2.2.2.2.2.2.2.2.2.2.2.2.2.1, h.2.2.2.2.2.2.2.2.2.2.2.2.2.2.2.2.2.2.2.2.1, trivial⟩
theorem Facts.TwoLA (h : _root_.Facts) : TwoLA.Facts :=
  ⟨h.2.2.2.2.2.2.2.2.2.2.2.2.2.2.2.2.2.2.2.2.2.1, h.2.2.2.2.2.2.2.2.2.2.2.2.2.2.2.2.2.2.2.2.2.2.1, h.2.2.2.2.2.2.2.2.2.2.2.2.2.2.2.2.2.2.2.2.2.2.2.1, h.2.2.2.2.2.2.2.2.2.2.2.2.2.2.2.2.2.2.2.2.2.2.2.2.1, h.2.2.2.2.2.2.2.2.2.2.2.2.2.2.2.2.2.2.2.2.2.2.2.2.2.1, h.2.2.2.2.2.2.2.2.2.2.2.2.2.2.2.2.2.2.2.2.2.2.2.2.2.2.1, trivial⟩
theorem Facts.LowLA (h : _root_.Facts) : LowLA.Facts := …  -- left out, as it's much like another proof
theorem Facts.CoreLB (h : _root_.Facts) : CoreLB.Facts :=
  ⟨h.2.2.2.2.2.2.2.2.2.2.2.2.2.2.2.2.2.2.2.2.2.2.2.2.2.2.2.2.2.2.2.2.2.1, trivial⟩
theorem Facts.OneLB (h : _root_.Facts) : OneLB.Facts :=
  ⟨h.2.2.2.2.2.2.2.2.2.2.2.2.2.2.2.2.2.2.2.2.2.2.2.2.2.2.2.2.2.2.2.2.2.2.1, h.2.2.2.2.2.2.2.2.2.2.2.2.2.2.2.2.2.2.2.2.2.2.2.2.2.2.2.2.2.2.2.2.2.2.2.1, h.2.2.2.2.2.2.2.2.2.2.2.2.2.2.2.2.2.2.2.2.2.2.2.2.2.2.2.2.2.2.2.2.2.2.2.2.1, h.2.2.2.2.2.2.2.2.2.2.2.2.2.2.2.2.2.2.2.2.2.2.2.2.2.2.2.2.2.2.2.2.2.2.2.2.2.1, h.2.2.2.2.2.2.2.2.2.2.2.2.2.2.2.2.2.2.2.2.2.2.2.2.2.2.2.2.2.2.2.2.2.2.2.2.2.2.1, h.2.2.2.2.2.2.2.2.2.2.2.2.2.2.2.2.2.2.2.2.2.2.2.2.2.2.2.2.2.2.2.2.2.2.2.2.2.2.2.1, trivial⟩
theorem Facts.TwoLB (h : _root_.Facts) : TwoLB.Facts :=
  ⟨h.2.2.2.2.2.2.2.2.2.2.2.2.2.2.2.2.2.2.2.2.2.2.2.2.2.2.2.2.2.2.2.2.2.2.2.2.2.2.2.2.1, h.2.2.2.2.2.2.2.2.2.2.2.2.2.2.2.2.2.2.2.2.2.2.2.2.2.2.2.2.2.2.2.2.2.2.2.2.2.2.2.2.2.1, h.2.2.2.2.2.2.2.2.2.2.2.2.2.2.2.2.2.2.2.2.2.2.2.2.2.2.2.2.2.2.2.2.2.2.2.2.2.2.2.2.2.2.1, h.2.2.2.2.2.2.2.2.2.2.2.2.2.2.2.2.2.2.2.2.2.2.2.2.2.2.2.2.2.2.2.2.2.2.2.2.2.2.2.2.2.2.2.1, h.2.2.2.2.2.2.2.2.2.2.2.2.2.2.2.2.2.2.2.2.2.2.2.2.2.2.2.2.2.2.2.2.2.2.2.2.2.2.2.2.2.2.2.2.1, h.2.2.2.2.2.2.2.2.2.2.2.2.2.2.2.2.2.2.2.2.2.2.2.2.2.2.2.2.2.2.2.2.2.2.2.2.2.2.2.2.2.2.2.2.2.1, trivial⟩
theorem Facts.LowLB (h : _root_.Facts) : LowLB.Facts :=
  ⟨h.2.2.2.2.2.2.2.2.2.2.2.2.2.2.2.2.2.2.2.2.2.2.2.2.2.2.2.2.2.2.2.2.2.2.2.2.2.2.2.2.2.2.2.2.2.2.1, h.2.2.2.2.2.2.2.2.2.2.2.2.2.2.2.2.2.2.2.2.2.2.2.2.2.2.2.2.2.2.2.2.2.2.2.2.2.2.2.2.2.2.2.2.2.2.2.1, h.2.2.2.2.2.2.2.2.2.2.2.2.2.2.2.2.2.2.2.2.2.2.2.2.2.2.2.2.2.2.2.2.2.2.2.2.2.2.2.2.2.2.2.2.2.2.2.2.1, h.2.2.2.2.2.2.2.2.2.2.2.2.2.2.2.2.2.2.2.2.2.2.2.2.2.2.2.2.2.2.2.2.2.2.2.2.2.2.2.2.2.2.2.2.2.2.2.2.2.1, h.2.2.2.2.2.2.2.2.2.2.2.2.2.2.2.2.2.2.2.2.2.2.2.2.2.2.2.2.2.2.2.2.2.2.2.2.2.2.2.2.2.2.2.2.2.2.2.2.2.2.1, h.2.2.2.2.2.2.2.2.2.2.2.2.2.2.2.2.2.2.2.2.2.2.2.2.2.2.2.2.2.2.2.2.2.2.2.2.2.2.2.2.2.2.2.2.2.2.2.2.2.2.2.1, trivial⟩
theorem Facts.Main (h : _root_.Facts) : Main.Facts :=
  ⟨h.2.2.2.2.2.2.2.2.2.2.2.2.2.2.2.2.2.2.2.2.2.2.2.2.2.2.2.2.2.2.2.2.2.2.2.2.2.2.2.2.2.2.2.2.2.2.2.2.2.2.2.2.1, h.2.2.2.2.2.2.2.2.2.2.2.2.2.2.2.2.2.2.2.2.2.2.2.2.2.2.2.2.2.2.2.2.2.2.2.2.2.2.2.2.2.2.2.2.2.2.2.2.2.2.2.2.2.1, trivial⟩
section
theorem main : Facts → Claim (-1.108167) ∧ ¬Claim (1.1104893) := fun h => by
  --> ⊢ Claim (-1.108167) ∧ ¬Claim 1.1104893
  have a := fin_UA h.CoreUA h.UpUA
  --> a : (molecule 14 7 geometryA).groundEnergy < Numerics.Bnd_UA
  have b := fin_UB h.CoreUB h.UpUB
  --> b : (molecule 14 7 geometryB).groundEnergy < Numerics.Bnd_UB
  have c := fin_LA h.CoreLA h.OneLA h.TwoLA h.LowLA
  --> c : Numerics.Bnd_LA ≤ (molecule 14 7 geometryA).groundEnergy
  have d := fin_LB h.CoreLB h.OneLB h.TwoLB h.LowLB
  --> d : Numerics.Bnd_LB ≤ (molecule 14 7 geometryB).groundEnergy
  obtain ⟨e,f,-⟩ := h.Main
  --> e : -1.108167 ≤ Numerics.Bnd_LA - Numerics.Bnd_UB;  f : Numerics.Bnd_UA - Numerics.Bnd_LB ≤ 1.1104893
  unfold Claim quantity
  --> ⊢ -1.108167 ≤ (molecule 14 7 geometryA).groundEnergy - (molecule 14 7 geometryB).groundEnergy ∧ ¬1.1104893 ≤ (molecule 14 7 geometryA).groundEnergy - (molecule 14 7 geometryB).groundEnergy
  constructor <;> linarith
end
```
